# Free energy of a spin glass on the square lattice: bounds proved in Lean

## Problem

Each pair of neighbours in an L by L piece of the square lattice has a coupling J, which is +1 or −1, independently and with equal probability (the Edwards–Anderson model). At inverse temperature 3/4, the partition function Z(L) is the sum over spins σ = ±1 of exp((3/4) Σ J σ(x) σ(y)). The number is the limit of E[log Z(L)] / L², with the natural logarithm.

## Result

The exact value is between 1.19652817566 and 1.19652818354. The gap is 6.6e-9 of its size. This result is probabilistic: some of the numerical facts use random numbers, and the proof shows that the chance of a false bound passing is at most 10⁻⁹.

## The claim in Lean 4

```lean
import Mathlib

namespace Problem

noncomputable section

abbrev Site (L : ℕ) := Fin L × Fin L

/-- The pairs of neighbouring sites, each pair once. -/
def bonds (L : ℕ) : Finset (Site L × Site L) :=
  Finset.univ.filter fun e =>
    (e.1.1.val + 1 = e.2.1.val ∧ e.1.2 = e.2.2) ∨ (e.1.1 = e.2.1 ∧ e.1.2.val + 1 = e.2.2.val)

def sign (b : Bool) : ℝ := if b then 1 else -1

def partition {L : ℕ} (J : bonds L → Bool) : ℝ :=
  ∑ σ : Site L → Bool,
    Real.exp (3 / 4 * ∑ e : bonds L, sign (J e) * sign (σ e.val.1) * sign (σ e.val.2))

def meanLog (L : ℕ) : ℝ := (∑ J : bonds L → Bool, Real.log (partition J)) / 2 ^ (bonds L).card

end

end Problem

noncomputable def value : ℝ :=
  Filter.limsup (fun L : ℕ => Problem.meanLog L / (L : ℝ) ^ 2) Filter.atTop

def Lower (b : ℝ) : Prop := b ≤ value

def Upper (b : ℝ) : Prop := value ≤ b
```

## Numerical facts for the lower bound

The proof assumes some finite numerical facts, as the proposition `Facts`, with their definitions in the namespace `Numerics`. They were checked in ball arithmetic by a generated program, which isn't shown.

Some assertions are random. `Passes d` says that those hold for a draw `d` of independent uniform numbers, whose law is `Chance.law`. Of them, `Facts` says only that they hold with probability above 10⁻⁹.

## Proof for the lower bound

Comments that start with `-->` or `/->` are Lean's own output: what is new in the first goal and its hypotheses before the next tactic, apart from very long entries. In them, … is a subterm that hasn't changed since that goal or hypothesis was last shown.

```lean
section -- EA.Elim

/-! Error analysis of antisymmetric Gaussian elimination. -/
open Finset
namespace EA
noncomputable section

def anti (B : ℕ → ℕ → ℝ) (k l : ℕ) : ℝ := if l < k then B k l else if k < l then -B l k else 0

lemma anti_swap (B k l) : anti B k l = -anti B l k := by
  unfold anti; /-> ⊢ (if l < k then B k l else if k < l then -B l k else 0) = -if k < l then B l k else if l < k then -B k l else 0 -/ split_ifs <;> first | omega | simp
lemma anti_lt (B) {k l} (h : l < k) : anti B k l = B k l := if_pos h

lemma anti_bound {F G : ℕ → ℕ → ℝ} {N} (hF : ∀ k l, F k l = -F l k) (hG : ∀ k l, G k l = G l k)
    (h0 : ∀ k < N, 0 ≤ G k k) (h : ∀ k < N, ∀ l < k, |F k l| ≤ G k l) : ∀ k < N, ∀ l < N, |F k l| ≤ G k l := by
  intro k hk l hl
  --> k : ℕ;  hk : k < N;  l : ℕ;  hl : l < N
  rcases lt_trichotomy l k with c | rfl | c
  --> c : l < k
  · exact h k hk l c
  --> hk : l < N  ⊢ |F l l| ≤ G l l
  · simpa [show F l l = 0 by linarith [hF l l]] using h0 l hl
  --> c : k < l
  · rw [hF, hG, abs_neg]; /-> ⊢ |F l k| ≤ G l k -/ exact h l hl k c

lemma sum_le {n} {f g : ℕ → ℝ} (h : ∀ i < n, f i ≤ g i) : ∑ i ∈ range n, f i ≤ ∑ i ∈ range n, g i :=
  sum_le_sum fun i hi => h i (mem_range.1 hi)
lemma sum_eq {M : Type} [AddCommMonoid M] {n} {f g : ℕ → M} (h : ∀ i < n, f i = g i) :
    ∑ i ∈ range n, f i = ∑ i ∈ range n, g i := sum_congr rfl fun i hi => h i (mem_range.1 hi)
lemma abs_sum_le {n} {f g : ℕ → ℝ} {c} (h : ∀ i < n, |f i| ≤ c * g i) :
    |∑ i ∈ range n, f i| ≤ c * ∑ i ∈ range n, g i := by
  grw [abs_sum_le_sum_abs, sum_le h, mul_sum]

lemma abs_le_sum_add {n j} (hj : j < n) {f g : ℕ → ℝ} (h0 : g j = 0) (h : ∀ i ≠ j, |f i| ≤ g i) :
    |f j| ≤ |∑ i ∈ range n, f i| + ∑ i ∈ range n, g i := by
  have := sum_erase_eq_sub (f := f) (mem_range.2 hj)
  --> this : ∑ x ∈ (range n).erase j, f x = ∑ x ∈ range n, f x - f j
  grw [← sum_erase _ h0, ← sum_le_sum fun i hi => h i (ne_of_mem_erase hi), ← abs_sum_le_sum_abs, ← abs_sub, this]
  --> ⊢ |f j| ≤ |∑ i ∈ range n, f i - (∑ x ∈ range n, f x - f j)|
  simp

lemma sum_pairs (f : ℕ → ℝ) (P) : ∑ j ∈ range (2 * P), f j = ∑ p ∈ range P, (f (2 * p) + f (2 * p + 1)) := by
  induction P with
  | zero => simp
  | succ P ih => simp [mul_add, sum_range_succ, ih, add_assoc]

lemma sum_min (f : ℕ → ℝ) (k m) : ∑ j ∈ range (min k m), f j = ∑ j ∈ range m, if j < k then f j else 0 := by
  rw [← sum_filter]; congr 1; ext; /-> ⊢ a✝ ∈ range (min k m) ↔ a✝ ∈ {a ∈ range m | a < k} -/ simp [and_comm]

def wedge (V : ℕ → ℕ → ℝ) (P k l : ℕ) : ℝ :=
  ∑ p ∈ range P, (V k (2 * p) * V l (2 * p + 1) - V k (2 * p + 1) * V l (2 * p))

theorem elim {P n : ℕ} {V B : ℕ → ℕ → ℝ} {x y g : ℕ → ℝ} {e1 e2 γ : ℝ}
    (h1 : ∀ k < 2 * P + n, |y k - ∑ l ∈ range (2 * P + n), B k l * x l| ≤ e1 * ∑ l ∈ range (2 * P + n), |x l|)
    (hB : ∀ k l, B k l = -B l k) (h2 : ∀ p < P, y (2 * p) = x (2 * p + 1) ∧ y (2 * p + 1) = -x (2 * p))
    (h3 : ∀ k < 2 * P + n, ∀ l < k, |B k l + (if k < 2 * P ∧ k / 2 = l / 2 then 1 else 0) + wedge V P k l
      - (if 2 * P ≤ l then V k l else 0)| ≤ e2)
    (h4 : ∀ k j, k < j → V k j = 0) (g0 : ∀ k, 0 ≤ g k)
    (h5 : ∀ k < 2 * P + n, γ + ∑ j ∈ range (min k (2 * P)), |V k j| * g j ≤ g k * if k < 2 * P then |V k k| else 1)
    (h6 : ∑ k ∈ range (2 * P), g k ^ 2 ≤ 1 / 100) (γ0 : 0 < γ) (e10 : 0 ≤ e1) (e20 : 0 ≤ e2)
    (he : e1 + e2 ≤ 0.99 * γ ^ 2) : ∀ k < n,
    |y (2 * P + k) - ∑ l ∈ range n, anti V (2 * P + k) (2 * P + l) * x (2 * P + l)| ≤
      g (2 * P + k) * ∑ l ∈ range n, g (2 * P + l) * |x (2 * P + l)| := by
  set T := ∑ l ∈ range (2 * P + n), |x l| with hT
  have T0 : 0 ≤ T := by positivity
  let J := anti fun k l => if k < 2 * P ∧ k / 2 = l / 2 then 1 else 0
  let M := anti fun k l => if 2 * P ≤ l then V k l else 0
  let u (j) := ∑ k ∈ range (2 * P + n), V k j * x k
  let v (j) := if j % 2 = 0 then u (j + 1) else -u (j - 1)
  obtain ⟨c, hc⟩ : ∃ c, c = 0.99 * γ * T := ⟨_, rfl⟩
  have c0 : 0 ≤ c := by rw [hc]; /-> ⊢ 0 ≤ 0.99 * γ * T -/ positivity
  have r := anti_bound (F := fun k l => B k l + J k l + wedge V P k l - M k l) (G := fun _ _ => e2) (N := 2 * P + n)
    (fun k l => by
      --> k l : ℕ  ⊢ B k l + J k l + wedge V P k l - M k l = -(B l k + J l k + wedge V P l k - M l k)
      have : wedge V P k l = -wedge V P l k := by simp [wedge, mul_comm]
      simp only [J, M, anti_swap _ k l, hB k l, this]; /-> ⊢ -B l k + -anti (fun k l => if k < 2 * P ∧ k / 2 = l / 2 then 1 else 0) l k + -wedge V P l k - -anti (fun k l => if 2 * P ≤ l then V k l else 0) l k = -(B l k + anti (fun k l => if k < 2 * P ∧ k / 2 = l / 2 then 1 else 0) l k + wedge V P l k - anti (fun k l => if 2 * P ≤ l then V k l else 0) l k) -/ ring)
    (by simp) (by simp [e20]) fun k hk l hl => by simpa only [J, M, anti_lt _ hl] using h3 k hk l hl
  --> r : ∀ k < 2 * P + n, ∀ l < 2 * P + n, |B k l + J k l + wedge V P k l - M k l| ≤ e2
  have R (k) (hk : k < 2 * P + n) : |y k + ∑ l ∈ range (2 * P + n), J k l * x l + ∑ j ∈ range (2 * P), V k j * v j
      - ∑ l ∈ range (2 * P + n), M k l * x l| ≤ c * γ := by
    have a := abs_sum_le fun l hl => (abs_mul _ (x l)).trans_le (mul_le_mul_of_nonneg_right (r k hk l hl) (abs_nonneg _))
    --> a : |∑ i ∈ range (2 * P + n), (B k i + J k i + wedge V P k i - M k i) * x i| ≤ e2 * ∑ i ∈ range (2 * P + n), |x i|
    have b : ∑ l ∈ range (2 * P + n), wedge V P k l * x l = ∑ j ∈ range (2 * P), V k j * v j := by
      simp only [wedge, sum_mul]
      --> ⊢ ∑ l ∈ range (2 * P + n), ∑ i ∈ range P, (V k (2 * i) * V l (2 * i + 1) - V k (2 * i + 1) * V l (2 * i)) * x l = ∑ j ∈ range (2 * P), V k j * v j
      rw [sum_comm, sum_pairs]
      --> ⊢ ∑ y ∈ range P, ∑ x_1 ∈ range (2 * P + n), (V k (2 * y) * V x_1 (2 * y + 1) - V k (2 * y + 1) * V x_1 (2 * y)) * x x_1 = ∑ p ∈ range P, (V k (2 * p) * v (2 * p) + V k (2 * p + 1) * v (2 * p + 1))
      exact sum_eq fun p _ => by simp [v, u, mul_sum, sub_mul, mul_assoc, ← sub_eq_add_neg]
    simp only [add_mul, sub_mul, sum_add_distrib, sum_sub_distrib, b] at a
    --> a : |∑ x_1 ∈ range (2 * P + n), B k x_1 * x x_1 + ∑ x_1 ∈ range (2 * P + n), J k x_1 * x x_1 + ∑ j ∈ range (2 * P), V k j * v j - ∑ x_1 ∈ range (2 * P + n), M k x_1 * x x_1| ≤ e2 * ∑ i ∈ range (2 * P + n), |x i|
    have d := h1 k hk
    --> d : |y k - ∑ l ∈ range (2 * P + n), B k l * x l| ≤ e1 * T
    have := mul_le_mul_of_nonneg_right he T0
    --> this : (e1 + e2) * T ≤ 0.99 * γ ^ 2 * T
    rw [abs_le] at a d ⊢
    --> a : -(e2 * ∑ i ∈ range (2 * P + n), |x i|) ≤ … ∧ ∑ x_1 ∈ range (2 * P + n), B k x_1 * x x_1 + ∑ x_1 ∈ range (2 * P + n), J k x_1 * x x_1 + ∑ j ∈ range (2 * P), V k j * v j - ∑ x_1 ∈ range (2 * P + n), M k x_1 * x x_1 ≤ e2 * ∑ i ∈ range (2 * P + n), |x i|
    --> d : -(e1 * T) ≤ y k - ∑ l ∈ range (2 * P + n), B k l * x l ∧ y k - ∑ l ∈ range (2 * P + n), B k l * x l ≤ e1 * T
    --> ⊢ -(c * γ) ≤ … ∧ y k + ∑ l ∈ range (2 * P + n), J k l * x l + ∑ j ∈ range (2 * P), V k j * v j - ∑ l ∈ range (2 * P + n), M k l * x l ≤ c * γ
    rw [hc]; /-> ⊢ -(0.99 * γ * T * γ) ≤ … ∧ … ≤ 0.99 * γ * T * γ -/ constructor <;> linarith
  simp only [sum_min] at h5
  --> h5 : ∀ k < 2 * P + n, (γ + ∑ j ∈ range (2 * P), if j < k then |V k j| * g j else 0) ≤ …
  have fwd (k) (hk : k < 2 * P) : |v k| ≤ c * g k := by
    induction k using Nat.strong_induction_on with | _ k ih
    --> ih : ∀ m < k, m < 2 * P → |v m| ≤ c * g m
    have a := R k (by omega)
    --> a : |y k + ∑ l ∈ range (2 * P + n), J k l * x l + ∑ j ∈ range (2 * P), V k j * v j - ∑ l ∈ range (2 * P + n), M k l * x l| ≤ c * γ
    have m (l) : M k l = 0 := by simp only [M, anti]; /-> ⊢ (if l < k then if 2 * P ≤ l then V k l else 0 else if k < l then -if 2 * P ≤ k then V l k else 0 else 0) = 0 -/ split_ifs <;> first | omega | simp
    have j : y k + ∑ l ∈ range (2 * P + n), J k l * x l = 0 := by
      rw [sum_eq_single_of_mem (k + 1 - 2 * (k % 2)) (mem_range.2 (by omega)) fun l _ _ => by
        --> l : ℕ;  x✝¹ : l ∈ range (2 * P + n);  x✝ : l ≠ k + 1 - 2 * (k % 2)
        simp only [J, anti]; /-> ⊢ (if l < k then if k < 2 * P ∧ k / 2 = l / 2 then 1 else 0 else if k < l then -if l < 2 * P ∧ l / 2 = k / 2 then 1 else 0 else 0) * x l = 0 -/ split_ifs <;> first | omega | simp]
      --> ⊢ y k + J k (k + 1 - 2 * (k % 2)) * x (k + 1 - 2 * (k % 2)) = 0
      obtain ⟨p, rfl | rfl⟩ := k.even_or_odd' <;>
        simp [h2 p (by omega), J, anti, show 2 * p + 1 < 2 * P by omega, show (2 * p + 1) / 2 = p by omega]
    simp only [j, m, zero_mul, sum_const_zero, zero_add, sub_zero] at a
    --> a : |∑ j ∈ range (2 * P), V k j * v j| ≤ c * γ
    have b := abs_le_sum_add hk (f := fun j => V k j * v j) (g := fun j => c * if j < k then |V k j| * g j else 0)
      (by simp) fun i hi => by
        --> i : ℕ;  hi : i ≠ k  ⊢ |V k i * v i| ≤ c * if i < k then |V k i| * g i else 0
        split_ifs with h
        --> h : i < k  ⊢ |V k i * v i| ≤ c * (|V k i| * g i)
        · grw [abs_mul, ih i h (by omega)]; /-> ⊢ |V k i| * (c * g i) ≤ c * (|V k i| * g i) -/ linarith
        --> h : ¬i < k  ⊢ |V k i * v i| ≤ c * 0
        · simp [h4 k i (by omega)]
    --> b : |V k k * v k| ≤ |∑ i ∈ range (2 * P), V k i * v i| + ∑ i ∈ range (2 * P), c * if i < k then |V k i| * g i else 0
    have d := h5 k (by omega)
    --> d : (γ + ∑ j ∈ range (2 * P), if j < k then |V k j| * g j else 0) ≤ g k * if k < 2 * P then |V k k| else 1
    rw [← mul_sum, abs_mul] at b
    --> b : |V k k| * |v k| ≤ |∑ i ∈ range (2 * P), V k i * v i| + c * ∑ i ∈ range (2 * P), if i < k then |V k i| * g i else 0
    rw [if_pos hk] at d
    --> d : (γ + ∑ j ∈ range (2 * P), if j < k then |V k j| * g j else 0) ≤ g k * |V k k|
    have p : 0 < |V k k| := pos_of_mul_pos_right (d.trans_lt' (add_pos_of_pos_of_nonneg γ0
      (sum_nonneg fun j _ => by have := g0 j; positivity))) (g0 k)
    exact le_of_mul_le_mul_left (by linarith [mul_le_mul_of_nonneg_left d c0]) p
  have b1 : ∑ j ∈ range (2 * P), g j * |u j| ≤ c * (1 / 100) := by
    grw [← h6, mul_sum, sum_pairs, sum_pairs]
    --> ⊢ ∑ p ∈ range P, (g (2 * p) * |u (2 * p)| + g (2 * p + 1) * |u (2 * p + 1)|) ≤ ∑ p ∈ range P, (c * g (2 * p) ^ 2 + c * g (2 * p + 1) ^ 2)
    refine sum_le fun p hp => ?_
    --> p : ℕ;  hp : p < P
    --> ⊢ g (2 * p) * |u (2 * p)| + g (2 * p + 1) * |u (2 * p + 1)| ≤ c * g (2 * p) ^ 2 + c * g (2 * p + 1) ^ 2
    have a : |u (2 * p + 1)| ≤ c * g (2 * p) := by simpa [v] using fwd (2 * p) (by omega)
    have b : |u (2 * p)| ≤ c * g (2 * p + 1) := by simpa [v] using fwd (2 * p + 1) (by omega)
    have := g0 (2 * p); have := g0 (2 * p + 1)
    --> this✝ : 0 ≤ g (2 * p);  this : 0 ≤ g (2 * p + 1)
    grw [a, b]; /-> ⊢ g (2 * p) * (c * g (2 * p + 1)) + g (2 * p + 1) * (c * g (2 * p)) ≤ c * g (2 * p) ^ 2 + c * g (2 * p + 1) ^ 2 -/ linarith [mul_nonneg c0 (sq_nonneg (g (2 * p) - g (2 * p + 1)))]
  have b2 : ∑ j ∈ range (2 * P), |x j| * (g j * if j < 2 * P then |V j j| else 1) ≤ ∑ j ∈ range (2 * P),
      (g j * |u j| + ∑ k ∈ range (2 * P + n), |x k| * if j < k then |V k j| * g j else 0) := sum_le fun j hj => by
    --> j : ℕ;  hj : j < 2 * P
    --> ⊢ |x j| * (g j * if j < 2 * P then |V j j| else 1) ≤ g j * |u j| + ∑ k ∈ range (2 * P + n), |x k| * if j < k then |V k j| * g j else 0
    have := abs_le_sum_add (show j < 2 * P + n by omega) (f := fun k => g j * (V k j * x k))
      (g := fun k => |x k| * if j < k then |V k j| * g j else 0) (by simp) fun i hi => by
        --> i : ℕ;  hi : i ≠ j  ⊢ |g j * (V i j * x i)| ≤ |x i| * if j < i then |V i j| * g j else 0
        split_ifs with h
        --> h : j < i  ⊢ |g j * (V i j * x i)| ≤ |x i| * (|V i j| * g j)
        · simp only [abs_mul, abs_of_nonneg (g0 j)]; /-> ⊢ g j * (|V i j| * |x i|) ≤ |x i| * (|V i j| * g j) -/ linarith
        --> h : ¬j < i  ⊢ |g j * (V i j * x i)| ≤ |x i| * 0
        · simp [h4 i j (by omega)]
    --> this : |g j * (V j j * x j)| ≤ |∑ i ∈ range (2 * P + n), g j * (V i j * x i)| + ∑ i ∈ range (2 * P + n), |x i| * if j < i then |V i j| * g j else 0
    simp only [← mul_sum, abs_mul, abs_of_nonneg (g0 j)] at this
    --> this : g j * (|V j j| * |x j|) ≤ g j * |∑ i ∈ range (2 * P + n), V i j * x i| + …
    rw [if_pos hj]; /-> ⊢ |x j| * (g j * |V j j|) ≤ g j * |u j| + ∑ k ∈ range (2 * P + n), |x k| * if j < k then |V k j| * g j else 0 -/ linarith
  have b3 := sum_le fun k hk => mul_le_mul_of_nonneg_left (h5 k hk) (abs_nonneg (x k))
  --> b3 : ∑ i ∈ range (2 * P + n), |x i| * (γ + ∑ j ∈ range (2 * P), if j < i then |V i j| * g j else 0) ≤ ∑ i ∈ range (2 * P + n), |x i| * (g i * if i < 2 * P then |V i i| else 1)
  conv_rhs at b3 => rw [sum_range_add]
  --> b3 : … ≤ ∑ x_1 ∈ range (2 * P), |x x_1| * (g x_1 * if x_1 < 2 * P then |V x_1 x_1| else 1) + ∑ x_1 ∈ range n, |x (2 * P + x_1)| * (g (2 * P + x_1) * if 2 * P + x_1 < 2 * P then |V (2 * P + x_1) (2 * P + x_1)| else 1)
  grw [b2] at b3
  --> b3 : … ≤ ∑ j ∈ range (2 * P), (g j * |u j| + ∑ k ∈ range (2 * P + n), |x k| * if j < k then |V k j| * g j else 0) + …
  simp only [mul_add, sum_add_distrib, mul_sum, ← sum_mul, Nat.not_lt.2 (Nat.le_add_right _ _), if_false, mul_one,
    mul_comm |x _| (g _)] at b3
  --> b3 : ((∑ i ∈ range (2 * P + n), |x i|) * γ + ∑ x_1 ∈ range (2 * P + n), ∑ i ∈ range (2 * P), |x x_1| * if i < x_1 then |V x_1 i| * g i else 0) ≤ (∑ x ∈ range (2 * P), g x * |u x| + ∑ x_1 ∈ range (2 * P), ∑ k ∈ range (2 * P + n), |x k| * if x_1 < k then |V k x_1| * g x_1 else 0) + ∑ x_1 ∈ range n, g (2 * P + x_1) * |x (2 * P + x_1)|
  rw [sum_comm] at b3
  --> b3 : (… + ∑ y ∈ range (2 * P), ∑ x_1 ∈ range (2 * P + n), |x x_1| * if y < x_1 then |V x_1 y| * g y else 0) ≤ …
  have cA : c ≤ ∑ l ∈ range n, g (2 * P + l) * |x (2 * P + l)| := by linarith
  intro k hk
  --> k : ℕ;  hk : k < n
  have a := R (2 * P + k) (by omega)
  --> a : |y (2 * P + k) + ∑ l ∈ range (2 * P + n), J (2 * P + k) l * x l + ∑ j ∈ range (2 * P), V (2 * P + k) j * v j - ∑ l ∈ range (2 * P + n), M (2 * P + k) l * x l| ≤ c * γ
  have j (l) : J (2 * P + k) l = 0 := by simp only [J, anti]; /-> ⊢ (if l < 2 * P + k then if 2 * P + k < 2 * P ∧ (2 * P + k) / 2 = l / 2 then 1 else 0 else if 2 * P + k < l then -if l < 2 * P ∧ l / 2 = (2 * P + k) / 2 then 1 else 0 else 0) = 0 -/ split_ifs <;> first | omega | simp
  have m : ∑ l ∈ range (2 * P + n), M (2 * P + k) l * x l =
      ∑ l ∈ range n, anti V (2 * P + k) (2 * P + l) * x (2 * P + l) := by
    rw [sum_range_add, sum_eq (g := 0) fun l _ => by simp only [M, anti]; /-> l : ℕ;  x✝ : l < 2 * P  ⊢ (if l < 2 * P + k then if 2 * P ≤ l then V (2 * P + k) l else 0 else if 2 * P + k < l then -if 2 * P ≤ 2 * P + k then V l (2 * P + k) else 0 else 0) * x l = 0 l -/ split_ifs <;> first | omega | simp]
    --> ⊢ ∑ i ∈ range (2 * P), 0 i + ∑ x_1 ∈ range n, M (2 * P + k) (2 * P + x_1) * x (2 * P + x_1) = …
    simp [M, anti]
  simp only [j, m, zero_mul, sum_const_zero, add_zero] at a
  --> a : |y (2 * P + k) + … - ∑ l ∈ range n, anti V (2 * P + k) (2 * P + l) * x (2 * P + l)| ≤ c * γ
  have d := h5 (2 * P + k) (by omega)
  --> d : (γ + ∑ j ∈ range (2 * P), if j < 2 * P + k then |V (2 * P + k) j| * g j else 0) ≤ g (2 * P + k) * if 2 * P + k < 2 * P then |V (2 * P + k) (2 * P + k)| else 1
  rw [← sum_min, min_eq_right (by omega), if_neg (by omega)] at d
  --> d : γ + ∑ j ∈ range (2 * P), |V (2 * P + k) j| * g j ≤ g (2 * P + k) * 1
  have b := abs_sum_le (n := 2 * P) (f := fun j => V (2 * P + k) j * v j) (c := c)
    (g := fun j => |V (2 * P + k) j| * g j) fun j hj => by grw [abs_mul, fwd j hj]; /-> j : ℕ;  hj : j < 2 * P  ⊢ |V (2 * P + k) j| * (c * g j) ≤ c * (|V (2 * P + k) j| * g j) -/ linarith
  --> b : |∑ i ∈ range (2 * P), V (2 * P + k) i * v i| ≤ c * ∑ i ∈ range (2 * P), |V (2 * P + k) i| * g i
  have := g0 (2 * P + k)
  --> this : 0 ≤ g (2 * P + k)
  grw [← cA]
  --> ⊢ |y (2 * P + k) - ∑ l ∈ range n, anti V (2 * P + k) (2 * P + l) * x (2 * P + l)| ≤ g (2 * P + k) * c
  rw [abs_le] at a b ⊢
  --> a : -(c * γ) ≤ … ∧ y (2 * P + k) + ∑ j ∈ range (2 * P), V (2 * P + k) j * v j - ∑ l ∈ range n, anti V (2 * P + k) (2 * P + l) * x (2 * P + l) ≤ c * γ
  --> b : -(c * …) ≤ ∑ i ∈ range (2 * P), V (2 * P + k) i * v i ∧ ∑ i ∈ range (2 * P), V (2 * P + k) i * v i ≤ c * ∑ i ∈ range (2 * P), |V (2 * P + k) i| * g i
  --> ⊢ -(g (2 * P + k) * c) ≤ … ∧ y (2 * P + k) - ∑ l ∈ range n, anti V (2 * P + k) (2 * P + l) * x (2 * P + l) ≤ g (2 * P + k) * c
  constructor <;> linarith [mul_le_mul_of_nonneg_left d c0]

def kind (P k l : ℕ) : ℕ := if P ≤ l then 0 else if l = k then 2 else 1
def tgt (m : ℕ) (x p : ℝ) : ℝ := if m = 0 then x else if m = 1 then x * p else p ^ 2

def Approx (n : ℕ) (M : ℕ → ℕ → ℝ) (g x y : ℕ → ℝ) : Prop :=
  ∀ k < n, |y k - ∑ l ∈ range n, anti M k l * x l| ≤ g k * ∑ l ∈ range n, g l * |x l|

theorem elim' {P n : ℕ} {W B M : ℕ → ℕ → ℝ} {x y g D : ℕ → ℝ} {e1 e2 γ : ℝ}
    (h1 : ∀ k < 2 * P + n, |y k - ∑ l ∈ range (2 * P + n), B k l * x l| ≤ e1 * ∑ l ∈ range (2 * P + n), |x l|)
    (hB : ∀ k l, B k l = -B l k) (h2 : ∀ p < P, y (2 * p) = x (2 * p + 1) ∧ y (2 * p + 1) = -x (2 * p))
    (h3 : ∀ k < 2 * P + n, ∀ l < k, |wedge W (min (l / 2) P) k l + B k l + (kind P (k / 2) (l / 2) / 2 : ℕ)
      - tgt (kind P (k / 2) (l / 2)) (W k l) (D (l / 2))| ≤ e2) (g0 : ∀ k, 0 ≤ g k)
    (h5 : ∀ k < 2 * P + n, γ + ∑ p ∈ range (min (k / 2) P), (|W k (2 * p)| * g (2 * p + 1) + |W k (2 * p + 1)| * g (2 * p)) ≤
      g k * if k < 2 * P then |D (k / 2)| else 1)
    (h6 : ∑ k ∈ range (2 * P), g k ^ 2 ≤ 1 / 100) (γ0 : 0 < γ) (e10 : 0 ≤ e1) (e20 : 0 ≤ e2)
    (he : e1 + e2 ≤ 0.99 * γ ^ 2) (hM : ∀ k < n, ∀ l < k, M k l = W (2 * P + k) (2 * P + l)) :
    Approx n M (fun k => g (2 * P + k)) (fun k => x (2 * P + k)) fun k => y (2 * P + k) := by
  let V (k j) := if P ≤ j / 2 then (if j < k then W k j else 0) else
    if j / 2 < k / 2 then (if j % 2 = 0 then -W k (j + 1) else W k (j - 1)) else if j = k then D (j / 2) else 0
  have o (p : ℕ) : (2 * p + 1) / 2 = p := by omega
  intro k hk
  --> k : ℕ;  hk : k < n
  --> ⊢ |(fun k => y (2 * P + k)) k - ∑ l ∈ range n, anti M k l * (fun k => x (2 * P + k)) l| ≤ (fun k => g (2 * P + k)) k * ∑ l ∈ range n, (fun k => g (2 * P + k)) l * |(fun k => x (2 * P + k)) l|
  refine le_trans (le_of_eq ?_) (elim (V := V) h1 hB h2 (fun k hk l hl => le_trans (le_of_eq (congrArg _ ?_)) (h3 k hk l hl))
    (fun k j h => ?_) g0 (fun k hk => ?_) h6 γ0 e10 e20 he k hk)
  --> ⊢ … = |y (2 * P + k) - ∑ l ∈ range n, anti V (2 * P + k) (2 * P + l) * x (2 * P + l)|
  · congr 2; refine sum_eq fun l hl => ?_
    --> l : ℕ;  hl : l < n
    --> ⊢ anti M k l * (fun k => x (2 * P + k)) l = anti V (2 * P + k) (2 * P + l) * x (2 * P + l)
    simp +contextual [anti, V, Nat.mul_add_div, hM k hk, hM l hl]
  --> hk✝ : k✝ < n;  hk : k < 2 * P + n;  l : ℕ;  hl : l < k
  --> ⊢ ((B k l + if k < 2 * P ∧ k / 2 = l / 2 then 1 else 0) + wedge V P k l - if 2 * P ≤ l then V k l else 0) = wedge W (min (l / 2) P) k l + B k l + ↑(kind P (k / 2) (l / 2) / 2) - tgt (kind P (k / 2) (l / 2)) (W k l) (D (l / 2))
  · rw [wedge, wedge, sum_min, sum_eq (g := fun p => (if p < l / 2 then W k (2 * p) * W l (2 * p + 1) - W k (2 * p + 1) * W l (2 * p) else 0) -
      if p = l / 2 then (if p = k / 2 then D p ^ 2 else W k l * D p) else 0) fun p hp => ?_, sum_sub_distrib, sum_ite_eq']
    --> ⊢ (… + ((∑ x ∈ range P, if x < l / 2 then W k (2 * x) * W l (2 * x + 1) - W k (2 * x + 1) * W l (2 * x) else 0) - if l / 2 ∈ range P then if l / 2 = k / 2 then D (l / 2) ^ 2 else W k l * D (l / 2) else 0) - if 2 * P ≤ l then V k l else 0) = (∑ j ∈ range P, if j < l / 2 then W k (2 * j) * W l (2 * j + 1) - W k (2 * j + 1) * W l (2 * j) else 0) + B k l + ↑(kind P (k / 2) (l / 2) / 2) - …
    · simp only [kind, mem_range, V]; split_ifs <;> first | omega | (simp [tgt]; ring)
    --> p : ℕ;  hp : p < P
    --> ⊢ V k (2 * p) * V l (2 * p + 1) - V k (2 * p + 1) * V l (2 * p) = (if p < l / 2 then W k (2 * p) * W l (2 * p + 1) - W k (2 * p + 1) * W l (2 * p) else 0) - if p = l / 2 then if p = k / 2 then D p ^ 2 else W k l * D p else 0
    simp only [V, o, Nat.mul_div_cancel_left _ two_pos, hp.not_ge, if_false]
    rcases lt_trichotomy p (l / 2) with c | c | c
    --> c : p < l / 2  ⊢ (long)
    · simp [c, c.ne, show p < k / 2 by omega]; /-> ⊢ -(W k (2 * p + 1) * W l (2 * p)) + W k (2 * p) * W l (2 * p + 1) = … -/ ring
    --> c : p = l / 2  ⊢ (long)
    · obtain rfl | rfl : l = 2 * p ∨ l = 2 * p + 1 := by omega
      all_goals simp [o]; split_ifs <;> first | omega | ring1
    --> c : l / 2 < p  ⊢ (long)
    · simp [show ¬p < l / 2 ∧ p ≠ l / 2 ∧ 2 * p ≠ l ∧ 2 * p + 1 ≠ l by omega]
  --> hk : k✝ < n;  j : ℕ;  h : k < j  ⊢ V k j = 0
  · simp only [V]; /-> ⊢ (if P ≤ j / 2 then if j < k then W k j else 0 else if j / 2 < k / 2 then if j % 2 = 0 then -W k (j + 1) else W k (j - 1) else if j = k then D (j / 2) else 0) = 0 -/ split_ifs <;> first | omega | rfl
  --> hk✝ : k✝ < n;  hk : k < 2 * P + n
  --> ⊢ γ + ∑ j ∈ range (min k (2 * P)), |V k j| * g j ≤ g k * if k < 2 * P then |V k k| else 1
  · refine le_trans (le_of_eq ?_) ((h5 k hk).trans_eq ?_) <;> congr 1
    --> ⊢ … = ∑ p ∈ range (min (k / 2) P), (|W k (2 * p)| * g (2 * p + 1) + |W k (2 * p + 1)| * g (2 * p))
    · rw [sum_min, sum_min, sum_pairs]; refine sum_eq fun p hp => ?_
      --> p : ℕ;  hp : p < P
      --> ⊢ ((if 2 * p < k then |V k (2 * p)| * g (2 * p) else 0) + if 2 * p + 1 < k then |V k (2 * p + 1)| * g (2 * p + 1) else 0) = if p < k / 2 then |W k (2 * p)| * g (2 * p + 1) + |W k (2 * p + 1)| * g (2 * p) else 0
      simp [V, o, hp.not_ge]; /-> ⊢ ((if 2 * p < k then |if p < k / 2 then -W k (2 * p + 1) else if 2 * p = k then D p else 0| * g (2 * p) else 0) + if 2 * p + 1 < k then |if p < k / 2 then W k (2 * p) else if 2 * p + 1 = k then D p else 0| * g (2 * p + 1) else 0) = … -/ split_ifs <;> first | omega | simp [add_comm]
    --> ⊢ (if k < 2 * P then |D (k / 2)| else 1) = if k < 2 * P then |V k k| else 1
    · split_ifs with c; /-> c : k < 2 * P  ⊢ |D (k / 2)| = |V k k| -/ exacts [by simp [V, show ¬P ≤ k / 2 by omega], rfl]

end
end EA

end

section -- EA.Gram

/-! An approximate sum of squares confines the three correlations to an ellipsoid. -/
open Finset
namespace EA
noncomputable section

def quad (m : ℕ) (X : ℕ → ℝ) (R : ℕ → ℕ → ℝ) : ℝ :=
  ∑ k ∈ range m, (R k k * X k ^ 2 + 2 * X k * ∑ l ∈ range k, R k l * X l)
def gram (n : ℕ) (Y : ℕ → ℕ → ℝ) (k l : ℕ) : ℝ := ∑ i ∈ range n, Y k i * Y l i

lemma quad_add (m X) (R S : ℕ → ℕ → ℝ) : quad m X (fun k l => R k l + S k l) = quad m X R + quad m X S := by
  simp [quad, add_mul, mul_add, sum_add_distrib]; /-> ⊢ ∑ x ∈ range m, R x x * X x ^ 2 + ∑ x ∈ range m, S x x * X x ^ 2 + (∑ x ∈ range m, 2 * X x * ∑ x_1 ∈ range x, R x x_1 * X x_1 + ∑ x ∈ range m, 2 * X x * ∑ x_1 ∈ range x, S x x_1 * X x_1) = ∑ x ∈ range m, R x x * X x ^ 2 + ∑ x ∈ range m, 2 * X x * ∑ x_1 ∈ range x, R x x_1 * X x_1 + (∑ x ∈ range m, S x x * X x ^ 2 + ∑ x ∈ range m, 2 * X x * ∑ x_1 ∈ range x, S x x_1 * X x_1) -/ ring
lemma quad_sub (m X) (R S : ℕ → ℕ → ℝ) : quad m X (fun k l => R k l - S k l) = quad m X R - quad m X S := by
  simp [eq_sub_iff_add_eq, ← quad_add]
lemma quad_gram (m X n Y) : quad m X (gram n Y) = ∑ i ∈ range n, (∑ k ∈ range m, Y k i * X k) ^ 2 := by
  unfold gram
  --> ⊢ (quad m X fun k l => ∑ i ∈ range n, Y k i * Y l i) = ∑ i ∈ range n, (∑ k ∈ range m, Y k i * X k) ^ 2
  induction n with
  --> ⊢ (quad m X fun k l => ∑ i ∈ range 0, Y k i * Y l i) = ∑ i ∈ range 0, (∑ k ∈ range m, Y k i * X k) ^ 2
  | zero => simp [quad]
  | succ n ih =>
    --> ih : (quad m X fun k l => ∑ i ∈ range n, Y k i * Y l i) = ∑ i ∈ range n, (∑ k ∈ range m, Y k i * X k) ^ 2
    --> ⊢ (quad m X fun k l => ∑ i ∈ range (n + 1), Y k i * Y l i) = ∑ i ∈ range (n + 1), (∑ k ∈ range m, Y k i * X k) ^ 2
    simp only [sum_range_succ, quad_add, ih, add_right_inj]
    --> ⊢ (quad m X fun k l => Y k n * Y l n) = (∑ k ∈ range m, Y k n * X k) ^ 2
    exact sum_range_induction _ (fun m => (∑ k ∈ range m, Y k n * X k) ^ 2) (by simp) _ fun k _ => by
      --> k : ℕ;  x✝ : k < m
      --> ⊢ (∑ k ∈ range (k + 1), Y k n * X k) ^ 2 = (∑ k ∈ range k, Y k n * X k) ^ 2 + ((fun k l => Y k n * Y l n) k k * X k ^ 2 + 2 * X k * ∑ l ∈ range k, (fun k l => Y k n * Y l n) k l * X l)
      simp only [sum_range_succ, mul_assoc, ← mul_sum]; /-> ⊢ (∑ k ∈ range k, Y k n * X k + Y k n * X k) ^ 2 = (∑ k ∈ range k, Y k n * X k) ^ 2 + (Y k n * (Y k n * X k ^ 2) + 2 * (X k * (Y k n * ∑ i ∈ range k, Y i n * X i))) -/ ring
lemma quad_abs {m R e} (X) (e0 : 0 ≤ e) (h : ∀ k < m, ∀ l ≤ k, |R k l| ≤ e) :
    |quad m X R| ≤ e * (m * ∑ k ∈ range m, X k ^ 2) := by
  have := sq_sum_le_card_mul_sum_sq (s := range m) (f := (|X ·|))
  --> this : (∑ i ∈ range m, |X i|) ^ 2 ≤ ↑(#(range m)) * ∑ i ∈ range m, |X i| ^ 2
  simp only [sq_abs, card_range] at this
  --> this : (∑ i ∈ range m, |X i|) ^ 2 ≤ ↑m * ∑ x ∈ range m, X x ^ 2
  grw [← this, ← sum_range_induction (fun k => |X k| ^ 2 + 2 * |X k| * ∑ l ∈ range k, |X l|)
    (fun m => (∑ k ∈ range m, |X k|) ^ 2) (by simp) _ fun k _ => by rw [sum_range_succ]; /-> k : ℕ;  x✝ : k < m  ⊢ (∑ x ∈ range k, |X x| + |X k|) ^ 2 = (∑ k ∈ range k, |X k|) ^ 2 + (|X k| ^ 2 + 2 * |X k| * ∑ l ∈ range k, |X l|) -/ ring]
  --> ⊢ |quad m X R| ≤ e * ∑ k ∈ range m, (|X k| ^ 2 + 2 * |X k| * ∑ l ∈ range k, |X l|)
  refine abs_sum_le fun k hk => ?_
  --> k : ℕ;  hk : k < m
  --> ⊢ |R k k * X k ^ 2 + 2 * X k * ∑ l ∈ range k, R k l * X l| ≤ e * (|X k| ^ 2 + 2 * |X k| * ∑ l ∈ range k, |X l|)
  grw [abs_add_le, abs_mul, abs_mul, abs_mul, h k hk k le_rfl, abs_sum_le (c := e) (g := (|X ·|)) fun l hl => by
    --> l : ℕ;  hl : l < k  ⊢ |R k l * X l| ≤ e * |X l|
    grw [abs_mul, h k hk l hl.le], abs_pow, abs_two]
  --> ⊢ e * |X k| ^ 2 + 2 * |X k| * (e * ∑ i ∈ range k, |X i|) ≤ e * (|X k| ^ 2 + 2 * |X k| * ∑ l ∈ range k, |X l|)
  linarith

def Chol (n : ℕ) (M Y L : ℕ → ℕ → ℝ) (D d : ℕ → ℝ) (e : ℝ) (k l : ℕ) : Prop :=
  |gram (if k < n + 3 then n else 0) Y k l + (if n + 3 ≤ k ∧ l < n then M (k - 3) l else 0) / 64 - (if l = k then d k else 0) -
    gram (min l n) L k l - tgt (kind n k l) (L k l) (D l)| ≤ e

lemma chol {n M Y L D d e} (e0 : 0 ≤ e) (h : ∀ k < n + 6, ∀ l ≤ k, Chol n M Y L D d e k l) (X : ℕ → ℝ) :
    quad 6 (fun k => X (n + k)) (fun k l => L (n + k) (n + l)) ≤ ∑ j ∈ range n, (∑ k ∈ range (n + 3), Y k j * X k) ^ 2 +
      (∑ a ∈ range 3, X (n + 3 + a) * ∑ l ∈ range n, M (n + a) l * X l) / 32 - ∑ k ∈ range (n + 6), (d k - (n + 6) * e) * X k ^ 2 := by
  have a := quad_abs (R := fun k l => gram n (fun k j => if k < n + 3 then Y k j else 0) k l +
    (if n + 3 ≤ k ∧ l < n then M (k - 3) l else 0) / 64 - (if l = k then d k else 0) -
    (gram n (fun k j => if j < k then L k j else if j = k then D j else 0) k l + if n ≤ l then L k l else 0)) X e0
    fun k hk l hl => le_trans (le_of_eq ?_) (h k hk l hl)
  swap
  --> k : ℕ;  hk : k < n + 6;  l : ℕ;  hl : l ≤ k  ⊢ (long)
  · rw [sub_sub _ (gram ..)]; congr 2
    --> ⊢ (gram n (fun k j => if k < n + 3 then Y k j else 0) k l + (if n + 3 ≤ k ∧ l < n then M (k - 3) l else 0) / 64 - if l = k then d k else 0) = gram (if k < n + 3 then n else 0) Y k l + (if n + 3 ≤ k ∧ l < n then M (k - 3) l else 0) / 64 - if l = k then d k else 0
    · congr 2; /-> ⊢ gram n (fun k j => if k < n + 3 then Y k j else 0) k l = gram (if k < n + 3 then n else 0) Y k l -/ split_ifs with c <;> simp [gram, c, hl.trans_lt]
    --> ⊢ (gram n (fun k j => if j < k then L k j else if j = k then D j else 0) k l + if n ≤ l then L k l else 0) = gram (min l n) L k l + tgt (kind n k l) (L k l) (D l)
    rw [gram, gram, sum_min, sum_eq (g := fun j => (if j < l then L k j * L l j else 0) +
      if j = l then (if j = k then D j ^ 2 else L k j * D j) else 0) fun j _ => by split_ifs <;> first | omega | ring1,
      sum_add_distrib, sum_ite_eq']
    --> ⊢ (((∑ x ∈ range n, if x < l then L k x * L l x else 0) + if l ∈ range n then if l = k then D l ^ 2 else L k l * D l else 0) + if n ≤ l then L k l else 0) = (∑ j ∈ range n, if j < l then L k j * L l j else 0) + tgt (kind n k l) (L k l) (D l)
    simp only [kind, mem_range]; /-> ⊢ ((… + if l < n then … else 0) + if n ≤ l then L k l else 0) = (∑ x ∈ range n, if x < l then L k x * L l x else 0) + tgt (if n ≤ l then 0 else if l = k then 2 else 1) (L k l) (D l) -/ split_ifs <;> first | omega | simp [tgt]
  --> a : |quad (n + 6) X fun k l => (gram n (fun k j => if k < n + 3 then Y k j else 0) k l + (if n + 3 ≤ k ∧ l < n then M (k - 3) l else 0) / 64 - if l = k then d k else 0) - (gram n (fun k j => if j < k then L k j else if j = k then D j else 0) k l + if n ≤ l then L k l else 0)| ≤ e * (↑(n + 6) * ∑ k ∈ range (n + 6), X k ^ 2)
  have m {k} (f : ℕ → ℝ) (n) (h : n ≤ k) : ∑ l ∈ range k, (if l < n then f l else 0) = ∑ l ∈ range n, f l := by
    rw [← sum_min, min_eq_left h]
  have b : quad (n + 6) X (fun k l => if l = k then d k else 0) = ∑ k ∈ range (n + 6), d k * X k ^ 2 := by simp [quad]
  have c : quad (n + 6) X (fun k l => if n ≤ l then L k l else 0) = quad 6 (fun k => X (n + k)) fun k l => L (n + k) (n + l) := by
    have z {k} (f : ℕ → ℝ) (h : k ≤ n) : ∑ l ∈ range k, (if n ≤ l then f l else 0) = 0 :=
      sum_eq_zero fun l hl => if_neg (by rw [mem_range] at hl; /-> k : ℕ;  f : ℕ → ℝ;  h : k ≤ n;  l : ℕ;  hl : l < k  ⊢ ¬n ≤ l -/ omega)
    rw [quad, sum_range_add, sum_eq (g := 0) fun i hi => by simp [z _ hi.le, hi.not_ge]]
    --> ⊢ ∑ i ∈ range n, 0 i + ∑ x ∈ range 6, ((if n ≤ n + x then L (n + x) (n + x) else 0) * X (n + x) ^ 2 + 2 * X (n + x) * ∑ l ∈ range (n + x), (if n ≤ l then L (n + x) l else 0) * X l) = …
    simp [quad, sum_range_add _ n, z]
  have f : quad (n + 3 + 3) X (fun k l => (if n + 3 ≤ k ∧ l < n then M (k - 3) l else 0) / 64) =
      (∑ a ∈ range 3, X (n + 3 + a) * ∑ l ∈ range n, M (n + a) l * X l) / 32 := by
    rw [quad, sum_range_add, sum_eq (g := fun _ => 0) fun i hi => by simp [hi.not_ge], sum_const_zero, zero_add, sum_div]
    --> ⊢ ∑ x ∈ range 3, ((if n + 3 ≤ n + 3 + x ∧ n + 3 + x < n then M (n + 3 + x - 3) (n + 3 + x) else 0) / 64 * X (n + 3 + x) ^ 2 + 2 * X (n + 3 + x) * ∑ l ∈ range (n + 3 + x), (if n + 3 ≤ n + 3 + x ∧ l < n then M (n + 3 + x - 3) l else 0) / 64 * X l) = ∑ i ∈ range 3, (X (n + 3 + i) * ∑ l ∈ range n, M (n + i) l * X l) / 32
    refine sum_eq fun i _ => ?_
    --> i : ℕ;  x✝ : i < 3
    --> ⊢ (if n + 3 ≤ n + 3 + i ∧ n + 3 + i < n then M (n + 3 + i - 3) (n + 3 + i) else 0) / 64 * X (n + 3 + i) ^ 2 + 2 * X (n + 3 + i) * ∑ l ∈ range (n + 3 + i), (if n + 3 ≤ n + 3 + i ∧ l < n then M (n + 3 + i - 3) l else 0) / 64 * X l = …
    simp [div_mul_eq_mul_div, ← sum_div, add_right_comm n 3 i, show ¬n + i + 3 < n by omega]; rw [m _ _ (by omega)]; /-> ⊢ 2 * X (n + i + 3) * ((∑ l ∈ range n, M (n + i) l * X l) / 64) = (X (n + i + 3) * ∑ l ∈ range n, M (n + i) l * X l) / 32 -/ ring
  rw [quad_sub, quad_sub, quad_add, quad_add, quad_gram, b, c, f] at a
  --> a : |∑ i ∈ range n, (∑ k ∈ range (n + 6), (if k < n + 3 then Y k i else 0) * X k) ^ 2 + (∑ a ∈ range 3, X (n + 3 + a) * ∑ l ∈ range n, M (n + a) l * X l) / 32 - ∑ k ∈ range (n + 6), d k * X k ^ 2 - (quad (n + 6) X (gram n fun k j => …) + quad 6 (fun k => X (n + k)) fun k l => L (n + k) (n + l))| ≤ …
  have q (Y) : 0 ≤ quad (n + 6) X (gram n Y) := by rw [quad_gram]; /-> ⊢ 0 ≤ ∑ i ∈ range n, (∑ k ∈ range (n + 6), Y k i * X k) ^ 2 -/ positivity
  replace a := (abs_le.1 a).1
  --> a : -(e * …) ≤ ∑ i ∈ range n, (∑ k ∈ range (n + 6), (if k < n + 3 then Y k i else 0) * X k) ^ 2 + (∑ a ∈ range 3, X (n + 3 + a) * ∑ l ∈ range n, M (n + a) l * X l) / 32 - ∑ k ∈ range (n + 6), d k * X k ^ 2 - (quad (n + 6) X (gram n fun k j => if j < k then L k j else if j = k then D j else 0) + quad 6 (fun k => X (n + k)) fun k l => L (n + k) (n + l))
  grw [← q] at a
  --> a : -(e * (↑(n + 6) * ∑ k ∈ range (n + 6), X k ^ 2)) ≤ ∑ i ∈ range n, (∑ k ∈ range (n + 6), (if k < n + 3 then Y k i else 0) * X k) ^ 2 + (∑ a ∈ range 3, X (n + 3 + a) * ∑ l ∈ range n, M (n + a) l * X l) / 32 - ∑ k ∈ range (n + 6), d k * X k ^ 2 - (0 + quad 6 (fun k => X (n + k)) fun k l => L (n + k) (n + l))
  simp only [ite_mul, zero_mul, @m (n + 6) _ (n + 3) (by simp), sub_mul, sum_sub_distrib, ← mul_sum] at a ⊢
  --> a : … ≤ ∑ x ∈ range n, (∑ l ∈ range (n + 3), Y l x * X l) ^ 2 + … - ∑ k ∈ range (n + 6), d k * X k ^ 2 - …
  --> ⊢ … ≤ … - (∑ x ∈ range (n + 6), d x * X x ^ 2 - (↑n + 6) * e * ∑ i ∈ range (n + 6), X i ^ 2)
  push_cast at a; /-> a : -(e * ((↑n + 6) * ∑ k ∈ range (n + 6), X k ^ 2)) ≤ … -/ linarith only [a]

def Ends (n : ℕ) (x y : ℕ → ℝ) : Prop :=
  ∃ β : ℕ → ℝ, β 0 = 0 ∧ β n = 0 ∧ ∀ i < n, (x i + y i) ^ 2 = 4 * β i ^ 2 ∧ (x i - y i) ^ 2 = 4 * β (i + 1) ^ 2

lemma form {n} {M Y : ℕ → ℕ → ℝ} {x y g ρ σ d : ℕ → ℝ} {γ Sg Sb Sc : ℝ} {bal : ℕ} (hb : 1 ≤ bal ∧ bal ≤ 15) (h : Approx (n + 3) M g x y) (E : Ends n x y)
    (mono : ∀ i < n - 1, ρ i ^ 2 + ρ (i + 1) ^ 2 ≤ ρ i * σ i - ρ (i + 1) * σ (i + 1)) (ρ0 : ∀ i, 0 ≤ ρ i)
    (hY : ∀ k < n + 3, ∀ j < n, |Y k j - if j = k then σ j else ρ j * anti M j k| ≤ 2 * γ * γ)
    (γ0 : 0 ≤ γ) (hg : ∀ k < n + 3, γ ≤ g k) (s1 : ∑ j ∈ range n, (ρ j * g j + 2 * γ) ^ 2 ≤ Sg) (s2 : Sg ≤ 1 / 2048)
    (s3 : ∑ j ∈ range n, g j ^ 2 ≤ Sb) (s4 : ∑ j ∈ range 3, g (n + j) ^ 2 ≤ Sc)
    (hd : ∀ k, (if k < n then σ k ^ 2 * (1 + 256 * Sg) - ρ k ^ 2 + bal / 128 * Sb else (if k < n + 3 then 3 else (31 / bal + 1 : ℕ)) / 128 * Sc) ≤ d k) :
    ∑ j ∈ range n, (∑ k ∈ range (n + 3), Y k j * x k) ^ 2 + (∑ a ∈ range 3, x (n + 3 + a) * ∑ l ∈ range n, M (n + a) l * x l) / 32 -
      ∑ k ∈ range (n + 3 + 3), d k * x k ^ 2 ≤
      (∑ a ∈ range 3, x (n + 3 + a) * (y (n + a) - ∑ l ∈ range 3, anti M (n + a) (n + l) * x (n + l))) / 32 := by
  obtain ⟨β, β0, βn, hβ⟩ := E
  --> β : ℕ → ℝ;  β0 : β 0 = 0;  βn : β n = 0
  --> hβ : ∀ i < n, (x i + y i) ^ 2 = 4 * β i ^ 2 ∧ (x i - y i) ^ 2 = 4 * β (i + 1) ^ 2
  unfold Approx at h
  --> h : ∀ k < n + 3, |y k - ∑ l ∈ range (n + 3), anti M k l * x l| ≤ g k * ∑ l ∈ range (n + 3), g l * |x l|
  generalize hA : ∑ l ∈ range (n + 3), g l * |x l| = A at h
  --> A : ℝ;  hA : ∑ l ∈ range (n + 3), g l * |x l| = A
  --> h : ∀ k < n + 3, |y k - ∑ l ∈ range (n + 3), anti M k l * x l| ≤ g k * A
  have cs {n S} {g : ℕ → ℝ} (h : ∑ j ∈ range n, g j ^ 2 ≤ S) (x : ℕ → ℝ) :
      (∑ j ∈ range n, g j * |x j|) ^ 2 ≤ S * ∑ j ∈ range n, x j ^ 2 := by grw [sum_mul_sq_le_sq_mul_sq, h]; /-> ⊢ S * ∑ i ∈ range n, |x i| ^ 2 ≤ S * ∑ j ∈ range n, x j ^ 2 -/ simp
  have S0 : 0 ≤ Sg := s1.trans' (by positivity)
  let T (j) := σ j * x j + ρ j * y j
  have a : ∑ j ∈ range n, ((1 + 256 * Sg) * T j ^ 2 - d j * x j ^ 2 + bal / 128 * Sb * x j ^ 2) ≤ 0 := by
    refine (sum_le fun i hi => ?_).trans ((sum_range_sub' (fun i => (1 + 256 * Sg) * 2 * ρ i * (ρ i + σ i) * β i ^ 2) n).trans_le
      (by simp [β0, βn]))
    --> i : ℕ;  hi : i < n
    --> ⊢ (1 + 256 * Sg) * T i ^ 2 - d i * x i ^ 2 + ↑bal / 128 * Sb * x i ^ 2 ≤ (1 + 256 * Sg) * 2 * ρ i * (ρ i + σ i) * β i ^ 2 - (1 + 256 * Sg) * 2 * ρ (i + 1) * (ρ (i + 1) + σ (i + 1)) * β (i + 1) ^ 2
    have : (ρ i ^ 2 + ρ (i + 1) ^ 2) * β (i + 1) ^ 2 ≤ (ρ i * σ i - ρ (i + 1) * σ (i + 1)) * β (i + 1) ^ 2 := by
      by_cases k : i + 1 = n
      --> k : i + 1 = n
      · simp [k, βn]
      --> k : ¬i + 1 = n
      · grw [mono i (by omega)]
    grw [← hd, if_pos hi]; unfold T
    --> ⊢ (1 + 256 * Sg) * (σ i * x i + ρ i * y i) ^ 2 - (σ i ^ 2 * (1 + 256 * Sg) - ρ i ^ 2 + ↑bal / 128 * Sb) * x i ^ 2 + ↑bal / 128 * Sb * x i ^ 2 ≤ …
    linear_combination (1 + 256 * Sg) * (2 * this + ρ i * (ρ i + σ i) / 2 * (hβ i hi).1 +
      ρ i * (ρ i - σ i) / 2 * (hβ i hi).2) + 256 * Sg * sq_nonneg (ρ i * x i)
  have b : ∑ j ∈ range n, (∑ k ∈ range (n + 3), Y k j * x k) ^ 2 ≤
      ∑ j ∈ range n, (T j ^ 2 + 2 * A * ((ρ j * g j + 2 * γ) * |T j|) + A ^ 2 * (ρ j * g j + 2 * γ) ^ 2) := sum_le fun j hj => by
    --> j : ℕ;  hj : j < n
    --> ⊢ … ≤ T j ^ 2 + 2 * A * ((ρ j * g j + 2 * γ) * |T j|) + A ^ 2 * (ρ j * g j + 2 * γ) ^ 2
    have u : |∑ k ∈ range (n + 3), (Y k j - (if j = k then σ j else 0) - ρ j * anti M j k) * x k| ≤ 2 * γ * A :=
      hA ▸ abs_sum_le fun k hk => by
        --> k : ℕ;  hk : k < n + 3
        --> ⊢ |((Y k j - if j = k then σ j else 0) - ρ j * anti M j k) * x k| ≤ 2 * γ * (g k * |x k|)
        grw [← hg k hk, ← mul_assoc, ← hY k hk j hj]; /-> ⊢ … ≤ |Y k j - if j = k then σ j else ρ j * anti M j k| * |x k| -/ split_ifs with c <;> simp [c, anti]
    have v := abs_le.1 (h j (by omega))
    --> v : -(g j * A) ≤ y j - ∑ l ∈ range (n + 3), anti M j l * x l ∧ y j - ∑ l ∈ range (n + 3), anti M j l * x l ≤ g j * A
    simp [sub_mul, mul_assoc, ← mul_sum, show j < n + 3 by omega, abs_le] at u
    --> u : ρ j * ∑ i ∈ range (n + 3), anti M j i * x i ≤ ∑ x_1 ∈ range (n + 3), Y x_1 j * x x_1 - σ j * x j + 2 * (γ * A) ∧ ∑ x_1 ∈ range (n + 3), Y x_1 j * x x_1 ≤ 2 * (γ * A) + ρ j * ∑ i ∈ range (n + 3), anti M j i * x i + σ j * x j
    refine (sq_le_sq' (b := |T j| + (ρ j * g j + 2 * γ) * A) ?_ ?_).trans_eq (by rw [← sq_abs (T j)]; ring) <;>
      linarith only [u, mul_le_mul_of_nonneg_left v.1 (ρ0 j), mul_le_mul_of_nonneg_left v.2 (ρ0 j), abs_le.1 (le_refl |σ j * x j + ρ j * y j|)]
  have c : |∑ a ∈ range 3, (x (n + 3 + a) * (y (n + a) - ∑ l ∈ range 3, anti M (n + a) (n + l) * x (n + l)) -
      x (n + 3 + a) * ∑ l ∈ range n, M (n + a) l * x l)| ≤ A * ∑ a ∈ range 3, g (n + a) * |x (n + 3 + a)| := abs_sum_le fun a ha => by
    --> a : ℕ;  ha : a < 3
    --> ⊢ |… - x (n + 3 + a) * ∑ l ∈ range n, M (n + a) l * x l| ≤ A * (g (n + a) * |x (n + 3 + a)|)
    have := h (n + a) (by omega)
    --> this : |y (n + a) - ∑ l ∈ range (n + 3), anti M (n + a) l * x l| ≤ g (n + a) * A
    rw [sum_range_add, sum_eq fun l hl => congrArg (· * x l) (anti_lt M (by omega)), sub_add_eq_sub_sub_swap] at this
    --> this : |y (n + a) - ∑ x_1 ∈ range 3, anti M (n + a) (n + x_1) * x (n + x_1) - ∑ i ∈ range n, M (n + a) i * x i| ≤ g (n + a) * A
    grw [← mul_sub, abs_mul, this]; /-> ⊢ |x (n + 3 + a)| * (g (n + a) * A) ≤ A * (g (n + a) * |x (n + 3 + a)|) -/ linarith only
  have f : ∑ k ∈ range 3, 3 / 128 * Sc * x (n + k) ^ 2 ≤ ∑ k ∈ range 3, d (n + k) * x (n + k) ^ 2 :=
    sum_le fun k hk => by grw [← hd]; /-> k : ℕ;  hk : k < 3  ⊢ 3 / 128 * Sc * x (n + k) ^ 2 ≤ (if n + k < n then σ (n + k) ^ 2 * (1 + 256 * Sg) - ρ (n + k) ^ 2 + ↑bal / 128 * Sb else ↑(if n + k < n + 3 then 3 else 31 / bal + 1) / 128 * Sc) * x (n + k) ^ 2 -/ simp [hk]
  have i : ∑ k ∈ range 3, (31 / bal + 1 : ℕ) / 128 * Sc * x (n + 3 + k) ^ 2 ≤ ∑ k ∈ range 3, d (n + 3 + k) * x (n + 3 + k) ^ 2 :=
    sum_le fun k hk => by grw [← hd]; /-> k : ℕ;  hk : k < 3  ⊢ ↑(31 / bal + 1) / 128 * Sc * x (n + 3 + k) ^ 2 ≤ (if n + 3 + k < n then σ (n + 3 + k) ^ 2 * (1 + 256 * Sg) - ρ (n + 3 + k) ^ 2 + ↑bal / 128 * Sb else ↑(if n + 3 + k < n + 3 then 3 else 31 / bal + 1) / 128 * Sc) * x (n + 3 + k) ^ 2 -/ simp [add_assoc]
  simp only [sum_add_distrib, sum_sub_distrib, ← mul_sum, abs_le] at a b c f i
  --> a : (1 + 256 * Sg) * ∑ i ∈ range n, T i ^ 2 - ∑ x_1 ∈ range n, d x_1 * x x_1 ^ 2 + ↑bal / 128 * Sb * ∑ i ∈ range n, x i ^ 2 ≤ 0
  --> b : … ≤ ∑ x ∈ range n, T x ^ 2 + 2 * A * ∑ i ∈ range n, (ρ i * g i + 2 * γ) * |T i| + A ^ 2 * ∑ i ∈ range n, (ρ i * g i + 2 * γ) ^ 2
  --> c : -(A * …) ≤ ∑ x_1 ∈ range 3, x (n + 3 + x_1) * (y (n + x_1) - ∑ l ∈ range 3, anti M (n + x_1) (n + l) * x (n + l)) - ∑ x_1 ∈ range 3, x (n + 3 + x_1) * ∑ l ∈ range n, M (n + x_1) l * x l ∧ ∑ x_1 ∈ range 3, x (n + 3 + x_1) * (y (n + x_1) - ∑ l ∈ range 3, anti M (n + x_1) (n + l) * x (n + l)) - ∑ x_1 ∈ range 3, x (n + 3 + x_1) * ∑ l ∈ range n, M (n + x_1) l * x l ≤ A * ∑ a ∈ range 3, g (n + a) * |x (n + 3 + a)|
  --> f : 3 / 128 * Sc * ∑ i ∈ range 3, x (n + i) ^ 2 ≤ ∑ k ∈ range 3, d (n + k) * x (n + k) ^ 2
  --> i : ↑(31 / bal + 1) / 128 * Sc * ∑ i ∈ range 3, x (n + 3 + i) ^ 2 ≤ …
  grw [s1, s2] at b
  --> b : … ≤ … + A ^ 2 * (1 / 2048)
  rw [sum_range_add] at hA ⊢; rw [sum_range_add _ n]
  --> hA : ∑ x_1 ∈ range n, g x_1 * |x x_1| + ∑ x_1 ∈ range 3, g (n + x_1) * |x (n + x_1)| = A
  --> ⊢ … - (∑ x_1 ∈ range n, d x_1 * x x_1 ^ 2 + ∑ x_1 ∈ range 3, d (n + x_1) * x (n + x_1) ^ 2 + ∑ x_1 ∈ range 3, d (n + 3 + x_1) * x (n + 3 + x_1) ^ 2) ≤ …
  have c1 := cs s1 T; have c2 := cs s3 x; have c3 := cs s4 fun k => x (n + k); have c4 := cs s4 fun k => x (n + 3 + k)
  --> c1 : (∑ j ∈ range n, (ρ j * g j + 2 * γ) * |T j|) ^ 2 ≤ Sg * ∑ j ∈ range n, T j ^ 2
  --> c2 : (∑ j ∈ range n, g j * |x j|) ^ 2 ≤ Sb * ∑ j ∈ range n, x j ^ 2
  --> c3 : (∑ j ∈ range 3, g (n + j) * |x (n + j)|) ^ 2 ≤ Sc * ∑ j ∈ range 3, x (n + j) ^ 2
  --> c4 : (∑ j ∈ range 3, g (n + j) * |x (n + 3 + j)|) ^ 2 ≤ Sc * ∑ j ∈ range 3, x (n + 3 + j) ^ 2
  generalize ∑ j ∈ range n, (ρ j * g j + 2 * γ) * |T j| = U, ∑ j ∈ range n, g j * |x j| = B, ∑ j ∈ range 3, g (n + j) * |x (n + j)| = C,
    ∑ j ∈ range 3, g (n + j) * |x (n + 3 + j)| = Z at *
  --> U B C Z : ℝ;  hA : B + C = A;  b : … ≤ ∑ x ∈ range n, T x ^ 2 + 2 * A * U + A ^ 2 * (1 / 2048)
  --> c : -(A * Z) ≤ … ∧ … ≤ A * Z;  c1 : U ^ 2 ≤ Sg * ∑ j ∈ range n, T j ^ 2
  --> c2 : B ^ 2 ≤ Sb * ∑ j ∈ range n, x j ^ 2;  c3 : C ^ 2 ≤ Sc * ∑ j ∈ range 3, x (n + j) ^ 2
  --> c4 : Z ^ 2 ≤ Sc * ∑ j ∈ range 3, x (n + 3 + j) ^ 2
  subst hA
  --> h : ∀ k < n + 3, |y k - ∑ l ∈ range (n + 3), anti M k l * x l| ≤ g k * (B + C)
  --> b : … ≤ ∑ x ∈ range n, T x ^ 2 + 2 * (B + C) * U + (B + C) ^ 2 * (1 / 2048)
  --> c : -((B + C) * Z) ≤ … ∧ … ≤ (B + C) * Z
  have : 9 * (B + C) ^ 2 + 64 * (B + C) * Z ≤ 16 * (bal * B ^ 2 + 3 * C ^ 2 + (31 / bal + 1 : ℕ) * Z ^ 2) := by
    clear * - hb; obtain ⟨_, _⟩ := hb
    --> left✝ : 1 ≤ bal;  right✝ : bal ≤ 15
    have u := sq_nonneg (bal * B - 3 * C); have v := sq_nonneg (2 * (B + C) - (31 / bal + 1 : ℕ) * Z)
    --> u : 0 ≤ (↑bal * B - 3 * C) ^ 2;  v : 0 ≤ (2 * (B + C) - ↑(31 / bal + 1) * Z) ^ 2
    interval_cases bal <;> push_cast at u v ⊢ <;> linarith only [u, v, sq_nonneg (B + C)]
  grw [c2, c3, c4] at this
  --> this : 9 * (B + C) ^ 2 + 64 * (B + C) * Z ≤ 16 * (↑bal * (Sb * ∑ j ∈ range n, x j ^ 2) + 3 * (Sc * ∑ j ∈ range 3, x (n + j) ^ 2) + ↑(31 / bal + 1) * (Sc * ∑ j ∈ range 3, x (n + 3 + j) ^ 2))
  linarith only [a, b, c, f, i, c1, this, sq_nonneg (B + C - 256 * U)]

def dot3 (a b : ℕ → ℝ) : ℝ := a 0 * b 0 + a 1 * b 1 + a 2 * b 2
def vec (a b c : ℝ) (j : ℕ) : ℝ := if j = 0 then a else if j = 1 then b else c
@[simp] lemma vec0 (a b c) : vec a b c 0 = a := rfl
@[simp] lemma vec1 (a b c) : vec a b c 1 = b := rfl
@[simp] lemma vec2 (a b c) : vec a b c 2 = c := rfl
def cross (a b : ℕ → ℝ) (j : ℕ) : ℝ := a ((j + 3) / 2) * b (j / 2) - a (j / 2) * b ((j + 3) / 2)

def axis (K : ℕ → ℕ → ℝ) (k : ℕ) : ℕ → ℝ := cross (K · k) (K · ((k + 1) % 3))

lemma form_sq {κ : ℝ} {x δ l : ℕ → ℝ} {K : ℕ → ℕ → ℝ}
    (h : ∀ z, 0 ≤ 2 * κ * dot3 (cross z x) δ + ∑ j ∈ range 3, (dot3 (K · j) x ^ 2 + dot3 (K · j) z ^ 2))
    (x0 : 0 < x 0 ^ 2 + x 1 ^ 2 + x 2 ^ 2) (hl : l 2 * x 0 + -l 1 * x 1 + l 0 * x 2 = 0) :
    (κ * dot3 l δ) ^ 2 ≤ ∑ k ∈ range 3, dot3 l (axis K k) ^ 2 := by
  obtain ⟨z, hz⟩ : ∃ z, ∀ v, dot3 l v = dot3 (cross z x) v := by
    refine ⟨fun j => vec (-l 0 * x 1 - l 1 * x 2) (l 0 * x 0 - l 2 * x 2) (l 1 * x 0 + l 2 * x 1) j /
      (x 0 ^ 2 + x 1 ^ 2 + x 2 ^ 2), fun v => ?_⟩
    --> v : ℕ → ℝ
    --> ⊢ dot3 l v = dot3 (cross (fun j => vec (-l 0 * x 1 - l 1 * x 2) (l 0 * x 0 - l 2 * x 2) (l 1 * x 0 + l 2 * x 1) j / (x 0 ^ 2 + x 1 ^ 2 + x 2 ^ 2)) x) v
    simp [dot3, cross]; field_simp
    --> ⊢ (l 0 * v 0 + l 1 * v 1 + l 2 * v 2) * (x 0 ^ 2 + x 1 ^ 2 + x 2 ^ 2) = v 0 * (x 0 * (l 0 * x 0 - l 2 * x 2) - x 1 * (-(l 0 * x 1) - l 1 * x 2)) + v 1 * (x 0 * (l 1 * x 0 + l 2 * x 1) - x 2 * (-(l 0 * x 1) - l 1 * x 2)) + v 2 * (x 1 * (l 1 * x 0 + l 2 * x 1) - x 2 * (l 0 * x 0 - l 2 * x 2))
    linear_combination (v 0 * x 2 - v 1 * x 1 + v 2 * x 0) * hl
  let G (a b) := ∑ j ∈ range 3, dot3 (K · j) a * dot3 (K · j) b
  have e : ∑ k ∈ range 3, dot3 l (axis K k) ^ 2 = G x x * G z z - G x z ^ 2 := by
    simp only [hz]; simp [G, sum_range_succ, dot3, cross, axis]; ring
  have k (b : ℝ) := discrim_le_zero (a := G z z - 2 * b * G x z + b ^ 2 * G x x) (b := 2 * κ * dot3 l δ) (c := G x x)
    fun a => (h fun j => a * (z j - b * x j)).trans_eq (by rw [hz]; simp [G, sum_range_succ, dot3, cross]; /-> b a : ℝ  ⊢ (long) -/ ring)
  --> k : ∀ (b : ℝ), discrim (G z z - 2 * b * G x z + b ^ 2 * G x x) (2 * κ * dot3 l δ) (G x x) ≤ 0
  specialize k (G x z / G x x)
  --> k : discrim (G z z - 2 * (G x z / G x x) * G x z + (G x z / G x x) ^ 2 * G x x) (2 * κ * dot3 l δ) (G x x) ≤ 0
  unfold discrim at k
  --> k : (2 * κ * dot3 l δ) ^ 2 - 4 * (G z z - 2 * (G x z / G x x) * G x z + (G x z / G x x) ^ 2 * G x x) * G x x ≤ 0
  by_cases c : G x x = 0
  --> c : G x x = 0
  · rw [c] at k; /-> k : (2 * κ * dot3 l δ) ^ 2 - 4 * (G z z - 2 * (G x z / 0) * G x z + (G x z / 0) ^ 2 * 0) * 0 ≤ 0 -/ exact le_trans (b := 0) (by linarith) (by positivity)
  --> c : ¬G x x = 0
  · rw [e]; field_simp at k; /-> k : 2 ^ 2 * κ ^ 2 * dot3 l δ ^ 2 - 4 * (G z z * G x x - 2 * G x z ^ 2 + G x z ^ 2) ≤ 0  ⊢ (κ * dot3 l δ) ^ 2 ≤ G x x * G z z - G x z ^ 2 -/ linarith

def pt (m u : ℕ → ℝ) (d : ℕ → ℕ → ℝ) (j : ℕ) : ℝ := m j + dot3 u (d · j)

/-- `m` is within `E` of the ellipsoid with centre `c` and axes `d`. -/
def InEll (m c : ℕ → ℝ) (d : ℕ → ℕ → ℝ) (E : ℝ) : Prop := ∃ u, dot3 u u ≤ 1 ∧ ∀ j < 3, |m j - pt c u d j| ≤ E

lemma exists_coords {δ : ℕ → ℝ} {d : ℕ → ℕ → ℝ} (h : ∀ l, dot3 l δ ^ 2 ≤ ∑ k ∈ range 3, dot3 l (d k) ^ 2) :
    ∃ u, dot3 u u ≤ 1 ∧ ∀ j < 3, δ j = dot3 u (d · j) := by
  let E := EuclideanSpace ℝ (Fin 3)
  let T : E →ₗ[ℝ] E := Matrix.toEuclideanLin (Matrix.of fun j k : Fin 3 => d k j)
  have hT (u : E) (j) : T u j = d 0 j * u 0 + d 1 j * u 1 + d 2 j * u 2 := Fin.sum_univ_three fun k => d k j * u k
  have hB (u : E) : u ∈ Metric.closedBall 0 1 ↔ u 0 ^ 2 + u 1 ^ 2 + u 2 ^ 2 ≤ 1 := by
    simp [EuclideanSpace.norm_eq u, Fin.sum_univ_three]
  by_cases c : !₂[δ 0, δ 1, δ 2] ∈ T '' Metric.closedBall 0 1
  --> c : !₂[δ 0, δ 1, δ 2] ∈ ⇑T '' Metric.closedBall 0 1
  · obtain ⟨u, hu, e⟩ := c
    --> u : E;  hu : u ∈ Metric.closedBall 0 1;  e : T u = !₂[δ 0, δ 1, δ 2]
    refine ⟨vec (u 0) (u 1) (u 2), by simpa [dot3, sq] using (hB u).1 hu, fun j hj => ?_⟩
    --> j : ℕ;  hj : j < 3  ⊢ δ j = dot3 (vec (u.ofLp 0) (u.ofLp 1) (u.ofLp 2)) fun x => d x j
    have := hT u ⟨j, hj⟩
    --> this : (T u).ofLp ⟨j, hj⟩ = d 0 ↑⟨j, hj⟩ * u.ofLp 0 + d 1 ↑⟨j, hj⟩ * u.ofLp 1 + d 2 ↑⟨j, hj⟩ * u.ofLp 2
    interval_cases j <;> simpa [e, dot3, mul_comm] using this
  --> c : !₂[δ 0, δ 1, δ 2] ∉ ⇑T '' Metric.closedBall 0 1
  obtain ⟨f, r, h1, h2⟩ := geometric_hahn_banach_closed_point ((convex_closedBall 0 1).linear_image T)
    ((isCompact_closedBall 0 1).image T.continuous_of_finiteDimensional).isClosed c
  --> f : StrongDual ℝ E;  r : ℝ;  h1 : ∀ a ∈ ⇑T '' Metric.closedBall 0 1, f a < r
  --> h2 : r < f !₂[δ 0, δ 1, δ 2]
  obtain ⟨l, hl⟩ : ∃ l : ℕ → ℝ, ∀ u, f u = l 0 * u 0 + l 1 * u 1 + l 2 * u 2 := by
    obtain ⟨l, rfl⟩ := (InnerProductSpace.toDual ℝ E).surjective f
    --> l : E;  h1 : ∀ a ∈ ⇑T '' Metric.closedBall 0 1, ((InnerProductSpace.toDual ℝ E) l) a < r
    --> h2 : r < ((InnerProductSpace.toDual ℝ E) l) !₂[δ 0, δ 1, δ 2]
    --> ⊢ ∃ l_1, ∀ (u : E), ((InnerProductSpace.toDual ℝ E) l) u = l_1 0 * u.ofLp 0 + l_1 1 * u.ofLp 1 + l_1 2 * u.ofLp 2
    exact ⟨vec (l 0) (l 1) (l 2), fun u => by simp [PiLp.inner_apply l u, Fin.sum_univ_three, mul_comm]⟩
  have a := Real.le_sqrt_of_sq_le (h l)
  --> a : dot3 l δ ≤ √(∑ k ∈ range 3, dot3 l (d k) ^ 2)
  have b := Real.sq_sqrt ((sq_nonneg _).trans (h l))
  --> b : √(∑ k ∈ range 3, dot3 l (d k) ^ 2) ^ 2 = ∑ k ∈ range 3, dot3 l (d k) ^ 2
  generalize √_ = s at a b
  --> s : ℝ;  a : dot3 l δ ≤ s;  b : s ^ 2 = ∑ k ∈ range 3, dot3 l (d k) ^ 2
  simp only [sum_range_succ, sum_range_zero, zero_add] at b
  --> b : s ^ 2 = dot3 l (d 0) ^ 2 + dot3 l (d 1) ^ 2 + dot3 l (d 2) ^ 2
  have := (h1 _ ⟨!₂[dot3 l (d 0) / s, dot3 l (d 1) / s, dot3 l (d 2) / s],
    (hB _).2 (by simp [div_pow, ← add_div, b, div_self_le_one]), rfl⟩).trans h2
  --> this : f (T !₂[dot3 l (d 0) / s, dot3 l (d 1) / s, dot3 l (d 2) / s]) < f !₂[δ 0, δ 1, δ 2]
  rw [← mul_self_div_self s, ← sq, b] at a
  --> a : dot3 l δ ≤ (dot3 l (d 0) ^ 2 + dot3 l (d 1) ^ 2 + dot3 l (d 2) ^ 2) / s
  simp [hl, hT, dot3] at this a
  --> a : l 0 * δ 0 + l 1 * δ 1 + l 2 * δ 2 ≤ ((l 0 * d 0 0 + l 1 * d 0 1 + l 2 * d 0 2) ^ 2 + (l 0 * d 1 0 + l 1 * d 1 1 + l 2 * d 1 2) ^ 2 + (l 0 * d 2 0 + l 1 * d 2 1 + l 2 * d 2 2) ^ 2) / s
  refine absurd (this.trans_le a) (not_lt.2 (le_of_eq (by ring)))

lemma sum_abs_le {u : ℕ → ℝ} (hu : dot3 u u ≤ 1) {a b c r : ℝ} (h : a ^ 2 + b ^ 2 + c ^ 2 ≤ r ^ 2) (r0 : 0 ≤ r) :
    |u 0| * a + |u 1| * b + |u 2| * c ≤ r := by
  have := sum_mul_sq_le_sq_mul_sq (range 3) (|u ·|) (vec a b c)
  --> this : (∑ i ∈ range 3, |u i| * vec a b c i) ^ 2 ≤ (∑ i ∈ range 3, |u i| ^ 2) * ∑ i ∈ range 3, vec a b c i ^ 2
  simp only [dot3, ← sq] at hu
  --> hu : u 0 ^ 2 + u 1 ^ 2 + u 2 ^ 2 ≤ 1
  simp [sum_range_succ] at this
  --> this : (|u 0| * a + |u 1| * b + |u 2| * c) ^ 2 ≤ (u 0 ^ 2 + u 1 ^ 2 + u 2 ^ 2) * (a ^ 2 + b ^ 2 + c ^ 2)
  grw [hu, one_mul, h] at this
  --> this : (|u 0| * a + |u 1| * b + |u 2| * c) ^ 2 ≤ r ^ 2
  exact (abs_le_of_sq_le_sq' this r0).2

lemma inEll {m c : ℕ → ℝ} {a d : ℕ → ℕ → ℝ} {κ e : ℝ}
    (h : ∀ l, (κ * dot3 l (m - c)) ^ 2 ≤ ∑ k ∈ range 3, dot3 l (a k) ^ 2) (hκ : 1 / 4 ≤ κ)
    (hd : ∀ k < 3, ∀ j < 3, |a k j - κ * d k j| ≤ e) : InEll m c d (7 * e) := by
  obtain ⟨u, hu, k⟩ := exists_coords (δ := fun j => κ * (m j - c j)) (d := a) fun l =>
    (h l).trans' (le_of_eq (by simp only [dot3, Pi.sub_apply]; /-> l : ℕ → ℝ  ⊢ (l 0 * (κ * (m 0 - c 0)) + l 1 * (κ * (m 1 - c 1)) + l 2 * (κ * (m 2 - c 2))) ^ 2 = (κ * (l 0 * (m 0 - c 0) + l 1 * (m 1 - c 1) + l 2 * (m 2 - c 2))) ^ 2 -/ ring))
  --> u : ℕ → ℝ;  hu : dot3 u u ≤ 1;  k : ∀ j < 3, κ * (m j - c j) = dot3 u fun x => a x j
  refine ⟨u, hu, fun j hj => ?_⟩
  --> j : ℕ;  hj : j < 3  ⊢ |m j - pt c u d j| ≤ 7 * e
  have a : κ * (m j - pt c u d j) = dot3 u fun k => a k j - κ * d k j := by
    have := k j hj; simp only [pt, dot3] at this ⊢; /-> this : κ * (m j - c j) = u 0 * a 0 j + u 1 * a 1 j + u 2 * a 2 j  ⊢ κ * (m j - (c j + (u 0 * d 0 j + u 1 * d 1 j + u 2 * d 2 j))) = u 0 * (a 0 j - κ * d 0 j) + u 1 * (a 1 j - κ * d 1 j) + u 2 * (a 2 j - κ * d 2 j) -/ linarith
  have b := (congrArg abs a).le
  --> b : |κ * (m j - pt c u d j)| ≤ |dot3 u fun k => a✝ k j - κ * d k j|
  have e0 := (abs_nonneg _).trans (hd 0 (by simp) j hj)
  --> e0 : 0 ≤ e
  grw [dot3, abs_add_three, abs_mul, abs_mul, abs_mul, abs_mul, hd 0 (by simp) j hj, hd 1 (by simp) j hj,
    hd 2 (by simp) j hj, ← le_abs_self κ, ← hκ, sum_abs_le hu (r := 7 / 4 * e) (by nlinarith) (by positivity)] at b
  --> b : 1 / 4 * |m j - pt c u d j| ≤ 7 / 4 * e
  linarith

def cat (n : ℕ) (x z : ℕ → ℝ) (k : ℕ) : ℝ := if k < n then x k else z (k - n)

/-- `v` is a mixture of points whose distance from `c` is limited by the form `G`. -/
def Conf (v c : ℕ → ℝ) (G : ℕ → ℕ → ℝ) : Prop := ∀ l s, (∀ m x : ℕ → ℝ, 0 < x 0 ^ 2 + x 1 ^ 2 + x 2 ^ 2 →
  l 2 * x 0 + -l 1 * x 1 + l 0 * x 2 = 0 → (∀ z, quad 6 (cat 3 x z) G ≤ dot3 (cross z x) (m - c) / 32) → dot3 l m ≤ s) → dot3 l v ≤ s

lemma Conf.sq {v c c' G} {K : ℕ → ℕ → ℝ} (C : Conf v c G) (h : ∀ x z, 2 * dot3 (cross z x) (c' - c) ≤ 64 * quad 6 (cat 3 x z) G +
    ∑ j ∈ range 3, (dot3 (K · j) x ^ 2 + dot3 (K · j) z ^ 2)) (l) :
    (1 * dot3 l (v - c')) ^ 2 ≤ ∑ k ∈ range 3, dot3 l (axis K k) ^ 2 := by
  have k (l v) : dot3 (-l) v = -dot3 l v := by simp [dot3]; /-> ⊢ -(l 0 * v 0) + -(l 1 * v 1) + -(l 2 * v 2) = -(l 2 * v 2) + (-(l 1 * v 1) + -(l 0 * v 0)) -/ ring
  have s (l v w) : dot3 l (v - w) = dot3 l v - dot3 l w := by simp [dot3]; /-> ⊢ l 0 * (v 0 - w 0) + l 1 * (v 1 - w 1) + l 2 * (v 2 - w 2) = l 0 * v 0 + l 1 * v 1 + l 2 * v 2 - (l 0 * w 0 + l 1 * w 1 + l 2 * w 2) -/ ring
  suffices ∀ l, 1 * dot3 l (v - c') ≤ √(∑ k ∈ range 3, dot3 l (axis K k) ^ 2) from
    (Real.sq_le (by positivity)).2 ⟨neg_le.1 (by simpa [k] using this (-l)), this l⟩
  intro l
  rw [one_mul, s, sub_le_iff_le_add]
  --> ⊢ dot3 l v ≤ √(∑ k ∈ range 3, dot3 l (axis K k) ^ 2) + dot3 l c'
  refine C l _ fun m x a b e => ?_
  --> m x : ℕ → ℝ;  a : 0 < x 0 ^ 2 + x 1 ^ 2 + x 2 ^ 2;  b : l 2 * x 0 + -l 1 * x 1 + l 0 * x 2 = 0
  --> e : ∀ (z : ℕ → ℝ), quad 6 (cat 3 x z) G ≤ dot3 (cross z x) (m - c) / 32
  --> ⊢ dot3 l m ≤ √(∑ k ∈ range 3, dot3 l (axis K k) ^ 2) + dot3 l c'
  linarith [s l m c', Real.le_sqrt_of_sq_le (@form_sq 1 x (m - c') l K (fun z => by
    --> z : ℕ → ℝ
    --> ⊢ 0 ≤ 2 * 1 * dot3 (cross z x) (m - c') + ∑ j ∈ range 3, (dot3 (fun x => K x j) x ^ 2 + dot3 (fun x => K x j) z ^ 2)
    have := h x z; simp only [s] at *; linarith [e z]) a b)]

end
end EA

end

section -- EA.Av

/-! Averages over sign configurations, which are represented by their sets of minus signs. -/
open Finset
open scoped symmDiff
namespace EA
noncomputable section
variable {α β : Type*} {S T : Finset α} {f g : Finset α → ℝ}

def av (S : Finset α) (f : Finset α → ℝ) : ℝ := (∑ A ∈ S.powerset, f A) / 2 ^ S.card

lemma av_congr (h : ∀ A ⊆ S, f A = g A) : av S f = av S g := by
  unfold av; rw [sum_congr rfl fun A hA => h A (mem_powerset.1 hA)]
@[simp] lemma av_const (c : ℝ) : av S (fun _ => c) = c := by simp [av]
@[simp] lemma av_empty : av ∅ f = f ∅ := by simp [av]
lemma av_add : av S (fun A => f A + g A) = av S f + av S g := by
  simp [av, sum_add_distrib, add_div]
lemma av_sub : av S (fun A => f A - g A) = av S f - av S g := by simp [av, sub_div]
lemma av_mul (c : ℝ) : av S (fun A => c * f A) = c * av S f := by
  simp [av, ← mul_sum, mul_div_assoc]
lemma av_sum (s : Finset β) (F : β → Finset α → ℝ) :
    av S (fun A => ∑ i ∈ s, F i A) = ∑ i ∈ s, av S (F i) := by
  unfold av; rw [sum_comm, sum_div]
lemma av_mono (h : ∀ A ⊆ S, f A ≤ g A) : av S f ≤ av S g := by
  unfold av; gcongr with A hA; exact h A (mem_powerset.1 hA)
lemma le_av {c : ℝ} (h : ∀ A ⊆ S, c ≤ g A) : c ≤ av S g := by simpa using av_mono h
lemma av_le {c : ℝ} (h : ∀ A ⊆ S, g A ≤ c) : av S g ≤ c := by simpa using av_mono h
lemma av_pos (h : ∀ A, 0 < f A) : 0 < av S f :=
  div_pos (sum_pos (fun A _ => h A) (powerset_nonempty _)) (by positivity)
lemma av_comm (T : Finset β) (F : Finset α → Finset β → ℝ) :
    av S (fun A => av T (F A)) = av T (fun B => av S (F · B)) := by
  simp only [av, ← sum_div]; rw [sum_comm]; /-> ⊢ (∑ y ∈ T.powerset, ∑ x ∈ S.powerset, F x y) / 2 ^ #T / 2 ^ #S = (∑ i ∈ T.powerset, ∑ x ∈ S.powerset, F x i) / 2 ^ #S / 2 ^ #T -/ ring

variable [DecidableEq α] [DecidableEq β]

def sg (A : Finset α) (x : α) : ℝ := if x ∈ A then -1 else 1

lemma sg_cases (A : Finset α) (x : α) : sg A x = 1 ∨ sg A x = -1 := by
  unfold sg; /-> ⊢ (if x ∈ A then -1 else 1) = 1 ∨ (if x ∈ A then -1 else 1) = -1 -/ split_ifs <;> simp
@[simp] lemma sg_mul_self (A : Finset α) (x : α) : sg A x * sg A x = 1 := by
  unfold sg; /-> ⊢ ((if x ∈ A then -1 else 1) * if x ∈ A then -1 else 1) = 1 -/ split_ifs <;> simp
@[simp] lemma abs_sg (A : Finset α) (x : α) : |sg A x| = 1 := by
  unfold sg; /-> ⊢ |if x ∈ A then -1 else 1| = 1 -/ split_ifs <;> simp
lemma sg_symmDiff (A B : Finset α) (x : α) : sg (A ∆ B) x = sg A x * sg B x := by
  by_cases h : x ∈ A <;> by_cases k : x ∈ B <;> simp [sg, mem_symmDiff, h, k]
lemma sg_congr {A : Finset α} {B : Finset β} {x y} (h : x ∈ A ↔ y ∈ B) : sg A x = sg B y := by
  simp [sg, h]
lemma sg_not {A : Finset α} {x} (h : x ∉ A) : sg A x = 1 := if_neg h
lemma sg_left {A B : Finset α} {x} (h : x ∉ B) : sg (A ∪ B) x = sg A x := by simp [sg, h]
lemma sg_right {A B : Finset α} {x} (h : x ∉ A) : sg (A ∪ B) x = sg B x := by simp [sg, h]

lemma av_insert {x : α} (h : x ∉ S) :
    av (insert x S) f = (av S f + av S fun A => f (insert x A)) / 2 := by
  unfold av; rw [sum_powerset_insert h, card_insert_of_notMem h]; /-> ⊢ (∑ t ∈ S.powerset, f t + ∑ t ∈ S.powerset, f (insert x t)) / 2 ^ (#S + 1) = ((∑ A ∈ S.powerset, f A) / 2 ^ #S + (∑ A ∈ S.powerset, (fun A => f (insert x A)) A) / 2 ^ #S) / 2 -/ ring

lemma av_union (h : Disjoint S T) : av (S ∪ T) f = av S fun A => av T fun B => f (A ∪ B) := by
  induction S using Finset.induction generalizing f with
  --> h : Disjoint ∅ T  ⊢ av (∅ ∪ T) f = av ∅ fun A => av T fun B => f (A ∪ B)
  | empty => simp
  | insert x S hx ih =>
    --> x : α;  hx : x ∉ S
    --> ih : ∀ {f : Finset α → ℝ}, Disjoint S T → av (S ∪ T) f = av S fun A => av T fun B => f (A ∪ B)
    --> h : Disjoint (insert x S) T
    --> ⊢ av (insert x S ∪ T) f = av (insert x S) fun A => av T fun B => f (A ∪ B)
    rw [disjoint_insert_left] at h
    --> h : x ∉ T ∧ Disjoint S T
    rw [insert_union, av_insert (by simp [hx, h.1]), av_insert hx, ih h.2, ih h.2]
    --> ⊢ ((av S fun A => av T fun B => f (A ∪ B)) + av S fun A => av T fun B => f (insert x (A ∪ B))) / 2 = ((av S fun A => av T fun B => f (A ∪ B)) + av S fun A => av T fun B => f (insert x A ∪ B)) / 2
    simp

lemma av_split (h : T ⊆ S) : av S f = av (S \ T) fun A => av T fun B => f (A ∪ B) := by
  rw [← av_union sdiff_disjoint, sdiff_union_of_subset h]

lemma av_symmDiff (h : T ⊆ S) (f : Finset α → ℝ) : av S (fun A => f (A ∆ T)) = av S f := by
  have k : ∀ A ∈ S.powerset, A ∆ T ∈ S.powerset := fun A hA =>
    mem_powerset.2 (symmDiff_subset_union.trans (union_subset (mem_powerset.1 hA) h))
  unfold av; congr 1
  --> ⊢ ∑ A ∈ S.powerset, (fun A => f (A ∆ T)) A = ∑ A ∈ S.powerset, f A
  exact sum_nbij' (· ∆ T) (· ∆ T) k k (by simp) (by simp) (by simp)

lemma av_image {e : α → β} (h : Set.InjOn e S) (F : Finset β → ℝ) :
    av (S.image e) F = av S fun A => F (A.image e) := by
  unfold av
  rw [card_image_of_injOn h, powerset_image, sum_image (image_injOn_powerset_of_injOn h)]

lemma av_embed {e : α → β} {U : Finset β} (h : Set.InjOn e S) (hU : S.image e ⊆ U)
    (F : Finset β → ℝ) : av U F = av (U \ S.image e) fun B => av S fun A => F (B ∪ A.image e) := by
  simp only [av_split hU, av_image h]

lemma sg_embed {e : α → β} {U B : Finset β} (h : Set.InjOn e S) (hB : B ⊆ U \ S.image e)
    {A : Finset α} (hA : A ⊆ S) {x : α} (hx : x ∈ S) : sg (B ∪ A.image e) (e x) = sg A x := by
  rw [sg_right fun k => (mem_sdiff.1 (hB k)).2 (mem_image_of_mem e hx)]
  --> ⊢ sg (image e A) (e x) = sg A x
  refine sg_congr ⟨fun k => ?_, mem_image_of_mem e⟩
  --> k : e x ∈ image e A  ⊢ x ∈ A
  obtain ⟨y, hy, k⟩ := mem_image.1 k
  --> y : α;  hy : y ∈ A;  k : e y = e x
  rwa [← h (hA hy) hx k]

lemma av_flip {x : α} (h : x ∈ S) : av S f = av S fun A => 2⁻¹ * (f A + f (A ∆ {x})) := by
  rw [av_mul, av_add, av_symmDiff (by simpa)]; /-> ⊢ av S f = 2⁻¹ * (av S f + av S f) -/ ring

lemma exists_sg (S : Finset α) {g : α → ℝ} (h : ∀ x, |g x| = 1) :
    ∃ U ⊆ S, ∀ x ∈ S, sg U x = g x := by
  refine ⟨S.filter (g · < 0), filter_subset _ _, fun x hx => ?_⟩
  --> x : α;  hx : x ∈ S  ⊢ sg ({x ∈ S | g x < 0}) x = g x
  rcases eq_or_eq_neg_of_abs_eq (h x) with k | k <;> simp [sg, hx, k]

end
end EA

end

section -- EA.Window

/-! The window: site `128 d + i` is in column `i` at depth `d`. Edge `2u` joins `u` to `u+1`, edge `2u+1`
joins `u` to `u+128`. The spin being added is 65, and the three marked spins are 63, 192 and 193. -/
open Finset
open scoped symmDiff
namespace EA
noncomputable section

irreducible_def th : ℝ := Real.tanh (3 / 4)
lemma th_pos : 0 < th := by
  rw [th_def, Real.tanh_eq_sinh_div_cosh]; /-> ⊢ 0 < Real.sinh (3 / 4) / Real.cosh (3 / 4) -/ positivity
lemma th_lt : th < 1 := by rw [th_def]; /-> ⊢ Real.tanh (3 / 4) < 1 -/ exact Real.tanh_lt_one _

def e2 (e : ℕ) : ℕ := e / 2 + 1 + 127 * (e % 2)
def wt (E : Finset ℕ) (w : ℕ → ℝ) (A : Finset ℕ) : ℝ :=
  ∏ e ∈ E, (1 + w e * (sg A (e / 2) * sg A (e2 e)))
def cp (J : Finset ℕ) (e : ℕ) : ℝ := th * sg J e

lemma abs_cp (J e) : |cp J e| = th := by simp [cp, th_pos.le]
lemma wt_pos {E w A} (h : ∀ e, |w e| < 1) : 0 < wt E w A := prod_pos fun e _ => by
  --> ⊢ 0 < 1 + w e * (sg A (e / 2) * sg A (e2 e))
  have : |w e * (sg A (e / 2) * sg A (e2 e))| < 1 := by simpa using h e
  linarith [(abs_lt.1 this).1]
lemma wt_congr {E w w' A A'} (h : ∀ e ∈ E, w e * (sg A (e / 2) * sg A (e2 e)) =
    w' e * (sg A' (e / 2) * sg A' (e2 e))) : wt E w A = wt E w' A' :=
  prod_congr rfl fun e he => by rw [h e he]

irreducible_def Win : Finset ℕ := range 8192
irreducible_def E0 : Finset ℕ :=
  (range 16128).filter fun e => e % 256 ≠ 254 ∧ (e < 128 ∨ 256 ≤ e) ∧ e ≠ 126 ∧ e ≠ 384
irreducible_def Free : Finset ℕ :=
  E0.filter fun e => e % 2 = 0 ∧ 256 ≤ e ∧ (e < 382 ∨ 512 ≤ e) ∧ e ≠ 640
def X3 : Finset ℕ := {126, 129, 384}
def X5 : Finset ℕ := {128, 131, 126, 129, 384}
lemma mem_Win {u} : u ∈ Win ↔ u < 8192 := by rw [Win_def, mem_range]
lemma mem_E0 {e} : e ∈ E0 ↔ e < 16128 ∧ e % 256 ≠ 254 ∧ (e < 128 ∨ 256 ≤ e) ∧ e ≠ 126 ∧ e ≠ 384 := by
  rw [E0_def, mem_filter, mem_range]
lemma mem_Free {e} : e ∈ Free ↔ e ∈ E0 ∧ e % 2 = 0 ∧ 256 ≤ e ∧ (e < 382 ∨ 512 ≤ e) ∧ e ≠ 640 := by
  rw [Free_def, mem_filter]
lemma disj3 : Disjoint E0 X3 := by simp [X3, mem_E0]
lemma disj5 : Disjoint E0 X5 := by simp [X5, mem_E0]

def Inner (u : ℕ) : Prop := u < 8064 ∧ 0 < u % 128 ∧ u % 128 < 127

/-- The weight that the rest of the system puts on the window's spins. -/
structure Outside (Ω : Finset ℕ → ℝ) : Prop where
  pos : ∀ A, 0 < Ω A
  eq : ∀ A B, (∀ u, ¬ Inner u → (u ∈ A ↔ u ∈ B)) → Ω A = Ω B

def ex (Ω : Finset ℕ → ℝ) (J : Finset ℕ) (f : Finset ℕ → ℝ) : ℝ :=
  av Win fun A => f A * (Ω A * wt E0 (cp J) A)
def mom (Ω : Finset ℕ → ℝ) (J : Finset ℕ) (u v : ℕ) : ℝ :=
  ex Ω J (fun A => sg A u * sg A v) / ex Ω J fun _ => 1

def hA (a b c p q r : ℝ) : ℝ :=
  (1 + c * b * th ^ 4) + (a * th ^ 2 + c * a * b * th ^ 4) * p + (a * (b + c) * th ^ 3) * q
    + (b * th + c * th ^ 3) * r
def h1 (a b p q r : ℝ) : ℝ :=
  Real.log (hA a b 1 p q r) + Real.log (hA a b (-1) p q r) - 2 * Real.log (hA a b 0 p q r)
def h2 (p q r : ℝ) : ℝ := (h1 1 1 p q r + h1 1 (-1) p q r + h1 (-1) 1 p q r + h1 (-1) (-1) p q r) / 8
def hv (Ω : Finset ℕ → ℝ) (J : Finset ℕ) : ℝ :=
  h2 (mom Ω J 63 192) (mom Ω J 63 193) (mom Ω J 192 193)

variable {Ω : Finset ℕ → ℝ}

lemma ex_pos (h : Outside Ω) (J) : 0 < ex Ω J fun _ => 1 :=
  av_pos fun A => mul_pos one_pos (mul_pos (h.pos A) (wt_pos fun e => by rw [abs_cp]; /-> ⊢ th < 1 -/ exact th_lt))

def aff (a b c d : ℝ) (A : Finset ℕ) : ℝ :=
  a + b * (sg A 63 * sg A 192) + c * (sg A 63 * sg A 193) + d * (sg A 192 * sg A 193)

lemma av_aff (S : Finset ℕ) (F : Finset ℕ → ℝ) (a b c d : ℝ) : av S (fun A => aff a b c d A * F A) =
    a * av S (fun A => 1 * F A) + b * av S (fun A => sg A 63 * sg A 192 * F A) +
    c * av S (fun A => sg A 63 * sg A 193 * F A) + d * av S (fun A => sg A 192 * sg A 193 * F A) := by
  simp only [← av_mul, ← av_add, aff]
  --> ⊢ (av S fun A => (a + b * (sg A 63 * sg A 192) + c * (sg A 63 * sg A 193) + d * (sg A 192 * sg A 193)) * F A) = av S fun A => a * (1 * F A) + b * (sg A 63 * sg A 192 * F A) + c * (sg A 63 * sg A 193 * F A) + d * (sg A 192 * sg A 193 * F A)
  exact av_congr fun _ _ => by ring

lemma ex_aff (h : Outside Ω) (J) (a b c d : ℝ) : ex Ω J (aff a b c d) =
    (a + b * mom Ω J 63 192 + c * mom Ω J 63 193 + d * mom Ω J 192 193) * ex Ω J fun _ => 1 := by
  have := (ex_pos h J).ne'
  --> this : (ex Ω J fun x => 1) ≠ 0
  simp only [mom, add_mul, mul_assoc _ (_ / _), div_mul_cancel₀ _ this]
  --> ⊢ ex Ω J (aff a b c d) = (((a * ex Ω J fun x => 1) + b * ex Ω J fun A => sg A 63 * sg A 192) + c * ex Ω J fun A => sg A 63 * sg A 193) + d * ex Ω J fun A => sg A 192 * sg A 193
  exact av_aff ..

def Zw (Ω : Finset ℕ → ℝ) (E J : Finset ℕ) : ℝ := av Win fun A => Ω A * wt E (cp J) A

lemma Zw_pos (h : Outside Ω) (E J) : 0 < Zw Ω E J :=
  av_pos fun A => mul_pos (h.pos A) (wt_pos fun e => by rw [abs_cp]; exact th_lt)

lemma Zw_union {X J K : Finset ℕ} (hX : Disjoint E0 X) (hJ : J ⊆ E0) (hK : K ⊆ X5) :
    Zw Ω (E0 ∪ X) (J ∪ K) = ex Ω J (wt X (cp K)) := by
  refine av_congr fun A _ => ?_
  --> A : Finset ℕ;  x✝ : A ⊆ Win
  --> ⊢ Ω A * wt (E0 ∪ X) (cp (J ∪ K)) A = wt X (cp K) A * (Ω A * wt E0 (cp J) A)
  have h1 : wt E0 (cp (J ∪ K)) A = wt E0 (cp J) A := wt_congr fun e he => by
    --> e : ℕ;  he : e ∈ E0
    --> ⊢ cp (J ∪ K) e * (sg A (e / 2) * sg A (e2 e)) = cp J e * (sg A (e / 2) * sg A (e2 e))
    rw [cp, cp, sg_left fun k => disjoint_left.1 disj5 he (hK k)]
  have h2 : wt X (cp (J ∪ K)) A = wt X (cp K) A := wt_congr fun e he => by
    --> e : ℕ;  he : e ∈ X
    --> ⊢ cp (J ∪ K) e * (sg A (e / 2) * sg A (e2 e)) = cp K e * (sg A (e / 2) * sg A (e2 e))
    rw [cp, cp, sg_right fun k => disjoint_left.1 hX (hJ k) he]
  rw [← h1, ← h2]; unfold wt; rw [prod_union hX]; /-> ⊢ Ω A * ((∏ x ∈ E0, (1 + cp (J ∪ K) x * (sg A (x / 2) * sg A (e2 x)))) * ∏ x ∈ X, (1 + cp (J ∪ K) x * (sg A (x / 2) * sg A (e2 x)))) = (∏ e ∈ X, (1 + cp (J ∪ K) e * (sg A (e / 2) * sg A (e2 e)))) * (Ω A * ∏ e ∈ E0, (1 + cp (J ∪ K) e * (sg A (e / 2) * sg A (e2 e)))) -/ ring

lemma ex_flip (h : Outside Ω) (J f) (x : ℕ) (hx : x = 64 ∨ x = 65) :
    ex Ω J f = ex Ω J fun A => (f A + f (A ∆ {x})) / 2 := by
  rw [ex, av_flip (x := x) (by rw [mem_Win]; /-> ⊢ x < 8192 -/ omega)]
  --> ⊢ (av Win fun A => 2⁻¹ * (f A * (Ω A * wt E0 (cp J) A) + f (A ∆ {x}) * (Ω (A ∆ {x}) * wt E0 (cp J) (A ∆ {x})))) = …
  refine av_congr fun A _ => ?_
  --> A : Finset ℕ;  x✝ : A ⊆ Win  ⊢ … = (fun A => (f A + f (A ∆ {x})) / 2) A * (Ω A * wt E0 (cp J) A)
  have h1 : Ω (A ∆ {x}) = Ω A := h.eq _ _ fun u hu => by
    --> u : ℕ;  hu : ¬Inner u  ⊢ u ∈ A ∆ {x} ↔ u ∈ A
    have : u ≠ x := by unfold Inner at hu; /-> hu : ¬(u < 8064 ∧ 0 < u % 128 ∧ u % 128 < 127) -/ omega
    simp [mem_symmDiff, this]
  have h2 : wt E0 (cp J) (A ∆ {x}) = wt E0 (cp J) A := wt_congr fun e he => by
    --> e : ℕ;  he : e ∈ E0
    --> ⊢ cp J e * (sg (A ∆ {x}) (e / 2) * sg (A ∆ {x}) (e2 e)) = cp J e * (sg A (e / 2) * sg A (e2 e))
    have : e / 2 ≠ x ∧ e2 e ≠ x := by rw [mem_E0] at he; unfold e2; /-> he : e < 16128 ∧ e % 256 ≠ 254 ∧ (e < 128 ∨ 256 ≤ e) ∧ e ≠ 126 ∧ e ≠ 384  ⊢ e / 2 ≠ x ∧ e / 2 + 1 + 127 * (e % 2) ≠ x -/ omega
    simp [sg, mem_symmDiff, this]
  rw [h1, h2]; /-> ⊢ 2⁻¹ * (f A * (Ω A * wt E0 (cp J) A) + f (A ∆ {x}) * (Ω A * wt E0 (cp J) A)) = … -/ ring

lemma ex_X3 (h : Outside Ω) (J K) : ex Ω J (wt X3 (cp K)) = hA (sg K 126 * sg K 129) (sg K 384) 0
    (mom Ω J 63 192) (mom Ω J 63 193) (mom Ω J 192 193) * ex Ω J fun _ => 1 := by
  rw [hA, ← ex_aff h, ex_flip h _ _ 64 (by simp)]
  --> ⊢ (ex Ω J fun A => (wt X3 (cp K) A + wt X3 (cp K) (A ∆ {64})) / 2) = ex Ω J (aff (1 + 0 * sg K 384 * th ^ 4) (sg K 126 * sg K 129 * th ^ 2 + 0 * (sg K 126 * sg K 129) * sg K 384 * th ^ 4) (sg K 126 * sg K 129 * (sg K 384 + 0) * th ^ 3) (sg K 384 * th + 0 * th ^ 3))
  congr 1; ext A
  --> A : Finset ℕ  ⊢ … = aff (1 + 0 * sg K 384 * th ^ 4) … … (sg K 384 * th + 0 * th ^ 3) A
  have := sg_mul_self A 64
  --> this : sg A 64 * sg A 64 = 1
  have := sg_mul_self A 192
  --> this : sg A 192 * sg A 192 = 1
  simp [wt, X3, e2, sg_symmDiff, aff, cp, sg.eq_1 {_}]
  grind

lemma ex_X5 (h : Outside Ω) (J K) : ex Ω J (wt X5 (cp K)) =
    hA (sg K 126 * sg K 129) (sg K 384) (sg K 129 * sg K 128 * sg K 131)
    (mom Ω J 63 192) (mom Ω J 63 193) (mom Ω J 192 193) * ex Ω J fun _ => 1 := by
  rw [hA, ← ex_aff h, ex_flip h _ _ 64 (by simp), ex_flip h _ _ 65 (by simp)]
  congr 1; ext A
  --> A : Finset ℕ  ⊢ (long)
  have := sg_mul_self A 64
  --> this : sg A 64 * sg A 64 = 1  ⊢ (long)
  have := sg_mul_self A 65
  --> this : sg A 65 * sg A 65 = 1  ⊢ (long)
  have := sg_mul_self A 192
  --> this : sg A 192 * sg A 192 = 1  ⊢ (long)
  have := sg_mul_self A 193
  --> this : sg A 193 * sg A 193 = 1  ⊢ (long)
  have := sg_mul_self K 129
  --> this : sg K 129 * sg K 129 = 1  ⊢ (long)
  simp [wt, X5, e2, sg_symmDiff, aff, cp, sg.eq_1 {_}]
  grind

lemma av_incr (h : Outside Ω) : av (E0 ∪ X5)
    (fun J => Real.log (Zw Ω (E0 ∪ X5) J) - Real.log (Zw Ω (E0 ∪ X3) J)) = av E0 (hv Ω) := by
  rw [av_union disj5]
  --> ⊢ (av E0 fun A => av X5 fun B => Real.log (Zw Ω (E0 ∪ X5) (A ∪ B)) - Real.log (Zw Ω (E0 ∪ X3) (A ∪ B))) = av E0 (hv Ω)
  refine av_congr fun J hJ => ?_
  --> J : Finset ℕ;  hJ : J ⊆ E0
  --> ⊢ (av X5 fun B => Real.log (Zw Ω (E0 ∪ X5) (J ∪ B)) - Real.log (Zw Ω (E0 ∪ X3) (J ∪ B))) = hv Ω J
  have k {E K x} (e : Zw Ω E K = x * ex Ω J fun _ => 1) :
      Real.log (Zw Ω E K) = Real.log x + Real.log (ex Ω J fun _ => 1) := by
    have := (Zw_pos h E K).ne'
    --> this : Zw Ω E K ≠ 0
    rw [e] at this ⊢
    --> this : (x * ex Ω J fun x => 1) ≠ 0
    --> ⊢ Real.log (x * ex Ω J fun x => 1) = Real.log x + Real.log (ex Ω J fun x => 1)
    exact Real.log_mul (left_ne_zero_of_mul this) (right_ne_zero_of_mul this)
  --> k : ∀ {E K : Finset ℕ} {x : ℝ}, (Zw Ω E K = x * ex Ω J fun x => 1) → Real.log (Zw Ω E K) = Real.log x + Real.log (ex Ω J fun x => 1)
  rw [av_congr fun K hK => congrArg₂ (· - ·) (k ((Zw_union disj5 hJ hK).trans (ex_X5 h J K)))
    (k ((Zw_union disj3 hJ hK).trans (ex_X3 h J K)))]
  --> ⊢ (av X5 fun K => Real.log (hA (sg K 126 * sg K 129) (sg K 384) (sg K 129 * sg K 128 * sg K 131) (mom Ω J 63 192) (mom Ω J 63 193) (mom Ω J 192 193)) + Real.log (ex Ω J fun x => 1) - (Real.log (hA (sg K 126 * sg K 129) (sg K 384) 0 (mom Ω J 63 192) (mom Ω J 63 193) (mom Ω J 192 193)) + Real.log (ex Ω J fun x => 1))) = hv Ω J
  rw [X5, ← insert_empty_eq]
  --> ⊢ (av (insert 128 (insert 131 (insert 126 (insert 129 (insert 384 ∅))))) …) = hv Ω J
  simp (disch := decide) only [av_insert, av_empty]
  simp [sg, hv, h2, h1]
  ring

lemma h2_sign (A : Finset ℕ) (x y z : ℕ) (p q r : ℝ) :
    h2 (sg A x * sg A y * p) (sg A x * sg A z * q) (sg A y * sg A z * r) = h2 p q r := by
  have k (a b c) : hA a b c (sg A x * sg A y * p) (sg A x * sg A z * q) (sg A y * sg A z * r) =
      hA (a * sg A x * sg A y) (b * sg A y * sg A z) (c * sg A y * sg A z) p q r := by
    unfold hA sg; split_ifs <;> ring
  simp only [h2, h1, k]
  unfold sg; split_ifs <;> simp <;> ring

lemma gauge (h : Outside Ω) {J K U : Finset ℕ} (hU : U ⊆ Win)
    (e : ∀ e ∈ E0, sg K e * (sg U (e / 2) * sg U (e2 e)) = sg J e) :
    ∃ Ω', Outside Ω' ∧ hv Ω' K = hv Ω J := by
  refine ⟨fun A => Ω (A ∆ U), ⟨fun _ => h.pos _, fun A B k => h.eq _ _ fun u hu => ?_⟩, ?_⟩
  --> A B : Finset ℕ;  k : ∀ (u : ℕ), ¬Inner u → (u ∈ A ↔ u ∈ B);  u : ℕ;  hu : ¬Inner u
  --> ⊢ u ∈ A ∆ U ↔ u ∈ B ∆ U
  · simp [mem_symmDiff, k u hu]
  --> ⊢ hv (fun A => Ω (A ∆ U)) K = hv Ω J
  have k (f) : ex (fun A => Ω (A ∆ U)) K f = ex Ω J fun A => f (A ∆ U) := by
    rw [ex, ← av_symmDiff hU]
    --> ⊢ (av Win fun A => f (A ∆ U) * (Ω (A ∆ U ∆ U) * wt E0 (cp K) (A ∆ U))) = ex Ω J fun A => f (A ∆ U)
    refine av_congr fun A _ => ?_
    --> A : Finset ℕ;  x✝ : A ⊆ Win
    --> ⊢ f (A ∆ U) * (Ω (A ∆ U ∆ U) * wt E0 (cp K) (A ∆ U)) = (fun A => f (A ∆ U)) A * (Ω A * wt E0 (cp J) A)
    rw [symmDiff_symmDiff_cancel_right]
    --> ⊢ f (A ∆ U) * (Ω A * wt E0 (cp K) (A ∆ U)) = (fun A => f (A ∆ U)) A * (Ω A * wt E0 (cp J) A)
    congr 2
    --> ⊢ wt E0 (cp K) (A ∆ U) = wt E0 (cp J) A
    exact wt_congr fun x hx => by simp only [cp, sg_symmDiff, ← e x hx]; /-> x : ℕ;  hx : x ∈ E0  ⊢ th * sg K x * (sg A (x / 2) * sg U (x / 2) * (sg A (e2 x) * sg U (e2 x))) = th * (sg K x * (sg U (x / 2) * sg U (e2 x))) * (sg A (x / 2) * sg A (e2 x)) -/ ring
  have m (u v) : mom (fun A => Ω (A ∆ U)) K u v = sg U u * sg U v * mom Ω J u v := by
    rw [mom, mom, k, k, ← mul_div_assoc]
    --> ⊢ ((ex Ω J fun A => sg (A ∆ U) u * sg (A ∆ U) v) / ex Ω J fun A => 1) = (sg U u * sg U v * ex Ω J fun A => sg A u * sg A v) / ex Ω J fun x => 1
    congr 1
    --> ⊢ (ex Ω J fun A => sg (A ∆ U) u * sg (A ∆ U) v) = sg U u * sg U v * ex Ω J fun A => sg A u * sg A v
    simp only [ex, ← av_mul, sg_symmDiff]
    --> ⊢ (av Win fun A => sg A u * sg U u * (sg A v * sg U v) * (Ω A * wt E0 (cp J) A)) = av Win fun A => sg U u * sg U v * (sg A u * sg A v * (Ω A * wt E0 (cp J) A))
    exact av_congr fun _ _ => by ring
  simp only [hv, m, h2_sign]

lemma exists_gauge (J : Finset ℕ) : ∃ U ⊆ Win, ∀ e ∈ E0, e ∉ Free → sg U (e / 2) * sg U (e2 e) = sg J e := by
  let col (u : ℕ) := ∏ k ∈ range (u / 128), sg J (2 * (128 * k + u % 128) + 1)
  let top (i : ℕ) := if i < 63 then i else if i = 64 then 320 else i + 128
  let row (n : ℕ) := ∏ i ∈ range n, sg J (2 * top i) * (col (top i) * col (top i + 1))
  have hc (u) : |col u| = 1 := by simp [col, abs_prod]
  have hr (u) : |row u| = 1 := by simp [row, abs_prod, hc]
  have sq {x : ℝ} (h : |x| = 1) : x * x = 1 := by rw [← abs_mul_abs_self, h, one_mul]
  obtain ⟨U, hU, h⟩ := exists_sg Win (g := fun u => col u * row (u % 128)) (by simp [hc, hr])
  --> U : Finset ℕ;  hU : U ⊆ Win;  h : ∀ x ∈ Win, sg U x = col x * row (x % 128)
  refine ⟨U, hU, fun e he hf => ?_⟩
  --> e : ℕ;  he : e ∈ E0;  hf : e ∉ Free
  rw [mem_Free, and_iff_right he] at hf
  --> hf : ¬(e % 2 = 0 ∧ 256 ≤ e ∧ (e < 382 ∨ 512 ≤ e) ∧ e ≠ 640)
  rw [mem_E0] at he
  --> he : e < 16128 ∧ e % 256 ≠ 254 ∧ (e < 128 ∨ 256 ≤ e) ∧ e ≠ 126 ∧ e ≠ 384
  rw [h _ (by rw [mem_Win]; omega), h _ (by rw [mem_Win, e2]; /-> ⊢ e / 2 + 1 + 127 * (e % 2) < 8192 -/ omega)]
  --> ⊢ col (e / 2) * row (e / 2 % 128) * (col (e2 e) * row (e2 e % 128)) = sg J e
  have a1 := sq (hc (e / 2))
  --> a1 : col (e / 2) * col (e / 2) = 1
  have a2 := sq (hr (e / 2 % 128))
  --> a2 : row (e / 2 % 128) * row (e / 2 % 128) = 1
  have a3 := sq (hc (e2 e))
  --> a3 : col (e2 e) * col (e2 e) = 1
  rcases Nat.mod_two_eq_zero_or_one e with p | p
  --> p : e % 2 = 0
  · have t : top (e / 2 % 128) = e / 2 := by simp only [top]; /-> ⊢ (if e / 2 % 128 < 63 then e / 2 % 128 else if e / 2 % 128 = 64 then 320 else e / 2 % 128 + 128) = e / 2 -/ split_ifs <;> omega
    have : row (e2 e % 128) = row (e / 2 % 128) * (sg J e * (col (e / 2) * col (e2 e))) := by
      rw [show e2 e % 128 = e / 2 % 128 + 1 by unfold e2; /-> ⊢ (e / 2 + 1 + 127 * (e % 2)) % 128 = e / 2 % 128 + 1 -/ omega]
      --> ⊢ row (e / 2 % 128 + 1) = row (e / 2 % 128) * (sg J e * (col (e / 2) * col (e2 e)))
      simp only [row, prod_range_succ, t, e2, p, show 2 * (e / 2) = e by omega]
    rw [this]; clear_value col row; clear * - a1 a2 a3; /-> ⊢ col (e / 2) * row (e / 2 % 128) * (col (e2 e) * (row (e / 2 % 128) * (sg J e * (col (e / 2) * col (e2 e))))) = sg J e -/ grind
  --> p : e % 2 = 1
  · have t : e2 e % 128 = e / 2 % 128 := by unfold e2; /-> ⊢ (e / 2 + 1 + 127 * (e % 2)) % 128 = e / 2 % 128 -/ omega
    have : col (e2 e) = col (e / 2) * sg J e := by
      simp only [col, t, show e2 e / 128 = e / 2 / 128 + 1 by unfold e2; omega, prod_range_succ]
      --> ⊢ (∏ x ∈ range (e / 2 / 128), sg J (2 * (128 * x + e / 2 % 128) + 1)) * sg J (2 * (128 * (e / 2 / 128) + e / 2 % 128) + 1) = (∏ k ∈ range (e / 2 / 128), sg J (2 * (128 * k + e / 2 % 128) + 1)) * sg J e
      congr 2; /-> ⊢ 2 * (128 * (e / 2 / 128) + e / 2 % 128) + 1 = e -/ omega
    rw [this, t]; clear_value col row; clear * - a1 a2; /-> ⊢ col (e / 2) * row (e / 2 % 128) * (col (e / 2) * sg J e * row (e / 2 % 128)) = sg J e -/ grind

/-- `c` bounds `s` times the mean cost of adding a spin, whatever lies outside the window. -/
def WinBound (s c : ℝ) : Prop := ∀ Ω, Outside Ω → c ≤ s * av E0 (hv Ω)

theorem winBound {s : ℝ} {φ : Finset ℕ → ℝ} (h : ∀ J ⊆ Free, ∀ Ω, Outside Ω → φ J ≤ s * hv Ω J) :
    WinBound s (av Free φ) := by
  intro Ω hΩ
  --> Ω : Finset ℕ → ℝ;  hΩ : Outside Ω  ⊢ av Free φ ≤ s * av E0 (hv Ω)
  rw [← av_mul, av_split (S := E0) (T := Free) fun e he => (mem_Free.1 he).1]
  --> ⊢ av Free φ ≤ av (E0 \ Free) fun A => av Free fun B => s * hv Ω (A ∪ B)
  refine le_av fun J hJ => ?_
  --> J : Finset ℕ;  hJ : J ⊆ E0 \ Free  ⊢ av Free φ ≤ av Free fun B => s * hv Ω (J ∪ B)
  obtain ⟨U, hU, hg⟩ := exists_gauge J
  --> U : Finset ℕ;  hU : U ⊆ Win;  hg : ∀ e ∈ E0, e ∉ Free → sg U (e / 2) * sg U (e2 e) = sg J e
  obtain ⟨C, hC, hc⟩ := exists_sg Free (g := fun e => sg U (e / 2) * sg U (e2 e)) (by simp)
  --> C : Finset ℕ;  hC : C ⊆ Free;  hc : ∀ x ∈ Free, sg C x = sg U (x / 2) * sg U (e2 x)
  rw [← av_symmDiff hC φ]
  --> ⊢ (av Free fun A => φ (A ∆ C)) ≤ av Free fun B => s * hv Ω (J ∪ B)
  refine av_mono fun K hK => ?_
  --> K : Finset ℕ;  hK : K ⊆ Free  ⊢ φ (K ∆ C) ≤ s * hv Ω (J ∪ K)
  have hs : K ∆ C ⊆ Free := symmDiff_subset_union.trans (union_subset hK hC)
  obtain ⟨Ω', h1, h2⟩ := gauge hΩ (J := J ∪ K) (K := K ∆ C) hU fun e he => by
    --> e : ℕ;  he : e ∈ E0  ⊢ sg (K ∆ C) e * (sg U (e / 2) * sg U (e2 e)) = sg (J ∪ K) e
    by_cases f : e ∈ Free
    --> f : e ∈ Free
    · rw [← hc e f, sg_symmDiff, mul_assoc, sg_right fun k => (mem_sdiff.1 (hJ k)).2 f]; /-> ⊢ sg K e * (sg C e * sg C e) = sg K e -/ simp
    --> f : e ∉ Free
    · rw [hg e he f, sg_not fun k => f (hs k), sg_left fun k => f (hK k), one_mul]
  --> Ω' : Finset ℕ → ℝ;  h1 : Outside Ω';  h2 : hv Ω' (K ∆ C) = hv Ω (J ∪ K)
  rw [← h2]; /-> ⊢ φ (K ∆ C) ≤ s * hv Ω' (K ∆ C) -/ exact h _ hs _ h1

end
end EA

end

section -- EA.Concave


/-! Semi-concavity of `h2`, and its range on an ellipsoid. -/
open Finset
namespace EA
noncomputable section

def pm (i : ℕ) : ℝ := if i = 0 then 1 else -1
def hco (i j : ℕ) : ℝ :=
  let a := pm (i % 2); let b := pm (i / 2 % 2); let c := ((i / 4 : ℕ) : ℝ) - 1
  if j = 0 then a * th ^ 2 + c * a * b * th ^ 4 else if j = 1 then a * (b + c) * th ^ 3
  else if j = 2 then b * th + c * th ^ 3 else 1 + c * b * th ^ 4
def hk (i : ℕ) : ℝ := if i / 4 = 1 then -2 else 1
def Af (i : ℕ) (m : ℕ → ℝ) : ℝ := hco i 3 + dot3 (hco i) m
def hh (m : ℕ → ℝ) : ℝ := h2 (m 0) (m 1) (m 2)
def Hq (d : ℕ → ℝ) : ℝ := d 0 ^ 2 / 38 + d 1 ^ 2 / 20000 + d 2 ^ 2 / 250
def wr (R : ℝ) : ℝ := min (1 / 38) (0.007 + 0.042 * R ^ 3)
def Hw (w : ℝ) (d : ℕ → ℝ) : ℝ := w * d 0 ^ 2 + d 1 ^ 2 / 20000 + d 2 ^ 2 / 250
def Dom (S : ℝ) (m : ℕ → ℝ) : Prop :=
  m 1 + m 2 - m 0 ≤ S ∧ m 0 + m 2 - m 1 ≤ S ∧ m 0 + m 1 - m 2 ≤ S ∧ -(m 0 + m 1 + m 2) ≤ S

lemma hh_eq (m) : 8 * hh m = ∑ i ∈ range 12, hk i * Real.log (Af i m) := by
  have k (i) : Af i m = hA (pm (i % 2)) (pm (i / 2 % 2)) ((i / 4 : ℕ) - 1) (m 0) (m 1) (m 2) := by
    simp [Af, hco, dot3, hA]; ring
  norm_num [k, sum_range_succ, hk, pm, hh, h2, h1]; ring

lemma Af_add (i) (m d : ℕ → ℝ) (t) : Af i (fun j => m j + t * d j) = Af i m + t * dot3 (hco i) d := by
  simp only [Af, dot3]; /-> ⊢ hco i 3 + (hco i 0 * (m 0 + t * d 0) + hco i 1 * (m 1 + t * d 1) + hco i 2 * (m 2 + t * d 2)) = hco i 3 + (hco i 0 * m 0 + hco i 1 * m 1 + hco i 2 * m 2) + t * (hco i 0 * d 0 + hco i 1 * d 1 + hco i 2 * d 2) -/ ring

structure Good (m : ℕ → ℝ) : Prop where
  pos : ∀ i < 12, 0 < Af i m
  hess : ∀ d, 0 ≤ 16 * Hw (wr |m 2|) d + ∑ i ∈ range 12, hk i * (dot3 (hco i) d / Af i m) ^ 2
  lo : -0.046 ≤ hh m
  hi : hh m ≤ -0.012785

lemma tangentR (G : ∀ m, Dom 1.05 m → Good m) {m} (hm : Dom 1.05 m) :
    ∃ l, ∀ R w, |m 2| ≤ R → wr R ≤ w → ∀ v, Dom 1.05 v → |v 2| ≤ R → hh v ≤ hh m + dot3 l (v - m) + Hw w (v - m) := by
  refine ⟨fun j => ∑ i ∈ range 12, hk i * hco i j / Af i m / 8, fun R w mR hw v hv vR => ?_⟩
  --> R w : ℝ;  mR : |m 2| ≤ R;  hw : wr R ≤ w;  v : ℕ → ℝ;  hv : Dom 1.05 v;  vR : |v 2| ≤ R
  --> ⊢ hh v ≤ hh m + dot3 (fun j => ∑ i ∈ range 12, hk i * hco i j / Af i m / 8) (v - m) + Hw w (v - m)
  have r (t) (ht : t ∈ Set.Icc (0 : ℝ) 1) : wr |m 2 + t * (v - m) 2| ≤ w := by
    grw [← hw, wr, wr]; gcongr
    --> ⊢ |m 2 + t * (v - m) 2| ≤ R
    exact abs_le.2 ((convex_Icc (-R) R).add_smul_sub_mem (abs_le.1 mR) (abs_le.1 vR) ht)
  have g (t) (ht : t ∈ Set.Icc (0 : ℝ) 1) := G (fun j => m j + t * (v - m) j) (by
    --> t : ℝ;  ht : t ∈ Set.Icc 0 1  ⊢ Dom 1.05 fun j => m j + t * (v - m) j
    have k {a b : ℝ} (ha : a ≤ 1.05) (hb : b ≤ 1.05) : a + t * (b - a) ≤ 1.05 := by nlinarith [ht.1, ht.2]
    simp only [Dom, Pi.sub_apply]
    --> ⊢ m 1 + t * (v 1 - m 1) + (m 2 + t * (v 2 - m 2)) - (m 0 + t * (v 0 - m 0)) ≤ 1.05 ∧ m 0 + t * (v 0 - m 0) + (m 2 + t * (v 2 - m 2)) - (m 1 + t * (v 1 - m 1)) ≤ 1.05 ∧ m 0 + t * (v 0 - m 0) + (m 1 + t * (v 1 - m 1)) - (m 2 + t * (v 2 - m 2)) ≤ 1.05 ∧ -(m 0 + t * (v 0 - m 0) + (m 1 + t * (v 1 - m 1)) + (m 2 + t * (v 2 - m 2))) ≤ 1.05
    exact ⟨by linarith [k hm.1 hv.1], by linarith [k hm.2.1 hv.2.1], by linarith [k hm.2.2.1 hv.2.2.1],
      by linarith [k hm.2.2.2 hv.2.2.2]⟩)
  --> g : ∀ t ∈ Set.Icc 0 1, Good fun j => m j + t * (v - m) j
  have e (i) : Af i v = Af i m + 1 * dot3 (hco i) (v - m) := by rw [← Af_add]; /-> ⊢ Af i v = Af i fun j => m j + 1 * (v - m) j -/ simp
  generalize v - m = d at *
  --> d : ℕ → ℝ;  r : ∀ t ∈ Set.Icc 0 1, wr |m 2 + t * d 2| ≤ w
  --> g : ∀ t ∈ Set.Icc 0 1, Good fun j => m j + t * d j
  --> e : ∀ (i : ℕ), Af i v = Af i m + 1 * dot3 (hco i) d
  --> ⊢ hh v ≤ hh m + dot3 (fun j => ∑ i ∈ range 12, hk i * hco i j / Af i m / 8) d + Hw w d
  have p (t ht i) (hi : i ∈ range 12) := (Af_add .. ▸ (g t ht).pos i (mem_range.1 hi)).ne'
  --> p : ∀ t ∈ Set.Icc 0 1, ∀ i ∈ range 12, Af i m + t * dot3 (hco i) d ≠ 0
  have D (i t) := ((hasDerivAt_id' t).mul_const (dot3 (hco i) d)).const_add (Af i m)
  --> D : ∀ (i : ℕ) (t : ℝ), HasDerivAt (fun x => Af i m + x * dot3 (hco i) d) (1 * dot3 (hco i) d) t
  have mv {f f' : ℝ → ℝ} (h : ∀ t ∈ Set.Icc 0 1, HasDerivAt f (f' t) t) (k : ∀ t ∈ Set.Icc 0 1, f' t ≤ 0) :
      AntitoneOn f (Set.Icc 0 1) := antitoneOn_of_hasDerivWithinAt_nonpos (convex_Icc 0 1) (HasDerivAt.continuousOn h)
    (fun t ht => (h t (interior_subset ht)).hasDerivWithinAt) fun t ht => k t (interior_subset ht)
  have a := mv (fun t ht => (HasDerivAt.fun_sum fun i hi =>
    ((hasDerivAt_const t (dot3 (hco i) d)).fun_div (D i t) (p t ht i hi)).const_mul (hk i)).fun_sub
    ((hasDerivAt_id' t).mul_const (16 * Hw w d))) fun t ht => by
      --> t : ℝ;  ht : t ∈ Set.Icc 0 1
      --> ⊢ ∑ i ∈ range 12, hk i * ((0 * (Af i m + t * dot3 (hco i) d) - dot3 (hco i) d * (1 * dot3 (hco i) d)) / (Af i m + t * dot3 (hco i) d) ^ 2) - 1 * (16 * Hw w d) ≤ 0
      have := (g t ht).hess d
      --> this : 0 ≤ 16 * Hw (wr |m 2 + t * d 2|) d + ∑ i ∈ range 12, hk i * (dot3 (hco i) d / Af i fun j => m j + t * d j) ^ 2
      grw [Hw, r t ht, ← Hw] at this
      --> this : 0 ≤ 16 * Hw w d + ∑ i ∈ range 12, hk i * (dot3 (hco i) d / Af i fun j => m j + t * d j) ^ 2
      simp only [Af_add, div_pow] at this
      --> this : 0 ≤ 16 * Hw w d + ∑ x ∈ range 12, hk x * (dot3 (hco x) d ^ 2 / (Af x m + t * dot3 (hco x) d) ^ 2)
      simp [neg_div, ← sq]; /-> ⊢ -∑ x ∈ range 12, hk x * (dot3 (hco x) d ^ 2 / (Af x m + t * dot3 (hco x) d) ^ 2) ≤ 16 * Hw w d -/ linarith
  --> a : AntitoneOn (fun i => ∑ i_1 ∈ range 12, hk i_1 * (dot3 (hco i_1) d / (Af i_1 m + i * dot3 (hco i_1) d)) - i * (16 * Hw w d)) (Set.Icc 0 1)
  have b := mv (fun t ht => ((HasDerivAt.fun_sum fun i hi => ((D i t).log (p t ht i hi)).const_mul (hk i)).fun_sub
    ((hasDerivAt_pow 2 t).mul_const (8 * Hw w d))).fun_sub
    ((hasDerivAt_id' t).mul_const (∑ i ∈ range 12, hk i * (dot3 (hco i) d / Af i m)))) fun t ht => by
      --> t : ℝ;  ht : t ∈ Set.Icc 0 1
      --> ⊢ ∑ i ∈ range 12, hk i * (1 * dot3 (hco i) d / (Af i m + t * dot3 (hco i) d)) - ↑2 * t ^ (2 - 1) * (8 * Hw w d) - 1 * ∑ i ∈ range 12, hk i * (dot3 (hco i) d / Af i m) ≤ 0
      have := a (by simp) ht ht.1
      --> this : (fun i => ∑ i_1 ∈ range 12, hk i_1 * (dot3 (hco i_1) d / (Af i_1 m + i * dot3 (hco i_1) d)) - i * (16 * Hw w d)) t ≤ (fun i => ∑ i_1 ∈ range 12, hk i_1 * (dot3 (hco i_1) d / (Af i_1 m + i * dot3 (hco i_1) d)) - i * (16 * Hw w d)) 0
      simp at this ⊢; /-> this : ∑ i ∈ range 12, hk i * (dot3 (hco i) d / (Af i m + t * dot3 (hco i) d)) ≤ ∑ x ∈ range 12, hk x * (dot3 (hco x) d / Af x m) + t * (16 * Hw w d)  ⊢ ∑ x ∈ range 12, hk x * (dot3 (hco x) d / (Af x m + t * dot3 (hco x) d)) ≤ … + 2 * t * (8 * Hw w d) -/ linarith
  --> b : AntitoneOn (fun i => ∑ i_1 ∈ range 12, hk i_1 * Real.log (Af i_1 m + i * dot3 (hco i_1) d) - i ^ 2 * (8 * Hw w d) - i * ∑ i ∈ range 12, hk i * (dot3 (hco i) d / Af i m)) (Set.Icc 0 1)
  have c := b (by simp) (by simp) zero_le_one
  --> c : (fun i => ∑ i_1 ∈ range 12, hk i_1 * Real.log (Af i_1 m + i * dot3 (hco i_1) d) - i ^ 2 * (8 * Hw w d) - i * ∑ i ∈ range 12, hk i * (dot3 (hco i) d / Af i m)) 1 ≤ (fun i => ∑ i_1 ∈ range 12, hk i_1 * Real.log (Af i_1 m + i * dot3 (hco i_1) d) - i ^ 2 * (8 * Hw w d) - i * ∑ i ∈ range 12, hk i * (dot3 (hco i) d / Af i m)) 0
  simp only [← e, zero_mul, add_zero, ← hh_eq] at c
  --> c : 8 * hh v - 1 ^ 2 * (8 * Hw w d) - 1 * … ≤ 8 * hh m - 0 ^ 2 * (8 * Hw w d) - 0
  have : dot3 (fun j => ∑ i ∈ range 12, hk i * hco i j / Af i m / 8) d =
      (∑ i ∈ range 12, hk i * (dot3 (hco i) d / Af i m)) / 8 := by
    simp only [dot3, sum_mul, sum_div, ← sum_add_distrib]; /-> ⊢ ∑ x ∈ range 12, (hk x * hco x 0 / Af x m / 8 * d 0 + hk x * hco x 1 / Af x m / 8 * d 1 + hk x * hco x 2 / Af x m / 8 * d 2) = ∑ i ∈ range 12, hk i * ((hco i 0 * d 0 + hco i 1 * d 1 + hco i 2 * d 2) / Af i m) / 8 -/ exact sum_eq fun _ _ => by ring
  linarith

lemma Hq_eq (d) : Hq d = Hw (1 / 38) d := by rw [Hq, Hw]; /-> ⊢ d 0 ^ 2 / 38 + d 1 ^ 2 / 20000 + d 2 ^ 2 / 250 = 1 / 38 * d 0 ^ 2 + d 1 ^ 2 / 20000 + d 2 ^ 2 / 250 -/ ring
lemma tangent (G : ∀ m, Dom 1.05 m → Good m) {m} (hm : Dom 1.05 m) :
    ∃ l, ∀ v, Dom 1.05 v → hh v ≤ hh m + dot3 l (v - m) + Hq (v - m) :=
  (tangentR G hm).imp fun _ h v hv => Hq_eq _ ▸ h _ _ (le_max_left ..) (min_le_left ..) v hv (le_max_right ..)

lemma Dom.near {S T E m v} (h : Dom S m) (k : ∀ j < 3, |m j - v j| ≤ E) (e : S + 3 * E ≤ T) : Dom T v := by
  simp only [Nat.forall_lt_succ_right, abs_le, Dom] at *
  --> h : m 1 + m 2 - m 0 ≤ S ∧ m 0 + m 2 - m 1 ≤ S ∧ m 0 + m 1 - m 2 ≤ S ∧ -(m 0 + m 1 + m 2) ≤ S
  --> k : (((∀ m_1 < 0, -E ≤ m m_1 - v m_1 ∧ m m_1 - v m_1 ≤ E) ∧ -E ≤ m 0 - v 0 ∧ m 0 - v 0 ≤ E) ∧ -E ≤ m 1 - v 1 ∧ m 1 - v 1 ≤ E) ∧ -E ≤ m 2 - v 2 ∧ m 2 - v 2 ≤ E
  --> ⊢ v 1 + v 2 - v 0 ≤ T ∧ v 0 + v 2 - v 1 ≤ T ∧ v 0 + v 1 - v 2 ≤ T ∧ -(v 0 + v 1 + v 2) ≤ T
  refine ⟨?_, ?_, ?_, ?_⟩ <;> linarith
lemma Dom.mono {S T m} (h : Dom S m) (e : S ≤ T) : Dom T m := h.near (E := 0) (by simp) (by simpa)

lemma lipschitz (G : ∀ m, Dom 1.05 m → Good m) {m v E} (hm : Dom 1.002 m) (h : ∀ j < 3, |m j - v j| ≤ E)
    (E0 : 0 < E) (E1 : E ≤ 0.0006) : hh m ≤ hh v + 2.3 * E := by
  have hv : Dom 1.004 v := hm.near h (by linarith)
  have hv' : Dom 1.05 v := hv.mono (by norm_num)
  obtain ⟨l, hl⟩ := tangent G hv'
  --> l : ℕ → ℝ;  hl : ∀ (v_1 : ℕ → ℝ), Dom 1.05 v_1 → hh v_1 ≤ hh v + dot3 l (v_1 - v) + Hq (v_1 - v)
  have q {d : ℕ → ℝ} {r} (h : ∀ j < 3, |d j| ≤ r) : Hq d ≤ r ^ 2 / 30 := by
    simp only [Hq, ← sq_abs (d _)]
    --> ⊢ |d 0| ^ 2 / 38 + |d 1| ^ 2 / 20000 + |d 2| ^ 2 / 250 ≤ r ^ 2 / 30
    grw [h 0 (by simp), h 1 (by simp), h 2 (by simp)]; /-> ⊢ r ^ 2 / 38 + r ^ 2 / 20000 + r ^ 2 / 250 ≤ r ^ 2 / 30 -/ linarith [sq_nonneg r]
  let w (j) := v j - 0.015 / E * (m j - v j)
  have k (j) (hj : j < 3) : |v j - w j| ≤ 0.015 := by
    grw [sub_sub_cancel, abs_mul, h j hj, abs_of_pos (by positivity), div_mul_cancel₀ _ E0.ne']
  have hw : Dom 1.05 w := hv.near k (by norm_num)
  have a := hl w hw
  --> a : hh w ≤ hh v + dot3 l (w - v) + Hq (w - v)
  have b := hl m (hm.mono (by norm_num))
  --> b : hh m ≤ hh v + dot3 l (m - v) + Hq (m - v)
  grw [q (d := w - v) fun j hj => (abs_sub_comm ..).trans_le (k j hj), ← (G w hw).lo, (G v hv').hi] at a
  --> a : -46e-3 ≤ -12785e-6 + dot3 l (w - v) + 15e-3 ^ 2 / 30
  grw [q (d := m - v) h] at b
  --> b : hh m ≤ hh v + dot3 l (m - v) + E ^ 2 / 30
  have : 0.015 * dot3 l (m - v) = -E * dot3 l (w - v) := by simp only [dot3, w, Pi.sub_apply]; /-> ⊢ 15e-3 * (l 0 * (m 0 - v 0) + l 1 * (m 1 - v 1) + l 2 * (m 2 - v 2)) = -E * (l 0 * (v 0 - 15e-3 / E * (m 0 - v 0) - v 0) + l 1 * (v 1 - 15e-3 / E * (m 1 - v 1) - v 1) + l 2 * (v 2 - 15e-3 / E * (m 2 - v 2) - v 2)) -/ field
  nlinarith

def Slope (c d : ℕ → ℝ) (ρ γ : ℝ) : Prop := ∀ t, t = ρ ∨ t = -ρ →
  Dom 1.05 (fun j => c j + t * d j) ∧ hh c + ρ ^ 2 * Hq d ≤ hh (fun j => c j + t * d j) + ρ * γ

lemma Slope.le {c d l ρ γ w} (h : Slope c d ρ γ) (ρ0 : 0 < ρ)
    (k : ∀ v, Dom 1.05 v → hh v ≤ hh c + w + dot3 l (v - c) + Hq (v - c)) (u : ℝ) :
    |u * dot3 l d| ≤ |u| * (w / ρ + γ) := by
  rw [abs_mul]; gcongr
  --> ⊢ |dot3 l d| ≤ w / ρ + γ
  have a := h ρ (.inl rfl); have b := h (-ρ) (.inr rfl)
  --> a : (Dom 1.05 fun j => c j + ρ * d j) ∧ hh c + ρ ^ 2 * Hq d ≤ (hh fun j => c j + ρ * d j) + ρ * γ
  --> b : (Dom 1.05 fun j => c j + -ρ * d j) ∧ hh c + ρ ^ 2 * Hq d ≤ (hh fun j => c j + -ρ * d j) + ρ * γ
  have a' := a.2; have b' := b.2
  --> a' : hh c + ρ ^ 2 * Hq d ≤ (hh fun j => c j + ρ * d j) + ρ * γ
  --> b' : hh c + ρ ^ 2 * Hq d ≤ (hh fun j => c j + -ρ * d j) + ρ * γ
  grw [k _ a.1] at a'; grw [k _ b.1] at b'
  --> a' : hh c + ρ ^ 2 * Hq d ≤ hh c + w + dot3 l ((fun j => c j + ρ * d j) - c) + Hq ((fun j => c j + ρ * d j) - c) + ρ * γ
  --> b' : hh c + ρ ^ 2 * Hq d ≤ hh c + w + dot3 l ((fun j => c j + -ρ * d j) - c) + Hq ((fun j => c j + -ρ * d j) - c) + ρ * γ
  rw [abs_le', div_add' _ _ _ ρ0.ne', le_div_iff₀ ρ0, le_div_iff₀ ρ0]
  --> ⊢ dot3 l d * ρ ≤ w + γ * ρ ∧ -dot3 l d * ρ ≤ w + γ * ρ
  simp only [dot3, Hq, Pi.sub_apply] at a' b' ⊢
  --> a' : hh c + ρ ^ 2 * (d 0 ^ 2 / 38 + d 1 ^ 2 / 20000 + d 2 ^ 2 / 250) ≤ hh c + w + (l 0 * (c 0 + ρ * d 0 - c 0) + l 1 * (c 1 + ρ * d 1 - c 1) + l 2 * (c 2 + ρ * d 2 - c 2)) + ((c 0 + ρ * d 0 - c 0) ^ 2 / 38 + (c 1 + ρ * d 1 - c 1) ^ 2 / 20000 + (c 2 + ρ * d 2 - c 2) ^ 2 / 250) + ρ * γ
  --> b' : hh c + ρ ^ 2 * (d 0 ^ 2 / 38 + d 1 ^ 2 / 20000 + d 2 ^ 2 / 250) ≤ hh c + w + (l 0 * (c 0 + -ρ * d 0 - c 0) + l 1 * (c 1 + -ρ * d 1 - c 1) + l 2 * (c 2 + -ρ * d 2 - c 2)) + ((c 0 + -ρ * d 0 - c 0) ^ 2 / 38 + (c 1 + -ρ * d 1 - c 1) ^ 2 / 20000 + (c 2 + -ρ * d 2 - c 2) ^ 2 / 250) + ρ * γ
  --> ⊢ (l 0 * d 0 + l 1 * d 1 + l 2 * d 2) * ρ ≤ w + γ * ρ ∧ -(l 0 * d 0 + l 1 * d 1 + l 2 * d 2) * ρ ≤ w + γ * ρ
  constructor <;> linarith

lemma lower_ell (G : ∀ m, Dom 1.05 m → Good m) {m c d E x y z r} (hm : Dom 1 m) (h : InEll m c d E)
    (E0 : 0 < E) (E1 : E ≤ 0.0006) (s0 : Slope c (d 0) (20 / 16) x) (s1 : Slope c (d 1) (40 / 16) y)
    (s2 : Slope c (d 2) (36 / 16) z) (hr : x ^ 2 + y ^ 2 + z ^ 2 ≤ r ^ 2) (r0 : 0 ≤ r) :
    hh c - r - 2.3 * E ≤ hh m := by
  obtain ⟨u, hu, h⟩ := h
  --> u : ℕ → ℝ;  hu : dot3 u u ≤ 1;  h : ∀ j < 3, |m j - pt c u d j| ≤ E
  have hp : Dom 1.002 (pt c u d) := hm.near h (by linarith)
  have L := lipschitz G hp (fun j hj => (abs_sub_comm ..).trans_le (h j hj)) E0 E1
  --> L : hh (pt c u d) ≤ hh m + 2.3 * E
  obtain ⟨l, hl⟩ := tangent G (hp.mono (by norm_num))
  --> l : ℕ → ℝ
  --> hl : ∀ (v : ℕ → ℝ), Dom 1.05 v → hh v ≤ hh (pt c u d) + dot3 l (v - pt c u d) + Hq (v - pt c u d)
  obtain ⟨l, w, k, e⟩ : ∃ l w, (∀ v, Dom 1.05 v → hh v ≤ hh c + w + dot3 l (v - c) + Hq (v - c)) ∧
      hh (pt c u d) = hh c + w + dot3 l (pt c u d - c) + Hq (pt c u d - c) := by
    generalize pt c u d = p at hl
    --> p : ℕ → ℝ;  hl : ∀ (v : ℕ → ℝ), Dom 1.05 v → hh v ≤ hh p + dot3 l (v - p) + Hq (v - p)
    --> ⊢ ∃ l w, … ∧ hh p = hh c + w + dot3 l (p - c) + Hq (p - c)
    refine ⟨fun j => l j + (c j - p j) / vec 19 10000 125 j, hh p - hh c + dot3 l (c - p) + Hq (c - p),
      fun v hv => (hl v hv).trans_eq ?_, ?_⟩ <;> simp only [dot3, Hq, Pi.sub_apply, vec0, vec1, vec2] <;> ring
  have w0 : 0 ≤ w := by
    simpa [dot3, Hq] using k c (by
      --> ⊢ Dom 1.05 c
      have a := (s0 _ (.inl rfl)).1; have b := (s0 _ (.inr rfl)).1
      --> a : Dom 1.05 fun j => c j + 20 / 16 * d 0 j;  b : Dom 1.05 fun j => c j + -(20 / 16) * d 0 j
      simp only [Dom] at a b; refine ⟨?_, ?_, ?_, ?_⟩ <;> linarith only [a, b])
  have a0 := (abs_le.1 (s0.le (by simp) k (u 0))).1
  --> a0 : -(|u 0| * (w / (20 / 16) + x)) ≤ u 0 * dot3 l (d 0)
  have a1 := (abs_le.1 (s1.le (by simp) k (u 1))).1
  --> a1 : -(|u 1| * (w / (40 / 16) + y)) ≤ u 1 * dot3 l (d 1)
  have a2 := (abs_le.1 (s2.le (by simp) k (u 2))).1
  --> a2 : -(|u 2| * (w / (36 / 16) + z)) ≤ u 2 * dot3 l (d 2)
  have b := sum_abs_le hu hr r0
  --> b : |u 0| * x + |u 1| * y + |u 2| * z ≤ r
  have f := sum_abs_le hu (a := w * 16 / 20) (b := w * 16 / 40) (c := w * 16 / 36) (by linarith only [sq_nonneg w]) w0
  --> f : |u 0| * (w * 16 / 20) + |u 1| * (w * 16 / 40) + |u 2| * (w * 16 / 36) ≤ w
  have : 0 ≤ Hq (pt c u d - c) := by unfold Hq; /-> ⊢ 0 ≤ (pt c u d - c) 0 ^ 2 / 38 + (pt c u d - c) 1 ^ 2 / 20000 + (pt c u d - c) 2 ^ 2 / 250 -/ positivity
  simp only [dot3, Pi.sub_apply, pt] at a0 a1 a2 e
  --> e : hh (pt c u d) = hh c + w + (l 0 * (c 0 + (u 0 * d 0 0 + u 1 * d 1 0 + u 2 * d 2 0) - c 0) + l 1 * (c 1 + (u 0 * d 0 1 + u 1 * d 1 1 + u 2 * d 2 1) - c 1) + l 2 * (c 2 + (u 0 * d 0 2 + u 1 * d 1 2 + u 2 * d 2 2) - c 2)) + Hq (pt c u d - c)
  --> a0 : -(|u 0| * (w / (20 / 16) + x)) ≤ u 0 * (l 0 * d 0 0 + l 1 * d 0 1 + l 2 * d 0 2)
  --> a1 : -(|u 1| * (w / (40 / 16) + y)) ≤ u 1 * (l 0 * d 1 0 + l 1 * d 1 1 + l 2 * d 1 2)
  --> a2 : -(|u 2| * (w / (36 / 16) + z)) ≤ u 2 * (l 0 * d 2 0 + l 1 * d 2 1 + l 2 * d 2 2)
  linarith

lemma abs_dot3_le {a x e : ℕ → ℝ} (h : ∀ j < 3, |x j| ≤ e j) : |dot3 a x| ≤ dot3 (|a ·|) e := by
  grw [dot3, abs_add_three]; simp only [abs_mul, dot3]; /-> ⊢ |a 0| * |x 0| + |a 1| * |x 1| + |a 2| * |x 2| ≤ |a 0| * e 0 + |a 1| * e 1 + |a 2| * e 2 -/ gcongr <;> exact h _ (by simp)

lemma upper_ell (G : ∀ m, Dom 1.05 m → Good m) {m b c d E x y z r τ σ η Λ w} (hm : Dom 1 m) (h : InEll m b d E)
    (E0 : 0 < E) (E1 : E ≤ 0.0006) (s1 : Slope c (d 1) (1 / 16) y)
    (s2 : Slope c (d 2) (1 / 16) z) (hr : x ^ 2 + y ^ 2 + z ^ 2 ≤ r ^ 2) (r0 : 0 ≤ r) (hc : Dom 1.05 c)
    (hb : ∀ j < 3, c j = b j + τ * d 0 j) (hΛ : Hw w (d 0) + Hw w (d 1) + Hw w (d 2) ≤ Λ)
    (hw : wr (|b 2| + dot3 (|d · 2|) 1) ≤ w) (hx : |σ - 2 * Λ * τ| + η ≤ x) (τ1 : |τ| ≤ 1)
    (s0 : ∀ l, (∀ v, Dom 1.05 v → hh v ≤ hh c + dot3 l (v - c) + Hq (v - c)) → |dot3 l (d 0) - σ| ≤ η) :
    hh m ≤ hh c + r + Λ * (1 + τ ^ 2) - τ * σ + η + 2.3 * E := by
  obtain ⟨u, hu, h⟩ := h
  --> u : ℕ → ℝ;  hu : dot3 u u ≤ 1;  h : ∀ j < 3, |m j - pt b u d j| ≤ E
  have L := lipschitz G (hm.mono (by norm_num)) h E0 E1
  --> L : hh m ≤ hh (pt b u d) + 2.3 * E
  obtain ⟨l, K⟩ := tangentR G hc
  --> l : ℕ → ℝ
  --> K : ∀ (R w : ℝ), |c 2| ≤ R → wr R ≤ w → ∀ (v : ℕ → ℝ), Dom 1.05 v → |v 2| ≤ R → hh v ≤ hh c + dot3 l (v - c) + Hw w (v - c)
  have k (v hv) := Hq_eq _ ▸ K _ _ (le_max_left ..) (min_le_left ..) v hv (le_max_right ..)
  --> k : ∀ (v : ℕ → ℝ), Dom 1.05 v → hh v ≤ hh c + dot3 l (v - c) + Hq (v - c)
  have R {u} (h : dot3 u u ≤ 1) : |pt b u d 2| ≤ |b 2| + dot3 (|d · 2|) 1 := by
    grw [pt, abs_add_le, ← abs_dot3_le (x := u) (e := 1) (a := (d · 2)) fun j hj => abs_le_one_iff_mul_self_le_one.2 (by
      --> j : ℕ;  hj : j < 3  ⊢ u j * u j ≤ 1
      rw [dot3] at h; /-> h : u 0 * u 0 + u 1 * u 1 + u 2 * u 2 ≤ 1 -/ interval_cases j <;> nlinarith only [h])]
    --> ⊢ |b 2| + |dot3 u fun x => d x 2| ≤ |b 2| + |dot3 (fun x => d x 2) u|
    simp only [dot3, mul_comm, le_rfl]
  have e := K _ _ (by grw [hb 2 (by simp), ← R (u := vec τ 0 0) (by simpa [dot3, ← sq])]; simp [pt, dot3]) hw _
    (hm.near h (by linarith)) (R hu)
  --> e : hh (pt b u d) ≤ hh c + dot3 l (pt b u d - c) + Hw w (pt b u d - c)
  have w0 : 0 ≤ w := hw.trans' (by simp only [wr, dot3, Pi.one_apply]; /-> ⊢ 0 ≤ min (1 / 38) (7e-3 + 42e-3 * (|b 2| + (|d 0 2| * 1 + |d 1 2| * 1 + |d 2 2| * 1)) ^ 3) -/ positivity)
  have a0 : u 0 * (σ - 2 * Λ * τ + (dot3 l (d 0) - σ)) - τ * (dot3 l (d 0) - σ) ≤ |u 0| * x + 1 * η := by
    have := (abs_nonneg _).trans (s0 l k)
    --> this : 0 ≤ η
    grw [le_abs_self (u 0 * _ - _), abs_sub, abs_mul, abs_mul, abs_add_le, s0 l k, hx, τ1]
  rw [← add_zero (hh c)] at k
  --> k : ∀ (v : ℕ → ℝ), Dom 1.05 v → hh v ≤ hh c + 0 + dot3 l (v - c) + Hq (v - c)
  have a1 := (abs_le.1 (s1.le (by simp) k (u 1))).2
  --> a1 : u 1 * dot3 l (d 1) ≤ |u 1| * (0 / (1 / 16) + y)
  have a2 := (abs_le.1 (s2.le (by simp) k (u 2))).2
  --> a2 : u 2 * dot3 l (d 2) ≤ |u 2| * (0 / (1 / 16) + z)
  have f := sum_abs_le hu hr r0
  --> f : |u 0| * x + |u 1| * y + |u 2| * z ≤ r
  have q (j) := sum_mul_sq_le_sq_mul_sq (range 3) (vec (u 0 - τ) (u 1) (u 2)) (d · j)
  --> q : ∀ (j : ℕ), (∑ i ∈ range 3, vec (u 0 - τ) (u 1) (u 2) i * d i j) ^ 2 ≤ (∑ i ∈ range 3, vec (u 0 - τ) (u 1) (u 2) i ^ 2) * ∑ i ∈ range 3, d i j ^ 2
  have g := mul_le_mul_of_nonneg_left hΛ (a := (u 0 - τ) ^ 2 + u 1 ^ 2 + u 2 ^ 2) (by positivity)
  --> g : ((u 0 - τ) ^ 2 + u 1 ^ 2 + u 2 ^ 2) * (Hw w (d 0) + Hw w (d 1) + Hw w (d 2)) ≤ ((u 0 - τ) ^ 2 + u 1 ^ 2 + u 2 ^ 2) * Λ
  have i := mul_le_mul_of_nonneg_left hu (hΛ.trans' (by unfold Hw; /-> ⊢ 0 ≤ w * d 0 0 ^ 2 + d 0 1 ^ 2 / 20000 + d 0 2 ^ 2 / 250 + (w * d 1 0 ^ 2 + d 1 1 ^ 2 / 20000 + d 1 2 ^ 2 / 250) + (w * d 2 0 ^ 2 + d 2 1 ^ 2 / 20000 + d 2 2 ^ 2 / 250) -/ positivity))
  --> i : Λ * dot3 u u ≤ Λ * 1
  simp [sum_range_succ] at q
  --> q : ∀ (j : ℕ), ((u 0 - τ) * d 0 j + u 1 * d 1 j + u 2 * d 2 j) ^ 2 ≤ ((u 0 - τ) ^ 2 + u 1 ^ 2 + u 2 ^ 2) * (d 0 j ^ 2 + d 1 j ^ 2 + d 2 j ^ 2)
  simp only [dot3, Hw, Pi.sub_apply, pt, hb, Nat.reduceLT] at a0 a1 a2 e g i
  --> a0 : u 0 * (σ - 2 * Λ * τ + (l 0 * d 0 0 + l 1 * d 0 1 + l 2 * d 0 2 - σ)) - τ * (l 0 * d 0 0 + l 1 * d 0 1 + l 2 * d 0 2 - σ) ≤ |u 0| * x + 1 * η
  --> a1 : u 1 * (l 0 * d 1 0 + l 1 * d 1 1 + l 2 * d 1 2) ≤ |u 1| * (0 / (1 / 16) + y)
  --> a2 : u 2 * (l 0 * d 2 0 + l 1 * d 2 1 + l 2 * d 2 2) ≤ |u 2| * (0 / (1 / 16) + z)
  --> g : ((u 0 - τ) ^ 2 + u 1 ^ 2 + u 2 ^ 2) * (w * d 0 0 ^ 2 + d 0 1 ^ 2 / 20000 + d 0 2 ^ 2 / 250 + (w * d 1 0 ^ 2 + d 1 1 ^ 2 / 20000 + d 1 2 ^ 2 / 250) + (w * d 2 0 ^ 2 + d 2 1 ^ 2 / 20000 + d 2 2 ^ 2 / 250)) ≤ …
  --> i : Λ * (u 0 * u 0 + u 1 * u 1 + u 2 * u 2) ≤ Λ * 1
  linarith only [a0, a1, a2, e, f, g, i, L, mul_le_mul_of_nonneg_left (q 0) w0, q 1, q 2]

lemma taylor {i} {A x r : ℝ} (hx : |x| ≤ r) (hr : 6 * r < A) :
    0 < A + x ∧ (|hk i * Real.log (A + x) - hk i * (Real.log A + x / A)| ≤ |hk i| * (r / A) ^ 2 ∧
    hk i * Real.log (A + x) ≤ hk i * (Real.log A + x / A) + (1 - hk i) * 0.47 * (r / A) ^ 2) ∧
    hk i * (1 - 2 * (x / A) + if i / 4 = 1 then 4 * (r / A) ^ 2 else 0) / A ^ 2 ≤ hk i / (A + x) ^ 2 := by
  have A0 : 0 < A := by linarith [abs_nonneg x]
  have hz : |x / A| ≤ r / A := by rw [abs_div, abs_of_pos A0]; /-> ⊢ |x| / A ≤ r / A -/ gcongr
  have he : r / A < 1 / 6 := by rw [div_lt_iff₀ A0]; /-> ⊢ r < 1 / 6 * A -/ linarith
  rw [show A + x = (1 + x / A) * A by field]
  --> ⊢ 0 < (1 + x / A) * A ∧ (|hk i * Real.log ((1 + x / A) * A) - hk i * (Real.log A + x / A)| ≤ |hk i| * (r / A) ^ 2 ∧ hk i * Real.log ((1 + x / A) * A) ≤ …) ∧ … ≤ hk i / ((1 + x / A) * A) ^ 2
  generalize x / A = z, r / A = e at *
  --> z e : ℝ;  hz : |z| ≤ e;  he : e < 1 / 6
  --> ⊢ 0 < (1 + z) * A ∧ (|hk i * Real.log ((1 + z) * A) - hk i * (Real.log A + z)| ≤ |hk i| * e ^ 2 ∧ hk i * Real.log ((1 + z) * A) ≤ hk i * (Real.log A + z) + (1 - hk i) * 0.47 * e ^ 2) ∧ hk i * (1 - 2 * z + if i / 4 = 1 then 4 * e ^ 2 else 0) / A ^ 2 ≤ hk i / ((1 + z) * A) ^ 2
  rw [abs_le] at hz
  --> hz : -e ≤ z ∧ z ≤ e
  have z0 : 0 < 1 + z := by linarith
  have s := sq_le_sq' hz.1 hz.2
  --> s : z ^ 2 ≤ e ^ 2
  refine ⟨by positivity, ?_, ?_⟩
  --> ⊢ |hk i * Real.log ((1 + z) * A) - hk i * (Real.log A + z)| ≤ |hk i| * e ^ 2 ∧ hk i * Real.log ((1 + z) * A) ≤ hk i * (Real.log A + z) + (1 - hk i) * 0.47 * e ^ 2
  · rw [← mul_sub, abs_mul, Real.log_mul z0.ne' A0.ne']
    --> ⊢ |hk i| * |Real.log (1 + z) + Real.log A - (Real.log A + z)| ≤ |hk i| * e ^ 2 ∧ hk i * (Real.log (1 + z) + Real.log A) ≤ …
    have z1 : |z| ≤ 1 / 6 := by rw [abs_le]; /-> ⊢ -(1 / 6) ≤ z ∧ z ≤ 1 / 6 -/ constructor <;> linarith
    have := Real.abs_log_sub_add_sum_range_le (x := -z) (by rw [abs_neg]; linarith) 2
    --> this : |∑ i ∈ range 2, (-z) ^ (i + 1) / (↑i + 1) + Real.log (1 - -z)| ≤ |(-z)| ^ (2 + 1) / (1 - |(-z)|)
    rw [abs_neg, pow_succ, sq_abs] at this
    --> this : |∑ i ∈ range 2, (-z) ^ (i + 1) / (↑i + 1) + Real.log (1 - -z)| ≤ z ^ 2 * |z| / (1 - |z|)
    grw [← show 5 / 6 ≤ 1 - |z| by linarith, z1] at this
    --> this : |∑ i ∈ range 2, (-z) ^ (i + 1) / (↑i + 1) + Real.log (1 - -z)| ≤ z ^ 2 * (1 / 6) / (5 / 6)
    norm_num [sum_range_succ, abs_le] at this
    --> this : -(z ^ 2 * (1 / 6) / (5 / 6)) ≤ -z + z ^ 2 / 2 + Real.log (1 + z) ∧ -z + z ^ 2 / 2 + Real.log (1 + z) ≤ z ^ 2 * (1 / 6) / (5 / 6)
    refine ⟨by gcongr; rw [abs_le]; constructor <;> linarith [sq_nonneg z], ?_⟩
    --> ⊢ hk i * (Real.log (1 + z) + Real.log A) ≤ hk i * (Real.log A + z) + (1 - hk i) * 0.47 * e ^ 2
    unfold hk; /-> ⊢ (if i / 4 = 1 then -2 else 1) * (Real.log (1 + z) + Real.log A) ≤ (if i / 4 = 1 then -2 else 1) * (Real.log A + z) + (1 - if i / 4 = 1 then -2 else 1) * 0.47 * e ^ 2 -/ split_ifs <;> linarith [sq_nonneg z]
  --> ⊢ hk i * (1 - 2 * z + if i / 4 = 1 then 4 * e ^ 2 else 0) / A ^ 2 ≤ hk i / ((1 + z) * A) ^ 2
  · rw [mul_pow, ← div_div]; gcongr ?_ / _
    --> ⊢ hk i * (1 - 2 * z + if i / 4 = 1 then 4 * e ^ 2 else 0) ≤ hk i / (1 + z) ^ 2
    rw [le_div_iff₀ (by positivity), hk]; split_ifs
    --> h✝ : i / 4 = 1  ⊢ -2 * (1 - 2 * z + 4 * e ^ 2) * (1 + z) ^ 2 ≤ -2
    · linarith [mul_le_mul_of_nonneg_right s (sq_nonneg (1 + z)), sq_nonneg (z ^ 2),
        mul_nonneg (sq_nonneg z) (show 0 ≤ 1 + 6 * z by linarith)]
    --> h✝ : ¬i / 4 = 1  ⊢ 1 * (1 - 2 * z + 0) * (1 + z) ^ 2 ≤ 1
    · linarith [mul_nonneg (sq_nonneg z) z0.le, sq_nonneg z]

def vtx (e : ℕ → ℝ) (v : ℕ) : ℕ → ℝ := vec (pm (v % 2) * e 0) (pm (v / 2 % 2) * e 1) (pm (v / 4) * e 2)

lemma exists_vtx (a e : ℕ → ℝ) : ∃ v < 8, ∀ j < 3, vtx e v j = if 0 ≤ a j then e j else -e j := by
  refine ⟨(if 0 ≤ a 0 then 0 else 1) + (if 0 ≤ a 1 then 0 else 2) + if 0 ≤ a 2 then 0 else 4, ?_⟩
  --> ⊢ (((if 0 ≤ a 0 then 0 else 1) + if 0 ≤ a 1 then 0 else 2) + if 0 ≤ a 2 then 0 else 4) < 8 ∧ ∀ j < 3, vtx e (((if 0 ≤ a 0 then 0 else 1) + if 0 ≤ a 1 then 0 else 2) + if 0 ≤ a 2 then 0 else 4) j = if 0 ≤ a j then e j else -e j
  simp only [Nat.forall_lt_succ_right]
  split_ifs <;> simp [vtx, pm]

def Xf (k : ℕ) (m : ℕ → ℝ) : ℝ := Af (k + 8) m / Af (k + 4) m - 1
lemma Good.frac {m} (G : Good m) {k} (h : k < 4) : 0 < 1 - Xf k m ^ 2 ∧
    Real.log (1 - Xf k m ^ 2) = Real.log (Af k m) + Real.log (Af (k + 8) m) - 2 * Real.log (Af (k + 4) m) := by
  have a := G.pos k (by omega); have b := G.pos (k + 4) (by omega); have c := G.pos (k + 8) (by omega)
  --> a : 0 < Af k m;  b : 0 < Af (k + 4) m;  c : 0 < Af (k + 8) m
  have : Af k m = 2 * Af (k + 4) m - Af (k + 8) m := by clear * - h; interval_cases k <;> simp [Af, hco, dot3] <;> ring
  rw [show 1 - Xf k m ^ 2 = Af k m * Af (k + 8) m / Af (k + 4) m ^ 2 by rw [this, Xf]; /-> ⊢ 1 - (Af (k + 8) m / Af (k + 4) m - 1) ^ 2 = (2 * Af (k + 4) m - Af (k + 8) m) * Af (k + 8) m / Af (k + 4) m ^ 2 -/ field]
  --> ⊢ 0 < Af k m * Af (k + 8) m / Af (k + 4) m ^ 2 ∧ Real.log (Af k m * Af (k + 8) m / Af (k + 4) m ^ 2) = …
  exact ⟨by positivity, by simp [Real.log_div, Real.log_mul, a.ne', b.ne', c.ne']⟩

lemma frac_le {x z e n E : ℝ} (he : e ^ 2 ≤ E ^ 2) (E0 : 0 < E) (x1 : 0 < 1 - x ^ 2) (z1 : 0 < 1 - z ^ 2)
    (h : n = (z - x) * (1 + e)) : Real.log (1 - z ^ 2) + (2 * x * n * (1 - e) + 2 / ((1 + E) ^ 2 * (2 + E)) * n ^ 2 -
      x ^ 2 * (E * (2 + E)) * e ^ 2) / (1 - x ^ 2) ≤ Real.log (1 - x ^ 2) := by
  have a := abs_le_of_sq_le_sq' he E0.le
  --> a : -E ≤ e ∧ e ≤ E
  have b : 2 / ((1 + E) ^ 2 * (2 + E)) * n ^ 2 ≤ z ^ 2 - x ^ 2 - 2 * x * n * (1 - e) + x ^ 2 * (E * (2 + E)) * e ^ 2 := by
    grw [h, mul_pow, sq_le_sq' (a := 1 + e) (b := 1 + E) (by linarith) (by linarith)]; field_simp
    --> ⊢ 2 * (z - x) ^ 2 ≤ (2 + E) * (z ^ 2 - x ^ 2 - 2 * x * (z - x) * (1 + e) * (1 - e) + E * (2 + E) * x ^ 2 * e ^ 2)
    linarith [nonneg_of_mul_nonneg_right (b := E * (z - x) ^ 2 +
      2 * (2 + E) * x * (z - x) * e ^ 2 + E * (x * e * (2 + E)) ^ 2) (by
        --> ⊢ 0 ≤ E * (E * (z - x) ^ 2 + 2 * (2 + E) * x * (z - x) * e ^ 2 + E * (x * e * (2 + E)) ^ 2)
        linarith [sq_nonneg (E * (z - x) + (2 + E) * x * e ^ 2), mul_le_mul_of_nonneg_left he (sq_nonneg (x * e * (2 + E)))]) E0]
  grw [b, ← le_sub_iff_add_le', ← Real.log_div x1.ne' z1.ne', ← Real.one_sub_inv_le_log_of_pos (div_pos x1 z1)]
  --> ⊢ (2 * x * n * (1 - e) + (z ^ 2 - x ^ 2 - 2 * x * n * (1 - e) + x ^ 2 * (E * (2 + E)) * e ^ 2) - x ^ 2 * (E * (2 + E)) * e ^ 2) / (1 - x ^ 2) ≤ 1 - ((1 - x ^ 2) / (1 - z ^ 2))⁻¹
  exact le_of_eq (by field)

lemma dodecagon {a b s x y : ℝ} (h : a ^ 2 + b ^ 2 ≤ s ^ 2) (s0 : 0 ≤ s) (x0 : 0 ≤ x) (y0 : 0 ≤ y) :
    ∃ i < 3, 4 * (a * x + b * y) ≤ s * ((5 - 2 ^ i : ℕ) * x + (5 - 2 ^ (2 - i) : ℕ) * y) := by
  have k (p q r : ℝ) (k : p ^ 2 + q ^ 2 ≤ r ^ 2 ∧ 0 ≤ r) : p * a + q * b ≤ r * s :=
    (abs_le_of_sq_le_sq' (by linarith [mul_le_mul k.1 h (by positivity) (sq_nonneg r), sq_nonneg (p * b - q * a)])
      (mul_nonneg k.2 s0)).2
  have := k 1 0 1 (by simp); have := k 0 1 1 (by simp); have := k 8 4 9 (by norm_num); have := k 4 8 9 (by norm_num)
  --> this✝² : 1 * a + 0 * b ≤ 1 * s;  this✝¹ : 0 * a + 1 * b ≤ 1 * s;  this✝ : 8 * a + 4 * b ≤ 9 * s
  --> this : 4 * a + 8 * b ≤ 9 * s
  clear h k
  by_cases! 2 * y ≤ x; /-> h✝ : 2 * y ≤ x -/ exact ⟨0, by norm_num; /-> ⊢ 4 * (a * x + b * y) ≤ s * (4 * x + y) -/ nlinarith⟩
  --> h✝ : x < 2 * y
  by_cases! 2 * x ≤ y <;> [use 2; use 1] <;> norm_num <;> nlinarith

lemma lower_hull (G : ∀ m, Dom 1.05 m → Good m) {m c d E B Λ} (hm : Dom 1 m) (h : InEll m c d E)
    (E0 : 0 < E) (E1 : E ≤ 0.0006) (hc : Dom 1.05 c) (hΛ : Hq (d 0) + Hq (d 1) + Hq (d 2) ≤ Λ) (h0 : B + Λ ≤ hh c)
    (V : ∀ i < 3, ∀ j < 3, ∀ s < 8, ∀ v, v = vtx (vec (((5 - 2 ^ (2 - i)) * (5 - 2 ^ j) : ℕ) / 16) ((4 * (5 - 2 ^ i) : ℕ) / 16)
      (((5 - 2 ^ (2 - i)) * (5 - 2 ^ (2 - j)) : ℕ) / 16)) s → Dom 1.05 (pt c v d) ∧ B + Λ * (dot3 v v - 1) ≤ hh (pt c v d)) :
    B - 2.3 * E ≤ hh m := by
  obtain ⟨u, hu, h⟩ := h
  --> u : ℕ → ℝ;  hu : dot3 u u ≤ 1;  h : ∀ j < 3, |m j - pt c u d j| ≤ E
  have hp : Dom 1.002 (pt c u d) := hm.near h (by linarith)
  have L := lipschitz G hp (fun j hj => (abs_sub_comm ..).trans_le (h j hj)) E0 E1
  --> L : hh (pt c u d) ≤ hh m + 2.3 * E
  obtain ⟨g, α, k, e⟩ : ∃ g α, (∀ v, Dom 1.05 (pt c v d) → hh (pt c v d) ≤ B + Λ * (dot3 v v - 1) + α - dot3 g v) ∧
      hh (pt c u d) - B - Λ * (dot3 u u - 1) + dot3 g u = α := by
    obtain ⟨l, hl⟩ := tangent G (hp.mono (by norm_num))
    --> l : ℕ → ℝ
    --> hl : ∀ (v : ℕ → ℝ), Dom 1.05 v → hh v ≤ hh (pt c u d) + dot3 l (v - pt c u d) + Hq (v - pt c u d)
    refine ⟨fun j => 2 * Λ * u j - dot3 l (d j), _, fun v hv => (hl _ hv).trans ?_, rfl⟩
    --> v : ℕ → ℝ;  hv : Dom 1.05 (pt c v d)
    --> ⊢ hh (pt c u d) + dot3 l (pt c v d - pt c u d) + Hq (pt c v d - pt c u d) ≤ B + Λ * (dot3 v v - 1) + (… + dot3 (fun j => 2 * Λ * u j - dot3 l (d j)) u) - dot3 (fun j => 2 * Λ * u j - dot3 l (d j)) v
    have q (j) := sum_mul_sq_le_sq_mul_sq (range 3) (v - u) (d · j)
    --> q : ∀ (j : ℕ), (∑ i ∈ range 3, (v - u) i * d i j) ^ 2 ≤ (∑ i ∈ range 3, (v - u) i ^ 2) * ∑ i ∈ range 3, d i j ^ 2
    have g := mul_le_mul_of_nonneg_left hΛ (a := ∑ j ∈ range 3, (v - u) j ^ 2) (by positivity)
    --> g : (∑ j ∈ range 3, (v - u) j ^ 2) * (Hq (d 0) + Hq (d 1) + Hq (d 2)) ≤ (∑ j ∈ range 3, (v - u) j ^ 2) * Λ
    simp only [dot3, Hq, Pi.sub_apply, pt, sum_range_succ, sum_range_zero] at q g ⊢
    --> q : ∀ (j : ℕ), (0 + (v 0 - u 0) * d 0 j + (v 1 - u 1) * d 1 j + (v 2 - u 2) * d 2 j) ^ 2 ≤ (0 + (v 0 - u 0) ^ 2 + (v 1 - u 1) ^ 2 + (v 2 - u 2) ^ 2) * (0 + d 0 j ^ 2 + d 1 j ^ 2 + d 2 j ^ 2)
    --> g : (0 + (v 0 - u 0) ^ 2 + (v 1 - u 1) ^ 2 + (v 2 - u 2) ^ 2) * (d 0 0 ^ 2 / 38 + d 0 1 ^ 2 / 20000 + d 0 2 ^ 2 / 250 + (d 1 0 ^ 2 / 38 + d 1 1 ^ 2 / 20000 + d 1 2 ^ 2 / 250) + (d 2 0 ^ 2 / 38 + d 2 1 ^ 2 / 20000 + d 2 2 ^ 2 / 250)) ≤ (0 + (v 0 - u 0) ^ 2 + (v 1 - u 1) ^ 2 + (v 2 - u 2) ^ 2) * Λ
    --> ⊢ (long)
    linarith only [g, q 0, q 1, q 2]
  have a := k 0
  --> a : Dom 1.05 (pt c 0 d) → hh (pt c 0 d) ≤ B + Λ * (dot3 0 0 - 1) + α - dot3 g 0
  rw [show pt c 0 d = c by ext; simp [pt, dot3]] at a
  --> a : Dom 1.05 c → hh c ≤ B + Λ * (dot3 0 0 - 1) + α - dot3 g 0
  replace a : 2 * Λ ≤ α := by simp [dot3] at a; /-> a : Dom 1.05 c → hh c ≤ B + -Λ + α -/ linarith [a hc]
  have w := Real.sq_sqrt (x := |u 0| ^ 2 + |u 2| ^ 2) (by positivity)
  --> w : √(|u 0| ^ 2 + |u 2| ^ 2) ^ 2 = |u 0| ^ 2 + |u 2| ^ 2
  have s0 : 0 ≤ (1 + dot3 u u) / 2 := by simp only [dot3, ← sq]; /-> ⊢ 0 ≤ (1 + (u 0 ^ 2 + u 1 ^ 2 + u 2 ^ 2)) / 2 -/ positivity
  obtain ⟨j, hj, J⟩ := dodecagon w.ge (by positivity) (abs_nonneg (g 0)) (abs_nonneg (g 2))
  --> j : ℕ;  hj : j < 3
  --> J : 4 * (|u 0| * |g 0| + |u 2| * |g 2|) ≤ √(|u 0| ^ 2 + |u 2| ^ 2) * (↑(5 - 2 ^ j) * |g 0| + ↑(5 - 2 ^ (2 - j)) * |g 2|)
  obtain ⟨i, hi, I⟩ := dodecagon (a := |u 1|) (x := 4 * |g 1|) (y := (5 - 2 ^ j : ℕ) * |g 0| + (5 - 2 ^ (2 - j) : ℕ) * |g 2|)
    ((add_le_add le_rfl w.le).trans (by have := sq_nonneg (1 - dot3 u u); simp only [sq_abs, dot3] at this ⊢; /-> this : 0 ≤ (1 - (u 0 * u 0 + u 1 * u 1 + u 2 * u 2)) ^ 2  ⊢ u 1 ^ 2 + (u 0 ^ 2 + u 2 ^ 2) ≤ ((1 + (u 0 * u 0 + u 1 * u 1 + u 2 * u 2)) / 2) ^ 2 -/ linarith only [this]))
    s0 (by positivity) (by positivity)
  --> i : ℕ;  hi : i < 3
  --> I : 4 * (|u 1| * (4 * |g 1|) + √(|u 0| ^ 2 + |u 2| ^ 2) * (↑(5 - 2 ^ j) * |g 0| + ↑(5 - 2 ^ (2 - j)) * |g 2|)) ≤ (1 + dot3 u u) / 2 * (↑(5 - 2 ^ i) * (4 * |g 1|) + ↑(5 - 2 ^ (2 - i)) * (↑(5 - 2 ^ j) * |g 0| + ↑(5 - 2 ^ (2 - j)) * |g 2|))
  obtain ⟨s, hs, S⟩ := exists_vtx g 1
  --> s : ℕ;  hs : s < 8;  S : ∀ j < 3, vtx 1 s j = if 0 ≤ g j then 1 j else -1 j
  obtain ⟨v, b⟩ := V i hi j hj s hs _ rfl
  --> v : Dom 1.05 (pt c (vtx (vec (↑((5 - 2 ^ (2 - i)) * (5 - 2 ^ j)) / 16) (↑(4 * (5 - 2 ^ i)) / 16) (↑((5 - 2 ^ (2 - i)) * (5 - 2 ^ (2 - j))) / 16)) s) d)
  grw [k _ v] at b
  have p (j) (hj : j < 3) : g j * vtx 1 s j = |g j| := by rw [S j hj]; clear * -; simp; /-> ⊢ (if 0 ≤ g j then g j else -g j) = |g j| -/ grind
  have q (j) := (le_abs_self _).trans_eq (abs_mul (g j) (u j))
  --> q : ∀ (j : ℕ), g j * u j ≤ |g j| * |u j|
  replace b := mul_le_mul_of_nonneg_left b s0
  have f := mul_le_mul_of_nonneg_left hu (sub_nonneg.2 a)
  --> f : (α - 2 * Λ) * dot3 u u ≤ (α - 2 * Λ) * 1
  replace q := add_le_add_three (q 0) (q 1) (q 2)
  --> q : g 0 * u 0 + g 1 * u 1 + g 2 * u 2 ≤ |g 0| * |u 0| + |g 1| * |u 1| + |g 2| * |u 2|
  simp only [← p, Nat.cast_mul, Nat.cast_ofNat, Nat.reduceLT, dot3, vtx, vec0, vec1, vec2, Pi.one_apply] at I J b q e f
  --> e : hh (pt c u d) - B - Λ * (u 0 * u 0 + u 1 * u 1 + u 2 * u 2 - 1) + (g 0 * u 0 + g 1 * u 1 + g 2 * u 2) = α
  --> f : (α - 2 * Λ) * (u 0 * u 0 + u 1 * u 1 + u 2 * u 2) ≤ (α - 2 * Λ) * 1
  --> I : 4 * (|u 1| * (4 * (g 1 * (pm (s / 2 % 2) * 1))) + √(|u 0| ^ 2 + |u 2| ^ 2) * (↑(5 - 2 ^ j) * (g 0 * (pm (s % 2) * 1)) + ↑(5 - 2 ^ (2 - j)) * (g 2 * (pm (s / 4) * 1)))) ≤ (1 + (u 0 * u 0 + u 1 * u 1 + u 2 * u 2)) / 2 * (↑(5 - 2 ^ i) * (4 * (g 1 * (pm (s / 2 % 2) * 1))) + ↑(5 - 2 ^ (2 - i)) * (↑(5 - 2 ^ j) * (g 0 * (pm (s % 2) * 1)) + ↑(5 - 2 ^ (2 - j)) * (g 2 * (pm (s / 4) * 1))))
  --> J : 4 * (|u 0| * (g 0 * (pm (s % 2) * 1)) + |u 2| * (g 2 * (pm (s / 4) * 1))) ≤ √(|u 0| ^ 2 + |u 2| ^ 2) * (↑(5 - 2 ^ j) * (g 0 * (pm (s % 2) * 1)) + ↑(5 - 2 ^ (2 - j)) * (g 2 * (pm (s / 4) * 1)))
  --> q : g 0 * u 0 + g 1 * u 1 + g 2 * u 2 ≤ g 0 * (pm (s % 2) * 1) * |u 0| + g 1 * (pm (s / 2 % 2) * 1) * |u 1| + g 2 * (pm (s / 4) * 1) * |u 2|
  linarith only [I, J, b, q, e, f, L]

lemma Good.symm {m} (a b : ℕ) (h : Good (vec (pm a) (pm a * pm b) (pm b) * m)) : Good m := by
  have k (F : ℝ → ℝ → ℝ → ℝ) (d) : ∑ i ∈ range 12, F (hk i) (Af i (vec (pm a) (pm a * pm b) (pm b) * m))
      (dot3 (hco i) (vec (pm a) (pm a * pm b) (pm b) * d)) = ∑ i ∈ range 12, F (hk i) (Af i m) (dot3 (hco i) d) := by
    unfold pm; /-> ⊢ ∑ i ∈ range 12, F (hk i) (Af i (vec (if a = 0 then 1 else -1) ((if a = 0 then 1 else -1) * if b = 0 then 1 else -1) (if b = 0 then 1 else -1) * m)) (dot3 (hco i) (vec (if a = 0 then 1 else -1) ((if a = 0 then 1 else -1) * if b = 0 then 1 else -1) (if b = 0 then 1 else -1) * d)) = … -/ split_ifs <;> simp [sum_range_succ, hk, Af, hco, dot3, pm] <;> ring_nf
  have e := k (fun k A _ => k * Real.log A) 0
  --> e : ∑ i ∈ range 12, hk i * Real.log (Af i (vec (pm a) (pm a * pm b) (pm b) * m)) = ∑ i ∈ range 12, hk i * Real.log (Af i m)
  rw [← hh_eq, ← hh_eq] at e
  --> e : 8 * hh (vec (pm a) (pm a * pm b) (pm b) * m) = 8 * hh m
  refine ⟨?_, fun d => ?_, by linarith [h.lo], by linarith [h.hi]⟩
  --> ⊢ ∀ i < 12, 0 < Af i m
  · have := k (fun _ A _ => if A ≤ 0 then 1 else 0) 0
    --> this : (∑ i ∈ range 12, if Af i (vec (pm a) (pm a * pm b) (pm b) * m) ≤ 0 then 1 else 0) = ∑ i ∈ range 12, if Af i m ≤ 0 then 1 else 0
    rw [sum_eq fun i hi => if_neg (h.pos i hi).not_ge] at this
    --> this : ∑ i ∈ range 12, 0 = ∑ i ∈ range 12, if Af i m ≤ 0 then 1 else 0
    simpa using this.symm
  --> d : ℕ → ℝ  ⊢ 0 ≤ 16 * Hw (wr |m 2|) d + ∑ i ∈ range 12, hk i * (dot3 (hco i) d / Af i m) ^ 2
  · rw [← k fun k A B => k * (B / A) ^ 2]
    --> ⊢ 0 ≤ 16 * Hw (wr |m 2|) d + ∑ i ∈ range 12, hk i * (dot3 (hco i) (vec (pm a) (pm a * pm b) (pm b) * d) / Af i (vec (pm a) (pm a * pm b) (pm b) * m)) ^ 2
    convert h.hess (vec (pm a) (pm a * pm b) (pm b) * d) using 3
    --> ⊢ Hw (wr |m 2|) d = Hw (wr |(vec (pm a) (pm a * pm b) (pm b) * m) 2|) (vec (pm a) (pm a * pm b) (pm b) * d)
    unfold pm; /-> ⊢ Hw (wr |m 2|) d = Hw (wr |(vec (if a = 0 then 1 else -1) ((if a = 0 then 1 else -1) * if b = 0 then 1 else -1) (if b = 0 then 1 else -1) * m) 2|) (vec (if a = 0 then 1 else -1) ((if a = 0 then 1 else -1) * if b = 0 then 1 else -1) (if b = 0 then 1 else -1) * d) -/ split_ifs <;> simp [Hw]

lemma good_box {A x e m : ℕ → ℝ} {B : ℕ → ℕ → ℝ} (hm : ∀ j < 3, |x j| ≤ e j) {R} (hR : R ≤ |m 2|)
    (E : ∀ i < 12, A i + dot3 (B i) x = Af i m)
    (h : ∀ i < 12, 6 * dot3 (|B i ·|) e < A i)
    (k : ∀ v < 8, let z i := dot3 (B i) (vtx e v) / A i; let r i := (dot3 (|B i ·|) e / A i) ^ 2
      (∀ d, 0 ≤ 16 * Hw (wr R) d + ∑ i ∈ range 12,
        hk i * (1 - 2 * z i + if i / 4 = 1 then 4 * r i else 0) / A i ^ 2 * dot3 (hco i) d ^ 2) ∧
      -0.368 ≤ ∑ i ∈ range 12, hk i * (Real.log (A i) + z i) - ∑ i ∈ range 12, |hk i| * r i ∧
      ∑ i ∈ range 12, hk i * (Real.log (A i) + z i) + ∑ i ∈ range 12, (1 - hk i) * 0.47 * r i ≤ -0.10228) :
    Good m := by
  have T (i hi) := E i hi ▸ taylor (i := i) (abs_dot3_le hm) (h i hi)
  --> T : ∀ i < 12, 0 < Af i m ∧ (|hk i * Real.log (Af i m) - hk i * (Real.log (A i) + dot3 (B i) x / A i)| ≤ |hk i| * (dot3 (fun x => |B i x|) e / A i) ^ 2 ∧ hk i * Real.log (Af i m) ≤ hk i * (Real.log (A i) + dot3 (B i) x / A i) + (1 - hk i) * 0.47 * (dot3 (fun x => |B i x|) e / A i) ^ 2) ∧ hk i * (1 - 2 * (dot3 (B i) x / A i) + if i / 4 = 1 then 4 * (dot3 (fun x => |B i x|) e / A i) ^ 2 else 0) / A i ^ 2 ≤ hk i / Af i m ^ 2
  have V (f : ℕ → ℝ → ℝ) (hf : ∀ i x y, f i x - f i y = (f i 1 - f i 0) * (x - y)) :
      ∃ v < 8, ∑ i ∈ range 12, f i (dot3 (B i) (vtx e v)) ≤ ∑ i ∈ range 12, f i (dot3 (B i) x) := by
    let a (j) := ∑ i ∈ range 12, (f i 0 - f i 1) * B i j
    obtain ⟨v, hv, k⟩ := exists_vtx a e
    --> v : ℕ;  hv : v < 8;  k : ∀ j < 3, vtx e v j = if 0 ≤ a j then e j else -e j
    have p (j) (hj : j < 3) : 0 ≤ a j * (vtx e v j - x j) := by
      have := abs_le.1 (hm j hj); clear_value a; rw [k j hj]; /-> this : -e j ≤ x j ∧ x j ≤ e j  ⊢ 0 ≤ a j * ((if 0 ≤ a j then e j else -e j) - x j) -/ split_ifs <;> nlinarith
    refine ⟨v, hv, sub_nonneg.1 ((add_nonneg (add_nonneg (p 0 (by simp)) (p 1 (by simp))) (p 2 (by simp))).trans_eq ?_)⟩
    --> ⊢ a 0 * (vtx e v 0 - x 0) + a 1 * (vtx e v 1 - x 1) + a 2 * (vtx e v 2 - x 2) = ∑ i ∈ range 12, f i (dot3 (B i) x) - …
    simp only [a, sum_mul, ← sum_add_distrib, ← sum_sub_distrib]
    --> ⊢ ∑ x_1 ∈ range 12, ((f x_1 0 - f x_1 1) * B x_1 0 * (vtx e v 0 - x 0) + (f x_1 0 - f x_1 1) * B x_1 1 * (vtx e v 1 - x 1) + (f x_1 0 - f x_1 1) * B x_1 2 * (vtx e v 2 - x 2)) = ∑ x_1 ∈ range 12, (f x_1 (dot3 (B x_1) x) - f x_1 (dot3 (B x_1) (vtx e v)))
    exact sum_eq fun i _ => by rw [hf i (dot3 _ _)]; simp only [dot3]; /-> i : ℕ;  x✝ : i < 12  ⊢ (f i 0 - f i 1) * B i 0 * (vtx e v 0 - x 0) + (f i 0 - f i 1) * B i 1 * (vtx e v 1 - x 1) + (f i 0 - f i 1) * B i 2 * (vtx e v 2 - x 2) = (f i 1 - f i 0) * (B i 0 * x 0 + B i 1 * x 1 + B i 2 * x 2 - (B i 0 * vtx e v 0 + B i 1 * vtx e v 1 + B i 2 * vtx e v 2)) -/ ring
  have S := abs_sum_le fun i hi => (T i hi).2.1.1.trans_eq (one_mul _).symm
  --> S : |∑ i ∈ range 12, (hk i * Real.log (Af i m) - hk i * (Real.log (A i) + dot3 (B i) x / A i))| ≤ 1 * ∑ i ∈ range 12, |hk i| * (dot3 (fun x => |B i x|) e / A i) ^ 2
  rw [sum_sub_distrib, ← hh_eq, abs_le] at S
  --> S : -(1 * …) ≤ 8 * hh m - ∑ x_1 ∈ range 12, hk x_1 * (Real.log (A x_1) + dot3 (B x_1) x / A x_1) ∧ 8 * hh m - ∑ x_1 ∈ range 12, hk x_1 * (Real.log (A x_1) + dot3 (B x_1) x / A x_1) ≤ 1 * ∑ i ∈ range 12, |hk i| * (dot3 (fun x => |B i x|) e / A i) ^ 2
  have U := sum_le fun i hi => (T i hi).2.1.2
  --> U : ∑ i ∈ range 12, hk i * Real.log (Af i m) ≤ ∑ i ∈ range 12, (hk i * (Real.log (A i) + dot3 (B i) x / A i) + (1 - hk i) * 0.47 * (dot3 (fun x => |B i x|) e / A i) ^ 2)
  rw [sum_add_distrib, ← hh_eq] at U
  --> U : 8 * hh m ≤ ∑ x_1 ∈ range 12, hk x_1 * (Real.log (A x_1) + dot3 (B x_1) x / A x_1) + ∑ x ∈ range 12, (1 - hk x) * 0.47 * (dot3 (fun x_1 => |B x x_1|) e / A x) ^ 2
  simp only at k
  refine ⟨fun i hi => (T i hi).1, fun d => ?_, ?_, ?_⟩
  --> d : ℕ → ℝ  ⊢ 0 ≤ 16 * Hw (wr |m 2|) d + ∑ i ∈ range 12, hk i * (dot3 (hco i) d / Af i m) ^ 2
  · obtain ⟨v, hv, l⟩ := V (fun i x => hk i * (1 - 2 * (x / A i) + if i / 4 = 1 then
      4 * (dot3 (|B i ·|) e / A i) ^ 2 else 0) / A i ^ 2 * dot3 (hco i) d ^ 2) (by intros; /-> i✝ : ℕ  ⊢ (long) -/ ring)
    --> v : ℕ;  hv : v < 8
    --> l : ∑ i ∈ range 12, hk i * (1 - 2 * (dot3 (B i) (vtx e v) / A i) + if i / 4 = 1 then 4 * (dot3 (fun x => |B i x|) e / A i) ^ 2 else 0) / A i ^ 2 * dot3 (hco i) d ^ 2 ≤ ∑ i ∈ range 12, hk i * (1 - 2 * (dot3 (B i) x / A i) + if i / 4 = 1 then 4 * (dot3 (fun x => |B i x|) e / A i) ^ 2 else 0) / A i ^ 2 * dot3 (hco i) d ^ 2
    have : Hw (wr R) d ≤ Hw (wr |m 2|) d := by unfold Hw wr; /-> ⊢ min (1 / 38) (7e-3 + 42e-3 * R ^ 3) * d 0 ^ 2 + d 1 ^ 2 / 20000 + d 2 ^ 2 / 250 ≤ min (1 / 38) (7e-3 + 42e-3 * |m 2| ^ 3) * d 0 ^ 2 + d 1 ^ 2 / 20000 + d 2 ^ 2 / 250 -/ grw [(Odd.pow_le_pow (n := 3) (by decide)).2 hR]
    grw [(k v hv).1 d, l, this]; gcongr _ + ?_
    --> ⊢ ∑ i ∈ range 12, hk i * (1 - 2 * (dot3 (B i) x / A i) + if i / 4 = 1 then 4 * (dot3 (fun x => |B i x|) e / A i) ^ 2 else 0) / A i ^ 2 * dot3 (hco i) d ^ 2 ≤ …
    exact sum_le fun i hi => by grw [(T i hi).2.2]; /-> i : ℕ;  hi : i < 12  ⊢ hk i / Af i m ^ 2 * dot3 (hco i) d ^ 2 ≤ hk i * (dot3 (hco i) d / Af i m) ^ 2 -/ exact le_of_eq (by ring)
  --> ⊢ -46e-3 ≤ hh m
  · obtain ⟨v, hv, l⟩ := V (fun i x => hk i * (Real.log (A i) + x / A i)) (by intros; /-> i✝ : ℕ  ⊢ hk i✝ * (Real.log (A i✝) + x✝ / A i✝) - hk i✝ * (Real.log (A i✝) + y✝ / A i✝) = (hk i✝ * (Real.log (A i✝) + 1 / A i✝) - hk i✝ * (Real.log (A i✝) + 0 / A i✝)) * (x✝ - y✝) -/ ring)
    --> v : ℕ;  hv : v < 8
    --> l : ∑ i ∈ range 12, hk i * (Real.log (A i) + dot3 (B i) (vtx e v) / A i) ≤ ∑ i ∈ range 12, hk i * (Real.log (A i) + dot3 (B i) x / A i)
    linarith [(k v hv).2.1]
  --> ⊢ hh m ≤ -12785e-6
  · obtain ⟨v, hv, l⟩ := V (fun i x => -(hk i * (Real.log (A i) + x / A i))) (by intros; /-> i✝ : ℕ  ⊢ -(hk i✝ * (Real.log (A i✝) + x✝ / A i✝)) - -(hk i✝ * (Real.log (A i✝) + y✝ / A i✝)) = (-(hk i✝ * (Real.log (A i✝) + 1 / A i✝)) - -(hk i✝ * (Real.log (A i✝) + 0 / A i✝))) * (x✝ - y✝) -/ ring)
    --> v : ℕ;  hv : v < 8
    --> l : ∑ i ∈ range 12, -(hk i * (Real.log (A i) + dot3 (B i) (vtx e v) / A i)) ≤ ∑ i ∈ range 12, -(hk i * (Real.log (A i) + dot3 (B i) x / A i))
    simp only [sum_neg_distrib] at l
    --> l : -∑ x ∈ range 12, hk x * (Real.log (A x) + dot3 (B x) (vtx e v) / A x) ≤ -∑ x_1 ∈ range 12, hk x_1 * (Real.log (A x_1) + dot3 (B x_1) x / A x_1)
    linarith [(k v hv).2.2]

def mvec (Ω : Finset ℕ → ℝ) (J : Finset ℕ) : ℕ → ℝ := vec (mom Ω J 63 192) (mom Ω J 63 193) (mom Ω J 192 193)

lemma dom_mvec {Ω} (h : Outside Ω) (J) : Dom 1 (mvec Ω J) := by
  have k (a b : ℕ) : 0 ≤ ex Ω J (aff 1 (pm a) (pm b) (pm a * pm b)) := le_av fun A _ =>
    mul_nonneg (by unfold aff pm sg; /-> a b : ℕ;  A : Finset ℕ;  x✝ : A ⊆ Win  ⊢ 0 ≤ 1 + (if a = 0 then 1 else -1) * ((if 63 ∈ A then -1 else 1) * if 192 ∈ A then -1 else 1) + (if b = 0 then 1 else -1) * ((if 63 ∈ A then -1 else 1) * if 193 ∈ A then -1 else 1) + ((if a = 0 then 1 else -1) * if b = 0 then 1 else -1) * ((if 192 ∈ A then -1 else 1) * if 193 ∈ A then -1 else 1) -/ split_ifs <;> norm_num)
      (mul_pos (h.pos A) (wt_pos fun e => by rw [abs_cp]; exact th_lt)).le
  simp only [ex_aff h, mul_nonneg_iff_of_pos_right (ex_pos h J)] at k
  --> k : ∀ (a b : ℕ), 0 ≤ 1 + pm a * mom Ω J 63 192 + pm b * mom Ω J 63 193 + pm a * pm b * mom Ω J 192 193
  have a := k 0 0; have b := k 0 1; have c := k 1 0; have d := k 1 1
  --> a : 0 ≤ 1 + pm 0 * mom Ω J 63 192 + pm 0 * mom Ω J 63 193 + pm 0 * pm 0 * mom Ω J 192 193
  --> b : 0 ≤ 1 + pm 0 * mom Ω J 63 192 + pm 1 * mom Ω J 63 193 + pm 0 * pm 1 * mom Ω J 192 193
  --> c : 0 ≤ 1 + pm 1 * mom Ω J 63 192 + pm 0 * mom Ω J 63 193 + pm 1 * pm 0 * mom Ω J 192 193
  --> d : 0 ≤ 1 + pm 1 * mom Ω J 63 192 + pm 1 * mom Ω J 63 193 + pm 1 * pm 1 * mom Ω J 192 193
  simp [pm] at a b c d
  --> a : 0 ≤ 1 + mom Ω J 63 192 + mom Ω J 63 193 + mom Ω J 192 193
  --> b : mom Ω J 192 193 + mom Ω J 63 193 ≤ 1 + mom Ω J 63 192
  --> c : mom Ω J 192 193 ≤ 1 + -mom Ω J 63 192 + mom Ω J 63 193
  --> d : 0 ≤ 1 + -mom Ω J 63 192 + -mom Ω J 63 193 + mom Ω J 192 193
  simp only [Dom, mvec, vec0, vec1, vec2]
  --> ⊢ mom Ω J 63 193 + mom Ω J 192 193 - mom Ω J 63 192 ≤ 1 ∧ mom Ω J 63 192 + mom Ω J 192 193 - mom Ω J 63 193 ≤ 1 ∧ mom Ω J 63 192 + mom Ω J 63 193 - mom Ω J 192 193 ≤ 1 ∧ -(mom Ω J 63 192 + mom Ω J 63 193 + mom Ω J 192 193) ≤ 1
  refine ⟨?_, ?_, ?_, ?_⟩ <;> linarith

end
end EA

end

section -- EA.Boxes


/-! The subdivision proves that `h2` is semi-concave and bounded. -/
open Finset Numerics
namespace EA
noncomputable section

@[simp] lemma nth_eq : nth = th := by
  rw [nth, th_def, Real.tanh_eq, Real.exp_neg, show (1.5 : ℝ) = 3 / 4 + 3 / 4 by norm_num, Real.exp_add]
  --> ⊢ (Real.exp (3 / 4) * Real.exp (3 / 4) - 1) / (Real.exp (3 / 4) * Real.exp (3 / 4) + 1) = (Real.exp (3 / 4) - (Real.exp (3 / 4))⁻¹) / (Real.exp (3 / 4) + (Real.exp (3 / 4))⁻¹)
  field_simp
@[simp] lemma npm_eq : npm = pm := rfl
lemma nk_eq : nk = hk := rfl
lemma ite01 {p : Prop} [Decidable p] : (if p then 0 else 1 : ℕ) = 0 ↔ p := by simp
lemma ite10 {p : Prop} [Decidable p] : (if p then 1 else 0 : ℕ) = 1 ↔ p := by simp

lemma pd3_spec {a b c d e f} (h : pd3 a b c d e f = 0) (x y z : ℝ) :
    0 ≤ a * x ^ 2 + b * (2 * x * y) + c * y ^ 2 + d * (2 * x * z) + e * (2 * y * z) + f * z ^ 2 := by
  obtain ⟨h1, h2, h3⟩ := ite01.1 h
  --> h1 : 0 < a;  h2 : 0 < a * c - b * b;  h3 : (a * e - b * d) ^ 2 < (a * c - b * b) * (a * f - d * d)
  refine nonneg_of_mul_nonneg_right ?_ (mul_pos h1 h2)
  --> ⊢ 0 ≤ a * (a * c - b * b) * (… + f * z ^ 2)
  linarith [mul_nonneg h2.le (sq_nonneg (a * x + b * y + d * z)), sq_nonneg ((a * c - b * b) * y + (a * e - b * d) * z),
    mul_le_mul_of_nonneg_right h3.le (sq_nonneg z)]

def ycoord (m : ℕ → ℝ) : ℕ → ℝ :=
  vec (th ^ 2 * m 0 + th ^ 3 * m 1 + th * m 2) (-th ^ 2 * m 0 - th ^ 3 * m 1 + th * m 2) (-th ^ 2 * m 0 + th ^ 3 * m 1 - th * m 2)

def BoxOK (p q r e f g : ℝ) : Prop := ∀ m, Dom 1.05 m → m 0 ≤ 0 → m 2 ≤ 0 →
  |ycoord m 0 - p| ≤ e → |ycoord m 1 - q| ≤ f → |ycoord m 2 - r| ≤ g → Good m

lemma hleaf_spec {p q r e f g} (h : hleaf p q r e f g = 0) : BoxOK p q r e f g := by
  intro m hm m0 m2 h0 h1 h2
  --> m : ℕ → ℝ;  hm : Dom 1.05 m;  m0 : m 0 ≤ 0;  m2 : m 2 ≤ 0;  h0 : |ycoord m 0 - p| ≤ e
  --> h1 : |ycoord m 1 - q| ≤ f;  h2 : |ycoord m 2 - r| ≤ g  ⊢ Good m
  have t0 := th_pos
  --> t0 : 0 < th
  have hx : ∀ j < 3, |(ycoord m - vec p q r) j| ≤ vec e f g j := fun j hj => by interval_cases j <;> assumption
  have k (f : ℕ → ℕ) : (f 0 = 0 ∧ f 7 = 0 ∧ f 3 = 0 ∧ f 4 = 0 ∧ f 1 = 0 ∧ f 6 = 0 ∧ f 2 = 0 ∧ f 5 = 0) ↔ ∀ v < 8, f v = 0 := by
    clear * -; simp only [Nat.forall_lt_succ_right]; /-> ⊢ … ↔ ((((((((∀ m < 0, f m = 0) ∧ f 0 = 0) ∧ f 1 = 0) ∧ f 2 = 0) ∧ f 3 = 0) ∧ f 4 = 0) ∧ f 5 = 0) ∧ f 6 = 0) ∧ f 7 = 0 -/ grind
  have N (s x) : neg s x = pm s * x := by simp [neg, pm]
  unfold hleaf at h; extract_lets A E R L B W err bad at h
  --> A E R L : ℕ → ℝ;  B W : ℕ → ℕ → ℝ;  err : ℕ → ℝ;  bad : ℕ → ℕ
  --> h : (if (∑ i ∈ range 6, if A (i + 12) + E (i + 12) < -1e-6 then 1 else 0) ≠ 0 ∨ (∑ i ∈ range 12, if 6 * E i < A i - 1e-3 then 0 else 1) = 0 ∧ bad 0 = 0 ∧ bad 7 = 0 ∧ bad 3 = 0 ∧ bad 4 = 0 ∧ bad 1 = 0 ∧ bad 6 = 0 ∧ bad 2 = 0 ∧ bad 5 = 0 then 0 else 1) = 0
  have Z (v i) : neg (v % 2) (B i 0) + neg (v / 2 % 2) (B i 1) + neg (v / 4) (B i 2) = dot3 (ycoef i) (vtx (vec e f g) v) / A i := by
    simp [N, B, dot3, vtx]; /-> ⊢ pm (v % 2) * (ycoef i 0 * e / A i) + pm (v / 2 % 2) * (ycoef i 1 * f / A i) + pm (v / 4) * (ycoef i 2 * g / A i) = (ycoef i 0 * (pm (v % 2) * e) + ycoef i 1 * (pm (v / 2 % 2) * f) + ycoef i 2 * (pm (v / 4) * g)) / A i -/ ring
  have V (i z) : W i 0 * (W i 1 - z) = hk i * (1 - 2 * z + if i / 4 = 1 then 4 * R i else 0) / A i ^ 2 := by simp [W, nk_eq]; /-> ⊢ 2 * hk i / A i ^ 2 * ((1 + if i / 4 = 1 then 4 * R i else 0) / 2 - z) = … -/ ring
  simp only [k, ite01, Ne, sum_eq_zero_iff, mem_range] at h
  --> h : (¬∀ i < 6, (if A (i + 12) + E (i + 12) < -1e-6 then 1 else 0) = 0) ∨ (∀ i < 12, 6 * E i < A i - 1e-3) ∧ ∀ v < 8, bad v = 0
  rcases h with h | ⟨a, b⟩
  --> h : ¬∀ i < 6, (if A (i + 12) + E (i + 12) < -1e-6 then 1 else 0) = 0
  · refine (h fun i hi => if_neg (not_lt.2 ?_)).elim
    --> i : ℕ;  hi : i < 6  ⊢ -1e-6 ≤ A (i + 12) + E (i + 12)
    have a := (abs_le.1 (abs_dot3_le (a := ycoef (i + 12)) hx)).2
    --> a : dot3 (ycoef (i + 12)) (ycoord m - vec p q r) ≤ dot3 (fun x => |ycoef (i + 12) x|) (vec e f g)
    have b : 0 ≤ ycoef (i + 12) 3 + dot3 (ycoef (i + 12)) (ycoord m) := by
      have k (a p q r) : hrow 3 a p q r + dot3 (hrow · a p q r) (ycoord m) =
          a + p * th ^ 2 * m 0 + q * th ^ 3 * m 1 + r * th * m 2 := by simp [hrow, dot3, ycoord]; /-> ⊢ a + ((q + r) / 2 * (th ^ 2 * m 0 + th ^ 3 * m 1 + th * m 2) + (r - p) / 2 * (-(th ^ 2 * m 0) - th ^ 3 * m 1 + th * m 2) + (q - p) / 2 * (-(th ^ 2 * m 0) + th ^ 3 * m 1 - th * m 2)) = … -/ ring
      unfold Dom at hm
      --> hm : m 1 + m 2 - m 0 ≤ 1.05 ∧ m 0 + m 2 - m 1 ≤ 1.05 ∧ m 0 + m 1 - m 2 ≤ 1.05 ∧ -(m 0 + m 1 + m 2) ≤ 1.05
      have := mul_nonpos_of_nonneg_of_nonpos (sq_nonneg th) m0
      --> this : th ^ 2 * m 0 ≤ 0
      have := mul_nonpos_of_nonneg_of_nonpos t0.le m2
      --> this : th * m 2 ≤ 0
      unfold ycoef; clear a
      interval_cases i <;> simp only [Nat.reduceAdd, Nat.reduceLT, if_true, if_false, k] <;> simp [pm, t0.ne'] <;> linarith
    simp only [dot3, Pi.sub_apply, vec0, vec1, vec2] at a b
    --> a : ycoef (i + 12) 0 * (ycoord m 0 - p) + ycoef (i + 12) 1 * (ycoord m 1 - q) + ycoef (i + 12) 2 * (ycoord m 2 - r) ≤ |ycoef (i + 12) 0| * e + |ycoef (i + 12) 1| * f + |ycoef (i + 12) 2| * g
    --> b : 0 ≤ ycoef (i + 12) 3 + (ycoef (i + 12) 0 * ycoord m 0 + ycoef (i + 12) 1 * ycoord m 1 + ycoef (i + 12) 2 * ycoord m 2)
    linarith
  --> a : ∀ i < 12, 6 * E i < A i - 1e-3;  b : ∀ v < 8, bad v = 0
  refine good_box (A := fun i => ycoef i 3 + dot3 (ycoef i) (vec p q r)) (B := ycoef) hx (R := max 0 ((-(p + q) - e - f) / (2 * th)))
    (max_le (abs_nonneg _) (by
      --> ⊢ (-(p + q) - e - f) / (2 * th) ≤ |m 2|
      grw [← neg_le_abs, div_le_iff₀ (by positivity)]; simp only [abs_le, ycoord, vec0, vec1] at h0 h1; linarith only [h0, h1])) (fun i hi => ?_)
    (fun i hi => (a i hi).trans (sub_lt_self _ (by norm_num))) fun v hv => ?_
  --> i : ℕ;  hi : i < 12
  --> ⊢ ycoef i 3 + dot3 (ycoef i) (vec p q r) + dot3 (ycoef i) (ycoord m - vec p q r) = Af i m
  · simp [ycoef, hi, hrow, dot3, Af, hco, ycoord]; ring
  --> v : ℕ;  hv : v < 8  ⊢ (long)
  simp only [bad, Z, V, nco2, ← mul_assoc] at b
  obtain ⟨c, b⟩ := (ite_eq_iff.1 (b v hv)).resolve_right (by simp)
  --> c : -0.368 ≤ ∑ x ∈ range 12, nk x * (L x + dot3 (ycoef x) (vtx (vec e f g) v) / A x) - err 0 ∧ ∑ x ∈ range 12, nk x * (L x + dot3 (ycoef x) (vtx (vec e f g) v) / A x) + err 1 ≤ -0.10228
  --> ⊢ (long)
  refine ⟨fun d => (pd3_spec b (d 0) (d 1) (d 2)).trans_eq ?_, c⟩
  --> d : ℕ → ℝ  ⊢ (long)
  have k (w : ℕ → ℝ) : ∑ i ∈ range 12, w i * dot3 (hco i) d ^ 2 = ∑ j ∈ range 3, ∑ k ∈ range (j + 1),
      (∑ i ∈ range 12, w i * nco i j * nco i k) * (d j * d k * if j = k then 1 else 2) := by
    simp only [sum_mul, sum_comm (t := range 12)]
    --> ⊢ … = ∑ y ∈ range 12, ∑ x ∈ range 3, ∑ x_1 ∈ range (x + 1), w y * nco y x * nco y x_1 * (d x * d x_1 * if x = x_1 then 1 else 2)
    exact sum_eq fun i hi => by simp [sum_range_succ, nco, ycoef, hi, hrow, dot3, hco]; /-> i : ℕ;  hi : i < 12  ⊢ (long) -/ ring
  rw [k]; generalize range 12 = s
  --> s : Finset ℕ  ⊢ (long)
  simp [sum_range_succ, Hw, show wmax = wr from rfl, dot3, vtx, A, E, R]; ring1

lemma hbox_spec {n p q r e f g} (h : hbox n p q r e f g = 0) : BoxOK p q r e f g := by
  induction n generalizing p q r e f g with
  --> h : hbox 0 p q r e f g = 0
  | zero => rw [hbox] at h; simp [pw] at h
  | succ n ih =>
    --> ih : ∀ {p q r e f g : ℝ}, hbox n p q r e f g = 0 → BoxOK p q r e f g
    --> h : hbox (n + 1) p q r e f g = 0
    have k {x p e : ℝ} (h : |x - p| ≤ e) : |x - (p - e / 2)| ≤ e / 2 ∨ |x - (p + e / 2)| ≤ e / 2 := by
      clear * - h; grind
    rw [hbox] at h
    simp only [Nat.add_one_ne_zero, if_false, Nat.add_sub_cancel] at h
    split_ifs at h with c
    --> c : hleaf p q r e f g = 0;  h : 0 = 0
    · exact hleaf_spec c
    --> c : ¬hleaf p q r e f g = 0
    --> h✝ : max (f * (1 / (1e-2 + (1 - p - q - r) ^ 2) + 1 / (1e-2 + (1 + q) ^ 2))) (g * (1 / (1e-2 + (1 - p - q - r) ^ 2) + 1 / (1e-2 + (1 + r) ^ 2))) < 1.0001 * (e * (1 / (1e-2 + (1 - p - q - r) ^ 2) + 1 / (1e-2 + (1 + p) ^ 2)))
    --> h : hbox n (p - e / 2) q r (e / 2) f g + hbox n (p + e / 2) q r (e / 2) f g = 0
    all_goals rw [Nat.add_eq_zero_iff] at h; intro m hm m0 m2 h0 h1 h2
    --> h : hbox n (p - e / 2) q r (e / 2) f g = 0 ∧ hbox n (p + e / 2) q r (e / 2) f g = 0;  m : ℕ → ℝ
    --> hm : Dom 1.05 m;  m0 : m 0 ≤ 0;  m2 : m 2 ≤ 0;  h0 : |ycoord m 0 - p| ≤ e;  h1 : |ycoord m 1 - q| ≤ f
    --> h2 : |ycoord m 2 - r| ≤ g  ⊢ Good m
    all_goals have a := ih h.1 m hm m0 m2; have b := ih h.2 m hm m0 m2
    --> a : |ycoord m 0 - (p - e / 2)| ≤ e / 2 → |ycoord m 1 - q| ≤ f → |ycoord m 2 - r| ≤ g → Good m
    --> b : |ycoord m 0 - (p + e / 2)| ≤ e / 2 → |ycoord m 1 - q| ≤ f → |ycoord m 2 - r| ≤ g → Good m
    exacts [(k h0).elim (a · h1 h2) (b · h1 h2), (k h1).elim (a h0 · h2) (b h0 · h2), (k h2).elim (a h0 h1) (b h0 h1)]

theorem good (F : Facts) (m) (hm : Dom 1.05 m) : Good m := by
  have s (x : ℝ) : ∃ a, pm a * x ≤ 0 :=
    (le_total x 0).elim (fun h => ⟨0, by simpa [pm]⟩) fun h => ⟨1, by simpa [pm]⟩
  obtain ⟨a, ha⟩ := s (m 0); obtain ⟨b, hb⟩ := s (m 2)
  --> a : ℕ;  ha : pm a * m 0 ≤ 0;  b : ℕ;  hb : pm b * m 2 ≤ 0
  suffices ∀ m, Dom 1.05 m → m 0 ≤ 0 → m 2 ≤ 0 → Good m from .symm a b (this _ (by
    --> this : ∀ (m : ℕ → ℝ), Dom 1.05 m → m 0 ≤ 0 → m 2 ≤ 0 → Good m
    --> ⊢ Dom 1.05 (vec (pm a) (pm a * pm b) (pm b) * m)
    simp only [Dom, Pi.mul_apply, vec0, vec1, vec2, pm] at hm ⊢
    --> hm : m 1 + m 2 - m 0 ≤ 1.05 ∧ m 0 + m 2 - m 1 ≤ 1.05 ∧ m 0 + m 1 - m 2 ≤ 1.05 ∧ -(m 0 + m 1 + m 2) ≤ 1.05
    --> ⊢ (long)
    split_ifs <;> refine ⟨?_, ?_, ?_, ?_⟩ <;> linarith) ha hb)
  --> ⊢ ∀ (m : ℕ → ℝ), Dom 1.05 m → m 0 ≤ 0 → m 2 ≤ 0 → Good m
  clear! m; intro m hm m0 m2
  --> m0 : m 0 ≤ 0;  m2 : m 2 ≤ 0
  have k (j) (hj : j < 3) : |m j| ≤ 1.05 := by
    unfold Dom at hm; rw [abs_le]; /-> hm : m 1 + m 2 - m 0 ≤ 1.05 ∧ m 0 + m 2 - m 1 ≤ 1.05 ∧ m 0 + m 1 - m 2 ≤ 1.05 ∧ -(m 0 + m 1 + m 2) ≤ 1.05  ⊢ -1.05 ≤ m j ∧ m j ≤ 1.05 -/ interval_cases j <;> constructor <;> linarith
  have t : |th| ≤ 0.7 := by
    have := F.2.1.1; rw [nth_eq] at this; rw [abs_le] at this ⊢; /-> this : -(1 / 144115188075855872) ≤ 667995363032900226 / 144115188075855872 - 4 - th ∧ 667995363032900226 / 144115188075855872 - 4 - th ≤ 1 / 144115188075855872  ⊢ -0.7 ≤ th ∧ th ≤ 0.7 -/ constructor <;> linarith
  have y (j) (hj : j < 3) : |ycoord m j - 0| < 2 := by
    interval_cases j <;> simp only [ycoord, vec0, vec1, vec2, sub_zero] <;> (try rw [sub_eq_add_neg]) <;>
      grw [abs_add_three] <;> simp only [abs_mul, abs_neg, abs_pow] <;>
      grw [t, k 0 (by simp), k 1 (by simp), k 2 (by simp)] <;> norm_num
  have y0 := abs_lt.1 (y 0 (by simp))
  --> y0 : -2 < ycoord m 0 - 0 ∧ ycoord m 0 - 0 < 2
  have a := Nat.floor_le (a := 32 * ycoord m 0 + 64.5) (by linarith)
  --> a : ↑⌊32 * ycoord m 0 + 64.5⌋₊ ≤ 32 * ycoord m 0 + 64.5
  have b := Nat.lt_floor_add_one (32 * ycoord m 0 + 64.5)
  --> b : 32 * ycoord m 0 + 64.5 < ↑⌊32 * ycoord m 0 + 64.5⌋₊ + 1
  generalize ⌊32 * ycoord m 0 + 64.5⌋₊ = i at a b
  --> i : ℕ;  a : ↑i ≤ 32 * ycoord m 0 + 64.5;  b : 32 * ycoord m 0 + 64.5 < ↑i + 1
  exact hbox_spec (F.1 i (by rify; linarith)) m hm m0 m2 (abs_le.2 ⟨by linarith, by linarith⟩)
    (y 1 (by simp)).le (y 2 (by simp)).le

end
end EA

end

section -- EA.Cell

/-! The outside of a cell acts as a mixture of extreme fields on its boundary spins. -/
open Finset
namespace EA
noncomputable section

irreducible_def tb : ℝ := 2 * th / (1 + th ^ 2)
lemma tb_pos : 0 < tb := by have := th_pos; rw [tb_def]; /-> this : 0 < th  ⊢ 0 < 2 * th / (1 + th ^ 2) -/ positivity
lemma tb_lt : tb < 1 := by rw [tb_def, div_lt_one (by positivity)]; /-> ⊢ 2 * th < 1 + th ^ 2 -/ nlinarith [th_lt]

structure Cell (C Bd : Finset ℕ) : Prop where
  inner : ∀ u ∈ C, Inner u
  core : 63 ∈ C ∧ 192 ∈ C ∧ 193 ∈ C
  sub : Bd ⊆ C
  out : ∀ u ∈ C, ∃ x y, ∀ e ∈ E0, e / 2 = u ∧ e2 e ∉ C ∨ e2 e = u ∧ e / 2 ∉ C → u ∈ Bd ∧ (e = x ∨ e = y)

def cw (C Bd J τ A : Finset ℕ) : ℝ :=
  wt (E0.filter fun e => e / 2 ∈ C ∧ e2 e ∈ C) (cp J) A * ∏ u ∈ Bd, (1 + tb * sg τ u * sg A u)

lemma cw_pos (C Bd J τ A) : 0 < cw C Bd J τ A :=
  mul_pos (wt_pos fun e => by rw [abs_cp]; exact th_lt) (prod_pos fun u _ => by
    --> ⊢ 0 < 1 + tb * sg τ u * sg A u
    unfold sg; /-> ⊢ 0 < 1 + (tb * if u ∈ τ then -1 else 1) * if u ∈ A then -1 else 1 -/ split_ifs <;> linarith [tb_pos, tb_lt])

lemma two_fields {h : ℕ → ℝ} (hh : ∀ e, |h e| ≤ th) {F : Finset ℕ} (hF : F.card ≤ 2) :
    ∃ a b : NNReal, ∀ s : ℝ, s * s = 1 → ∏ e ∈ F, (1 + h e * s) = a * (1 - tb * s) + b * (1 + tb * s) := by
  have t0 := th_pos; have t1 := th_lt; have b0 := tb_pos
  --> t0 : 0 < th;  t1 : th < 1;  b0 : 0 < tb
  obtain ⟨x, y, hx, hy, e⟩ : ∃ x y, |x| ≤ th ∧ |y| ≤ th ∧
      ∀ s, ∏ e ∈ F, (1 + h e * s) = (1 + x * s) * (1 + y * s) := by
    interval_cases k : F.card
    --> k : #F = 0;  hF : 0 ≤ 2
    · exact ⟨0, 0, by simp [card_eq_zero.1 k, t0.le]⟩
    --> k : #F = 1;  hF : 1 ≤ 2
    · obtain ⟨a, rfl⟩ := card_eq_one.1 k; /-> a : ℕ;  k : #{a} = 1  ⊢ ∃ x y, |x| ≤ th ∧ |y| ≤ th ∧ ∀ (s : ℝ), ∏ e ∈ {a}, (1 + h e * s) = (1 + x * s) * (1 + y * s) -/ exact ⟨h a, 0, by simp [hh, t0.le]⟩
    --> k : #F = 2;  hF : 2 ≤ 2
    · obtain ⟨a, b, n, rfl⟩ := card_eq_two.1 k; /-> a b : ℕ;  n : a ≠ b;  k : #{a, b} = 2  ⊢ ∃ x y, |x| ≤ th ∧ |y| ≤ th ∧ ∀ (s : ℝ), ∏ e ∈ {a, b}, (1 + h e * s) = (1 + x * s) * (1 + y * s) -/ exact ⟨h a, h b, by simp [hh, n]⟩
  have k {x y} (hx : |x| ≤ th) (hy : |y| ≤ th) : 0 ≤ (1 + x * y - (x + y) / tb) / 2 := by
    rw [abs_le] at hx hy
    --> hx : -th ≤ x ∧ x ≤ th;  hy : -th ≤ y ∧ y ≤ th
    have : (x + y) / tb ≤ 1 + x * y := by
      rw [tb_def, div_div_eq_mul_div, div_le_iff₀ (by positivity)]
      --> ⊢ (x + y) * (1 + th ^ 2) ≤ (1 + x * y) * (2 * th)
      nlinarith [mul_nonneg (sub_nonneg.2 hx.2) (show 0 ≤ 1 - th * y by nlinarith),
        mul_nonneg (sub_nonneg.2 hy.2) (show 0 ≤ 1 - th * x by nlinarith)]
    linarith
  refine ⟨.mk _ (k hx hy), .mk _ (k ((abs_neg x).trans_le hx) ((abs_neg y).trans_le hy)), fun s hs => ?_⟩
  --> s : ℝ;  hs : s * s = 1
  --> ⊢ ∏ e ∈ F, (1 + h e * s) = ↑(NNReal.mk ((1 + x * y - (x + y) / tb) / 2) ⋯) * (1 - tb * s) + ↑(NNReal.mk ((1 + -x * -y - (-x + -y) / tb) / 2) ⋯) * (1 + tb * s)
  rw [e, NNReal.coe_mk, NNReal.coe_mk]
  --> ⊢ (1 + x * s) * (1 + y * s) = (1 + x * y - (x + y) / tb) / 2 * (1 - tb * s) + (1 + -x * -y - (-x + -y) / tb) / 2 * (1 + tb * s)
  rcases mul_self_eq_one_iff.1 hs with rfl | rfl <;> field

theorem Cell.nonneg {C Bd : Finset ℕ} (H : Cell C Bd) {Ω} (hΩ : Outside Ω) {J} {a b c d : ℝ}
    (h : ∀ τ ⊆ Bd, 0 ≤ av C fun A => aff a b c d A * cw C Bd J τ A) :
    0 ≤ a + b * mom Ω J 63 192 + c * mom Ω J 63 193 + d * mom Ω J 192 193 := by
  rw [← mul_nonneg_iff_of_pos_right (ex_pos hΩ J), ← ex_aff hΩ, ex,
    av_split (T := C) fun u hu => mem_Win.2 (by have := (H.inner u hu).1; /-> u : ℕ;  hu : u ∈ C;  this : u < 8064  ⊢ u < 8192 -/ omega)]
  --> ⊢ 0 ≤ av (Win \ C) fun A => av C fun B => aff a b c d (A ∪ B) * (Ω (A ∪ B) * wt E0 (cp J) (A ∪ B))
  refine le_av fun B hB => ?_
  --> B : Finset ℕ;  hB : B ⊆ Win \ C
  --> ⊢ 0 ≤ av C fun B_1 => aff a b c d (B ∪ B_1) * (Ω (B ∪ B_1) * wt E0 (cp J) (B ∪ B_1))
  have nB {u} (h : u ∈ C) : u ∉ B := fun k => (mem_sdiff.1 (hB k)).2 h
  let own (e) := if e / 2 ∈ C then e / 2 else e2 e
  let f (e) := cp J e * (sg B (e / 2) * sg B (e2 e))
  have hf (e) : |f e| ≤ th := by simp [f, abs_cp]
  let O := E0.filter fun e => ¬(e / 2 ∈ C ∧ e2 e ∈ C)
  have o {e} (he : e ∈ O) (h : own e ∈ C) : e / 2 = own e ∧ e2 e ∉ C ∨ e2 e = own e ∧ e / 2 ∉ C := by
    have := (mem_filter.1 he).2
    --> this : ¬(e / 2 ∈ C ∧ e2 e ∈ C)
    by_cases k : e / 2 ∈ C <;> simp_all only [own] <;> simp_all
  choose! α β k using fun u (hu : u ∈ Bd) => two_fields hf (F := O.filter (own · = u)) (by
    --> u : ℕ;  hu : u ∈ Bd  ⊢ #({x ∈ O | own x = u}) ≤ 2
    obtain ⟨x, y, k⟩ := H.out u (H.sub hu)
    --> x y : ℕ;  k : ∀ e ∈ E0, e / 2 = u ∧ e2 e ∉ C ∨ e2 e = u ∧ e / 2 ∉ C → u ∈ Bd ∧ (e = x ∨ e = y)
    refine (card_le_card fun e he => ?_).trans (card_le_two (a := x) (b := y))
    --> e : ℕ;  he : e ∈ {x ∈ O | own x = u}  ⊢ e ∈ {x, y}
    obtain ⟨he', rfl⟩ := mem_filter.1 he
    --> he' : e ∈ O;  hu : own e ∈ Bd
    --> k : ∀ e_1 ∈ E0, e_1 / 2 = own e ∧ e2 e_1 ∉ C ∨ e2 e_1 = own e ∧ e_1 / 2 ∉ C → own e ∈ Bd ∧ (e_1 = x ∨ e_1 = y)
    --> he : e ∈ {x ∈ O | own x = own e}
    simpa using (k e (mem_filter.1 he').1 (o he' (H.sub hu))).2)
  --> α β : ℕ → NNReal
  --> k : ∀ u ∈ Bd, ∀ (s : ℝ), s * s = 1 → ∏ e ∈ O with own e = u, (1 + f e * s) = ↑(α u) * (1 - tb * s) + ↑(β u) * (1 + tb * s)
  let K := Ω B * ∏ e ∈ O with own e ∉ Bd, (1 + f e)
  have hK : 0 ≤ K := mul_nonneg (hΩ.pos B).le (prod_nonneg fun e _ => by linarith [abs_le.1 (hf e), th_lt])
  rw [av_congr (g := fun A => ∑ τ ∈ Bd.powerset, (K * (∏ u ∈ τ, (α u : ℝ)) * ∏ u ∈ Bd \ τ, (β u : ℝ)) *
    (aff a b c d A * cw C Bd J τ A)), av_sum]
  --> ⊢ 0 ≤ ∑ i ∈ Bd.powerset, av C fun A => ((K * ∏ u ∈ i, ↑(α u)) * ∏ u ∈ Bd \ i, ↑(β u)) * (aff a b c d A * cw C Bd J i A)
  · exact sum_nonneg fun τ ht => by rw [av_mul]; have := h τ (mem_powerset.1 ht); /-> τ : Finset ℕ;  ht : τ ∈ Bd.powerset;  this : 0 ≤ av C fun A => aff a b c d A * cw C Bd J τ A  ⊢ 0 ≤ ((K * ∏ u ∈ τ, ↑(α u)) * ∏ u ∈ Bd \ τ, ↑(β u)) * av C fun A => aff a b c d A * cw C Bd J τ A -/ positivity
  --> ⊢ ∀ A ⊆ C, aff a b c d (B ∪ A) * (Ω (B ∪ A) * wt E0 (cp J) (B ∪ A)) = ∑ τ ∈ Bd.powerset, ((K * ∏ u ∈ τ, ↑(α u)) * ∏ u ∈ Bd \ τ, ↑(β u)) * (aff a b c d A * cw C Bd J τ A)
  intro A hA
  --> A : Finset ℕ;  hA : A ⊆ C
  have nA {u} (h : u ∉ C) : u ∉ A := fun k => h (hA k)
  have e1 : Ω (B ∪ A) = Ω B := hΩ.eq _ _ fun u hu => by simp [nA (mt (H.inner u) hu)]
  have e3 : aff a b c d (B ∪ A) = aff a b c d A := by
    simp only [aff, sg_right (nB H.core.1), sg_right (nB H.core.2.1), sg_right (nB H.core.2.2)]
  have e4 : wt E0 (cp J) (B ∪ A) =
      wt (E0.filter fun e => e / 2 ∈ C ∧ e2 e ∈ C) (cp J) A * ∏ e ∈ O, (1 + f e * sg A (own e)) := by
    rw [wt, ← prod_filter_mul_prod_filter_not _ fun e => e / 2 ∈ C ∧ e2 e ∈ C]
    --> ⊢ (∏ x ∈ E0 with x / 2 ∈ C ∧ e2 x ∈ C, (1 + cp J x * (sg (B ∪ A) (x / 2) * sg (B ∪ A) (e2 x)))) * ∏ x ∈ E0 with ¬(x / 2 ∈ C ∧ e2 x ∈ C), (1 + cp J x * (sg (B ∪ A) (x / 2) * sg (B ∪ A) (e2 x))) = …
    congr 1 <;> refine prod_congr rfl fun e he => ?_ <;> have := (mem_filter.1 he).2
    --> e : ℕ;  he : e ∈ {e ∈ E0 | e / 2 ∈ C ∧ e2 e ∈ C};  this : e / 2 ∈ C ∧ e2 e ∈ C
    --> ⊢ 1 + cp J e * (sg (B ∪ A) (e / 2) * sg (B ∪ A) (e2 e)) = 1 + cp J e * (sg A (e / 2) * sg A (e2 e))
    · rw [sg_right (nB this.1), sg_right (nB this.2)]
    --> e : ℕ;  he : e ∈ O;  this : ¬(e / 2 ∈ C ∧ e2 e ∈ C)
    --> ⊢ 1 + cp J e * (sg (B ∪ A) (e / 2) * sg (B ∪ A) (e2 e)) = 1 + f e * sg A (own e)
    · have m (u) : sg (B ∪ A) u = sg B u * sg A u := by
        by_cases k : u ∈ C
        --> k : u ∈ C
        · simp [sg, nB k]
        --> k : u ∉ C
        · simp [sg, nA k]
      simp only [m, f, own]; split_ifs with k
      --> k : e / 2 ∈ C
      --> ⊢ 1 + cp J e * (sg B (e / 2) * sg A (e / 2) * (sg B (e2 e) * sg A (e2 e))) = 1 + cp J e * (sg B (e / 2) * sg B (e2 e)) * sg A (e / 2)
      · rw [sg_not (nA (not_and.1 this k))]; /-> ⊢ 1 + cp J e * (sg B (e / 2) * sg A (e / 2) * (sg B (e2 e) * 1)) = … -/ ring
      --> k : e / 2 ∉ C
      --> ⊢ 1 + cp J e * (sg B (e / 2) * sg A (e / 2) * (sg B (e2 e) * sg A (e2 e))) = 1 + cp J e * (sg B (e / 2) * sg B (e2 e)) * sg A (e2 e)
      · rw [sg_not (nA k)]; /-> ⊢ 1 + cp J e * (sg B (e / 2) * 1 * (sg B (e2 e) * sg A (e2 e))) = … -/ ring
  have e5 : ∏ e ∈ O, (1 + f e * sg A (own e)) = (∏ u ∈ Bd, (α u * (1 - tb * sg A u) + β u * (1 + tb * sg A u)))
      * ∏ e ∈ O with own e ∉ Bd, (1 + f e) := by
    rw [← prod_filter_mul_prod_filter_not O (own · ∈ Bd), ← prod_fiberwise_eq_prod_filter]
    --> ⊢ (∏ j ∈ Bd, ∏ i ∈ O with own i = j, (1 + f i * sg A (own i))) * ∏ x ∈ O with own x ∉ Bd, (1 + f x * sg A (own x)) = …
    congr 1 <;> refine prod_congr rfl fun e he => ?_
    --> e : ℕ;  he : e ∈ Bd
    --> ⊢ ∏ i ∈ O with own i = e, (1 + f i * sg A (own i)) = ↑(α e) * (1 - tb * sg A e) + ↑(β e) * (1 + tb * sg A e)
    · rw [← k e he _ (sg_mul_self ..)]; /-> ⊢ ∏ i ∈ O with own i = e, (1 + f i * sg A (own i)) = ∏ e_1 ∈ O with own e_1 = e, (1 + f e_1 * sg A e) -/ exact prod_congr rfl fun x hx => by rw [(mem_filter.1 hx).2]
    --> e : ℕ;  he : e ∈ {e ∈ O | own e ∉ Bd}  ⊢ 1 + f e * sg A (own e) = 1 + f e
    · rw [mem_filter] at he
      --> he : e ∈ O ∧ own e ∉ Bd
      rw [sg_not (nA fun k => he.2 ?_), mul_one]
      --> k : own e ∈ C  ⊢ own e ∈ Bd
      obtain ⟨x, y, l⟩ := H.out _ k
      --> x y : ℕ
      --> l : ∀ e_1 ∈ E0, e_1 / 2 = own e ∧ e2 e_1 ∉ C ∨ e2 e_1 = own e ∧ e_1 / 2 ∉ C → own e ∈ Bd ∧ (e_1 = x ∨ e_1 = y)
      exact (l e (mem_filter.1 he.1).1 (o he.1 k)).1
  rw [e1, e3, e4, e5, prod_add]
  --> ⊢ aff a b c d A * (Ω B * (wt ({e ∈ E0 | e / 2 ∈ C ∧ e2 e ∈ C}) (cp J) A * ((∑ t ∈ Bd.powerset, (∏ i ∈ t, ↑(α i) * (1 - tb * sg A i)) * ∏ i ∈ Bd \ t, ↑(β i) * (1 + tb * sg A i)) * ∏ e ∈ O with own e ∉ Bd, (1 + f e)))) = …
  simp only [mul_sum, sum_mul]
  --> ⊢ ∑ i ∈ Bd.powerset, aff a b c d A * (Ω B * (… * (((∏ i ∈ i, ↑(α i) * (1 - tb * sg A i)) * ∏ i ∈ Bd \ i, ↑(β i) * (1 + tb * sg A i)) * ∏ e ∈ O with own e ∉ Bd, (1 + f e)))) = …
  refine sum_congr rfl fun τ ht => ?_
  --> τ : Finset ℕ;  ht : τ ∈ Bd.powerset
  --> ⊢ aff a b c d A * (Ω B * (… * (((∏ i ∈ τ, ↑(α i) * (1 - tb * sg A i)) * ∏ i ∈ Bd \ τ, ↑(β i) * (1 + tb * sg A i)) * ∏ e ∈ O with own e ∉ Bd, (1 + f e)))) = …
  have : ∏ u ∈ Bd, (1 + tb * sg τ u * sg A u) = (∏ u ∈ Bd \ τ, (1 + tb * sg A u)) * ∏ u ∈ τ, (1 - tb * sg A u) := by
    rw [← prod_sdiff (mem_powerset.1 ht)]
    --> ⊢ (∏ x ∈ Bd \ τ, (1 + tb * sg τ x * sg A x)) * ∏ x ∈ τ, (1 + tb * sg τ x * sg A x) = …
    congr 1 <;> refine prod_congr rfl fun u hu => ?_
    --> u : ℕ;  hu : u ∈ Bd \ τ  ⊢ 1 + tb * sg τ u * sg A u = 1 + tb * sg A u
    · rw [sg_not (mem_sdiff.1 hu).2, mul_one]
    --> u : ℕ;  hu : u ∈ τ  ⊢ 1 + tb * sg τ u * sg A u = 1 - tb * sg A u
    · rw [sg, if_pos hu]; /-> ⊢ 1 + tb * -1 * sg A u = 1 - tb * sg A u -/ ring
  simp only [cw, this, prod_mul_distrib, K]; /-> ⊢ aff a b c d A * (Ω B * (… * (((∏ x ∈ τ, ↑(α x)) * ∏ x ∈ τ, (1 - tb * sg A x)) * ((∏ x ∈ Bd \ τ, ↑(β x)) * ∏ x ∈ Bd \ τ, (1 + tb * sg A x)) * ∏ e ∈ O with own e ∉ Bd, (1 + f e)))) = (((Ω B * ∏ e ∈ O with own e ∉ Bd, (1 + f e)) * ∏ x ∈ τ, ↑(α x)) * ∏ x ∈ Bd \ τ, ↑(β x)) * (aff a b c d A * (wt ({e ∈ E0 | e / 2 ∈ C ∧ e2 e ∈ C}) (cp J) A * ((∏ x ∈ Bd \ τ, (1 + tb * sg A x)) * ∏ x ∈ τ, (1 - tb * sg A x)))) -/ ring

/-- The V-shaped cell with columns `lo+1 … lo+n`. -/
abbrev InV (lo n u : ℕ) : Prop := lo + u / 128 < u % 128 ∧ u % 128 + u / 128 ≤ lo + n + 1 ∧ (u < 64 ∨ 128 ≤ u)
abbrev Shape (lo n : ℕ) : Prop := n % 2 = 1 ∧ lo ≤ 62 ∧ 65 ≤ lo + n ∧ lo + n ≤ 126
irreducible_def CV (lo n : ℕ) : Finset ℕ := Win.filter (InV lo n)
def BV (lo n : ℕ) : Finset ℕ := (CV lo n).filter fun u => ¬ InV lo n (u + 128)

variable {lo n : ℕ}
lemma mem_CV (S : Shape lo n) {u} : u ∈ CV lo n ↔ InV lo n u := by
  simp only [CV_def, mem_filter, mem_Win, InV]; /-> ⊢ u < 8192 ∧ lo + u / 128 < u % 128 ∧ u % 128 + u / 128 ≤ lo + n + 1 ∧ (u < 64 ∨ 128 ≤ u) ↔ lo + u / 128 < u % 128 ∧ u % 128 + u / 128 ≤ lo + n + 1 ∧ (u < 64 ∨ 128 ≤ u) -/ omega
lemma mem_BV (S : Shape lo n) {u} : u ∈ BV lo n ↔ InV lo n u ∧ ¬ InV lo n (u + 128) := by
  rw [BV, mem_filter, mem_CV S]

lemma cellV (S : Shape lo n) : Cell (CV lo n) (BV lo n) := by
  refine ⟨fun u => ?_, ?_, filter_subset _ _, fun u hu => ?_⟩
  --> u : ℕ  ⊢ u ∈ CV lo n → Inner u
  · simp only [mem_CV S, Inner]; /-> ⊢ InV lo n u → u < 8064 ∧ 0 < u % 128 ∧ u % 128 < 127 -/ omega
  --> ⊢ 63 ∈ CV lo n ∧ 192 ∈ CV lo n ∧ 193 ∈ CV lo n
  · simp only [mem_CV S, InV]; /-> ⊢ (lo + 63 / 128 < 63 % 128 ∧ 63 % 128 + 63 / 128 ≤ lo + n + 1 ∧ (63 < 64 ∨ 128 ≤ 63)) ∧ (lo + 192 / 128 < 192 % 128 ∧ 192 % 128 + 192 / 128 ≤ lo + n + 1 ∧ (192 < 64 ∨ 128 ≤ 192)) ∧ lo + 193 / 128 < 193 % 128 ∧ 193 % 128 + 193 / 128 ≤ lo + n + 1 ∧ (193 < 64 ∨ 128 ≤ 193) -/ omega
  --> u : ℕ;  hu : u ∈ CV lo n
  --> ⊢ ∃ x y, ∀ e ∈ E0, e / 2 = u ∧ e2 e ∉ CV lo n ∨ e2 e = u ∧ e / 2 ∉ CV lo n → u ∈ BV lo n ∧ (e = x ∨ e = y)
  obtain ⟨y, hy⟩ : ∃ y, 2 * (u % 128) ≤ 2 * lo + n + 1 ∧ y = 2 * u - 2 ∨ 2 * lo + n + 3 ≤ 2 * (u % 128) ∧ y = 2 * u := by
    simp [exists_or]; /-> ⊢ 2 * (u % 128) ≤ 2 * lo + n + 1 ∨ 2 * lo + n + 3 ≤ 2 * (u % 128) -/ omega
  refine ⟨2 * u + 1, y, fun e he h => ?_⟩
  --> e : ℕ;  he : e ∈ E0;  h : e / 2 = u ∧ e2 e ∉ CV lo n ∨ e2 e = u ∧ e / 2 ∉ CV lo n
  --> ⊢ u ∈ BV lo n ∧ (e = 2 * u + 1 ∨ e = y)
  simp only [mem_BV S, mem_CV S, mem_E0, InV, e2] at *
  --> hu : lo + u / 128 < u % 128 ∧ u % 128 + u / 128 ≤ lo + n + 1 ∧ (u < 64 ∨ 128 ≤ u)
  --> he : e < 16128 ∧ e % 256 ≠ 254 ∧ (e < 128 ∨ 256 ≤ e) ∧ e ≠ 126 ∧ e ≠ 384
  --> h : e / 2 = u ∧ ¬(lo + (e / 2 + 1 + 127 * (e % 2)) / 128 < (e / 2 + 1 + 127 * (e % 2)) % 128 ∧ (e / 2 + 1 + 127 * (e % 2)) % 128 + (e / 2 + 1 + 127 * (e % 2)) / 128 ≤ lo + n + 1 ∧ (e / 2 + 1 + 127 * (e % 2) < 64 ∨ 128 ≤ e / 2 + 1 + 127 * (e % 2))) ∨ e / 2 + 1 + 127 * (e % 2) = u ∧ ¬(lo + e / 2 / 128 < e / 2 % 128 ∧ e / 2 % 128 + e / 2 / 128 ≤ lo + n + 1 ∧ (e / 2 < 64 ∨ 128 ≤ e / 2))
  --> ⊢ ((lo + u / 128 < u % 128 ∧ u % 128 + u / 128 ≤ lo + n + 1 ∧ (u < 64 ∨ 128 ≤ u)) ∧ ¬(lo + (u + 128) / 128 < (u + 128) % 128 ∧ (u + 128) % 128 + (u + 128) / 128 ≤ lo + n + 1 ∧ (u + 128 < 64 ∨ 128 ≤ u + 128))) ∧ (e = 2 * u + 1 ∨ e = y)
  rcases Nat.mod_two_eq_zero_or_one e with p | p <;> simp only [p] at h <;>
    rcases h with ⟨rfl, h⟩ | ⟨rfl, h⟩ <;> exact ⟨⟨hu, by omega⟩, by omega⟩

end
end EA

end

section -- EA.Fermion

/-! The fermionic observable in a V-shaped cell. -/
open Finset
namespace EA
noncomputable section

irreducible_def AllE : Finset ℕ := range 16384
lemma mem_AllE {e} : e ∈ AllE ↔ e < 16384 := by rw [AllE_def, mem_range]

def corr (C : Finset ℕ) (w : ℕ → ℝ) (c u : ℕ) : ℝ := av C fun A => sg A c * sg A u * wt AllE w A

lemma corr_edge (C c) (w : ℕ → ℝ) (e u v : ℕ) (he : e < 16384) (h : u = e / 2 ∧ v = e2 e ∨ v = e / 2 ∧ u = e2 e) :
    corr C w c u - corr C (fun x => sg {e} x * w x) c u =
      w e * (corr C w c v + corr C (fun x => sg {e} x * w x) c v) := by
  simp only [corr, ← av_add, ← av_sub, ← av_mul]
  --> ⊢ (av C fun A => sg A c * sg A u * wt AllE w A - sg A c * sg A u * wt AllE (fun x => sg {e} x * w x) A) = av C fun A => w e * (sg A c * sg A v * wt AllE w A + sg A c * sg A v * wt AllE (fun x => sg {e} x * w x) A)
  refine av_congr fun A _ => ?_
  --> A : Finset ℕ;  x✝ : A ⊆ C
  --> ⊢ sg A c * sg A u * wt AllE w A - sg A c * sg A u * wt AllE (fun x => sg {e} x * w x) A = w e * (sg A c * sg A v * wt AllE w A + sg A c * sg A v * wt AllE (fun x => sg {e} x * w x) A)
  have k (w) : wt AllE w A = (1 + w e * (sg A u * sg A v)) * wt (AllE.erase e) w A := by
    rw [wt, wt, ← mul_prod_erase _ _ (mem_AllE.2 he)]
    --> ⊢ (1 + w e * (sg A (e / 2) * sg A (e2 e))) * ∏ x ∈ AllE.erase e, (1 + w x * (sg A (x / 2) * sg A (e2 x))) = (1 + w e * (sg A u * sg A v)) * ∏ e ∈ AllE.erase e, (1 + w e * (sg A (e / 2) * sg A (e2 e)))
    rcases h with ⟨rfl, rfl⟩ | ⟨rfl, rfl⟩ <;> ring
  rw [k, k, wt_congr (w := fun x => _ * _) (w' := w) (A' := A) fun x hx => by
    --> x : ℕ;  hx : x ∈ AllE.erase e
    --> ⊢ sg {e} x * w x * (sg A (x / 2) * sg A (e2 x)) = w x * (sg A (x / 2) * sg A (e2 x))
    rw [sg_not (by simpa using ne_of_mem_erase hx), one_mul], sg.eq_1 {e}, if_pos (by simp)]
  --> ⊢ sg A c * sg A u * ((1 + w e * (sg A u * sg A v)) * wt (AllE.erase e) w A) - sg A c * sg A u * ((1 + -1 * w e * (sg A u * sg A v)) * wt (AllE.erase e) w A) = w e * (sg A c * sg A v * ((1 + w e * (sg A u * sg A v)) * wt (AllE.erase e) w A) + sg A c * sg A v * ((1 + -1 * w e * (sg A u * sg A v)) * wt (AllE.erase e) w A))
  linear_combination 2 * w e * sg A c * sg A v * wt (AllE.erase e) w A * sg_mul_self A u

lemma corr_gauge {C U} (hU : U ⊆ C) {w w' : ℕ → ℝ} (h : ∀ x, w' x * (sg U (x / 2) * sg U (e2 x)) = w x) (c u) :
    corr C w' c u = sg U c * sg U u * corr C w c u := by
  rw [corr, corr, ← av_symmDiff hU, ← av_mul]
  --> ⊢ (av C fun A => sg (symmDiff A U) c * sg (symmDiff A U) u * wt AllE w' (symmDiff A U)) = av C fun A => sg U c * sg U u * (sg A c * sg A u * wt AllE w A)
  refine av_congr fun A _ => ?_
  --> A : Finset ℕ;  x✝ : A ⊆ C
  --> ⊢ sg (symmDiff A U) c * sg (symmDiff A U) u * wt AllE w' (symmDiff A U) = sg U c * sg U u * (sg A c * sg A u * wt AllE w A)
  rw [wt_congr (w' := w) (A' := A) fun x _ => ?_] <;> simp only [sg_symmDiff]
  --> ⊢ sg A c * sg U c * (sg A u * sg U u) * wt AllE w A = sg U c * sg U u * (sg A c * sg A u * wt AllE w A)
  · ring
  --> x : ℕ;  x✝ : x ∈ AllE
  --> ⊢ w' x * (sg A (x / 2) * sg U (x / 2) * (sg A (e2 x) * sg U (e2 x))) = w x * (sg A (x / 2) * sg A (e2 x))
  · rw [← h]; /-> ⊢ … = w' x * (sg U (x / 2) * sg U (e2 x)) * (sg A (x / 2) * sg A (e2 x)) -/ ring

abbrev HB (lo n u : ℕ) : Prop := InV lo n u ∧ InV lo n (u + 1) ∧ u ≠ 192
def wh (lo n : ℕ) (J : Finset ℕ) (u : ℕ) : ℝ := if HB lo n u then cp J (2 * u) else 0
def wv (lo n u : ℕ) : ℝ := if InV lo n (u + 128) then th else tb
def wV (lo n : ℕ) (J τ : Finset ℕ) (e : ℕ) : ℝ :=
  if e % 2 = 0 then wh lo n J (e / 2) else if InV lo n (e / 2) then wv lo n (e / 2) * sg τ (e / 2) else 0

variable {lo n : ℕ} {J τ : Finset ℕ}

lemma wV_even (u) : wV lo n J τ (2 * u) = wh lo n J u := by simp [wV]
@[simp] lemma odd_div (u : ℕ) : (2 * u + 1) / 2 = u := by omega
@[simp] lemma e2_even (u) : e2 (2 * u) = u + 1 := by simp [e2]
@[simp] lemma e2_odd (u) : e2 (2 * u + 1) = u + 128 := by simp [e2]
lemma wV_odd (u) : wV lo n J τ (2 * u + 1) = if InV lo n u then wv lo n u * sg τ u else 0 := by simp [wV]

lemma cw_eq (S : Shape lo n) (hJ : J ⊆ Free) (ht : τ ⊆ BV lo n) {A} (hA : A ⊆ CV lo n) :
    cw (CV lo n) (BV lo n) J τ A = wt AllE (wV lo n J τ) A := by
  have s : (E0.filter fun e => e / 2 ∈ CV lo n ∧ e2 e ∈ CV lo n) ⊆ AllE := fun e he =>
    mem_AllE.2 (by have := mem_E0.1 (mem_filter.1 he).1; /-> e : ℕ;  he : e ∈ {e ∈ E0 | e / 2 ∈ CV lo n ∧ e2 e ∈ CV lo n};  this : e < 16128 ∧ e % 256 ≠ 254 ∧ (e < 128 ∨ 256 ≤ e) ∧ e ≠ 126 ∧ e ≠ 384  ⊢ e < 16384 -/ omega)
  rw [wt, ← prod_sdiff s, mul_comm, cw]
  --> ⊢ wt ({e ∈ E0 | e / 2 ∈ CV lo n ∧ e2 e ∈ CV lo n}) (cp J) A * ∏ u ∈ BV lo n, (1 + tb * sg τ u * sg A u) = (∏ x ∈ E0 with x / 2 ∈ CV lo n ∧ e2 x ∈ CV lo n, (1 + wV lo n J τ x * (sg A (x / 2) * sg A (e2 x)))) * ∏ x ∈ AllE \ {e ∈ E0 | e / 2 ∈ CV lo n ∧ e2 e ∈ CV lo n}, (1 + wV lo n J τ x * (sg A (x / 2) * sg A (e2 x)))
  congr 1
  --> ⊢ … = ∏ x ∈ E0 with x / 2 ∈ CV lo n ∧ e2 x ∈ CV lo n, …
  · refine prod_congr rfl fun e he => ?_
    --> e : ℕ;  he : e ∈ {e ∈ E0 | e / 2 ∈ CV lo n ∧ e2 e ∈ CV lo n}
    --> ⊢ 1 + cp J e * (sg A (e / 2) * sg A (e2 e)) = 1 + wV lo n J τ e * (sg A (e / 2) * sg A (e2 e))
    simp only [mem_filter, mem_CV S] at he
    --> he : e ∈ E0 ∧ InV lo n (e / 2) ∧ InV lo n (e2 e)
    congr 2
    --> ⊢ cp J e = wV lo n J τ e
    obtain ⟨u, rfl | rfl⟩ := e.even_or_odd'
    --> u : ℕ;  he : 2 * u ∈ E0 ∧ InV lo n (2 * u / 2) ∧ InV lo n (e2 (2 * u))
    --> ⊢ cp J (2 * u) = wV lo n J τ (2 * u)
    · rw [e2_even, Nat.mul_div_cancel_left _ two_pos, mem_E0] at he
      --> he : (2 * u < 16128 ∧ 2 * u % 256 ≠ 254 ∧ (2 * u < 128 ∨ 256 ≤ 2 * u) ∧ 2 * u ≠ 126 ∧ 2 * u ≠ 384) ∧ InV lo n u ∧ InV lo n (u + 1)
      rw [wV_even, wh, if_pos ⟨he.2.1, he.2.2, by omega⟩]
    --> u : ℕ;  he : 2 * u + 1 ∈ E0 ∧ InV lo n ((2 * u + 1) / 2) ∧ InV lo n (e2 (2 * u + 1))
    --> ⊢ cp J (2 * u + 1) = wV lo n J τ (2 * u + 1)
    · rw [e2_odd, odd_div] at he
      --> he : 2 * u + 1 ∈ E0 ∧ InV lo n u ∧ InV lo n (u + 128)
      rw [wV_odd, wv, if_pos he.2.1, if_pos he.2.2, sg_not fun k => ((mem_BV S).1 (ht k)).2 he.2.2, cp,
        sg_not fun k => by have := mem_Free.1 (hJ k); /-> k : 2 * u + 1 ∈ J;  this : 2 * u + 1 ∈ E0 ∧ (2 * u + 1) % 2 = 0 ∧ 256 ≤ 2 * u + 1 ∧ (2 * u + 1 < 382 ∨ 512 ≤ 2 * u + 1) ∧ 2 * u + 1 ≠ 640  ⊢ False -/ omega]
  --> ⊢ ∏ u ∈ BV lo n, (1 + tb * sg τ u * sg A u) = ∏ x ∈ AllE \ {e ∈ E0 | e / 2 ∈ CV lo n ∧ e2 e ∈ CV lo n}, (1 + wV lo n J τ x * (sg A (x / 2) * sg A (e2 x)))
  · refine prod_of_injOn (2 * · + 1) (fun _ _ _ _ => by simp) (fun u => ?_) (fun e he k => ?_) fun u hu => ?_
    --> u : ℕ
    --> ⊢ u ∈ ↑(BV lo n) → (fun x => 2 * x + 1) u ∈ ↑(AllE \ {e ∈ E0 | e / 2 ∈ CV lo n ∧ e2 e ∈ CV lo n})
    · simp only [mem_coe, mem_sdiff, mem_filter, mem_BV S, mem_CV S, e2_odd, mem_AllE]
      --> ⊢ InV lo n u ∧ ¬InV lo n (u + 128) → 2 * u + 1 < 16384 ∧ ¬(2 * u + 1 ∈ E0 ∧ InV lo n ((2 * u + 1) / 2) ∧ InV lo n (u + 128))
      exact fun h => ⟨by omega, fun k => h.2 k.2.2⟩
    --> e : ℕ;  he : e ∈ AllE \ {e ∈ E0 | e / 2 ∈ CV lo n ∧ e2 e ∈ CV lo n}
    --> k : e ∉ (fun x => 2 * x + 1) '' ↑(BV lo n)  ⊢ 1 + wV lo n J τ e * (sg A (e / 2) * sg A (e2 e)) = 1
    · simp only [mem_sdiff, mem_filter, mem_CV S, mem_E0] at he
      --> he : e ∈ AllE ∧ ¬((e < 16128 ∧ e % 256 ≠ 254 ∧ (e < 128 ∨ 256 ≤ e) ∧ e ≠ 126 ∧ e ≠ 384) ∧ InV lo n (e / 2) ∧ InV lo n (e2 e))
      suffices wV lo n J τ e = 0 by simp [this]
      obtain ⟨u, rfl | rfl⟩ := e.even_or_odd'
      --> u : ℕ;  k : 2 * u ∉ (fun x => 2 * x + 1) '' ↑(BV lo n)
      --> he : 2 * u ∈ AllE ∧ ¬((2 * u < 16128 ∧ 2 * u % 256 ≠ 254 ∧ (2 * u < 128 ∨ 256 ≤ 2 * u) ∧ 2 * u ≠ 126 ∧ 2 * u ≠ 384) ∧ InV lo n (2 * u / 2) ∧ InV lo n (e2 (2 * u)))
      --> ⊢ wV lo n J τ (2 * u) = 0
      · rw [e2_even, Nat.mul_div_cancel_left _ two_pos] at he
        --> he : 2 * u ∈ AllE ∧ ¬(… ∧ InV lo n u ∧ InV lo n (u + 1))
        rw [wV_even, wh, if_neg fun h => he.2 ⟨by clear he; omega, h.1, h.2.1⟩]
      --> u : ℕ;  k : 2 * u + 1 ∉ (fun x => 2 * x + 1) '' ↑(BV lo n)
      --> he : 2 * u + 1 ∈ AllE ∧ ¬((2 * u + 1 < 16128 ∧ (2 * u + 1) % 256 ≠ 254 ∧ (2 * u + 1 < 128 ∨ 256 ≤ 2 * u + 1) ∧ 2 * u + 1 ≠ 126 ∧ 2 * u + 1 ≠ 384) ∧ InV lo n ((2 * u + 1) / 2) ∧ InV lo n (e2 (2 * u + 1)))
      --> ⊢ wV lo n J τ (2 * u + 1) = 0
      · rw [e2_odd, odd_div] at he
        --> he : 2 * u + 1 ∈ AllE ∧ ¬(… ∧ InV lo n u ∧ InV lo n (u + 128))
        rw [wV_odd, if_neg fun h => k ⟨u, (mem_BV S).2 ⟨h, fun l => he.2 ⟨by clear he; omega, h, l⟩⟩, rfl⟩]
    --> u : ℕ;  hu : u ∈ BV lo n
    --> ⊢ 1 + tb * sg τ u * sg A u = 1 + wV lo n J τ (2 * u + 1) * (sg A ((2 * u + 1) / 2) * sg A (e2 (2 * u + 1)))
    · rw [mem_BV S] at hu
      --> hu : InV lo n u ∧ ¬InV lo n (u + 128)
      rw [wV_odd, wv, if_pos hu.1, if_neg hu.2, e2_odd, odd_div,
        sg_not (x := u + 128) fun k => hu.2 ((mem_CV S).1 (hA k)), mul_one]

def str (p e : ℕ) : ℝ := if e % 2 = 0 ∧ e / 2 % 128 = p % 128 ∧ e / 2 < p then -1 else 1
def obs (lo n : ℕ) (J τ : Finset ℕ) (c p u : ℕ) : ℝ :=
  (if c % 128 ≤ p % 128 then 1 else -1) * corr (CV lo n) (fun e => str p e * wV lo n J τ e) c u

lemma obs_hor (c p u v) (hp : p < 8192) (h : u = p ∧ v = p + 1 ∨ v = p ∧ u = p + 1) :
    obs lo n J τ c p u - obs lo n J τ c (p + 128) u =
      wh lo n J p * (obs lo n J τ c p v + obs lo n J τ c (p + 128) v) := by
  have := corr_edge (CV lo n) c (fun e => str p e * wV lo n J τ e) (2 * p) u v (by omega) (by simpa using h)
  --> this : corr (CV lo n) (fun e => str p e * wV lo n J τ e) c u - corr (CV lo n) (fun x => sg {2 * p} x * (str p x * wV lo n J τ x)) c u = str p (2 * p) * wV lo n J τ (2 * p) * (corr (CV lo n) (fun e => str p e * wV lo n J τ e) c v + corr (CV lo n) (fun x => sg {2 * p} x * (str p x * wV lo n J τ x)) c v)
  have k (x) : sg {2 * p} x * str p x = str (p + 128) x := by
    simp only [sg, str, mem_singleton]; /-> ⊢ ((if x = 2 * p then -1 else 1) * if x % 2 = 0 ∧ x / 2 % 128 = p % 128 ∧ x / 2 < p then -1 else 1) = if x % 2 = 0 ∧ x / 2 % 128 = (p + 128) % 128 ∧ x / 2 < p + 128 then -1 else 1 -/ split_ifs <;> first | omega | norm_num
  simp only [← mul_assoc, k, wV_even, show str p (2 * p) = 1 by simp [str]] at this
  --> this : … - corr (CV lo n) (fun x => str (p + 128) x * wV lo n J τ x) c u = 1 * wh lo n J p * (… + corr (CV lo n) (fun x => str (p + 128) x * wV lo n J τ x) c v)
  simp only [obs, Nat.add_mod_right]
  --> ⊢ (if c % 128 ≤ p % 128 then 1 else -1) * corr (CV lo n) (fun e => str p e * wV lo n J τ e) c u - (if c % 128 ≤ p % 128 then 1 else -1) * corr (CV lo n) (fun e => str (p + 128) e * wV lo n J τ e) c u = wh lo n J p * ((if c % 128 ≤ p % 128 then 1 else -1) * corr (CV lo n) (fun e => str p e * wV lo n J τ e) c v + (if c % 128 ≤ p % 128 then 1 else -1) * corr (CV lo n) (fun e => str (p + 128) e * wV lo n J τ e) c v)
  split_ifs <;> linarith

lemma obs_ver (S : Shape lo n) {u} (hu : InV lo n u) (c) (hc : c = 63 ∨ c = 192 ∨ c = 193) :
    obs lo n J τ c (u + 127) u + obs lo n J τ c (u + 128) u =
      wv lo n u * sg τ u * (obs lo n J τ c (u + 127) (u + 128) + obs lo n J τ c (u + 128) (u + 128)) ∧
    obs lo n J τ c (u + 127) (u + 128) - obs lo n J τ c (u + 128) (u + 128) =
      wv lo n u * sg τ u * (obs lo n J τ c (u + 127) u - obs lo n J τ c (u + 128) u) := by
  have E (a b) := corr_edge (CV lo n) c (fun e => str (u + 127) e * wV lo n J τ e) (2 * u + 1) a b (by omega)
  obtain ⟨U, hU, m⟩ : ∃ U ⊆ CV lo n, ∀ x, x ∈ U ↔ x % 128 = u % 128 ∧ x ≤ u ∧ (x < 64 ∨ 128 ≤ x) :=
    ⟨(CV lo n).filter fun x => x % 128 = u % 128 ∧ x ≤ u, filter_subset _ _, fun x => by
      --> x : ℕ
      --> ⊢ x ∈ {x ∈ CV lo n | x % 128 = u % 128 ∧ x ≤ u} ↔ x % 128 = u % 128 ∧ x ≤ u ∧ (x < 64 ∨ 128 ≤ x)
      simp only [mem_filter, mem_CV S, InV]; /-> ⊢ (lo + x / 128 < x % 128 ∧ x % 128 + x / 128 ≤ lo + n + 1 ∧ (x < 64 ∨ 128 ≤ x)) ∧ x % 128 = u % 128 ∧ x ≤ u ↔ … -/ omega⟩
  have u0 : 0 < u % 128 ∧ (u < 64 ∨ 128 ≤ u) := by omega
  have G := corr_gauge hU (w' := fun x => sg {2 * u + 1} x * (str (u + 127) x * wV lo n J τ x))
    (w := fun e => str (u + 128) e * wV lo n J τ e) (fun x => by
      --> x : ℕ
      --> ⊢ sg {2 * u + 1} x * (str (u + 127) x * wV lo n J τ x) * (sg U (x / 2) * sg U (e2 x)) = str (u + 128) x * wV lo n J τ x
      clear E hu S hc
      by_cases h : x = 126 ∨ 128 ≤ x ∧ x < 256
      --> h : x = 126 ∨ 128 ≤ x ∧ x < 256
      · unfold wV wh; split_ifs with _ a a <;> try ring1
        --> _ : x % 2 = 0;  a : HB lo n (x / 2)
        --> ⊢ sg {2 * u + 1} x * (str (u + 127) x * cp J (2 * (x / 2))) * (sg U (x / 2) * sg U (e2 x)) = str (u + 128) x * cp J (2 * (x / 2))
        · have := a.1.2.2; have := a.2.1.2.2; clear a; /-> this✝ : x / 2 < 64 ∨ 128 ≤ x / 2;  this : x / 2 + 1 < 64 ∨ 128 ≤ x / 2 + 1 -/ omega
        --> _ : ¬x % 2 = 0;  a : InV lo n (x / 2)
        --> ⊢ sg {2 * u + 1} x * (str (u + 127) x * (wv lo n (x / 2) * sg τ (x / 2))) * (sg U (x / 2) * sg U (e2 x)) = str (u + 128) x * (wv lo n (x / 2) * sg τ (x / 2))
        · have := a.2.2; clear a; /-> this : x / 2 < 64 ∨ 128 ≤ x / 2 -/ omega
      --> h : ¬(x = 126 ∨ 128 ≤ x ∧ x < 256)
      simp only [sg, str, mem_singleton, m]
      --> ⊢ (if x = 2 * u + 1 then -1 else 1) * ((if x % 2 = 0 ∧ x / 2 % 128 = (u + 127) % 128 ∧ x / 2 < u + 127 then -1 else 1) * wV lo n J τ x) * ((if x / 2 % 128 = u % 128 ∧ x / 2 ≤ u ∧ (x / 2 < 64 ∨ 128 ≤ x / 2) then -1 else 1) * if e2 x % 128 = u % 128 ∧ e2 x ≤ u ∧ (e2 x < 64 ∨ 128 ≤ e2 x) then -1 else 1) = (if x % 2 = 0 ∧ x / 2 % 128 = (u + 128) % 128 ∧ x / 2 < u + 128 then -1 else 1) * wV lo n J τ x
      obtain ⟨v, rfl | rfl⟩ := x.even_or_odd' <;> simp only [e2_even, e2_odd, odd_div, Nat.mul_div_cancel_left _ two_pos] <;>
        split_ifs <;> first | ring1 | omega)
  --> G : ∀ (c u_1 : ℕ), corr (CV lo n) (fun x => sg {2 * u + 1} x * (str (u + 127) x * wV lo n J τ x)) c u_1 = sg U c * sg U u_1 * corr (CV lo n) (fun e => str (u + 128) e * wV lo n J τ e) c u_1
  simp only [G, wV_odd, if_pos hu, show str (u + 127) (2 * u + 1) = 1 by simp [str]] at E
  --> E : ∀ (a b : ℕ), a = (2 * u + 1) / 2 ∧ b = e2 (2 * u + 1) ∨ b = (2 * u + 1) / 2 ∧ a = e2 (2 * u + 1) → corr (CV lo n) (fun e => str (u + 127) e * wV lo n J τ e) c a - sg U c * sg U a * corr (CV lo n) (fun e => str (u + 128) e * wV lo n J τ e) c a = 1 * (wv lo n u * sg τ u) * (corr (CV lo n) (fun e => str (u + 127) e * wV lo n J τ e) c b + sg U c * sg U b * corr (CV lo n) (fun e => str (u + 128) e * wV lo n J τ e) c b)
  have a := E u (u + 128) (by simp)
  --> a : corr (CV lo n) (fun e => str (u + 127) e * wV lo n J τ e) c u - sg U c * sg U u * corr (CV lo n) (fun e => str (u + 128) e * wV lo n J τ e) c u = 1 * (wv lo n u * sg τ u) * (corr (CV lo n) (fun e => str (u + 127) e * wV lo n J τ e) c (u + 128) + sg U c * sg U (u + 128) * corr (CV lo n) (fun e => str (u + 128) e * wV lo n J τ e) c (u + 128))
  have b := E (u + 128) u (by simp)
  --> b : corr (CV lo n) (fun e => str (u + 127) e * wV lo n J τ e) c (u + 128) - sg U c * sg U (u + 128) * corr (CV lo n) (fun e => str (u + 128) e * wV lo n J τ e) c (u + 128) = 1 * (wv lo n u * sg τ u) * (corr (CV lo n) (fun e => str (u + 127) e * wV lo n J τ e) c u + sg U c * sg U u * corr (CV lo n) (fun e => str (u + 128) e * wV lo n J τ e) c u)
  have s1 : sg U u = -1 := if_pos (by rw [m]; /-> ⊢ u % 128 = u % 128 ∧ u ≤ u ∧ (u < 64 ∨ 128 ≤ u) -/ omega)
  have s2 : sg U (u + 128) = 1 := if_neg (by rw [m]; /-> ⊢ ¬((u + 128) % 128 = u % 128 ∧ u + 128 ≤ u ∧ (u + 128 < 64 ∨ 128 ≤ u + 128)) -/ omega)
  have s3 : (if c % 128 ≤ (u + 128) % 128 then 1 else -1) = (if c % 128 ≤ (u + 127) % 128 then 1 else -1) * sg U c := by
    simp only [sg, m]; /-> ⊢ … = … * if c % 128 = u % 128 ∧ c ≤ u ∧ (c < 64 ∨ 128 ≤ c) then -1 else 1 -/ split_ifs <;> first | ring1 | omega
  rw [s1, s2] at a b
  --> a : … - sg U c * -1 * … = 1 * (wv lo n u * sg τ u) * (… + sg U c * 1 * …)
  --> b : … - sg U c * 1 * … = 1 * (wv lo n u * sg τ u) * (… + sg U c * -1 * …)
  simp only [obs, s3]
  split_ifs <;> constructor <;> linarith

lemma obs_top {p} (h : ∀ x < p, x % 128 = p % 128 → ¬ HB lo n x) (c u) : obs lo n J τ c p u =
    (if c % 128 ≤ p % 128 then 1 else -1) * corr (CV lo n) (wV lo n J τ) c u := by
  unfold obs; congr 2; ext e; unfold str; split_ifs with k
  --> e : ℕ;  k : e % 2 = 0 ∧ e / 2 % 128 = p % 128 ∧ e / 2 < p  ⊢ -1 * wV lo n J τ e = wV lo n J τ e
  · rw [wV, if_pos k.1, wh, if_neg (h _ k.2.2 k.2.1), mul_zero]
  --> e : ℕ;  k : ¬(e % 2 = 0 ∧ e / 2 % 128 = p % 128 ∧ e / 2 < p)  ⊢ 1 * wV lo n J τ e = wV lo n J τ e
  · simp

lemma obs_bot (S : Shape lo n) (c p u) (h : ∀ x ≥ p, x % 128 = p % 128 → ¬ HB lo n x) (hp : p < 8192)
    (hu : ¬ InV lo n u) : obs lo n J τ c p u = obs lo n J τ c (8192 + p % 128) 0 := by
  unfold obs
  --> ⊢ (if c % 128 ≤ p % 128 then 1 else -1) * corr (CV lo n) (fun e => str p e * wV lo n J τ e) c u = (if c % 128 ≤ (8192 + p % 128) % 128 then 1 else -1) * corr (CV lo n) (fun e => str (8192 + p % 128) e * wV lo n J τ e) c 0
  rw [show (8192 + p % 128) % 128 = p % 128 by omega]
  --> ⊢ … = (if c % 128 ≤ p % 128 then 1 else -1) * …
  congr 1
  --> ⊢ corr (CV lo n) (fun e => str p e * wV lo n J τ e) c u = corr (CV lo n) (fun e => str (8192 + p % 128) e * wV lo n J τ e) c 0
  refine av_congr fun A hA => ?_
  --> A : Finset ℕ;  hA : A ⊆ CV lo n
  --> ⊢ sg A c * sg A u * wt AllE (fun e => str p e * wV lo n J τ e) A = sg A c * sg A 0 * wt AllE … A
  rw [sg_not fun k => hu ((mem_CV S).1 (hA k)), sg_not (x := 0) fun k => by have := (mem_CV S).1 (hA k); /-> k : 0 ∈ A;  this : InV lo n 0  ⊢ False -/ omega]
  --> ⊢ sg A c * 1 * … = sg A c * 1 * …
  congr 2; ext e
  --> e : ℕ  ⊢ str p e * wV lo n J τ e = str (8192 + p % 128) e * wV lo n J τ e
  by_cases k : e % 2 = 0 ∧ e / 2 % 128 = p % 128 ∧ p ≤ e / 2
  --> k : e % 2 = 0 ∧ e / 2 % 128 = p % 128 ∧ p ≤ e / 2
  · rw [wV, if_pos k.1, wh, if_neg (h _ k.2.2 k.2.1), mul_zero, mul_zero]
  --> k : ¬(e % 2 = 0 ∧ e / 2 % 128 = p % 128 ∧ p ≤ e / 2)
  · rw [str, str, show (8192 + p % 128) % 128 = p % 128 by omega]
    --> ⊢ (if e % 2 = 0 ∧ e / 2 % 128 = p % 128 ∧ e / 2 < p then -1 else 1) * wV lo n J τ e = (if e % 2 = 0 ∧ e / 2 % 128 = p % 128 ∧ e / 2 < 8192 + p % 128 then -1 else 1) * wV lo n J τ e
    generalize e / 2 % 128 = x, p % 128 = y at *
    --> x y : ℕ;  h : ∀ x ≥ p, x % 128 = y → ¬HB lo n x;  k : ¬(e % 2 = 0 ∧ x = y ∧ p ≤ e / 2)
    --> ⊢ (if e % 2 = 0 ∧ x = y ∧ e / 2 < p then -1 else 1) * wV lo n J τ e = (if e % 2 = 0 ∧ x = y ∧ e / 2 < 8192 + y then -1 else 1) * wV lo n J τ e
    clear S hu; split_ifs <;> first | rfl | omega

/-- The site below the bottom of the cell's `i`-th column. -/
def gh (lo n i : ℕ) : ℕ := lo + i + 129 + 128 * min i (n - i)

/-- `a u k` and `b u k` are the observable at the left and right corners of `u`, upper if `k = 0`. -/
structure Sol (lo n : ℕ) (J : Finset ℕ) (a b : ℕ → ℕ → ℝ) : Prop where
  hor : ∀ u < 8192, b u 0 - b u 1 = wh lo n J u * (a (u + 1) 0 + a (u + 1) 1) ∧
    a (u + 1) 0 - a (u + 1) 1 = wh lo n J u * (b u 0 + b u 1)
  ver : ∀ u, InV lo n u → a u 1 + b u 1 = wv lo n u * (a (u + 128) 0 + b (u + 128) 0) ∧
    a (u + 128) 0 - b (u + 128) 0 = wv lo n u * (a u 1 - b u 1)
  top : ∀ u, 0 < u ∧ u < 63 ∨ 193 < u ∧ u < 256 → a u 0 = b u 0
  ends : ∃ β : ℕ → ℝ, β 0 = 0 ∧ β n = 0 ∧ ∀ i < n, a (gh lo n i) 0 ^ 2 = β i ^ 2 ∧ b (gh lo n i) 0 ^ 2 = β (i + 1) ^ 2

def Core (a b : ℕ → ℕ → ℝ) (p q r x y z : ℝ) : Prop :=
  a 63 0 - b 63 0 = x ∧ a 192 0 - b 192 0 = y ∧ a 193 0 - b 193 0 = z ∧
  a 63 0 + b 63 0 = p * y + q * z ∧ a 192 0 + b 192 0 = r * z - p * x ∧ a 193 0 + b 193 0 = -(q * x + r * y)

lemma exists_perp (a b c d e f : ℝ) :
    ∃ x y z : ℝ, 0 < x ^ 2 + y ^ 2 + z ^ 2 ∧ a * x + b * y + c * z = 0 ∧ d * x + e * y + f * z = 0 := by
  obtain ⟨v, h, k⟩ := (Matrix.exists_mulVec_eq_zero_iff (M := !![a, b, c; d, e, f; 0, 0, 0])).2
    (by simp [Matrix.det_fin_three])
  --> v : Fin 3 → ℝ;  h : v ≠ 0;  k : !![a, b, c; d, e, f; 0, 0, 0].mulVec v = 0
  refine ⟨v 0, v 1, v 2, ?_, by simpa [funext_iff, Fin.forall_fin_succ, dotProduct, Fin.sum_univ_three] using k⟩
  --> ⊢ 0 < v 0 ^ 2 + v 1 ^ 2 + v 2 ^ 2
  obtain ⟨i, h⟩ := Function.ne_iff.1 h
  --> i : Fin 3;  h : v i ≠ 0 i
  fin_cases i <;> simp at h <;> positivity

lemma exists_sol (S : Shape lo n) (ht : τ ⊆ BV lo n) {Z : ℝ} (hZ : ∀ u, corr (CV lo n) (wV lo n J τ) u u = Z)
    (Z0 : Z ≠ 0) (l0 l1 l2 : ℝ) : let m u v := corr (CV lo n) (wV lo n J τ) u v / Z
    ∃ x y z a b, 0 < x ^ 2 + y ^ 2 + z ^ 2 ∧ l0 * x + l1 * y + l2 * z = 0 ∧ Sol lo n J a b ∧
      Core a b (m 63 192) (m 63 193) (m 192 193) x y z := by
  intro m
  --> m : ℕ → ℕ → ℝ
  --> ⊢ ∃ x y z a b, 0 < x ^ 2 + y ^ 2 + z ^ 2 ∧ l0 * x + l1 * y + l2 * z = 0 ∧ Sol lo n J a b ∧ Core a b (m 63 192) (m 63 193) (m 192 193) x y z
  obtain ⟨x, y, z, h0, h1, h2⟩ := exists_perp l0 l1 l2 (m 63 0) (m 192 0) (m 193 0)
  --> x y z : ℝ;  h0 : 0 < x ^ 2 + y ^ 2 + z ^ 2;  h1 : l0 * x + l1 * y + l2 * z = 0
  --> h2 : m 63 0 * x + m 192 0 * y + m 193 0 * z = 0
  let G (p u) := -(x * obs lo n J τ 63 p u + y * obs lo n J τ 192 p u + z * obs lo n J τ 193 p u) / (2 * Z)
  have s1 {u} (h : InV lo n u) : sg τ (u - 128) = 1 := sg_not fun k => by
    --> u : ℕ;  h : InV lo n u;  k : u - 128 ∈ τ  ⊢ False
    have := (mem_BV S).1 (ht k)
    --> this : InV lo n (u - 128) ∧ ¬InV lo n (u - 128 + 128)
    rw [Nat.sub_add_cancel (by have := this.1.1; omega)] at this; /-> this : InV lo n (u - 128) ∧ ¬InV lo n u -/ exact this.2 h
  have T (p) (h : p < 128 ∨ 191 ≤ p ∧ p < 256) := obs_top (lo := lo) (n := n) (J := J) (τ := τ) (p := p)
    fun x _ _ k => by have := k.1.2.2; have := k.2.1.2.2; clear k S; /-> h0 : 0 < x✝² ^ 2 + y ^ 2 + z ^ 2;  h1 : l0 * x✝² + l1 * y + l2 * z = 0;  h2 : m 63 0 * x✝² + m 192 0 * y + m 193 0 * z = 0;  p : ℕ;  h : p < 128 ∨ 191 ≤ p ∧ p < 256;  x : ℕ;  x✝¹ : x < p;  x✝ : x % 128 = p % 128;  this✝ : x < 64 ∨ 128 ≤ x;  this : x + 1 < 64 ∨ 128 ≤ x + 1  ⊢ False -/ omega
  --> T : ∀ (p : ℕ), p < 128 ∨ 191 ≤ p ∧ p < 256 → ∀ (c u : ℕ), obs lo n J τ c p u = (if c % 128 ≤ p % 128 then 1 else -1) * corr (CV lo n) (wV lo n J τ) c u
  refine ⟨x, y, z, fun u k => sg τ (u - 128) * G (u + 128 * k - 1) u, fun u k => sg τ (u - 128) * G (u + 128 * k) u,
    h0, h1, ⟨fun p hp => ?_, fun u hu => ?_, fun u hu => ?_, fun i => G (8192 + (lo + i)) 0, ?_, ?_, fun i hi => ?_⟩, ?_⟩
  --> p : ℕ;  hp : p < 8192
  --> ⊢ sg τ (p - 128) * G (p + 128 * 0) p - sg τ (p - 128) * G (p + 128 * 1) p = wh lo n J p * (sg τ (p + 1 - 128) * G (p + 1 + 128 * 0 - 1) (p + 1) + sg τ (p + 1 - 128) * G (p + 1 + 128 * 1 - 1) (p + 1)) ∧ sg τ (p + 1 - 128) * G (p + 1 + 128 * 0 - 1) (p + 1) - sg τ (p + 1 - 128) * G (p + 1 + 128 * 1 - 1) (p + 1) = wh lo n J p * (sg τ (p - 128) * G (p + 128 * 0) p + sg τ (p - 128) * G (p + 128 * 1) p)
  · have k (u v) (h : u = p ∧ v = p + 1 ∨ v = p ∧ u = p + 1) :
        G p u - G (p + 128) u = wh lo n J p * (G p v + G (p + 128) v) := by
      have k (c) := @obs_hor lo n J τ c p u v hp h
      --> k : ∀ (c : ℕ), obs lo n J τ c p u - obs lo n J τ c (p + 128) u = wh lo n J p * (obs lo n J τ c p v + obs lo n J τ c (p + 128) v)
      simp only [G]; linear_combination -(x * k 63 + y * k 192 + z * k 193) / (2 * Z)
    simp only [← mul_sub, ← mul_add, mul_zero, add_zero, mul_one, Nat.add_sub_cancel,
      show p + 1 + 128 - 1 = p + 128 by omega, k p (p + 1) (by simp), k (p + 1) p (by simp)]
    --> ⊢ sg τ (p - 128) * (wh lo n J p * (G p (p + 1) + G (p + 128) (p + 1))) = wh lo n J p * (sg τ (p + 1 - 128) * (G p (p + 1) + G (p + 128) (p + 1))) ∧ sg τ (p + 1 - 128) * (wh lo n J p * (G p p + G (p + 128) p)) = wh lo n J p * (sg τ (p - 128) * (G p p + G (p + 128) p))
    unfold wh; split_ifs with h
    --> h : HB lo n p
    --> ⊢ sg τ (p - 128) * (cp J (2 * p) * (G p (p + 1) + G (p + 128) (p + 1))) = cp J (2 * p) * … ∧ sg τ (p + 1 - 128) * (cp J (2 * p) * (G p p + G (p + 128) p)) = cp J (2 * p) * …
    · simp only [s1 h.1, s1 h.2.1, one_mul, and_self]
    --> h : ¬HB lo n p
    --> ⊢ sg τ (p - 128) * (0 * (G p (p + 1) + G (p + 128) (p + 1))) = 0 * … ∧ sg τ (p + 1 - 128) * (0 * (G p p + G (p + 128) p)) = 0 * …
    · simp
  --> u : ℕ;  hu : InV lo n u
  --> ⊢ sg τ (u - 128) * G (u + 128 * 1 - 1) u + sg τ (u - 128) * G (u + 128 * 1) u = wv lo n u * (sg τ (u + 128 - 128) * G (u + 128 + 128 * 0 - 1) (u + 128) + sg τ (u + 128 - 128) * G (u + 128 + 128 * 0) (u + 128)) ∧ sg τ (u + 128 - 128) * G (u + 128 + 128 * 0 - 1) (u + 128) - sg τ (u + 128 - 128) * G (u + 128 + 128 * 0) (u + 128) = wv lo n u * (sg τ (u - 128) * G (u + 128 * 1 - 1) u - sg τ (u - 128) * G (u + 128 * 1) u)
  · have k := @obs_ver lo n J τ S u hu
    --> k : ∀ (c : ℕ), c = 63 ∨ c = 192 ∨ c = 193 → obs lo n J τ c (u + 127) u + obs lo n J τ c (u + 128) u = wv lo n u * sg τ u * (obs lo n J τ c (u + 127) (u + 128) + obs lo n J τ c (u + 128) (u + 128)) ∧ obs lo n J τ c (u + 127) (u + 128) - obs lo n J τ c (u + 128) (u + 128) = wv lo n u * sg τ u * (obs lo n J τ c (u + 127) u - obs lo n J τ c (u + 128) u)
    have a := k 63 (by simp); have b := k 192 (by simp); have c := k 193 (by simp)
    --> a : obs lo n J τ 63 (u + 127) u + obs lo n J τ 63 (u + 128) u = wv lo n u * sg τ u * (obs lo n J τ 63 (u + 127) (u + 128) + obs lo n J τ 63 (u + 128) (u + 128)) ∧ obs lo n J τ 63 (u + 127) (u + 128) - obs lo n J τ 63 (u + 128) (u + 128) = wv lo n u * sg τ u * (obs lo n J τ 63 (u + 127) u - obs lo n J τ 63 (u + 128) u)
    --> b : obs lo n J τ 192 (u + 127) u + obs lo n J τ 192 (u + 128) u = wv lo n u * sg τ u * (obs lo n J τ 192 (u + 127) (u + 128) + obs lo n J τ 192 (u + 128) (u + 128)) ∧ obs lo n J τ 192 (u + 127) (u + 128) - obs lo n J τ 192 (u + 128) (u + 128) = wv lo n u * sg τ u * (obs lo n J τ 192 (u + 127) u - obs lo n J τ 192 (u + 128) u)
    --> c : obs lo n J τ 193 (u + 127) u + obs lo n J τ 193 (u + 128) u = wv lo n u * sg τ u * (obs lo n J τ 193 (u + 127) (u + 128) + obs lo n J τ 193 (u + 128) (u + 128)) ∧ obs lo n J τ 193 (u + 127) (u + 128) - obs lo n J τ 193 (u + 128) (u + 128) = wv lo n u * sg τ u * (obs lo n J τ 193 (u + 127) u - obs lo n J τ 193 (u + 128) u)
    simp only [s1 hu, mul_zero, add_zero, mul_one, Nat.add_sub_cancel, show u + 128 - 1 = u + 127 by omega]
    --> ⊢ 1 * G (u + 127) u + 1 * G (u + 128) u = wv lo n u * (sg τ u * G (u + 127) (u + 128) + sg τ u * G (u + 128) (u + 128)) ∧ sg τ u * G (u + 127) (u + 128) - sg τ u * G (u + 128) (u + 128) = wv lo n u * (1 * G (u + 127) u - 1 * G (u + 128) u)
    constructor
    --> ⊢ 1 * G (u + 127) u + 1 * G (u + 128) u = wv lo n u * (sg τ u * G (u + 127) (u + 128) + sg τ u * G (u + 128) (u + 128))
    · simp only [G]; linear_combination -(x * a.1 + y * b.1 + z * c.1) / (2 * Z)
    --> ⊢ sg τ u * G (u + 127) (u + 128) - sg τ u * G (u + 128) (u + 128) = wv lo n u * (1 * G (u + 127) u - 1 * G (u + 128) u)
    · linear_combination (norm := (simp only [G]; ring)) -sg τ u * (x * a.2 + y * b.2 + z * c.2) / (2 * Z) +
        wv lo n u * (G (u + 127) u - G (u + 128) u) * sg_mul_self τ u
  --> u : ℕ;  hu : 0 < u ∧ u < 63 ∨ 193 < u ∧ u < 256
  --> ⊢ sg τ (u - 128) * G (u + 128 * 0 - 1) u = sg τ (u - 128) * G (u + 128 * 0) u
  · have k (c) (h : 63 ≤ c ∧ c ≤ 65) : c ≤ (u - 1) % 128 ↔ c ≤ u % 128 := by omega
    simp [G, T u (by omega), T (u - 1) (by omega), k]
  --> ⊢ (fun i => G (8192 + (lo + i)) 0) 0 = 0
  · have t := @obs_top lo n J τ (8192 + lo) fun x _ _ k => by have := k.1.1; clear k; /-> h0 : 0 < x✝² ^ 2 + y ^ 2 + z ^ 2;  h1 : l0 * x✝² + l1 * y + l2 * z = 0;  h2 : m 63 0 * x✝² + m 192 0 * y + m 193 0 * z = 0;  x : ℕ;  x✝¹ : x < 8192 + lo;  x✝ : x % 128 = (8192 + lo) % 128;  this : lo + x / 128 < x % 128  ⊢ False -/ omega
    --> t : ∀ (c u : ℕ), obs lo n J τ c (8192 + lo) u = (if c % 128 ≤ (8192 + lo) % 128 then 1 else -1) * corr (CV lo n) (wV lo n J τ) c u
    have k (c) (h : 63 ≤ c) : c ≤ (8192 + lo) % 128 ↔ False := by rw [iff_false]; /-> ⊢ ¬c ≤ (8192 + lo) % 128 -/ omega
    simp only [G, add_zero, t]; simp only [Nat.reduceMod, k, Nat.reduceLeDiff, le_refl, if_false, m] at h2 ⊢
    --> h2 : corr (CV lo n) (wV lo n J τ) 63 0 / Z * x + corr (CV lo n) (wV lo n J τ) 192 0 / Z * y + corr (CV lo n) (wV lo n J τ) 193 0 / Z * z = 0
    --> ⊢ -(x * (-1 * corr (CV lo n) (wV lo n J τ) 63 0) + y * (-1 * corr (CV lo n) (wV lo n J τ) 192 0) + z * (-1 * corr (CV lo n) (wV lo n J τ) 193 0)) / (2 * Z) = 0
    linear_combination h2 / 2
  --> ⊢ (fun i => G (8192 + (lo + i)) 0) n = 0
  · have t := @obs_top lo n J τ (8192 + (lo + n)) fun x _ _ k => by have := k.2.1.2; clear k; /-> h0 : 0 < x✝² ^ 2 + y ^ 2 + z ^ 2;  h1 : l0 * x✝² + l1 * y + l2 * z = 0;  h2 : m 63 0 * x✝² + m 192 0 * y + m 193 0 * z = 0;  x : ℕ;  x✝¹ : x < 8192 + (lo + n);  x✝ : x % 128 = (8192 + (lo + n)) % 128;  this : (x + 1) % 128 + (x + 1) / 128 ≤ lo + n + 1 ∧ (x + 1 < 64 ∨ 128 ≤ x + 1)  ⊢ False -/ omega
    --> t : ∀ (c u : ℕ), obs lo n J τ c (8192 + (lo + n)) u = (if c % 128 ≤ (8192 + (lo + n)) % 128 then 1 else -1) * corr (CV lo n) (wV lo n J τ) c u
    have k (c) (h : c ≤ 65) : c ≤ (8192 + (lo + n)) % 128 := by omega
    simp only [G, t]; simp only [Nat.reduceMod, k 63 (by simp), k 64 (by simp), k 65 le_rfl, if_true, m] at h2 ⊢
    --> h2 : corr (CV lo n) (wV lo n J τ) 63 0 / Z * x + corr (CV lo n) (wV lo n J τ) 192 0 / Z * y + corr (CV lo n) (wV lo n J τ) 193 0 / Z * z = 0
    --> ⊢ -(x * (1 * corr (CV lo n) (wV lo n J τ) 63 0) + y * (1 * corr (CV lo n) (wV lo n J τ) 192 0) + z * (1 * corr (CV lo n) (wV lo n J τ) 193 0)) / (2 * Z) = 0
    linear_combination -h2 / 2
  --> i : ℕ;  hi : i < n
  --> ⊢ (sg τ (gh lo n i - 128) * G (gh lo n i + 128 * 0 - 1) (gh lo n i)) ^ 2 = (fun i => G (8192 + (lo + i)) 0) i ^ 2 ∧ (sg τ (gh lo n i - 128) * G (gh lo n i + 128 * 0) (gh lo n i)) ^ 2 = (fun i => G (8192 + (lo + i)) 0) (i + 1) ^ 2
  · have e1 : gh lo n i % 128 = lo + (i + 1) := by unfold gh; /-> ⊢ (lo + i + 129 + 128 * min i (n - i)) % 128 = lo + (i + 1) -/ omega
    have e3 : gh lo n i / 128 = min i (n - i) + 1 := by unfold gh; /-> ⊢ (lo + i + 129 + 128 * min i (n - i)) / 128 = min i (n - i) + 1 -/ omega
    generalize gh lo n i = g at *
    --> g : ℕ;  e1 : g % 128 = lo + (i + 1);  e3 : g / 128 = min i (n - i) + 1
    --> ⊢ (sg τ (g - 128) * G (g + 128 * 0 - 1) g) ^ 2 = … ∧ (sg τ (g - 128) * G (g + 128 * 0) g) ^ 2 = …
    have o : ¬ InV lo n g := fun k => by omega
    have a (c) := @obs_bot lo n J τ S c (g - 1) g (fun x _ _ k => by omega) (by omega) o
    --> a : ∀ (c : ℕ), obs lo n J τ c (g - 1) g = obs lo n J τ c (8192 + (g - 1) % 128) 0
    have b (c) := @obs_bot lo n J τ S c g g (fun x _ _ k => by omega) (by omega) o
    --> b : ∀ (c : ℕ), obs lo n J τ c g g = obs lo n J τ c (8192 + g % 128) 0
    simp only [mul_pow, sq (sg _ _), sg_mul_self, one_mul, mul_zero, add_zero, G, a, b, e1,
      show (g - 1) % 128 = lo + i by omega, and_self]
  --> ⊢ Core (fun u k => sg τ (u - 128) * G (u + 128 * k - 1) u) (fun u k => sg τ (u - 128) * G (u + 128 * k) u) (m 63 192) (m 63 193) (m 192 193) x y z
  · have k (u v) : corr (CV lo n) (wV lo n J τ) u v = corr (CV lo n) (wV lo n J τ) v u := by
      simp only [corr, mul_comm]
    simp only [Core, @s1 63 (by unfold InV; omega), @s1 192 (by unfold InV; omega), @s1 193 (by unfold InV; /-> ⊢ lo + 193 / 128 < 193 % 128 ∧ 193 % 128 + 193 / 128 ≤ lo + n + 1 ∧ (193 < 64 ∨ 128 ≤ 193) -/ omega)]
    simp [G, T, hZ, m, k 192 63, k 193 63, k 193 192]
    refine ⟨?_, ?_, ?_, ?_, ?_, ?_⟩ <;> field

theorem mom_le (S : Shape lo n) (hJ : J ⊆ Free) {Ω} (hΩ : Outside Ω) {l0 l1 l2 c : ℝ}
    (h : ∀ p q r x y z a b, 0 < x ^ 2 + y ^ 2 + z ^ 2 → l2 * x + -l1 * y + l0 * z = 0 → Sol lo n J a b →
      Core a b p q r x y z → l0 * p + l1 * q + l2 * r ≤ c) :
    l0 * mom Ω J 63 192 + l1 * mom Ω J 63 193 + l2 * mom Ω J 192 193 ≤ c := by
  suffices _ by linarith [(cellV S).nonneg hΩ (J := J) (a := c) (b := -l0) (c := -l1) (d := -l2) this]
  --> ⊢ ∀ τ ⊆ BV lo n, 0 ≤ av (CV lo n) fun A => aff c (-l0) (-l1) (-l2) A * cw (CV lo n) (BV lo n) J τ A
  intro τ ht
  --> τ : Finset ℕ;  ht : τ ⊆ BV lo n
  have p := av_pos (S := CV lo n) (cw_pos (CV lo n) (BV lo n) J τ)
  --> p : 0 < av (CV lo n) (cw (CV lo n) (BV lo n) J τ)
  rw [av_congr fun A => cw_eq S hJ ht] at p
  --> p : 0 < av (CV lo n) (wt AllE (wV lo n J τ))
  obtain ⟨x, y, z, a, b, h0, h1, h2, h3⟩ := exists_sol (J := J) S ht (by simp [corr]) p.ne' l2 (-l1) l0
  --> x y z : ℝ;  a b : ℕ → ℕ → ℝ;  h0 : 0 < x ^ 2 + y ^ 2 + z ^ 2;  h1 : l2 * x + -l1 * y + l0 * z = 0
  --> h2 : Sol lo n J a b
  --> h3 : Core a b ((fun u v => corr (CV lo n) (wV lo n J τ) u v / av (CV lo n) (wt AllE (wV lo n J τ))) 63 192) ((fun u v => corr (CV lo n) (wV lo n J τ) u v / av (CV lo n) (wt AllE (wV lo n J τ))) 63 193) ((fun u v => corr (CV lo n) (wV lo n J τ) u v / av (CV lo n) (wt AllE (wV lo n J τ))) 192 193) x y z
  have := h _ _ _ x y z a b h0 h1 h2 h3
  --> this : l0 * (fun u v => corr (CV lo n) (wV lo n J τ) u v / av (CV lo n) (wt AllE (wV lo n J τ))) 63 192 + l1 * (fun u v => corr (CV lo n) (wV lo n J τ) u v / av (CV lo n) (wt AllE (wV lo n J τ))) 63 193 + l2 * (fun u v => corr (CV lo n) (wV lo n J τ) u v / av (CV lo n) (wt AllE (wV lo n J τ))) 192 193 ≤ c
  simp only [← mul_div_assoc, ← add_div, div_le_iff₀ p, corr] at this
  --> this : (((l0 * av (CV lo n) fun A => sg A 63 * sg A 192 * wt AllE (wV lo n J τ) A) + l1 * av (CV lo n) fun A => sg A 63 * sg A 193 * wt AllE (wV lo n J τ) A) + l2 * av (CV lo n) fun A => sg A 192 * sg A 193 * wt AllE (wV lo n J τ) A) ≤ c * …
  rw [av_congr fun A hA => by rw [cw_eq S hJ ht hA], av_aff]
  --> ⊢ 0 ≤ (((c * av (CV lo n) fun A => 1 * wt AllE (wV lo n J τ) A) + -l0 * av (CV lo n) fun A => sg A 63 * sg A 192 * wt AllE (wV lo n J τ) A) + -l1 * av (CV lo n) fun A => sg A 63 * sg A 193 * wt AllE (wV lo n J τ) A) + -l2 * av (CV lo n) fun A => sg A 192 * sg A 193 * wt AllE (wV lo n J τ) A
  simp only [one_mul]; /-> ⊢ 0 ≤ (((c * av (CV lo n) fun A => wt AllE (wV lo n J τ) A) + …) + …) + … -/ linarith

end
end EA

end

section -- EA.Tile


/-! The observable on a tile's legs obeys a linear relation, whose matrix is tabulated. -/
open Finset Numerics
namespace EA
noncomputable section
variable {lo n : ℕ} {J : Finset ℕ} {a b : ℕ → ℕ → ℝ}

def zz (a b : ℕ → ℕ → ℝ) (e : ℕ) : ℝ := a (e / 8) (e % 8 / 2 % 2) + pm (e % 8 % 2) * b (e / 8) (e % 8 / 4)
def dual (a b : ℕ → ℕ → ℝ) (e : ℕ) : ℝ := pm (e % 8 % 2) * a (e / 8) (e % 8 / 2 % 2) - b (e / 8) (e % 8 / 4)
def ff (c : ℕ) : ℝ := if c = 0 then 1 else if c = 1 then th else tb

lemma dual_pair {e} (h : e % 2 = 0) : dual a b e = zz a b (e + 1) ∧ dual a b (e + 1) = -zz a b e := by
  have : (e + 1) / 8 = e / 8 ∧ (e + 1) % 8 / 2 = e % 8 / 2 ∧ (e + 1) % 8 / 4 = e % 8 / 4 ∧ (e + 1) % 2 = 1 := by omega
  simp [dual, zz, this, h, pm, sub_eq_add_neg, add_comm (-b _ _)]

lemma incell_eq {u} : incell lo n u = 1 ↔ InV lo n u := ite10
lemma hasb_eq {u} : hasb lo n u = 1 ↔ HB lo n u := by simp only [hasb, ite10, incell_eq]
lemma isfree_eq {u} : isfree u = 1 ↔ 2 * u ∈ Free := by rw [isfree, ite10, mem_Free, mem_E0]; /-> ⊢ u < 8064 ∧ u % 128 ≠ 127 ∧ 128 ≤ u ∧ (u < 191 ∨ 256 ≤ u) ∧ u ≠ 320 ↔ (2 * u < 16128 ∧ 2 * u % 256 ≠ 254 ∧ (2 * u < 128 ∨ 256 ≤ 2 * u) ∧ 2 * u ≠ 126 ∧ 2 * u ≠ 384) ∧ 2 * u % 2 = 0 ∧ 256 ≤ 2 * u ∧ (2 * u < 382 ∨ 512 ≤ 2 * u) ∧ 2 * u ≠ 640 -/ omega

lemma same_spec (S : Shape lo n) (H : Sol lo n J a b) {e f} (h : same lo n e f = 1) :
    zz a b e = zz a b f ∧ dual a b f = dual a b e := by
  obtain rfl | ⟨h1, h2, h3, h4, h5, h6⟩ := ite10.1 h
  --> h : same lo n e e = 1  ⊢ zz a b e = zz a b e ∧ dual a b e = dual a b e
  · simp
  --> h1 : e % 2 = 0;  h2 : f % 2 = 0;  h3 : e / 8 = f / 8
  --> h4 : incell lo n (e / 8) + incell lo n (e / 8 - 128) ≠ 0
  --> h5 : e / 2 % 2 = f / 2 % 2 ∨ hasb lo n (e / 8 - 1) ≠ 1
  --> h6 : e / 4 % 2 = f / 4 % 2 ∨ hasb lo n (e / 8) ≠ 1
  simp only [Ne, hasb_eq] at h5 h6
  --> h5 : e / 2 % 2 = f / 2 % 2 ∨ ¬HB lo n (e / 8 - 1);  h6 : e / 4 % 2 = f / 4 % 2 ∨ ¬HB lo n (e / 8)
  have : 0 < e / 8 ∧ e / 8 < 8192 := by
    generalize e / 8 = u at h4; clear * - h4 S; unfold incell at h4; /-> u : ℕ;  h4 : ((if lo + u / 128 < u % 128 ∧ u % 128 + u / 128 ≤ lo + n + 1 ∧ (u < 64 ∨ 128 ≤ u) then 1 else 0) + if lo + (u - 128) / 128 < (u - 128) % 128 ∧ (u - 128) % 128 + (u - 128) / 128 ≤ lo + n + 1 ∧ (u - 128 < 64 ∨ 128 ≤ u - 128) then 1 else 0) ≠ 0  ⊢ 0 < u ∧ u < 8192 -/ split_ifs at h4 <;> omega
  have k {g : ℕ → ℝ} (h : g 0 - g 1 = 0) {i j} (hi : i < 2) (hj : j < 2) : g i = g j := by
    interval_cases i <;> interval_cases j <;> linarith
  have ea : a (e / 8) (e % 8 / 2 % 2) = a (e / 8) (f % 8 / 2 % 2) := by
    clear h6; rcases h5 with h | h
    --> h : e / 2 % 2 = f / 2 % 2
    · congr 1; /-> ⊢ e % 8 / 2 % 2 = f % 8 / 2 % 2 -/ omega
    --> h : ¬HB lo n (e / 8 - 1)
    · have l := (H.hor (e / 8 - 1) (by clear h; omega)).2
      --> l : a (e / 8 - 1 + 1) 0 - a (e / 8 - 1 + 1) 1 = wh lo n J (e / 8 - 1) * (b (e / 8 - 1) 0 + b (e / 8 - 1) 1)
      rw [wh, if_neg h, zero_mul, Nat.sub_add_cancel this.1] at l
      --> l : a (e / 8) 0 - a (e / 8) 1 = 0
      exact k l (Nat.mod_lt _ two_pos) (Nat.mod_lt _ two_pos)
  have eb : b (e / 8) (e % 8 / 4) = b (e / 8) (f % 8 / 4) := by
    clear h5; rcases h6 with h | h
    --> h : e / 4 % 2 = f / 4 % 2
    · congr 1; /-> ⊢ e % 8 / 4 = f % 8 / 4 -/ omega
    --> h : ¬HB lo n (e / 8)
    · have l := (H.hor _ this.2).1
      --> l : b (e / 8) 0 - b (e / 8) 1 = wh lo n J (e / 8) * (a (e / 8 + 1) 0 + a (e / 8 + 1) 1)
      rw [wh, if_neg h, zero_mul] at l
      --> l : b (e / 8) 0 - b (e / 8) 1 = 0
      clear h; /-> h : same lo n e f = 1 -/ exact k l (by omega) (by omega)
  simp [zz, dual, ← h3, h1, h2, ea, eb]

lemma move_spec (S : Shape lo n) (H : Sol lo n J a b) {e f c} (h : move lo n e f c = 1) :
    zz a b e = ff c * zz a b f ∧ dual a b f = ff c * dual a b e := by
  by_cases c0 : c = 0 <;> simp only [move, c0, if_true, if_false, ite10, incell_eq] at h
  --> c0 : c = 0;  h : same lo n e f = 1
  · simpa [ff, c0] using same_spec S H h
  --> c0 : ¬c = 0
  --> h : InV lo n (e / 8) ∧ same lo n e (8 * (e / 8) + 6) = 1 ∧ same lo n (8 * (e / 8 + 128)) f = 1 ∧ c + incell lo n (e / 8 + 128) = 2
  obtain ⟨h1, h2, h3, h4⟩ := h
  --> h1 : InV lo n (e / 8);  h2 : same lo n e (8 * (e / 8) + 6) = 1
  --> h3 : same lo n (8 * (e / 8 + 128)) f = 1;  h4 : c + incell lo n (e / 8 + 128) = 2
  generalize e / 8 = u at *
  --> u : ℕ;  h1 : InV lo n u;  h2 : same lo n e (8 * u + 6) = 1;  h3 : same lo n (8 * (u + 128)) f = 1
  --> h4 : c + incell lo n (u + 128) = 2
  have : ff c = wv lo n u := by
    rw [ff, if_neg c0]; refine if_congr ?_ rfl rfl; rw [← incell_eq]; clear h1; /-> ⊢ c = 1 ↔ incell lo n (u + 128) = 1 -/ omega
  rw [(same_spec S H h2).1, ← (same_spec S H h2).2, ← (same_spec S H h3).1, (same_spec S H h3).2, this]
  --> ⊢ zz a b (8 * u + 6) = wv lo n u * zz a b (8 * (u + 128)) ∧ dual a b (8 * (u + 128)) = wv lo n u * dual a b (8 * u + 6)
  simpa [zz, dual, Nat.mul_add_div, pm] using H.ver u h1

def Rel (a b : ℕ → ℕ → ℝ) (m : ℕ) (L : ℕ → ℕ) (M : ℕ → ℕ → ℝ) : Prop :=
  ∀ k < m, dual a b (L k) = ∑ l ∈ range m, M k l * zz a b (L l)

lemma Rel.move (S : Shape lo n) (H : Sol lo n J a b) {m M M'} {L L' c : ℕ → ℕ} (R : Rel a b m L M)
    (h : ∀ k < m, move lo n (L k) (L' k) (c k) = 1) (e : ∀ k l, M' k l = ff (c k) * ff (c l) * M k l) :
    Rel a b m L' M' := fun k hk => by
  --> ⊢ dual a b (L' k) = ∑ l ∈ range m, M' k l * zz a b (L' l)
  rw [(move_spec S H (h k hk)).2, R k hk, mul_sum]
  --> ⊢ ∑ i ∈ range m, ff (c k) * (M k i * zz a b (L i)) = ∑ l ∈ range m, M' k l * zz a b (L' l)
  exact sum_eq fun l hl => by rw [(move_spec S H (h l hl)).1, e]; /-> l : ℕ;  hl : l < m  ⊢ ff (c k) * (M k l * (ff (c l) * zz a b (L' l))) = ff (c k) * ff (c l) * M k l * zz a b (L' l) -/ ring

def upd (M : ℕ → ℕ → ℝ) (i j : ℕ) (w : ℝ) (k l : ℕ) : ℝ :=
  let U l := M i l - if l = i then 1 else 0
  let V l := M j l + if l = j then 1 else 0
  M k l + w / (1 + w * M i j) * (V k * U l - U k * V l)

lemma Rel.bond (S : Shape lo n) (H : Sol lo n J a b) {m M L i j u} (R : Rel a b m L M) (hM : ∀ k l, M k l = -M l k)
    (hi : i < m) (hj : j < m) (hu : HB lo n u) (ei : L i = 8 * u ∨ L i = 8 * u + 2)
    (ej : L j = 8 * (u + 1) ∨ L j = 8 * (u + 1) + 4) (h : |th * M i j| < 1) :
    Rel a b m (fun k => L k + if k = i then 4 else if k = j then 2 else 0) (upd M i j (cp J (2 * u))) := by
  have ij : i ≠ j := by rintro rfl; clear hu; /-> hj : i < m;  ej : L i = 8 * (u + 1) ∨ L i = 8 * (u + 1) + 4;  h : |th * M i i| < 1  ⊢ False -/ omega
  have d : 1 + cp J (2 * u) * M i j ≠ 0 := by rw [abs_lt] at h; unfold cp sg; /-> h : -1 < th * M i j ∧ th * M i j < 1  ⊢ 1 + (th * if 2 * u ∈ J then -1 else 1) * M i j ≠ 0 -/ split_ifs <;> linarith
  obtain ⟨h1, h2⟩ := H.hor u (by have := hu.1; clear hu ei ej; /-> this : InV lo n u  ⊢ u < 8192 -/ omega)
  --> h1 : b u 0 - b u 1 = wh lo n J u * (a (u + 1) 0 + a (u + 1) 1)
  --> h2 : a (u + 1) 0 - a (u + 1) 1 = wh lo n J u * (b u 0 + b u 1)
  rw [wh, if_pos hu] at h1 h2
  --> h1 : b u 0 - b u 1 = cp J (2 * u) * (a (u + 1) 0 + a (u + 1) 1)
  --> h2 : a (u + 1) 0 - a (u + 1) 1 = cp J (2 * u) * (b u 0 + b u 1)
  generalize cp J (2 * u) = w at *
  --> w : ℝ;  d : 1 + w * M i j ≠ 0;  h1 : b u 0 - b u 1 = w * (a (u + 1) 0 + a (u + 1) 1)
  --> h2 : a (u + 1) 0 - a (u + 1) 1 = w * (b u 0 + b u 1)
  --> ⊢ Rel a b m (fun k => L k + if k = i then 4 else if k = j then 2 else 0) (upd M i j w)
  set L' := fun k => L k + if k = i then 4 else if k = j then 2 else 0 with hL
  --> ⊢ Rel a b m L' (upd M i j w)
  obtain ⟨A, hA⟩ : ∃ A, A = dual a b (L j) + zz a b (L' j) := ⟨_, rfl⟩
  obtain ⟨B, hB⟩ : ∃ B, B = dual a b (L i) - zz a b (L' i) := ⟨_, rfl⟩
  have e (k) : zz a b (L k) = zz a b (L' k) + (if k = i then w * A else 0) - (if k = j then w * B else 0) ∧
      dual a b (L' k) = dual a b (L k) + w * A * (if k = i then 1 else 0) + w * B * (if k = j then 1 else 0) := by
    subst hA hB; clear * - h1 h2 ij ei ej
    --> ⊢ (zz a b (L k) = (zz a b (L' k) + if k = i then w * (dual a b (L j) + zz a b (L' j)) else 0) - if k = j then w * (dual a b (L i) - zz a b (L' i)) else 0) ∧ dual a b (L' k) = (dual a b (L k) + w * (dual a b (L j) + zz a b (L' j)) * if k = i then 1 else 0) + w * (dual a b (L i) - zz a b (L' i)) * if k = j then 1 else 0
    by_cases ki : k = i
    --> ki : k = i
    · rcases ei with ei | ei <;> rcases ej with ej | ej <;>
        simp [L', ki, ij, ij.symm, ei, ej, zz, dual, Nat.mul_add_div, add_assoc, pm] <;> constructor <;> linarith
    --> ki : ¬k = i
    by_cases kj : k = j
    --> kj : k = j
    · rcases ei with ei | ei <;> rcases ej with ej | ej <;>
        simp [L', kj, ij, ij.symm, ei, ej, zz, dual, Nat.mul_add_div, add_assoc, pm] <;> constructor <;> linarith
    --> kj : ¬k = j
    simp [L', ki, kj]
  clear_value L'; clear hL ei ej h1 h2 hu
  have s (k) (hk : k < m) : ∑ l ∈ range m, M k l * zz a b (L' l) = dual a b (L k) + M i k * (w * A) - M j k * (w * B) := by
    simp [R k hk, fun k => (e k).1, mul_add, mul_sub, sum_add_distrib, hi, hj, hM k i, hM k j]; /-> ⊢ … = ∑ x ∈ range m, M k x * zz a b (L' x) + -(M i k * (w * A)) + M j k * (w * B) + M i k * (w * A) - M j k * (w * B) -/ ring
  have z (k) : M k k = 0 := by linarith [hM k k]
  have u : ∑ l ∈ range m, (M i l - if l = i then 1 else 0) * zz a b (L' l) = (1 + w * M i j) * B := by
    simp [sub_mul, hi, s i hi, z, hM j i]; /-> ⊢ dual a b (L i) + M i j * (w * B) - zz a b (L' i) = (1 + w * M i j) * B -/ linarith
  have v : ∑ l ∈ range m, (M j l + if l = j then 1 else 0) * zz a b (L' l) = (1 + w * M i j) * A := by
    simp [add_mul, sum_add_distrib, hj, s j hj, z]; /-> ⊢ dual a b (L j) + M i j * (w * A) + zz a b (L' j) = A + w * M i j * A -/ linarith
  intro k hk
  --> k : ℕ;  hk : k < m  ⊢ dual a b (L' k) = ∑ l ∈ range m, upd M i j w k l * zz a b (L' l)
  have r (m g p q u v x : ℝ) : (m + g * (p * u - q * v)) * x = m * x + g * (p * (u * x) - q * (v * x)) := by ring
  simp only [upd, r, sum_add_distrib, ← mul_sum, sum_sub_distrib, s k hk, u, v, (e k).2]
  --> ⊢ ((dual a b (L k) + w * A * if k = i then 1 else 0) + w * B * if k = j then 1 else 0) = dual a b (L k) + M i k * (w * A) - M j k * (w * B) + w / (1 + w * M i j) * ((M j k + if k = j then 1 else 0) * ((1 + w * M i j) * B) - (M i k - if k = i then 1 else 0) * ((1 + w * M i j) * A))
  field

lemma R_anti (q st par sn v k l) : tcheck.R q st par sn v (k + 3) l = -tcheck.R q st par sn v (l + 3) k := by
  rcases lt_trichotomy l k with c | rfl | c
  --> c : l < k
  · rw [tcheck.R]; simp [c]
  --> ⊢ tcheck.R q st par sn v (l + 3) l = -tcheck.R q st par sn v (l + 3) l
  · rw [tcheck.R]; simp
  --> c : k < l
  · rw [tcheck.R.eq_def _ _ _ _ _ (l + 3)]; simp [c]

lemma R_eq {q st par sn v} {P : ℕ → ℕ → ℝ} (h : st v = 0 ∧ P = (fun k l => (wire (sl q k) (sl q l) : ℝ) - wire (sl q l) (sl q k)) ∨
    ∃ s, st v = s + 1 ∧ par v < v ∧ P = upd (fun k => tcheck.R q st par sn (par v) (k + 3)) (si (q + s)) (sj (q + s)) (th * pm (sn v)))
    (k l) : tcheck.R q st par sn v (k + 3) l = ff (sf (q + st v) k) * ff (sf (q + st v) l) * P k l := by
  have p (k l) : P k l = -P l k := by
    obtain ⟨-, rfl⟩ | ⟨s, -, -, rfl⟩ := h
    --> ⊢ (fun k l => ↑(wire (sl q k) (sl q l)) - ↑(wire (sl q l) (sl q k))) k l = -(fun k l => ↑(wire (sl q k) (sl q l)) - ↑(wire (sl q l) (sl q k))) l k
    · ring
    --> s : ℕ
    --> ⊢ upd (fun k => tcheck.R q st par sn (par v) (k + 3)) (si (q + s)) (sj (q + s)) (th * pm (sn v)) k l = -upd (fun k => tcheck.R q st par sn (par v) (k + 3)) (si (q + s)) (sj (q + s)) (th * pm (sn v)) l k
    · simp only [upd, R_anti _ _ _ _ _ k l]; ring
  have f (a b) (x : ℝ) : (if a = 0 ∧ b = 0 then x else fac a b * x) = ff a * ff b * x := by
    split_ifs with h
    --> h : a = 0 ∧ b = 0  ⊢ x = ff a * ff b * x
    · simp [h, ff]
    --> h : ¬(a = 0 ∧ b = 0)  ⊢ fac a b * x = ff a * ff b * x
    · simp only [fac, ff, nth_eq, tb_def]
  suffices ∀ k l, k < l → tcheck.R q st par sn v (k + 3) l = ff (sf (q + st v) k) * ff (sf (q + st v) l) * P k l by
    --> this : ∀ (k l : ℕ), k < l → tcheck.R q st par sn v (k + 3) l = ff (sf (q + st v) k) * ff (sf (q + st v) l) * P k l
    rcases lt_trichotomy l k with c | rfl | c
    --> c : l < k
    · rw [R_anti, this _ _ c, p]; /-> ⊢ -(ff (sf (q + st v) l) * ff (sf (q + st v) k) * -P k l) = ff (sf (q + st v) k) * ff (sf (q + st v) l) * P k l -/ ring
    --> ⊢ tcheck.R q st par sn v (l + 3) l = ff (sf (q + st v) l) * ff (sf (q + st v) l) * P l l
    · rw [show P l l = 0 by linarith [p l l]]; /-> ⊢ tcheck.R q st par sn v (l + 3) l = ff (sf (q + st v) l) * ff (sf (q + st v) l) * 0 -/ linarith [R_anti q st par sn v l l]
    --> c : k < l
    · exact this _ _ c
  intro k l c
  --> c : k < l
  rw [tcheck.R]; simp only [f]; clear p f
  obtain ⟨h, rfl⟩ | ⟨s, h, h', rfl⟩ := h
  --> h : st v = 0  ⊢ (long)
  · simp [c.not_gt, c.ne', h]
  --> s : ℕ;  h : st v = s + 1;  h' : par v < v  ⊢ (long)
  · simp [c.not_gt, c.ne', h, h', tcheck.R.eq_def _ _ _ _ v 2, tcheck.R.eq_def _ _ _ _ v 1, tcheck.R.eq_def _ _ _ _ v 0, upd]
    left; split_ifs <;> ring

def Exact (lo n : ℕ) (J : Finset ℕ) (ty o : ℕ) (B : ℕ → ℝ) (e : ℝ) : Prop := ∃ M : ℕ → ℕ → ℝ,
  (∀ k l, M k l = -M l k) ∧ (∀ a b, Sol lo n J a b → Rel a b (hdr ty 3) (8 * o + leg ty ·) M) ∧
  ∀ k < hdr ty 3, ∀ l < k, |M k l - B (tri k l)| ≤ e

lemma tiles_spec {n} (h : tiles n = 0) : ∀ ty < n, ∀ c < 2 ^ hdr ty 2, tcheck ty (hdr ty 2) c = 0 := by
  induction n with
  --> h : tiles 0 = 0  ⊢ ∀ ty < 0, ∀ c < 2 ^ hdr ty 2, tcheck ty (hdr ty 2) c = 0
  | zero => simp
  | succ n ih =>
    --> ih : tiles n = 0 → ∀ ty < n, ∀ c < 2 ^ hdr ty 2, tcheck ty (hdr ty 2) c = 0;  h : tiles (n + 1) = 0
    --> ⊢ ∀ ty < n + 1, ∀ c < 2 ^ hdr ty 2, tcheck ty (hdr ty 2) c = 0
    rw [tiles, if_neg (by simp)] at h
    --> h : (if ∀ c < pw (hdr (n + 1 - 1) 2), tcheck (n + 1 - 1) (hdr (n + 1 - 1) 2) c = 0 then tiles (n + 1 - 1) else 1) = 0
    obtain ⟨c, b⟩ := (ite_eq_iff.1 h).resolve_right (by simp)
    --> c : ∀ c < pw (hdr (n + 1 - 1) 2), tcheck (n + 1 - 1) (hdr (n + 1 - 1) 2) c = 0
    --> b : tiles (n + 1 - 1) = 0
    exact Nat.forall_lt_succ_right.2 ⟨ih b, c⟩

theorem tile_spec (F : Facts) (S : Shape lo n) (hJ : J ⊆ Free) {ty o x} (ht : ty < NT) (hb : tbad lo n ty o = 0)
    (hx : x < 2 ^ hdr ty 4) (bits : ∀ j < hdr ty 4, x.testBit j ↔ 2 * (o + site ty j) ∈ J) :
    Exact lo n J ty o (fun i => tile (hdr ty 11 + x * hdr ty 12 + i) / 2 ^ 57 - 4) (hdr ty 13 / 2 ^ 57) := by
  have h := tiles_spec F.2.2.2.2.1 ty ht _ (Nat.mod_lt x (Nat.two_pow_pos _))
  --> h : tcheck ty (hdr ty 2) (x % 2 ^ hdr ty 2) = 0
  generalize hdr ty 2 = z at h
  --> z : ℕ;  h : tcheck ty z (x % 2 ^ z) = 0
  have ex : x % 2 ^ z + pw z * (x / 2 ^ z) = x := Nat.mod_add_div ..
  unfold tcheck at h
  extract_lets q m first node stage par bit sign e leaf edge at h
  --> q m : ℕ;  first : ℕ → ℕ;  node : ℕ → ℕ → ℕ;  stage par : ℕ → ℕ;  bit : ℕ → ℕ → ℕ;  sign : ℕ → ℕ
  --> e : ℝ;  leaf : ℕ → ℕ → ℕ;  edge : ℕ → ℕ → ℕ → ℕ → ℕ
  --> h : (if (∀ v < first (hdr ty 1 + 1), stage v = 0 ∨ |nth * tcheck.R q stage par sign (par v) (si (q + (stage v - 1)) + 3) (sj (q + (stage v - 1)))| < 1) ∧ ∀ h < pw (hdr ty 4 - z), stage (node 0 h) = 0 ∧ (∀ s < hdr ty 1, edge s h (node s h) (node (s + 1) h) = 0) ∧ leaf (node (hdr ty 1) h) (hdr ty 11 + (x % 2 ^ z + pw z * h) * hdr ty 12) = 0 then 0 else 1) = 0
  let R := tcheck.R q stage par sign
  obtain ⟨piv, h⟩ := ite01.1 h
  --> piv : ∀ v < first (hdr ty 1 + 1), stage v = 0 ∨ |nth * tcheck.R q stage par sign (par v) (si (q + (stage v - 1)) + 3) (sj (q + (stage v - 1)))| < 1
  --> h : ∀ h < pw (hdr ty 4 - z), stage (node 0 h) = 0 ∧ (∀ s < hdr ty 1, edge s h (node s h) (node (s + 1) h) = 0) ∧ leaf (node (hdr ty 1) h) (hdr ty 11 + (x % 2 ^ z + pw z * h) * hdr ty 12) = 0
  obtain ⟨h0, h1, h2⟩ := h (x / 2 ^ z) (Nat.div_lt_of_lt_mul (hx.trans_le (by
    --> ⊢ 2 ^ hdr ty 4 ≤ 2 ^ z * pw (hdr ty 4 - z)
    rw [pw, ← pow_add]; /-> ⊢ 2 ^ hdr ty 4 ≤ 2 ^ (z + (hdr ty 4 - z)) -/ exact Nat.pow_le_pow_right two_pos le_add_tsub)))
  --> h0 : stage (node 0 (x / 2 ^ z)) = 0
  --> h1 : ∀ s < hdr ty 1, edge s (x / 2 ^ z) (node s (x / 2 ^ z)) (node (s + 1) (x / 2 ^ z)) = 0
  --> h2 : leaf (node (hdr ty 1) (x / 2 ^ z)) (hdr ty 11 + (x % 2 ^ z + pw z * (x / 2 ^ z)) * hdr ty 12) = 0
  simp only [leaf, edge, ite01, ex] at h1 h2
  --> h1 : ∀ s < hdr ty 1, stage (node (s + 1) (x / 2 ^ z)) = s + 1 ∧ par (node (s + 1) (x / 2 ^ z)) = node s (x / 2 ^ z) ∧ node s (x / 2 ^ z) < node (s + 1) (x / 2 ^ z) ∧ sign (node (s + 1) (x / 2 ^ z)) = bit s (x / 2 ^ z) ∧ node (s + 1) (x / 2 ^ z) < first (hdr ty 1 + 1)
  --> h2 : ∀ k < m, ∀ l < k, |tcheck.R q stage par sign (node (hdr ty 1) (x / 2 ^ z)) (k + 3) l * 144115188075855872.0 + 576460752303423488.0 - ↑(tile (hdr ty 11 + x * hdr ty 12 + tri k l))| ≤ e
  refine ⟨fun k => R (node (hdr ty 1) (x / 2 ^ z)) (k + 3), R_anti _ _ _ _ _, fun a b H => ?_, fun k hk l hl => ?_⟩
  swap
  --> k : ℕ;  hk : k < hdr ty 3;  l : ℕ;  hl : l < k
  --> ⊢ |(fun k => R (node (hdr ty 1) (x / 2 ^ z)) (k + 3)) k l - … (tri k l)| ≤ ↑(hdr ty 13) / 2 ^ 57
  · have := abs_le.1 (h2 k hk l hl); rw [abs_le]; constructor <;> linarith only [this]
  --> a b : ℕ → ℕ → ℝ;  H : Sol lo n J a b
  --> ⊢ Rel a b (hdr ty 3) (fun x => 8 * o + leg ty x) fun k => R (node (hdr ty 1) (x / 2 ^ z)) (k + 3)
  simp only [tbad, ite01, ite10] at hb
  suffices ∀ s ≤ hdr ty 1, Rel a b m (8 * o + sl (q + (s + 1)) ·) fun k => R (node s (x / 2 ^ z)) (k + 3) from fun k hk => by
    --> this : ∀ s ≤ hdr ty 1, Rel a b m (fun x => 8 * o + sl (q + (s + 1)) x) fun k => R (node s (x / 2 ^ z)) (k + 3)
    --> k : ℕ;  hk : k < hdr ty 3
    --> ⊢ dual a b ((fun x => 8 * o + leg ty x) k) = ∑ l ∈ range (hdr ty 3), (fun k => …) k l * zz a b ((fun x => 8 * o + leg ty x) l)
    simp only [← (hb.1 k hk).2.2]; /-> ⊢ dual a b (8 * o + sl (hdr ty 0 + (hdr ty 1 + 1)) k) = ∑ x_1 ∈ range (hdr ty 3), R (node (hdr ty 1) (x / 2 ^ z)) (k + 3) x_1 * zz a b (8 * o + leg ty x_1) -/ exact (this _ le_rfl k hk).trans (sum_eq fun l hl => by rw [← (hb.1 l hl).2.2])
  intro s hs
  --> s : ℕ;  hs : s ≤ hdr ty 1
  induction s with
  | zero =>
    --> hs : 0 ≤ hdr ty 1
    --> ⊢ Rel a b m (fun x => 8 * o + sl (q + (0 + 1)) x) fun k => R (node 0 (x / 2 ^ z)) (k + 3)
    refine Rel.move S H (fun k hk => ?_) (fun k hk => (hb.1 k hk).2.1) fun k l => (R_eq (.inl ⟨h0, rfl⟩) k l).trans (by rw [h0]; /-> k l : ℕ  ⊢ ff (sf (q + 0) k) * ff (sf (q + 0) l) * (↑(wire (sl q k) (sl q l)) - ↑(wire (sl q l) (sl q k))) = ff (sf (hdr ty 0) k) * ff (sf (hdr ty 0) l) * ?m.474 k l -/ rfl)
    --> k : ℕ;  hk : k < m
    --> ⊢ dual a b (8 * o + sl (hdr ty 0 + 0) k) = ∑ l ∈ range m, (↑(wire (sl q k) (sl q l)) - ↑(wire (sl q l) (sl q k))) * zz a b (8 * o + sl (hdr ty 0 + 0) l)
    have c := (hb.1 k hk).1
    rw [sum_eq (g := fun l => (wire (sl q k) (sl q l) + wire (sl q l) (sl q k) : ℕ) * dual a b (8 * o + sl q k)),
      ← sum_mul, ← Nat.cast_sum]
    --> ⊢ … = ↑(∑ x ∈ range m, (wire (sl q k) (sl q x) + wire (sl q x) (sl q k))) * dual a b (8 * o + sl q k)
    · rcases c with c | ⟨c, d, t⟩ <;> rw [c]
      --> c : ∑ l ∈ range (hdr ty 3), (wire (sl (hdr ty 0) k) (sl (hdr ty 0) l) + wire (sl (hdr ty 0) l) (sl (hdr ty 0) k)) = 1
      --> ⊢ dual a b (8 * o + sl (hdr ty 0 + 0) k) = ↑1 * dual a b (8 * o + sl q k)
      · simp [q]
      --> c : ∑ l ∈ range (hdr ty 3), (wire (sl (hdr ty 0) k) (sl (hdr ty 0) l) + wire (sl (hdr ty 0) l) (sl (hdr ty 0) k)) = 0
      --> d : (8 * o + sl (hdr ty 0 + 0) k) % 8 = 0
      --> t : 0 < (8 * o + sl (hdr ty 0 + 0) k) / 8 ∧ (8 * o + sl (hdr ty 0 + 0) k) / 8 < 63 ∨ 193 < (8 * o + sl (hdr ty 0 + 0) k) / 8 ∧ (8 * o + sl (hdr ty 0 + 0) k) / 8 < 256
      --> ⊢ dual a b (8 * o + sl (hdr ty 0 + 0) k) = ↑0 * dual a b (8 * o + sl q k)
      · simp only [dual, d]; /-> ⊢ pm (0 % 2) * a ((8 * o + sl (hdr ty 0 + 0) k) / 8) (0 / 2 % 2) - b ((8 * o + sl (hdr ty 0 + 0) k) / 8) (0 / 4) = ↑0 * (pm ((8 * o + sl q k) % 8 % 2) * a ((8 * o + sl q k) / 8) ((8 * o + sl q k) % 8 / 2 % 2) - b ((8 * o + sl q k) / 8) ((8 * o + sl q k) % 8 / 4)) -/ simpa [pm, sub_eq_zero] using H.top _ t
    --> ⊢ ∀ i < m, (↑(wire (sl q k) (sl q i)) - ↑(wire (sl q i) (sl q k))) * zz a b (8 * o + sl (hdr ty 0 + 0) i) = ↑(wire (sl q k) (sl q i) + wire (sl q i) (sl q k)) * dual a b (8 * o + sl q k)
    intro l _; simp only [wire, q, add_zero]; generalize sl _ k = e, sl _ l = f; clear * -
    --> e f : ℕ
    --> ⊢ (↑(if e % 2 = 0 ∧ f = e + 1 then 1 else 0) - ↑(if f % 2 = 0 ∧ e = f + 1 then 1 else 0)) * zz a b (8 * o + f) = ↑((if e % 2 = 0 ∧ f = e + 1 then 1 else 0) + if f % 2 = 0 ∧ e = f + 1 then 1 else 0) * dual a b (8 * o + e)
    split_ifs with c d d
    --> c : e % 2 = 0 ∧ f = e + 1;  d : f % 2 = 0 ∧ e = f + 1
    --> ⊢ (↑1 - ↑1) * zz a b (8 * o + f) = ↑(1 + 1) * dual a b (8 * o + e)
    · omega
    --> c : e % 2 = 0 ∧ f = e + 1;  d : ¬(f % 2 = 0 ∧ e = f + 1)
    --> ⊢ (↑1 - ↑0) * zz a b (8 * o + f) = ↑(1 + 0) * dual a b (8 * o + e)
    · simp [c.2, (dual_pair (e := 8 * o + e) (by omega)).1, add_assoc]
    --> c : ¬(e % 2 = 0 ∧ f = e + 1);  d : f % 2 = 0 ∧ e = f + 1
    --> ⊢ (↑0 - ↑1) * zz a b (8 * o + f) = ↑(0 + 1) * dual a b (8 * o + e)
    · simp [d.2, (dual_pair (e := 8 * o + f) (by omega)).2, ← add_assoc]
    --> c : ¬(e % 2 = 0 ∧ f = e + 1);  d : ¬(f % 2 = 0 ∧ e = f + 1)
    --> ⊢ (↑0 - ↑0) * zz a b (8 * o + f) = ↑(0 + 0) * dual a b (8 * o + e)
    · simp
  | succ s ih =>
    --> ih : s ≤ hdr ty 1 → Rel a b m (fun x => 8 * o + sl (q + (s + 1)) x) fun k => R (node s (x / 2 ^ z)) (k + 3)
    --> hs : s + 1 ≤ hdr ty 1
    --> ⊢ Rel a b m (fun x => 8 * o + sl (q + (s + 1 + 1)) x) fun k => R (node (s + 1) (x / 2 ^ z)) (k + 3)
    obtain ⟨a1, a2, a3, a4, a5⟩ := h1 s hs
    --> a1 : stage (node (s + 1) (x / 2 ^ z)) = s + 1
    --> a2 : par (node (s + 1) (x / 2 ^ z)) = node s (x / 2 ^ z)
    --> a3 : node s (x / 2 ^ z) < node (s + 1) (x / 2 ^ z)
    --> a4 : sign (node (s + 1) (x / 2 ^ z)) = bit s (x / 2 ^ z)
    --> a5 : node (s + 1) (x / 2 ^ z) < first (hdr ty 1 + 1)
    obtain ⟨b1, b2, b3, b4⟩ := hb.2 s hs
    --> b1 : si (hdr ty 0 + s) < hdr ty 3;  b2 : sj (hdr ty 0 + s) < hdr ty 3
    --> b3 : bond lo n ty o (8 * o + sl (hdr ty 0 + (s + 1)) (si (hdr ty 0 + s))) (8 * o + sl (hdr ty 0 + (s + 1)) (sj (hdr ty 0 + s))) (stg (hdr ty 0 + s) 2) = 1
    --> b4 : ∀ k < hdr ty 3, move lo n (8 * o + sl (hdr ty 0 + (s + 1)) k + if k = si (hdr ty 0 + s) then 4 else if k = sj (hdr ty 0 + s) then 2 else 0) (8 * o + sl (hdr ty 0 + (s + 2)) k) (sf (hdr ty 0 + (s + 1)) k) = 1
    obtain ⟨c1, c2, c3, c4⟩ := ite10.1 b3
    --> c1 : hasb lo n ((8 * o + sl (hdr ty 0 + (s + 1)) (si (hdr ty 0 + s))) / 8) = 1
    --> c2 : 8 * o + sl (hdr ty 0 + (s + 1)) (si (hdr ty 0 + s)) = 8 * ((8 * o + sl (hdr ty 0 + (s + 1)) (si (hdr ty 0 + s))) / 8) ∨ 8 * o + sl (hdr ty 0 + (s + 1)) (si (hdr ty 0 + s)) = 8 * ((8 * o + sl (hdr ty 0 + (s + 1)) (si (hdr ty 0 + s))) / 8) + 2
    --> c3 : 8 * o + sl (hdr ty 0 + (s + 1)) (sj (hdr ty 0 + s)) = 8 * ((8 * o + sl (hdr ty 0 + (s + 1)) (si (hdr ty 0 + s))) / 8 + 1) ∨ 8 * o + sl (hdr ty 0 + (s + 1)) (sj (hdr ty 0 + s)) = 8 * ((8 * o + sl (hdr ty 0 + (s + 1)) (si (hdr ty 0 + s))) / 8 + 1) + 4
    --> c4 : if stg (hdr ty 0 + s) 2 < hdr ty 4 then o + site ty (stg (hdr ty 0 + s) 2) = (8 * o + sl (hdr ty 0 + (s + 1)) (si (hdr ty 0 + s))) / 8 else isfree ((8 * o + sl (hdr ty 0 + (s + 1)) (si (hdr ty 0 + s))) / 8) ≠ 1
    have p := (piv _ a5).resolve_left (by rw [a1]; /-> ⊢ ¬s + 1 = 0 -/ simp)
    --> p : |nth * tcheck.R q stage par sign (par (node (s + 1) (x / 2 ^ z))) (si (q + (stage (node (s + 1) (x / 2 ^ z)) - 1)) + 3) (sj (q + (stage (node (s + 1) (x / 2 ^ z)) - 1)))| < 1
    rw [a1, a2, nth_eq] at p
    --> p : |th * tcheck.R q stage par sign (node s (x / 2 ^ z)) (si (q + (s + 1 - 1)) + 3) (sj (q + (s + 1 - 1)))| < 1
    refine ((ih (Nat.le_of_lt hs)).bond S H (R_anti _ _ _ _ _) b1 b2 (hasb_eq.1 c1) c2 c3 p).move S H b4 fun k l =>
      (R_eq (.inr ⟨s, a1, a2.trans_lt a3, rfl⟩) k l).trans ?_
    --> k l : ℕ  ⊢ (long)
    rw [a1, a2, a4, cp]; congr 3
    --> ⊢ pm (bit s (x / 2 ^ z)) = sg J (2 * ((8 * o + sl (hdr ty 0 + (s + 1)) (si (hdr ty 0 + s))) / 8))
    simp only [bit, ex]
    --> ⊢ pm (x / pw (stg (q + s) 2) % 2) = sg J (2 * ((8 * o + sl (hdr ty 0 + (s + 1)) (si (hdr ty 0 + s))) / 8))
    generalize (8 * o + _) / 8 = u at c4
    --> u : ℕ
    --> c4 : if stg (hdr ty 0 + s) 2 < hdr ty 4 then o + site ty (stg (hdr ty 0 + s) 2) = u else isfree u ≠ 1
    --> ⊢ pm (x / pw (stg (q + s) 2) % 2) = sg J (2 * u)
    suffices 2 * u ∈ J ↔ x.testBit (stg (q + s) 2) by
      --> this : 2 * u ∈ J ↔ x.testBit (stg (q + s) 2) = true
      simp only [sg, this, pm, pw, Nat.testBit_eq_decide_div_mod_eq, decide_eq_true_eq, ← Nat.mod_two_ne_one, ite_not]
    split_ifs at c4 with c
    --> c : stg (hdr ty 0 + s) 2 < hdr ty 4;  c4 : o + site ty (stg (hdr ty 0 + s) 2) = u
    · rw [bits _ c, c4]
    --> c : ¬stg (hdr ty 0 + s) 2 < hdr ty 4;  c4 : isfree u ≠ 1
    · rw [Nat.testBit_lt_two_pow (hx.trans_le (Nat.pow_le_pow_right two_pos (not_lt.1 c)))]
      --> ⊢ 2 * u ∈ J ↔ false = true
      simpa using fun h => c4 (isfree_eq.2 (hJ h))

end
end EA

end

section -- EA.Arith

/-! Fixed-point arithmetic, the evaluation of `h2`, and its bound over an ellipsoid. -/
open Finset Numerics
namespace EA

def dummies : Lean.Expr → Lean.Expr → Lean.Expr
  | .forallE n _ b _, e => if n.toString.startsWith "D" then dummies b (.app e (.const ``Numerics.Z [])) else e
  | _, e => e
/-- A function of the numerics, applied to its unused arguments. -/
elab:max "Z% " n:ident : term => do
  let n := `Numerics ++ n.getId.eraseMacroScopes
  return dummies (← Lean.getConstInfo n).type (.const n [])
macro:max "G% " f:ident : term => do (List.range 116).foldlM (fun t _ => `($t Z)) (← `($f 0 1))

noncomputable section

seal Nat.sub Nat.mul

def rv (x : ℕ) : ℝ := x / 2 ^ 57 - 4

lemma rv_le {x} : |rv x| ≤ 4 ↔ x ≤ 2 ^ 60 := by
  rw [abs_le, rv]; rify
  --> ⊢ -4 ≤ ↑x / 2 ^ 57 - 4 ∧ ↑x / 2 ^ 57 - 4 ≤ 4 ↔ ↑x ≤ 2 ^ 60
  exact ⟨fun h => by linarith, fun h => ⟨by linarith [x.cast_nonneg (α := ℝ)], by linarith⟩⟩

lemma cast_tsub (a b : ℕ) : ((a - b : ℕ) : ℝ) = max ((a : ℝ) - b) 0 := by
  rcases le_total a b with h | h <;> simp [h]
lemma cast_div_gt (a b : ℕ) : (a : ℝ) / b < (a / b : ℕ) + 1 := by
  rw [← Nat.floor_div_eq_div (K := ℝ)]; exact Nat.lt_floor_add_one _

lemma mulf_spec {x y} (hx : x ≤ 2 ^ 60) (hy : y ≤ 2 ^ 60) :
    mulf x y ≤ (rv x * rv y + 16) * 2 ^ 57 ∧ (rv x * rv y + 16) * 2 ^ 57 ≤ mulf x y + 1 := by
  have a : 2 ^ 59 * (x + y) ≤ x * y + 2 ^ 119 := by nlinarith
  have b : x * y = 2 ^ 60 * (x / 2 ^ 30 * (y / 2 ^ 30)) + 2 ^ 30 * (x / 2 ^ 30 * (y % 2 ^ 30) +
      x % 2 ^ 30 * (y / 2 ^ 30)) + x % 2 ^ 30 * (y % 2 ^ 30) := by
    conv_lhs => rw [← Nat.div_add_mod x (2 ^ 30), ← Nat.div_add_mod y (2 ^ 30)]
    --> ⊢ (2 ^ 30 * (x / 2 ^ 30) + x % 2 ^ 30) * (2 ^ 30 * (y / 2 ^ 30) + y % 2 ^ 30) = …
    ring
  have : 2 ^ 57 * mulf x y + 2 ^ 59 * (x + y) ≤ x * y + 2 ^ 119 ∧
      x * y + 2 ^ 119 ≤ 2 ^ 57 * (mulf x y + 1) + 2 ^ 59 * (x + y) := by
    simp only [mulf, Nat.reducePow] at *; clear hx hy
    --> a : 576460752303423488 * (x + y) ≤ x * y + 664613997892457936451903530140172288
    --> b : x * y = 1152921504606846976 * (x / 1073741824 * (y / 1073741824)) + 1073741824 * (x / 1073741824 * (y % 1073741824) + x % 1073741824 * (y / 1073741824)) + x % 1073741824 * (y % 1073741824)
    --> ⊢ (long)
    generalize x / 1073741824 = p, y / 1073741824 = q, x % 1073741824 = r, y % 1073741824 = s at *
    --> p q r s : ℕ;  b : x * y = 1152921504606846976 * (p * q) + 1073741824 * (p * s + r * q) + r * s
    --> ⊢ 144115188075855872 * (p * q * 8 + (p * s + r * q + r * s / 1073741824) / 134217728 + 4611686018427387904 - (x + y) * 4) + 576460752303423488 * (x + y) ≤ x * y + 664613997892457936451903530140172288 ∧ x * y + 664613997892457936451903530140172288 ≤ 144115188075855872 * (p * q * 8 + (p * s + r * q + r * s / 1073741824) / 134217728 + 4611686018427387904 - (x + y) * 4 + 1) + 576460752303423488 * (x + y)
    generalize x * y = z, p * q = i, p * s + r * q = j, r * s = k at *
    --> z i j k : ℕ;  a : 576460752303423488 * (x + y) ≤ z + 664613997892457936451903530140172288
    --> b : z = 1152921504606846976 * i + 1073741824 * j + k
    --> ⊢ 144115188075855872 * (i * 8 + (j + k / 1073741824) / 134217728 + 4611686018427387904 - (x + y) * 4) + 576460752303423488 * (x + y) ≤ z + … ∧ z + … ≤ 144115188075855872 * (i * 8 + (j + k / 1073741824) / 134217728 + 4611686018427387904 - (x + y) * 4 + 1) + 576460752303423488 * (x + y)
    lia
  rify at this; unfold rv; /-> this : 2 ^ 57 * ↑(mulf x y) + 2 ^ 59 * (↑x + ↑y) ≤ ↑x * ↑y + 2 ^ 119 ∧ ↑x * ↑y + 2 ^ 119 ≤ 2 ^ 57 * (↑(mulf x y) + 1) + 2 ^ 59 * (↑x + ↑y)  ⊢ ↑(mulf x y) ≤ ((↑x / 2 ^ 57 - 4) * (↑y / 2 ^ 57 - 4) + 16) * 2 ^ 57 ∧ ((↑x / 2 ^ 57 - 4) * (↑y / 2 ^ 57 - 4) + 16) * 2 ^ 57 ≤ ↑(mulf x y) + 1 -/ constructor <;> linarith

lemma mu_spec {x y} (hx : |rv x| ≤ 2) (hy : |rv y| ≤ 2) : |rv (mu x y) - rv x * rv y| ≤ 1 / 2 ^ 57 := by
  have a := @mulf_spec x y (rv_le.1 (by linarith)) (rv_le.1 (by linarith))
  --> a : ↑(mulf x y) ≤ (rv x * rv y + 16) * 2 ^ 57 ∧ (rv x * rv y + 16) * 2 ^ 57 ≤ ↑(mulf x y) + 1
  have b : |rv x * rv y| ≤ 2 * 2 := by grw [abs_mul, hx, hy]
  rw [abs_le] at b ⊢
  --> b : -(2 * 2) ≤ rv x * rv y ∧ rv x * rv y ≤ 2 * 2
  --> ⊢ -(1 / 2 ^ 57) ≤ rv (mu x y) - rv x * rv y ∧ rv (mu x y) - rv x * rv y ≤ 1 / 2 ^ 57
  delta mu; rw [rv, cast_tsub, max_def]; push_cast; /-> ⊢ -(1 / 2 ^ 57) ≤ (if ↑(mulf x y) - 1729382256910270464 ≤ 0 then 0 else ↑(mulf x y) - 1729382256910270464) / 2 ^ 57 - 4 - rv x * rv y ∧ (if ↑(mulf x y) - 1729382256910270464 ≤ 0 then 0 else ↑(mulf x y) - 1729382256910270464) / 2 ^ 57 - 4 - rv x * rv y ≤ 1 / 2 ^ 57 -/ split_ifs <;> constructor <;> linarith

lemma mu_near {x y a b k} (ha : |a| ≤ 1) (hb : |b| ≤ 1.05) (hx : |rv x - a| ≤ k / 2 ^ 57)
    (hy : |rv y - b| ≤ k / 2 ^ 57) (l : ℝ) (h : 0 ≤ k ∧ k ≤ 9999 ∧ 2.1 * k + 1 ≤ l := by norm_num) :
    |rv (mu x y) - a * b| ≤ l / 2 ^ 57 := by
  have x1 : |rv x| ≤ 1.05 := by linarith [abs_sub_abs_le_abs_sub (rv x) a]
  grw [abs_sub_le _ (rv x * rv y), mu_spec (by linarith) (by linarith [abs_sub_abs_le_abs_sub (rv y) b]),
    show rv x * rv y - a * b = rv x * (rv y - b) + b * (rv x - a) by ring, abs_add_le, abs_mul, abs_mul, x1, hb, hx, hy]
  --> ⊢ 1 / 2 ^ 57 + (1.05 * (k / 2 ^ 57) + 1.05 * (k / 2 ^ 57)) ≤ l / 2 ^ 57
  linarith

lemma rv_neg {x} (h : x ≤ 2 ^ 60) : rv (1152921504606846976 - x) = -rv x := by
  rw [rv, rv, Nat.cast_sub (by omega)]; /-> ⊢ (↑1152921504606846976 - ↑x) / 2 ^ 57 - 4 = -(↑x / 2 ^ 57 - 4) -/ ring
lemma rv_sgn (s) {x} (h : x ≤ 2 ^ 60) : rv (sgn s x) = pm s * rv x := by
  unfold sgn pm; /-> ⊢ rv (if s = 0 then x else 1152921504606846976 - x) = (if s = 0 then 1 else -1) * rv x -/ split_ifs <;> simp [rv_neg h]
@[simp] lemma abs_pm (s) : |pm s| = 1 := by unfold pm; split_ifs <;> simp

def Near (x : ℕ) (a : ℝ) : Prop := |a| ≤ 0.8 ∧ |rv x - a| ≤ 4 / 2 ^ 57
lemma Near.sgn {x a} (h : Near x a) (s) : Near (sgn s x) (pm s * a) := by
  rw [Near, rv_sgn s (rv_le.1 (by linarith [h.1, h.2, abs_sub_abs_le_abs_sub (rv x) a]))]
  --> ⊢ |pm s * a| ≤ 0.8 ∧ |pm s * rv x - pm s * a| ≤ 4 / 2 ^ 57
  simpa [← mul_sub, Near] using h

lemma hfac_spec {a b u1 u2 u3 u4 u5 p q r} (n0 : Near 599914491809137442 (th ^ 4)) (n1 : Near u1 (th ^ 2 * p)) (n2 : Near u2 (th ^ 1 * r))
    (n3 : Near u3 (th ^ 3 * q)) (n4 : Near u4 (th ^ 3 * r)) (n5 : Near u5 (th ^ 4 * p))
    (h : hfac a b u1 u2 u3 u4 u5 ≠ 0) : |Real.exp (h1 (pm a) (pm b) p q r)| ≤ 1 ∧
    |rv (hfac a b u1 u2 u3 u4 u5) - Real.exp (h1 (pm a) (pm b) p q r)| ≤ 680 / 2 ^ 57 := by
  revert h; unfold hfac; extract_lets D N x y; intro h
  --> D N x y : ℕ
  --> h : (if 594475150812905472 ≤ D ∧ D ≤ 864691128455135232 ∧ y ≤ N + 16 ∧ N ≤ y + 16 then 1297036692682702848 - mu x x else 0) ≠ 0
  --> ⊢ … ∧ |rv (if 594475150812905472 ≤ D ∧ D ≤ 864691128455135232 ∧ y ≤ N + 16 ∧ N ≤ y + 16 then 1297036692682702848 - mu x x else 0) - Real.exp (h1 (pm a) (pm b) p q r)| ≤ 680 / 2 ^ 57
  have c := (ite_ne_right_iff.1 h).1
  --> c : 594475150812905472 ≤ D ∧ D ≤ 864691128455135232 ∧ y ≤ N + 16 ∧ N ≤ y + 16
  rw [if_pos c]; clear h
  --> ⊢ … ∧ |rv (1297036692682702848 - mu x x) - Real.exp (h1 (pm a) (pm b) p q r)| ≤ 680 / 2 ^ 57
  have eD : |rv D - hA (pm a) (pm b) 0 p q r| ≤ 12 / 2 ^ 57 := by
    have := And.intro (n1.sgn a) (And.intro (n2.sgn b) ((n3.sgn a).sgn b))
    --> this : Near (sgn a u1) (pm a * (th ^ 2 * p)) ∧ Near (sgn b u2) (pm b * (th ^ 1 * r)) ∧ Near (sgn b (sgn a u3)) (pm b * (pm a * (th ^ 3 * q)))
    simp only [Near, rv, abs_le, D, cast_tsub, hA] at this ⊢; push_cast
    rw [max_eq_left (by linarith only [this])]; constructor <;> linarith only [this]
  have eN : |rv N - (hA (pm a) (pm b) 1 p q r - hA (pm a) (pm b) 0 p q r)| ≤ 16 / 2 ^ 57 := by
    have := And.intro (And.intro n4 (n0.sgn b)) (And.intro (n3.sgn a) ((n5.sgn a).sgn b))
    --> this : (Near u4 (th ^ 3 * r) ∧ Near (sgn b 599914491809137442) (pm b * th ^ 4)) ∧ Near (sgn a u3) (pm a * (th ^ 3 * q)) ∧ Near (sgn b (sgn a u5)) (pm b * (pm a * (th ^ 4 * p)))
    simp only [Near, rv, abs_le, N, cast_tsub, hA] at this ⊢; push_cast
    rw [max_eq_left (by linarith only [this])]; constructor <;> linarith only [this]
  have x1 : |rv x| ≤ 1 / 2 := by
    have : 7 * 2 ^ 56 ≤ x ∧ x ≤ 9 * 2 ^ 56 := by simp only [x]; generalize Z% wdiv _ _ = z; clear * - z; /-> z : ℕ  ⊢ 7 * 2 ^ 56 ≤ max (min z 648518346341351424) 504403158265495552 ∧ max (min z 648518346341351424) 504403158265495552 ≤ 9 * 2 ^ 56 -/ omega
    clear_value x; rify at this; rw [abs_le, rv]; /-> this : 7 * 2 ^ 56 ≤ ↑x ∧ ↑x ≤ 9 * 2 ^ 56  ⊢ -(1 / 2) ≤ ↑x / 2 ^ 57 - 4 ∧ ↑x / 2 ^ 57 - 4 ≤ 1 / 2 -/ constructor <;> linarith only [this]
  clear_value x N D
  rify at c
  --> c : 594475150812905472 ≤ ↑D ∧ ↑D ≤ 864691128455135232 ∧ ↑y ≤ ↑N + 16 ∧ ↑N ≤ ↑y + 16
  have D1 : 1 / 8 ≤ rv D ∧ rv D ≤ 2 := by unfold rv; /-> ⊢ 1 / 8 ≤ ↑D / 2 ^ 57 - 4 ∧ ↑D / 2 ^ 57 - 4 ≤ 2 -/ constructor <;> linarith only [c]
  have e1 := @mu_spec x D (by linarith) (abs_le.2 ⟨by linarith, D1.2⟩)
  --> e1 : |rv (mu x D) - rv x * rv D| ≤ 1 / 2 ^ 57
  have e2 : |rv (mu x D) - rv N| ≤ 16 / 2 ^ 57 := by rw [abs_le, rv, rv]; /-> ⊢ -(16 / 2 ^ 57) ≤ ↑(mu x D) / 2 ^ 57 - 4 - (↑N / 2 ^ 57 - 4) ∧ ↑(mu x D) / 2 ^ 57 - 4 - (↑N / 2 ^ 57 - 4) ≤ 16 / 2 ^ 57 -/ constructor <;> linarith only [c]
  rw [h1, show hA (pm a) (pm b) (-1) p q r = 2 * hA (pm a) (pm b) 0 p q r - hA (pm a) (pm b) 1 p q r by unfold hA; ring]
  --> ⊢ |Real.exp (Real.log (hA (pm a) (pm b) 1 p q r) + Real.log (2 * hA (pm a) (pm b) 0 p q r - hA (pm a) (pm b) 1 p q r) - 2 * Real.log (hA (pm a) (pm b) 0 p q r))| ≤ 1 ∧ |rv (1297036692682702848 - mu x x) - Real.exp (Real.log (hA (pm a) (pm b) 1 p q r) + Real.log (2 * hA (pm a) (pm b) 0 p q r - hA (pm a) (pm b) 1 p q r) - 2 * Real.log (hA (pm a) (pm b) 0 p q r))| ≤ 680 / 2 ^ 57
  generalize hA (pm a) (pm b) 0 p q r = d, hA (pm a) (pm b) 1 p q r = n at *
  --> d n : ℝ;  eD : |rv D - d| ≤ 12 / 2 ^ 57;  eN : |rv N - (n - d)| ≤ 16 / 2 ^ 57
  --> ⊢ |Real.exp (Real.log n + Real.log (2 * d - n) - 2 * Real.log d)| ≤ 1 ∧ |rv (1297036692682702848 - mu x x) - Real.exp (Real.log n + Real.log (2 * d - n) - 2 * Real.log d)| ≤ 680 / 2 ^ 57
  have e3 : |rv x * (rv D - d)| ≤ 1 / 2 * (12 / 2 ^ 57) := by grw [abs_mul, x1, eD]
  rw [abs_le] at eD eN e1 e2 e3
  --> e1 : -(1 / 2 ^ 57) ≤ rv (mu x D) - rv x * rv D ∧ rv (mu x D) - rv x * rv D ≤ 1 / 2 ^ 57
  --> e2 : -(16 / 2 ^ 57) ≤ rv (mu x D) - rv N ∧ rv (mu x D) - rv N ≤ 16 / 2 ^ 57
  --> eD : -(12 / 2 ^ 57) ≤ rv D - d ∧ rv D - d ≤ 12 / 2 ^ 57
  --> eN : -(16 / 2 ^ 57) ≤ rv N - (n - d) ∧ rv N - (n - d) ≤ 16 / 2 ^ 57
  --> e3 : -(1 / 2 * (12 / 2 ^ 57)) ≤ rv x * (rv D - d) ∧ rv x * (rv D - d) ≤ 1 / 2 * (12 / 2 ^ 57)
  clear c
  have d1 : 0.124 ≤ d := by linarith
  have d0 : 0 < d := by linarith
  obtain ⟨z, rfl⟩ : ∃ z, n = d + z * d := ⟨n / d - 1, by field⟩
  --> ⊢ |Real.exp (Real.log (d + z * d) + Real.log (2 * d - (d + z * d)) - 2 * Real.log d)| ≤ 1 ∧ |rv (1297036692682702848 - mu x x) - Real.exp (Real.log (d + z * d) + Real.log (2 * d - (d + z * d)) - 2 * Real.log d)| ≤ 680 / 2 ^ 57
  have ez : |rv x - z| ≤ 320 / 2 ^ 57 := by
    have : |(rv x - z) * d| ≤ 39 / 2 ^ 57 := abs_le.2 ⟨by linarith, by linarith⟩
    grw [abs_mul, abs_of_pos d0, ← d1] at this; /-> this : |rv x - z| * 0.124 ≤ 39 / 2 ^ 57 -/ linarith
  have z1 : |z| ≤ 0.6 := by linarith [abs_sub_abs_le_abs_sub z (rv x), abs_sub_comm z (rv x)]
  have e4 := abs_le.1 (mu_near (by linarith) (by linarith) ez ez 680)
  --> e4 : -(680 / 2 ^ 57) ≤ rv (mu x x) - z * z ∧ rv (mu x x) - z * z ≤ 680 / 2 ^ 57
  have z2 : z ^ 2 ≤ 0.6 ^ 2 := by grw [← sq_abs, z1]
  clear * - d0 z1 z2 e4
  rw [abs_le] at z1
  --> z1 : -0.6 ≤ z ∧ z ≤ 0.6
  rw [Real.exp_sub, two_mul (Real.log _), Real.exp_add, Real.exp_add, Real.exp_log d0, Real.exp_log (by nlinarith),
    Real.exp_log (by nlinarith), show (d + z * d) * (2 * d - (d + z * d)) / (d * d) = 1 - z ^ 2 by field]
  --> ⊢ |1 - z ^ 2| ≤ 1 ∧ |rv (1297036692682702848 - mu x x) - (1 - z ^ 2)| ≤ 680 / 2 ^ 57
  simp only [rv, cast_tsub, abs_le] at e4 ⊢; push_cast
  --> e4 : -(680 / 2 ^ 57) ≤ ↑(mu x x) / 2 ^ 57 - 4 - z * z ∧ ↑(mu x x) / 2 ^ 57 - 4 - z * z ≤ 680 / 2 ^ 57
  --> ⊢ (-1 ≤ 1 - z ^ 2 ∧ 1 - z ^ 2 ≤ 1) ∧ -(680 / 2 ^ 57) ≤ max (1297036692682702848 - ↑(mu x x)) 0 / 2 ^ 57 - 4 - (1 - z ^ 2) ∧ max (1297036692682702848 - ↑(mu x x)) 0 / 2 ^ 57 - 4 - (1 - z ^ 2) ≤ 680 / 2 ^ 57
  rw [max_eq_left (by linarith)]
  --> ⊢ (-1 ≤ 1 - z ^ 2 ∧ 1 - z ^ 2 ≤ 1) ∧ -(680 / 2 ^ 57) ≤ (1297036692682702848 - ↑(mu x x)) / 2 ^ 57 - 4 - (1 - z ^ 2) ∧ (1297036692682702848 - ↑(mu x x)) / 2 ^ 57 - 4 - (1 - z ^ 2) ≤ 680 / 2 ^ 57
  refine ⟨⟨?_, ?_⟩, ?_, ?_⟩ <;> linarith [sq_nonneg z]

lemma hnum_spec (F : Facts) {p q r} (h : hnum p q r ≠ 0) :
    Dom 1.05 (vec (rv p) (rv q) (rv r)) ∧ |hnum p q r + 2 ^ 60 * h2 (rv p) (rv q) (rv r)| ≤ 100000 := by
  have c := (ite_ne_right_iff.1 h).1
  --> c : q + r ≤ p + 727781699783072153 ∧ p + r ≤ q + 727781699783072153 ∧ p + q ≤ r + 727781699783072153 ∧ 1578061309430621799 ≤ p + q + r
  rw [hnum, if_pos c, hprod] at h ⊢
  have dm : Dom 1.05 (vec (rv p) (rv q) (rv r)) := by
    rify at c; simp only [Dom, vec0, vec1, vec2, rv]; /-> c : ↑q + ↑r ≤ ↑p + 727781699783072153 ∧ ↑p + ↑r ≤ ↑q + 727781699783072153 ∧ ↑p + ↑q ≤ ↑r + 727781699783072153 ∧ 1578061309430621799 ≤ ↑p + ↑q + ↑r  ⊢ ↑q / 2 ^ 57 - 4 + (↑r / 2 ^ 57 - 4) - (↑p / 2 ^ 57 - 4) ≤ 1.05 ∧ ↑p / 2 ^ 57 - 4 + (↑r / 2 ^ 57 - 4) - (↑q / 2 ^ 57 - 4) ≤ 1.05 ∧ ↑p / 2 ^ 57 - 4 + (↑q / 2 ^ 57 - 4) - (↑r / 2 ^ 57 - 4) ≤ 1.05 ∧ -(↑p / 2 ^ 57 - 4 + (↑q / 2 ^ 57 - 4) + (↑r / 2 ^ 57 - 4)) ≤ 1.05 -/ refine ⟨?_, ?_, ?_, ?_⟩ <;> linarith
  refine ⟨dm, ?_⟩
  obtain ⟨hp, hq, hr⟩ : |rv p| ≤ 1.05 ∧ |rv q| ≤ 1.05 ∧ |rv r| ≤ 1.05 := by
    simp only [Dom, vec0, vec1, vec2, abs_le] at dm ⊢; /-> dm : rv q + rv r - rv p ≤ 1.05 ∧ rv p + rv r - rv q ≤ 1.05 ∧ rv p + rv q - rv r ≤ 1.05 ∧ -(rv p + rv q + rv r) ≤ 1.05  ⊢ (-1.05 ≤ rv p ∧ rv p ≤ 1.05) ∧ (-1.05 ≤ rv q ∧ rv q ≤ 1.05) ∧ -1.05 ≤ rv r ∧ rv r ≤ 1.05 -/ and_intros <;> linarith only [dm]
  obtain ⟨t1, t2, t3, t4⟩ := nth_eq ▸ F.2.1
  --> t1 : |667995363032900226 / 144115188075855872 - 4 - th| ≤ 1 / 144115188075855872
  --> t2 : |634598864415428788 / 144115188075855872 - 4 - th ^ 2| ≤ 1 / 144115188075855872
  --> t3 : |613387113305138314 / 144115188075855872 - 4 - th ^ 3| ≤ 1 / 144115188075855872
  --> t4 : |599914491809137442 / 144115188075855872 - 4 - th ^ 4| ≤ 1 / 144115188075855872  ⊢ (long)
  have t {k} (h : k ≠ 0) : |th ^ k| ≤ 0.7 := by
    grw [abs_pow, abs_of_pos th_pos, pow_le_of_le_one th_pos.le th_lt.le h]; /-> ⊢ th ≤ 0.7 -/ linarith [abs_le.1 t1]
  have n {x y k} (hx : |rv x - th ^ (k + 1)| ≤ 1 / 2 ^ 57) (hy : |rv y| ≤ 1.05) : Near (mu x y) (th ^ (k + 1) * rv y) :=
    ⟨by grw [abs_mul, t (by simp), hy]; norm_num, mu_near ((t (by simp)).trans (by norm_num)) hy hx (by simp) 4⟩
  rw [show (144115188075855872 : ℝ) = 2 ^ 57 by norm_num] at t1 t2 t3 t4
  --> t1 : |667995363032900226 / 2 ^ 57 - 4 - th| ≤ 1 / 2 ^ 57
  --> t2 : |634598864415428788 / 2 ^ 57 - 4 - th ^ 2| ≤ 1 / 2 ^ 57
  --> t3 : |613387113305138314 / 2 ^ 57 - 4 - th ^ 3| ≤ 1 / 2 ^ 57
  --> t4 : |599914491809137442 / 2 ^ 57 - 4 - th ^ 4| ≤ 1 / 2 ^ 57  ⊢ (long)
  rw [← pow_one th] at t1
  --> t1 : |667995363032900226 / 2 ^ 57 - 4 - th ^ 1| ≤ 1 / 2 ^ 57  ⊢ (long)
  have f (a b) := hfac_spec (a := a) (b := b) ⟨(t (by simp)).trans (by norm_num), t4.trans (by norm_num)⟩
    (@n 634598864415428788 _ _ t2 hp) (@n 667995363032900226 _ _ t1 hr) (@n 613387113305138314 _ _ t3 hq) (@n 613387113305138314 _ _ t3 hr) (@n 599914491809137442 _ _ t4 hp)
  have m {x y a b k} (hx : |Real.exp a| ≤ 1 ∧ |rv x - Real.exp a| ≤ k / 2 ^ 57)
      (hy : |Real.exp b| ≤ 1 ∧ |rv y - Real.exp b| ≤ k / 2 ^ 57) (h : 10 ≤ k ∧ k ≤ 9999) :
      |Real.exp (a + b)| ≤ 1 ∧ |rv (mu x y) - Real.exp (a + b)| ≤ 3 * k / 2 ^ 57 := by
    rw [Real.exp_add]
    --> ⊢ |Real.exp a * Real.exp b| ≤ 1 ∧ |rv (mu x y) - Real.exp a * Real.exp b| ≤ 3 * k / 2 ^ 57
    exact ⟨by grw [abs_mul, hx.1, hy.1, one_mul], mu_near hx.1 (hy.1.trans (by norm_num)) hx.2 hy.2 _
      (by and_intros <;> linarith only [h])⟩
  obtain ⟨a1, a2, a3, a4, -⟩ := (ite_ne_right_iff.1 h).1
  --> a1 : hfac 0 0 (mu 634598864415428788 p) (mu 667995363032900226 r) (mu 613387113305138314 q) (mu 613387113305138314 r) (mu 599914491809137442 p) ≠ 0
  --> a2 : hfac 0 1 (mu 634598864415428788 p) (mu 667995363032900226 r) (mu 613387113305138314 q) (mu 613387113305138314 r) (mu 599914491809137442 p) ≠ 0
  --> a3 : hfac 1 0 (mu 634598864415428788 p) (mu 667995363032900226 r) (mu 613387113305138314 q) (mu 613387113305138314 r) (mu 599914491809137442 p) ≠ 0
  --> a4 : hfac 1 1 (mu 634598864415428788 p) (mu 667995363032900226 r) (mu 613387113305138314 q) (mu 613387113305138314 r) (mu 599914491809137442 p) ≠ 0
  --> ⊢ (long)
  have e := (m (m (f _ _ a1) (f _ _ a2) (by norm_num)) (m (f _ _ a3) (f _ _ a4) (by norm_num)) (by norm_num)).2
  rw [show ∀ p q r, h1 (pm 0) (pm 0) p q r + h1 (pm 0) (pm 1) p q r + (h1 (pm 1) (pm 0) p q r + h1 (pm 1) (pm 1) p q r) =
    8 * h2 p q r by intros; simp [pm, h2]; ring] at e
  generalize h2 _ _ _ = H at e ⊢
  --> H : ℝ  ⊢ (long)
  revert h; unfold hlog; extract_lets P i; intro h
  --> P i : ℕ  ⊢ (long)
  have c := (ite_ne_right_iff.1 h).1
  rw [if_pos c]
  --> ⊢ |↑(ltab (i - 1480000) - P % 68719476736 * 2097152 / i) + 2 ^ 60 * H| ≤ 100000
  obtain ⟨i0, i1⟩ := c.2.2.2.2
  --> i0 : 1480000 ≤ i;  i1 : i < 1900000
  have eP : |P / 2 ^ 57 - Real.exp (8 * H)| ≤ 7000 / 2 ^ 57 := by
    refine le_trans (le_of_eq ?_) (e.trans (by norm_num))
    rw [Nat.cast_sub (by clear * - i0; omega), rv]; congr 2; ring
  have T := F.2.2.1 (i - 1480000) (by clear * - i1; /-> ⊢ i - 1480000 < 420000 -/ omega)
  --> T : |↑(ltab (i - 1480000)) / 144115188075855872 + Real.log (↑(i - 1480000 + 1480000) / 2097152)| ≤ 1000 / 144115188075855872
  rw [Nat.sub_add_cancel i0] at T
  --> T : |↑(ltab (i - 1480000)) / 144115188075855872 + Real.log (↑i / 2097152)| ≤ 1000 / 144115188075855872
  have r0 : 68719476736 * i + P % 68719476736 = P := Nat.div_add_mod ..
  have r1 := Nat.mod_lt P (y := 68719476736) (by simp)
  --> r1 : P % 68719476736 < 68719476736
  clear * - eP T i0 i1 r0 r1; clear_value i P
  generalize P % 68719476736 = r at *
  --> r0 : 68719476736 * i + r = P;  r1 : r < 68719476736
  --> ⊢ |↑(ltab (i - 1480000) - r * 2097152 / i) + 2 ^ 60 * H| ≤ 100000
  have d0 := Nat.cast_div_le (α := ℝ) (m := r * 2097152) (n := i)
  --> d0 : ↑(r * 2097152 / i) ≤ ↑(r * 2097152) / ↑i
  have d1 := cast_div_gt (r * 2097152) i
  --> d1 : ↑(r * 2097152) / ↑i < ↑(r * 2097152 / i) + 1
  subst r0; rify at i0 i1 r1
  --> eP : |↑(68719476736 * i + r) / 2 ^ 57 - Real.exp (8 * H)| ≤ 7000 / 2 ^ 57;  i0 : 1480000 ≤ ↑i
  --> i1 : ↑i < 1900000;  r1 : ↑r < 68719476736
  have ip : (0 : ℝ) < i := by linarith
  obtain ⟨y, y0, hy⟩ : ∃ y : ℝ, 0 ≤ y ∧ r = y * 2 ^ 36 * i := ⟨r / 2 ^ 36 / i, by positivity, by field⟩
  rw [show ((r * 2097152 : ℕ) : ℝ) / i = 2 ^ 57 * y by push_cast [hy]; field] at d0 d1
  --> d1 : 2 ^ 57 * y < ↑(r * 2097152 / i) + 1;  d0 : ↑(r * 2097152 / i) ≤ 2 ^ 57 * y
  have y1 : y ≤ 1 / 1480000 := by grw [hy, ← i0] at r1; /-> r1 : y * 2 ^ 36 * 1480000 < 68719476736 -/ linarith
  have y2 := pow_le_pow_left₀ y0 y1 2
  --> y2 : y ^ 2 ≤ (1 / 1480000) ^ 2
  rw [show ((68719476736 * i + r : ℕ) : ℝ) / 2 ^ 57 = i / 2097152 * (1 + y) by push_cast [hy]; ring] at eP
  --> eP : |↑i / 2097152 * (1 + y) - Real.exp (8 * H)| ≤ 7000 / 2 ^ 57
  rw [abs_le] at eP T ⊢
  --> T : -(1000 / 144115188075855872) ≤ … ∧ ↑(ltab (i - 1480000)) / 144115188075855872 + Real.log (↑i / 2097152) ≤ 1000 / 144115188075855872
  --> eP : -(7000 / 2 ^ 57) ≤ … ∧ ↑i / 2097152 * (1 + y) - Real.exp (8 * H) ≤ 7000 / 2 ^ 57
  --> ⊢ -100000 ≤ … ∧ ↑(ltab (i - 1480000) - r * 2097152 / i) + 2 ^ 60 * H ≤ 100000
  have l {a b : ℝ} (ha : 0.5 ≤ a) (hb : 0.5 ≤ b) (h : a - b ≤ 7000 / 2 ^ 57) : Real.log a - Real.log b ≤ 14000 / 2 ^ 57 := by
    grw [← Real.log_div (by positivity) (by positivity), Real.log_le_sub_one_of_pos (by positivity),
      div_sub_one (by positivity), h, ← hb]; /-> ⊢ 7000 / 2 ^ 57 / 0.5 ≤ 14000 / 2 ^ 57 -/ norm_num
  have := mul_nonneg ip.le y0
  --> this : 0 ≤ ↑i * y
  have l1 := l (by linarith) (by linarith) eP.2
  --> l1 : Real.log (↑i / 2097152 * (1 + y)) - Real.log (Real.exp (8 * H)) ≤ 14000 / 2 ^ 57
  have l2 := @l (Real.exp (8 * H)) (i / 2097152 * (1 + y)) (by linarith) (by linarith) (by linarith)
  --> l2 : Real.log (Real.exp (8 * H)) - Real.log (↑i / 2097152 * (1 + y)) ≤ 14000 / 2 ^ 57
  rw [Real.log_exp, Real.log_mul (by positivity) (by positivity)] at l1 l2
  --> l1 : Real.log (↑i / 2097152) + Real.log (1 + y) - 8 * H ≤ 14000 / 2 ^ 57
  --> l2 : 8 * H - (Real.log (↑i / 2097152) + Real.log (1 + y)) ≤ 14000 / 2 ^ 57
  have l3 := Real.log_le_sub_one_of_pos (x := i / 2097152) (by positivity)
  --> l3 : Real.log (↑i / 2097152) ≤ ↑i / 2097152 - 1
  have l4 := (@taylor 0 1 y y (abs_of_nonneg y0).le (by linarith)).2.1
  --> l4 : |hk 0 * Real.log (1 + y) - hk 0 * (Real.log 1 + y / 1)| ≤ |hk 0| * (y / 1) ^ 2 ∧ hk 0 * Real.log (1 + y) ≤ hk 0 * (Real.log 1 + y / 1) + (1 - hk 0) * 0.47 * (y / 1) ^ 2
  simp [hk, abs_le] at l4
  --> l4 : (y ≤ Real.log (1 + y) + y ^ 2 ∧ Real.log (1 + y) ≤ y ^ 2 + y) ∧ Real.log (1 + y) ≤ y
  rw [cast_tsub, max_eq_left (by linarith)]; /-> ⊢ -100000 ≤ ↑(ltab (i - 1480000)) - ↑(r * 2097152 / i) + 2 ^ 60 * H ∧ ↑(ltab (i - 1480000)) - ↑(r * 2097152 / i) + 2 ^ 60 * H ≤ 100000 -/ constructor <;> linarith

lemma sqr_spec (x o : ℕ) : ((x - o : ℝ) / 2 ^ 27) ^ 2 ≤ sqr x o := by
  have : x ≤ o + 2 ^ 27 * (adiff x o / 134217728 + 1) ∧ o ≤ x + 2 ^ 27 * (adiff x o / 134217728 + 1) := by
    unfold adiff; /-> ⊢ x ≤ o + 2 ^ 27 * (max (x - o) (o - x) / 134217728 + 1) ∧ o ≤ x + 2 ^ 27 * (max (x - o) (o - x) / 134217728 + 1) -/ omega
  simp only [sqr, ← pow_two, Nat.cast_pow]
  --> ⊢ ((↑x - ↑o) / 2 ^ 27) ^ 2 ≤ ↑(adiff x o / 134217728 + 1) ^ 2
  generalize adiff x o / 134217728 + 1 = a at *
  --> a : ℕ;  this : x ≤ o + 2 ^ 27 * a ∧ o ≤ x + 2 ^ 27 * a  ⊢ ((↑x - ↑o) / 2 ^ 27) ^ 2 ≤ ↑a ^ 2
  rify at this; /-> this : ↑x ≤ ↑o + 2 ^ 27 * ↑a ∧ ↑o ≤ ↑x + 2 ^ 27 * ↑a -/ exact sq_le_sq' (by linarith) (by linarith)

lemma divisor_spec (i : ℕ) {R : ℝ} (h : R ≤ i / 128 ∨ i = 255) : wr R ≤ 1 / divisor i := by
  obtain h | rfl := h
  --> h : R ≤ ↑i / 128
  · rw [divisor, max_def]; split_ifs with c
    --> c : 38 ≤ 2097152000 / (14680064 + 42 * i ^ 3)  ⊢ wr R ≤ 1 / ↑(2097152000 / (14680064 + 42 * i ^ 3))
    · have d := Nat.cast_div_le (α := ℝ) (m := 2097152000) (n := 14680064 + 42 * i ^ 3)
      --> d : ↑(2097152000 / (14680064 + 42 * i ^ 3)) ≤ ↑2097152000 / ↑(14680064 + 42 * i ^ 3)
      grw [wr, min_le_right, (Odd.pow_le_pow (n := 3) (by decide)).2 h, le_div_iff₀ (by positivity), d]
      --> ⊢ (7e-3 + 42e-3 * (↑i / 128) ^ 3) * (↑2097152000 / ↑(14680064 + 42 * i ^ 3)) ≤ 1
      push_cast; /-> ⊢ (7e-3 + 42e-3 * (↑i / 128) ^ 3) * (2097152000 / (14680064 + 42 * ↑i ^ 3)) ≤ 1 -/ exact le_of_eq (by field)
    --> c : ¬38 ≤ 2097152000 / (14680064 + 42 * i ^ 3)  ⊢ wr R ≤ 1 / ↑38
    exact min_le_left ..
  --> ⊢ wr R ≤ 1 / ↑(divisor 255)
  exact min_le_left ..

lemma hquad_spec (M x y z k : ℕ) : 2 ^ 52 * k ^ 2 * Hw (1 / M) (vec (rv (x * 16)) (rv (y * 16)) (rv (z * 16))) ≤
    hquad M (x * k) (y * k) (z * k) (36028797018963968 * k) := by
  have a (x n : ℕ) := (div_le_div_of_nonneg_right (sqr_spec (x * k) (36028797018963968 * k)) n.cast_nonneg).trans_lt
    (cast_div_gt _ n)
  --> a : ∀ (x n : ℕ), ((↑(x * k) - ↑(36028797018963968 * k)) / 2 ^ 27) ^ 2 / ↑n < ↑(sqr (x * k) (36028797018963968 * k) / n) + 1
  simp only [hquad, Hw, vec0, vec1, vec2, rv]
  --> ⊢ 2 ^ 52 * ↑k ^ 2 * (1 / ↑M * (↑(x * 16) / 2 ^ 57 - 4) ^ 2 + (↑(y * 16) / 2 ^ 57 - 4) ^ 2 / 20000 + (↑(z * 16) / 2 ^ 57 - 4) ^ 2 / 250) ≤ ↑(sqr (x * k) (36028797018963968 * k) / M + sqr (y * k) (36028797018963968 * k) / 20000 + sqr (z * k) (36028797018963968 * k) / 250 + 3)
  have := a x M; have := a y 20000; have := a z 250
  --> this✝¹ : ((↑(x * k) - ↑(36028797018963968 * k)) / 2 ^ 27) ^ 2 / ↑M < ↑(sqr (x * k) (36028797018963968 * k) / M) + 1
  --> this✝ : ((↑(y * k) - ↑(36028797018963968 * k)) / 2 ^ 27) ^ 2 / ↑20000 < ↑(sqr (y * k) (36028797018963968 * k) / 20000) + 1
  --> this : ((↑(z * k) - ↑(36028797018963968 * k)) / 2 ^ 27) ^ 2 / ↑250 < ↑(sqr (z * k) (36028797018963968 * k) / 250) + 1
  push_cast [div_eq_mul_inv _ (M : ℝ)] at *; linarith

lemma slope_spec (F : Facts) {p q r x y z k} (k0 : k ≠ 0) (h : hnum p q r ≠ 0)
    (s : Numerics.slope p q r (hnum p q r) x y z k ≠ 0) : Slope (vec (rv p) (rv q) (rv r))
    (vec (rv (x * 16)) (rv (y * 16)) (rv (z * 16))) (k / 16) (Numerics.slope p q r (hnum p q r) x y z k / 2 ^ 60) := by
  have H {a b c d e f : ℕ} (h : hnum (a - b) (c - d) (e - f) ≠ 0) (v : ℕ → ℝ)
      (k : v 0 = rv a - b / 2 ^ 57 ∧ v 1 = rv c - d / 2 ^ 57 ∧ v 2 = rv e - f / 2 ^ 57) :
      Dom 1.05 v ∧ |hnum (a - b) (c - d) (e - f) + 2 ^ 60 * hh v| ≤ 100000 := by
    have s := hnum_spec F h
    --> s : Dom 1.05 (vec (rv (a - b)) (rv (c - d)) (rv (e - f))) ∧ |↑(hnum (a - b) (c - d) (e - f)) + 2 ^ 60 * h2 (rv (a - b)) (rv (c - d)) (rv (e - f))| ≤ 100000
    have l {a b : ℕ} (h : -2 ≤ rv (a - b)) : rv a - b / 2 ^ 57 = rv (a - b) := by
      clear * - h; simp only [rv, cast_tsub, max_def] at *; /-> h : -2 ≤ (if ↑a - ↑b ≤ 0 then 0 else ↑a - ↑b) / 2 ^ 57 - 4  ⊢ ↑a / 2 ^ 57 - 4 - ↑b / 2 ^ 57 = (if ↑a - ↑b ≤ 0 then 0 else ↑a - ↑b) / 2 ^ 57 - 4 -/ split_ifs at * <;> linarith
    simp only [Dom, hh, k, vec0, vec1, vec2] at s ⊢
    --> s : (rv (c - d) + rv (e - f) - rv (a - b) ≤ 1.05 ∧ rv (a - b) + rv (e - f) - rv (c - d) ≤ 1.05 ∧ rv (a - b) + rv (c - d) - rv (e - f) ≤ 1.05 ∧ -(rv (a - b) + rv (c - d) + rv (e - f)) ≤ 1.05) ∧ …
    --> ⊢ (rv c - ↑d / 2 ^ 57 + (rv e - ↑f / 2 ^ 57) - (rv a - ↑b / 2 ^ 57) ≤ 1.05 ∧ rv a - ↑b / 2 ^ 57 + (rv e - ↑f / 2 ^ 57) - (rv c - ↑d / 2 ^ 57) ≤ 1.05 ∧ rv a - ↑b / 2 ^ 57 + (rv c - ↑d / 2 ^ 57) - (rv e - ↑f / 2 ^ 57) ≤ 1.05 ∧ -(rv a - ↑b / 2 ^ 57 + (rv c - ↑d / 2 ^ 57) + (rv e - ↑f / 2 ^ 57)) ≤ 1.05) ∧ |↑(hnum (a - b) (c - d) (e - f)) + 2 ^ 60 * h2 (rv a - ↑b / 2 ^ 57) (rv c - ↑d / 2 ^ 57) (rv e - ↑f / 2 ^ 57)| ≤ 100000
    rwa [l, l, l] <;> linarith only [s.1]
  have Q := hquad_spec 38 x y z k
  --> Q : 2 ^ 52 * ↑k ^ 2 * Hw (1 / ↑38) (vec (rv (x * 16)) (rv (y * 16)) (rv (z * 16))) ≤ ↑(hquad 38 (x * k) (y * k) (z * k) (36028797018963968 * k))
  rw [Nat.cast_ofNat, ← Hq_eq] at Q
  --> Q : 2 ^ 52 * ↑k ^ 2 * Hq … ≤ …
  revert s; unfold Numerics.slope; extract_lets a b c o u v; intro s
  --> a b c o u v : ℕ
  --> s : (if u = 0 ∨ v = 0 then 0 else ((max u v + hquad 38 a b c o + 200000 - hnum p q r) / k + 1) * 16) ≠ 0
  --> ⊢ Slope (vec (rv p) (rv q) (rv r)) … (↑k / 16) (↑(if u = 0 ∨ v = 0 then 0 else ((max u v + hquad 38 a b c o + 200000 - hnum p q r) / k + 1) * 16) / 2 ^ 60)
  have n := (ite_ne_left_iff.1 s).1
  --> n : ¬(u = 0 ∨ v = 0)
  rw [if_neg n]; rw [not_or] at n
  --> n : ¬u = 0 ∧ ¬v = 0  ⊢ Slope (vec (rv p) (rv q) (rv r)) … (↑k / 16) (↑(… * 16) / 2 ^ 60)
  have d := cast_div_gt (max u v + hquad 38 a b c o + 200000 - hnum p q r) k
  --> d : ↑(max u v + hquad 38 a b c o + 200000 - hnum p q r) / ↑k < ↑((max u v + hquad 38 a b c o + 200000 - hnum p q r) / k) + 1
  grw [div_lt_iff₀ (by positivity), cast_tsub, ← le_max_left _ (0 : ℝ)] at d
  --> d : ↑(max u v + hquad 38 a b c o + 200000) - ↑(hnum p q r) < (… + 1) * ↑k
  have h0 : |_ + _ * hh (vec (rv p) (rv q) (rv r))| ≤ _ := (hnum_spec F h).2
  --> h0 : |↑(hnum p q r) + 2 ^ 60 * hh (vec (rv p) (rv q) (rv r))| ≤ 100000
  rw [abs_le] at h0
  --> h0 : -100000 ≤ … ∧ ↑(hnum p q r) + 2 ^ 60 * hh (vec (rv p) (rv q) (rv r)) ≤ 100000
  push_cast at d ⊢
  --> d : max ↑u ↑v + ↑(hquad 38 a b c o) + 200000 - ↑(hnum p q r) < …
  --> ⊢ Slope (vec (rv p) (rv q) (rv r)) … (↑k / 16) ((↑(… / k) + 1) * 16 / 2 ^ 60)
  rintro t (rfl | rfl) <;> [refine (H n.1 _ ?_).imp_right fun e => ?_; refine (H n.2 _ ?_).imp_right fun e => ?_]
  --> ⊢ vec (rv p) (rv q) (rv r) 0 + ↑k / 16 * vec (rv (x * 16)) (rv (y * 16)) (rv (z * 16)) 0 = rv (p + a) - ↑o / 2 ^ 57 ∧ vec (rv p) (rv q) (rv r) 1 + ↑k / 16 * vec (rv (x * 16)) (rv (y * 16)) (rv (z * 16)) 1 = rv (q + b) - ↑o / 2 ^ 57 ∧ vec (rv p) (rv q) (rv r) 2 + ↑k / 16 * vec (rv (x * 16)) (rv (y * 16)) (rv (z * 16)) 2 = rv (r + c) - ↑o / 2 ^ 57
  · simp only [vec0, vec1, vec2, rv, a, b, c, o]; push_cast; /-> ⊢ ↑p / 2 ^ 57 - 4 + ↑k / 16 * (↑x * 16 / 2 ^ 57 - 4) = (↑p + ↑x * ↑k) / 2 ^ 57 - 4 - 36028797018963968 * ↑k / 2 ^ 57 ∧ ↑q / 2 ^ 57 - 4 + ↑k / 16 * (↑y * 16 / 2 ^ 57 - 4) = (↑q + ↑y * ↑k) / 2 ^ 57 - 4 - 36028797018963968 * ↑k / 2 ^ 57 ∧ ↑r / 2 ^ 57 - 4 + ↑k / 16 * (↑z * 16 / 2 ^ 57 - 4) = (↑r + ↑z * ↑k) / 2 ^ 57 - 4 - 36028797018963968 * ↑k / 2 ^ 57 -/ and_intros <;> ring
  --> e : |↑(hnum (p + a - o) (q + b - o) (r + c - o)) + 2 ^ 60 * hh fun j => vec (rv p) (rv q) (rv r) j + ↑k / 16 * vec (rv (x * 16)) (rv (y * 16)) (rv (z * 16)) j| ≤ 100000
  --> ⊢ hh (vec (rv p) (rv q) (rv r)) + (↑k / 16) ^ 2 * Hq … ≤ (hh fun j => vec (rv p) (rv q) (rv r) j + ↑k / 16 * vec (rv (x * 16)) (rv (y * 16)) (rv (z * 16)) j) + ↑k / 16 * …
  · linarith [abs_le.1 e, le_max_left (u : ℝ) v]
  --> ⊢ vec (rv p) (rv q) (rv r) 0 + -(↑k / 16) * vec (rv (x * 16)) (rv (y * 16)) (rv (z * 16)) 0 = rv (p + o) - ↑a / 2 ^ 57 ∧ vec (rv p) (rv q) (rv r) 1 + -(↑k / 16) * vec (rv (x * 16)) (rv (y * 16)) (rv (z * 16)) 1 = rv (q + o) - ↑b / 2 ^ 57 ∧ vec (rv p) (rv q) (rv r) 2 + -(↑k / 16) * vec (rv (x * 16)) (rv (y * 16)) (rv (z * 16)) 2 = rv (r + o) - ↑c / 2 ^ 57
  · simp only [vec0, vec1, vec2, rv, a, b, c, o]; push_cast; /-> ⊢ ↑p / 2 ^ 57 - 4 + -(↑k / 16) * (↑x * 16 / 2 ^ 57 - 4) = (↑p + 36028797018963968 * ↑k) / 2 ^ 57 - 4 - ↑x * ↑k / 2 ^ 57 ∧ ↑q / 2 ^ 57 - 4 + -(↑k / 16) * (↑y * 16 / 2 ^ 57 - 4) = (↑q + 36028797018963968 * ↑k) / 2 ^ 57 - 4 - ↑y * ↑k / 2 ^ 57 ∧ ↑r / 2 ^ 57 - 4 + -(↑k / 16) * (↑z * 16 / 2 ^ 57 - 4) = (↑r + 36028797018963968 * ↑k) / 2 ^ 57 - 4 - ↑z * ↑k / 2 ^ 57 -/ and_intros <;> ring
  --> e : |↑(hnum (p + o - a) (q + o - b) (r + o - c)) + 2 ^ 60 * hh fun j => vec (rv p) (rv q) (rv r) j + -(↑k / 16) * vec (rv (x * 16)) (rv (y * 16)) (rv (z * 16)) j| ≤ 100000
  --> ⊢ hh (vec (rv p) (rv q) (rv r)) + (↑k / 16) ^ 2 * Hq … ≤ (hh fun j => vec (rv p) (rv q) (rv r) j + -(↑k / 16) * vec (rv (x * 16)) (rv (y * 16)) (rv (z * 16)) j) + ↑k / 16 * …
  · linarith [abs_le.1 e, le_max_right (u : ℝ) v]

lemma norm3_spec (x y z : ℕ) : (x / 2 ^ 60 : ℝ) ^ 2 + (y / 2 ^ 60) ^ 2 + (z / 2 ^ 60) ^ 2 ≤ (norm3 x y z / 2 ^ 60) ^ 2 := by
  suffices x ^ 2 + y ^ 2 + z ^ 2 ≤ norm3 x y z ^ 2 by rify at this; /-> this : ↑x ^ 2 + ↑y ^ 2 + ↑z ^ 2 ≤ ↑(norm3 x y z) ^ 2 -/ linarith
  unfold norm3; extract_lets k a b c s r
  --> k a b c s r : ℕ  ⊢ x ^ 2 + y ^ 2 + z ^ 2 ≤ ((if s ≤ r * r then r else a + b + c) * k) ^ 2
  have h (x) : x ≤ k * (x / k + 1) := (Nat.lt_mul_div_succ x (Nat.succ_pos _)).le
  trans (k * a) ^ 2 + (k * b) ^ 2 + (k * c) ^ 2
  --> ⊢ x ^ 2 + y ^ 2 + z ^ 2 ≤ (k * a) ^ 2 + (k * b) ^ 2 + (k * c) ^ 2
  · gcongr <;> apply h
  --> ⊢ (k * a) ^ 2 + (k * b) ^ 2 + (k * c) ^ 2 ≤ ((if s ≤ r * r then r else a + b + c) * k) ^ 2
  rw [mul_pow _ k, show (k * a) ^ 2 + (k * b) ^ 2 + (k * c) ^ 2 = s * k ^ 2 by ring]
  --> ⊢ s * k ^ 2 ≤ (if s ≤ r * r then r else a + b + c) ^ 2 * k ^ 2
  clear_value r a b c; gcongr; /-> ⊢ s ≤ (if s ≤ r * r then r else a + b + c) ^ 2 -/ split_ifs <;> nlinarith [show s = a * a + b * b + c * c from rfl]

/-- The quantity that is bounded from below, in units of `2⁻⁴⁴`. -/
def goal (m : ℕ → ℝ) : ℝ := 2 ^ 40 + 2 ^ 44 * (pm side * hh m)

lemma goal_nonneg (F : Facts) {m} (hm : Dom 1 m) : 0 ≤ goal m := by
  have := good F m (hm.mono (by norm_num))
  --> this : Good m
  unfold goal pm; /-> ⊢ 0 ≤ 2 ^ 40 + 2 ^ 44 * ((if side = 0 then 1 else -1) * hh m) -/ split_ifs <;> linarith [this.lo, this.hi]

lemma hline_spec (F : Facts) {p q r a b c t} (h : hline p q r a b c t ≠ 0) :
    letI m := vec (rv (along p a t)) (rv (along q b t)) (rv (along r c t))
    Dom 1.05 m ∧ |hline p q r a b c t + 2 ^ 60 * hh m| ≤ 100000 ∧
      ∀ j < 3, m j = vec (rv p) (rv q) (rv r) j + (t - 17) / 16 * vec (rv (a * 16)) (rv (b * 16)) (rv (c * 16)) j := by
  obtain ⟨d, e⟩ := hnum_spec F h
  --> d : Dom 1.05 (vec (rv (along p a t)) (rv (along q b t)) (rv (along r c t)))
  --> e : |↑(hnum (along p a t) (along q b t) (along r c t)) + 2 ^ 60 * h2 (rv (along p a t)) (rv (along q b t)) (rv (along r c t))| ≤ 100000
  have l {p a} (h : -2 ≤ rv (along p a t)) : rv (along p a t) = rv p + (t - 17) / 16 * rv (a * 16) := by
    clear * - h; simp only [rv, along, cast_tsub, max_def] at *; split_ifs at * <;> push_cast at * <;> linarith
  refine ⟨d, e, fun j hj => ?_⟩
  --> j : ℕ;  hj : j < 3
  simp only [Dom, vec0, vec1, vec2] at d
  --> d : rv (along q b t) + rv (along r c t) - rv (along p a t) ≤ 1.05 ∧ rv (along p a t) + rv (along r c t) - rv (along q b t) ≤ 1.05 ∧ rv (along p a t) + rv (along q b t) - rv (along r c t) ≤ 1.05 ∧ -(rv (along p a t) + rv (along q b t) + rv (along r c t)) ≤ 1.05
  interval_cases j <;> simp only [vec0, vec1, vec2] <;> apply l <;> linarith only [d]

lemma corner_spec (F : Facts) {p q r a b c d e f g h i A T s x y z v} {m : ℕ → ℝ} (k : corner p q r a b c d e f g h i A T s x y z = 0)
    (l : x ≤ 16 ∧ y ≤ 16 ∧ z ≤ 16) (hv : v = vtx (vec (x / 16) (y / 16) (z / 16)) s) :
    letI P (p a b c) := rv p + dot3 v (vec (rv (a * 16)) (rv (b * 16)) (rv (c * 16)))
    m 0 = P p a d g ∧ m 1 = P q b e h ∧ m 2 = P r c f i →
    Dom 1.05 m ∧ -(T + 100000) / 2 ^ 60 + A / 2 ^ 52 * (dot3 v v - 1) ≤ hh m := by
  intro hm; simp only [Dom, hh, hm]; clear hm
  obtain ⟨⟨n, k⟩, -⟩ := (ite_eq_iff.1 k).resolve_right (by simp)
  --> n : hnum (spot p a d g (signed (s % 2) x) (signed (s / 2 % 2) y) (signed (s / 4) z)) (spot q b e h (signed (s % 2) x) (signed (s / 2 % 2) y) (signed (s / 4) z)) (spot r c f i (signed (s % 2) x) (signed (s / 2 % 2) y) (signed (s / 4) z)) ≠ 0
  --> k : hnum (spot p a d g (signed (s % 2) x) (signed (s / 2 % 2) y) (signed (s / 4) z)) (spot q b e h (signed (s % 2) x) (signed (s / 2 % 2) y) (signed (s / 4) z)) (spot r c f i (signed (s % 2) x) (signed (s / 2 % 2) y) (signed (s / 4) z)) + A * (x * x + y * y + z * z) ≤ T + 256 * A
  --> ⊢ (long)
  obtain ⟨D, E⟩ := hnum_spec F n
  --> D : Dom 1.05 (vec (rv (spot p a d g (signed (s % 2) x) (signed (s / 2 % 2) y) (signed (s / 4) z))) (rv (spot q b e h (signed (s % 2) x) (signed (s / 2 % 2) y) (signed (s / 4) z))) (rv (spot r c f i (signed (s % 2) x) (signed (s / 2 % 2) y) (signed (s / 4) z))))
  --> ⊢ (long)
  simp only [Dom, vec0, vec1, vec2] at D
  have P {s x} (h : x ≤ 16) : (signed s x - 16) / 16 = pm s * (x / 16) := by unfold signed pm; /-> ⊢ (↑(if s = 0 then 16 + x else 16 - x) - 16) / 16 = (if s = 0 then 1 else -1) * (↑x / 16) -/ split_ifs <;> simp [h, neg_div]
  have S {p a b c x y z} (h : -2 ≤ rv (spot p a b c x y z)) : rv p + ((x - 16) / 16 * rv (a * 16) +
      (y - 16) / 16 * rv (b * 16) + (z - 16) / 16 * rv (c * 16)) = rv (spot p a b c x y z) := by
    clear * - h; simp only [rv, spot, cast_tsub, max_def] at *; split_ifs at * <;> push_cast at * <;> linarith
  rw [show dot3 v v = (x * x + y * y + z * z) / 256 by simp only [hv, dot3, vtx, vec0, vec1, vec2, pm]; /-> ⊢ (if s % 2 = 0 then 1 else -1) * (↑x / 16) * ((if s % 2 = 0 then 1 else -1) * (↑x / 16)) + (if s / 2 % 2 = 0 then 1 else -1) * (↑y / 16) * ((if s / 2 % 2 = 0 then 1 else -1) * (↑y / 16)) + (if s / 4 = 0 then 1 else -1) * (↑z / 16) * ((if s / 4 = 0 then 1 else -1) * (↑z / 16)) = (↑x * ↑x + ↑y * ↑y + ↑z * ↑z) / 256 -/ split_ifs <;> ring]
  simp only [hv, dot3, vtx, vec0, vec1, vec2, ← P l.1, ← P l.2.1, ← P l.2.2]
  rw [S, S, S]
  · replace k := (Nat.cast_le (α := ℝ)).2 k; push_cast at k
    --> k : ↑(hnum … … …) + ↑A * (↑x * ↑x + ↑y * ↑y + ↑z * ↑z) ≤ ↑T + 256 * ↑A  ⊢ (long)
    exact ⟨D, by linarith only [k, abs_le.1 E]⟩
  --> ⊢ -2 ≤ rv (spot p a d g (signed (s % 2) x) (signed (s / 2 % 2) y) (signed (s / 4) z))
  all_goals linarith only [D]

lemma bowl_spec (F : Facts) {p q r a0 a1 a2 b0 b1 b2 c0 c1 c2 μ} {u m : ℕ → ℝ} (h : bowl p q r a0 a1 a2 b0 b1 b2 c0 c1 c2 μ = 0)
    (μ0 : 0 < μ) (hu : dot3 u u ≤ 1) (C : Good (vec (rv p) (rv q) (rv r))) (G : Good m) :
    letI P (p a b c) := rv p + dot3 u (vec (rv (a * 16)) (rv (b * 16)) (rv (c * 16)))
    m 0 = P p a0 b0 c0 ∧ m 1 = P q a1 b1 c1 ∧ m 2 = P r a2 b2 c2 → hh m ≤ h2 (rv p) (rv q) (rv r) + μ / 4 := by
  unfold bowl at h; /-> h : 1 = 0 -/ try with_reducible exact absurd h Nat.one_ne_zero
  all_goals
    extract_lets s v A D x e n E w g U W Q at h
    intro hm
    replace hm : m 0 = pt (v 3) u v 0 ∧ m 1 = pt (v 3) u v 1 ∧ m 2 = pt (v 3) u v 2 := by norm_num [hm, pt, dot3, v, s, rv]
    have V : vec (rv p) (rv q) (rv r) = v 3 := by ext j; simp only [v, s, vec, rv]; split_ifs <;> norm_num
    show _ ≤ hh (vec (rv p) (rv q) (rv r)) + _
    rw [V] at C ⊢; clear V
    clear_value v
    have K (k) (hk : k < 4) : Real.log (1 - Xf k m ^ 2) + (2 * w k 0 * dot3 u (n k) * (1 - dot3 u (e k)) +
        w k 1 * dot3 u (n k) ^ 2 - w k 2 * dot3 u (e k) ^ 2) ≤ Real.log (1 - Xf k (v 3) ^ 2) := by
      have a (i) (hi : i < 12) : Af i (v 3) = ycoef i 3 + A i 3 ∧ Af i m = ycoef i 3 + A i 3 + dot3 u (A i) := by
        simp [A, nco, ycoef, hi, hrow, dot3, hco, Af, hm, pt]; constructor <;> ring
      have b := a (k + 4) (by omega); specialize a (k + 8) (by omega)
      have X : Xf k (v 3) = x k := by rw [Xf, a.1, b.1]
      have c : 0 < D k := (C.pos _ (by omega)).trans_eq b.1
      have d : 0 < D k + _ := (G.pos _ (by omega)).trans_eq b.2
      have e0 : 0 ≤ dot3 (e k) (e k) := by simp only [dot3, ← pow_two]; positivity
      have e1 : 0 < dot3 (e k) (e k) + 0.00001 := by positivity
      refine le_of_eq_of_le ?_ (frac_le (e := dot3 u (e k)) (n := dot3 u (n k)) (E := E k)
        (le_of_le_of_eq ?_ (Real.sq_sqrt e1.le).symm) (Real.sqrt_pos.2 e1) (C.frac hk).1 (G.frac hk).1 ?_)
      · simp [w, X]; ring
      · have := sum_mul_sq_le_sq_mul_sq (range 3) u (e k)
        have l := mul_le_mul_of_nonneg_left hu e0
        simp only [dot3, sum_range_succ, sum_range_zero] at this l ⊢; linarith only [this, l]
      · rw [X, Xf, a.2, b.2, show ycoef (k + 8) 3 + A (k + 8) 3 = (1 + x k) * D k by simp [x, c.ne']]
        show _ = (_ / (D k + _) - 1 - _) * _
        simp only [n, e, dot3] at d ⊢; clear * - c d; clear_value x D A; field
    replace K := sum_le K
    replace h := pd3_spec h (u 0) (u 1) (u 2)
    have s : 0 ≤ dot3 u g ^ 2 / μ + 2 * dot3 u g + μ := (div_nonneg (sq_nonneg (dot3 u g + μ)) μ0.le).trans_eq (by field)
    have l := mul_le_mul_of_nonneg_left hu μ0.le
    have H {m} (G : Good m) : 8 * hh m = ∑ k ∈ range 4, Real.log (1 - Xf k m ^ 2) := by
      rw [hh_eq, sum_eq fun k hk => (G.frac hk).2]; simp [sum_range_succ, hk]; ring
    have a := H C; have b := H G
    simp only [Q, U, W, g, dot3, sum_range_succ, sum_range_zero] at K h s l a b
    clear * - K h s l a b; clear_value w n e
    linear_combination (K + h + s + l - a + b) / 8

lemma hull_spec {n p q r a b c d e f g h i A T} (k : hull n p q r a b c d e f g h i A T = 0) : ∀ m < n,
    corner p q r a b c d e f g h i A T (m % 8) (gon (2 - m / 24) * gon (m / 8 % 3)) (4 * gon (m / 24))
      (gon (2 - m / 24) * gon (2 - m / 8 % 3)) = 0 := by
  induction n with
  --> k : hull 0 p q r a b c d e f g h i A T = 0
  --> ⊢ ∀ m < 0, corner p q r a b c d e f g h i A T (m % 8) (gon (2 - m / 24) * gon (m / 8 % 3)) (4 * gon (m / 24)) (gon (2 - m / 24) * gon (2 - m / 8 % 3)) = 0
  | zero => simp
  | succ n ih =>
    --> ih : hull n p q r a b c d e f g h i A T = 0 → ∀ m < n, corner p q r a b c d e f g h i A T (m % 8) (gon (2 - m / 24) * gon (m / 8 % 3)) (4 * gon (m / 24)) (gon (2 - m / 24) * gon (2 - m / 8 % 3)) = 0
    --> k : hull (n + 1) p q r a b c d e f g h i A T = 0  ⊢ ∀ m < n + 1, …
    rw [hull] at k; simp only [Nat.add_one_ne_zero, if_false, Nat.add_sub_cancel] at k
    --> k : (if corner p q r a b c d e f g h i A T (n % 8) (gon (2 - n / 24) * gon (n / 8 % 3)) (4 * gon (n / 24)) (gon (2 - n / 24) * gon (2 - n / 8 % 3)) = 0 then hull n p q r a b c d e f g h i A T else 1) = 0
    split_ifs at k with c
    --> ih : hull n p q r a b c✝ d e f g h i A T = 0 → ∀ m < n, corner p q r a b c✝ d e f g h i A T (m % 8) … (4 * gon (m / 24)) … = 0
    --> c : corner p q r a b c✝ d e f g h i A T (n % 8) (gon (2 - n / 24) * gon (n / 8 % 3)) (4 * gon (n / 24)) (gon (2 - n / 24) * gon (2 - n / 8 % 3)) = 0
    --> k : hull n p q r a b c✝ d e f g h i A T = 0
    --> ⊢ ∀ m < n + 1, corner p q r a b c✝ d e f g h i A T (m % 8) … (4 * gon (m / 24)) … = 0
    exact Nat.forall_lt_succ_right.2 ⟨ih k, c⟩

lemma finish_spec (F : Facts) {m aim p q r} {a : ℕ → ℕ} {e : ℕ} (hm : Dom 1 m)
    (h : InEll m (vec (rv p) (rv q) (rv r)) (fun k j => rv (a (3 * k + j))) (e / 2 ^ 57)) :
    finish aim p q r (a 0 / 16) (a 1 / 16) (a 2 / 16) (a 3 / 16) (a 4 / 16) (a 5 / 16) (a 6 / 16) (a 7 / 16) (a 8 / 16)
      (e + 48) ≤ goal m := by
  replace h : InEll m (vec (rv p) (rv q) (rv r)) (fun k => vec (rv (a (3 * k) / 16 * 16))
      (rv (a (3 * k + 1) / 16 * 16)) (rv (a (3 * k + 2) / 16 * 16))) ((e + 48 : ℕ) / 2 ^ 57) := by
    obtain ⟨u, hu, h⟩ := h
    --> u : ℕ → ℝ;  hu : dot3 u u ≤ 1
    --> h : ∀ j < 3, |m j - pt (vec (rv p) (rv q) (rv r)) u (fun k j => rv (a (3 * k + j))) j| ≤ ↑e / 2 ^ 57
    refine ⟨u, hu, fun j hj => ?_⟩
    --> j : ℕ;  hj : j < 3  ⊢ |m j - pt (vec (rv p) (rv q) (rv r)) u … j| ≤ ↑(e + 48) / 2 ^ 57
    have k (x) : |rv x - rv (x / 16 * 16)| ≤ 16 / 2 ^ 57 := by
      have : x / 16 * 16 ≤ x ∧ x ≤ x / 16 * 16 + 16 := by omega
      generalize x / 16 * 16 = y at *; rify at this; rw [abs_le, rv, rv]; /-> y : ℕ;  this : ↑y ≤ ↑x ∧ ↑x ≤ ↑y + 16  ⊢ -(16 / 2 ^ 57) ≤ ↑x / 2 ^ 57 - 4 - (↑y / 2 ^ 57 - 4) ∧ ↑x / 2 ^ 57 - 4 - (↑y / 2 ^ 57 - 4) ≤ 16 / 2 ^ 57 -/ constructor <;> linarith
    have b := (abs_dot3_le (a := u) fun i _ => k (a (3 * i + j))).trans
      (sum_abs_le hu (r := 48 / 2 ^ 57) (by norm_num) (by norm_num))
    --> b : |dot3 u fun i => rv (a (3 * i + j)) - rv (a (3 * i + j) / 16 * 16)| ≤ 48 / 2 ^ 57
    have c := h j hj
    --> c : |m j - pt (vec (rv p) (rv q) (rv r)) u (fun k j => rv (a (3 * k + j))) j| ≤ ↑e / 2 ^ 57
    interval_cases j <;> simp only [abs_le, pt, dot3, vec0, vec1, vec2] at b c ⊢ <;> push_cast at b c ⊢ <;>
      constructor <;> linarith
  have e0 : (0 : ℝ) < (e + 48 : ℕ) / 2 ^ 57 := by positivity
  generalize e + 48 = E at *
  --> E : ℕ;  h : InEll m (vec (rv p) (rv q) (rv r)) … (↑E / 2 ^ 57);  e0 : 0 < ↑E / 2 ^ 57
  --> ⊢ ↑(finish aim p q r (a 0 / 16) (a 1 / 16) (a 2 / 16) (a 3 / 16) (a 4 / 16) (a 5 / 16) (a 6 / 16) (a 7 / 16) (a 8 / 16) E) ≤ goal m
  have g := goal_nonneg F hm
  --> g : 0 ≤ goal m
  unfold finish; extract_lets -underBinder Y At _ _ _ _ _ X H best
  --> Y : ℕ;  At : ℕ → ℕ;  X H best : ℕ
  --> ⊢ ↑(if hnum p q r = 0 ∨ 70368744177664 < E then 0 else ((if side = 0 then fine p q r (a 0 / 16) (a 1 / 16) (a 2 / 16) (a 3 / 16) (a 4 / 16) (a 5 / 16) (a 6 / 16) (a 7 / 16) (a 8 / 16) (72057594037927936 - Y) else best) - (19 * E + 100000)) / 65536) ≤ goal m
  split; /-> h✝ : hnum p q r = 0 ∨ 70368744177664 < E  ⊢ ↑0 ≤ goal m -/ simpa
  --> h✝ : ¬(hnum p q r = 0 ∨ 70368744177664 < E)  ⊢ ↑(… / 65536) ≤ goal m
  have e1 : (E : ℝ) / 2 ^ 57 ≤ 0.0006 := by rename_i c; push Not at c; rify at c; /-> c : ↑(hnum p q r) ≠ 0 ∧ ↑E ≤ 70368744177664 -/ linarith
  let P (x : ℕ) := x ≤ 65536 * goal m + (19 * E + 100000)
  have P0 : (0 : ℝ) ≤ 65536 * goal m + (19 * E + 100000) := by positivity
  have k {a} (h : P a) : (((a - (19 * E + 100000)) / 65536 : ℕ) : ℝ) ≤ goal m := by
    grw [Nat.cast_div_le, cast_tsub, max_le (c := 65536 * goal m) (by simpa using h) (by positivity)]; /-> ⊢ 65536 * goal m / ↑65536 ≤ goal m -/ simp
  apply k; split_ifs with s
  --> s : side = 0
  --> ⊢ P (fine p q r (a 0 / 16) (a 1 / 16) (a 2 / 16) (a 3 / 16) (a 4 / 16) (a 5 / 16) (a 6 / 16) (a 7 / 16) (a 8 / 16) (72057594037927936 - Y))
  · obtain ⟨T, hT⟩ : ∃ T, 72057594037927936 - Y = T := ⟨_, rfl⟩
    rw [hT]; clear hT; unfold fine; extract_lets w A
    --> w A : ℕ
    --> ⊢ P (if w + T < 72057594037927936 ∧ hnum p q r + 256 * A ≤ T ∧ hull 72 p q r (a 0 / 16) (a 1 / 16) (a 2 / 16) (a 3 / 16) (a 4 / 16) (a 5 / 16) (a 6 / 16) (a 7 / 16) (a 8 / 16) A T = 0 then 72057594037927936 - T else w)
    split_ifs with c
    --> c : w + T < 72057594037927936 ∧ hnum p q r + 256 * A ≤ T ∧ hull 72 p q r (a 0 / 16) (a 1 / 16) (a 2 / 16) (a 3 / 16) (a 4 / 16) (a 5 / 16) (a 6 / 16) (a 7 / 16) (a 8 / 16) A T = 0
    --> ⊢ P (72057594037927936 - T)
    · obtain ⟨D, H⟩ := hnum_spec F (not_or.1 ‹¬(hnum p q r = 0 ∨ _)›).1
      --> D : Dom 1.05 (vec (rv p) (rv q) (rv r))
      --> H : |↑(hnum p q r) + 2 ^ 60 * h2 (rv p) (rv q) (rv r)| ≤ 100000
      have Q (k) := hquad_spec 38 (a k / 16) (a (k + 1) / 16) (a (k + 2) / 16) 1
      --> Q : ∀ (k : ℕ), 2 ^ 52 * ↑1 ^ 2 * Hw (1 / ↑38) (vec (rv (a k / 16 * 16)) (rv (a (k + 1) / 16 * 16)) (rv (a (k + 2) / 16 * 16))) ≤ ↑(hquad 38 (a k / 16 * 1) (a (k + 1) / 16 * 1) (a (k + 2) / 16 * 1) (36028797018963968 * 1))
      simp only [mul_one, Nat.cast_one, Nat.cast_ofNat, ← Hq_eq] at Q
      --> Q : ∀ (k : ℕ), 2 ^ 52 * 1 ^ 2 * Hq … ≤ ↑(hquad 38 (a k / 16) (a (k + 1) / 16) (a (k + 2) / 16) 36028797018963968)
      have := lower_hull (good F) hm h e0 e1 D (Λ := A / 2 ^ 52) (B := -(T + 100000) / 2 ^ 60)
        (by unfold A; push_cast; linarith only [Q 0, Q 3, Q 6])
        (by have := c.2.1; rify at this; simp only [hh, vec0, vec1, vec2]; /-> this : ↑(hnum p q r) + 256 * ↑A ≤ ↑T  ⊢ -(↑T + 100000) / 2 ^ 60 + ↑A / 2 ^ 52 ≤ h2 (rv p) (rv q) (rv r) -/ linarith only [this, abs_le.1 H])
        fun i hi j hj s hs v hv => by
          --> i : ℕ;  hi : i < 3;  j : ℕ;  hj : j < 3;  s : ℕ;  hs : s < 8;  v : ℕ → ℝ
          --> hv : v = vtx (vec (↑((5 - 2 ^ (2 - i)) * (5 - 2 ^ j)) / 16) (↑(4 * (5 - 2 ^ i)) / 16) (↑((5 - 2 ^ (2 - i)) * (5 - 2 ^ (2 - j))) / 16)) s
          --> ⊢ Dom 1.05 (pt (vec (rv p) (rv q) (rv r)) v fun k => vec (rv (a (3 * k) / 16 * 16)) (rv (a (3 * k + 1) / 16 * 16)) (rv (a (3 * k + 2) / 16 * 16))) ∧ -(↑T + 100000) / 2 ^ 60 + ↑A / 2 ^ 52 * (dot3 v v - 1) ≤ hh (pt (vec (rv p) (rv q) (rv r)) v fun k => vec (rv (a (3 * k) / 16 * 16)) (rv (a (3 * k + 1) / 16 * 16)) (rv (a (3 * k + 2) / 16 * 16)))
          obtain ⟨n, h, a, b, d⟩ : ∃ n < 72, n / 24 = i ∧ n / 8 % 3 = j ∧ n % 8 = s := ⟨24 * i + 8 * j + s, by clear * - hi hj hs; /-> ⊢ 24 * i + 8 * j + s < 72 ∧ (24 * i + 8 * j + s) / 24 = i ∧ (24 * i + 8 * j + s) / 8 % 3 = j ∧ (24 * i + 8 * j + s) % 8 = s -/ omega⟩
          --> ⊢ Dom 1.05 (pt (vec (rv p) (rv q) (rv r)) v fun k => vec (rv (a✝ (3 * k) / 16 * 16)) (rv (a✝ (3 * k + 1) / 16 * 16)) (rv (a✝ (3 * k + 2) / 16 * 16))) ∧ … ≤ hh (pt (vec (rv p) (rv q) (rv r)) v fun k => vec (rv (a✝ (3 * k) / 16 * 16)) (rv (a✝ (3 * k + 1) / 16 * 16)) (rv (a✝ (3 * k + 2) / 16 * 16)))
          have := hull_spec c.2.2 n h
          --> this : corner p q r (a✝ 0 / 16) (a✝ 1 / 16) (a✝ 2 / 16) (a✝ 3 / 16) (a✝ 4 / 16) (a✝ 5 / 16) (a✝ 6 / 16) (a✝ 7 / 16) (a✝ 8 / 16) A T (n % 8) (gon (2 - n / 24) * gon (n / 8 % 3)) (4 * gon (n / 24)) (gon (2 - n / 24) * gon (2 - n / 8 % 3)) = 0
          rw [a, b, d] at this
          --> this : corner p q r (a✝ 0 / 16) (a✝ 1 / 16) (a✝ 2 / 16) (a✝ 3 / 16) (a✝ 4 / 16) (a✝ 5 / 16) (a✝ 6 / 16) (a✝ 7 / 16) (a✝ 8 / 16) A T s (gon (2 - i) * gon j) (4 * gon i) (gon (2 - i) * gon (2 - j)) = 0
          exact corner_spec F this (by clear * - hi hj; decide +revert) hv ⟨rfl, rfl, rfl⟩
      --> this : -(↑T + 100000) / 2 ^ 60 - 2.3 * (↑E / 2 ^ 57) ≤ hh m
      simp only [P, cast_tsub, max_le_iff, P0]; simp only [goal, pm, s, if_true, and_true]; push_cast
      --> ⊢ 72057594037927936 - ↑T ≤ 65536 * (2 ^ 40 + 2 ^ 44 * (1 * hh m)) + (19 * ↑E + 100000)
      linarith only [this, e0]
    --> c : ¬(w + T < 72057594037927936 ∧ hnum p q r + 256 * A ≤ T ∧ hull 72 p q r (a 0 / 16) (a 1 / 16) (a 2 / 16) (a 3 / 16) (a 4 / 16) (a 5 / 16) (a 6 / 16) (a 7 / 16) (a 8 / 16) A T = 0)
    --> ⊢ P w
    unfold w; clear c; unfold lowest; extract_lets H x y z
    --> x y z : ℕ  ⊢ P (if H = 0 ∨ x = 0 ∨ y = 0 ∨ z = 0 then 0 else 72057594037927936 - (H + norm3 x y z))
    split_ifs with c; /-> c : H = 0 ∨ x = 0 ∨ y = 0 ∨ z = 0  ⊢ P 0 -/ simpa [P] using P0
    --> c : ¬(H = 0 ∨ x = 0 ∨ y = 0 ∨ z = 0)  ⊢ P (72057594037927936 - (H + norm3 x y z))
    simp only [not_or] at c
    --> c : ¬H = 0 ∧ ¬x = 0 ∧ ¬y = 0 ∧ ¬z = 0
    obtain ⟨h0, x0, y0, z0⟩ := c
    --> h0 : ¬H = 0;  x0 : ¬x = 0;  y0 : ¬y = 0;  z0 : ¬z = 0
    have := lower_ell (good F) hm h e0 e1 (slope_spec F (by simp) h0 x0) (slope_spec F (by simp) h0 y0)
      (slope_spec F (by simp) h0 z0) (norm3_spec x y z) (by positivity)
    --> this : hh (vec (rv p) (rv q) (rv r)) - ↑(norm3 x y z) / 2 ^ 60 - 2.3 * (↑E / 2 ^ 57) ≤ hh m
    simp only [P, cast_tsub, max_le_iff, P0]; simp only [goal, pm, s, if_true, and_true]; push_cast
    --> ⊢ 72057594037927936 - (↑H + ↑(norm3 x y z)) ≤ 65536 * (2 ^ 40 + 2 ^ 44 * (1 * hh m)) + (19 * ↑E + 100000)
    rw [hh, vec0, vec1, vec2] at this; /-> this : h2 (rv p) (rv q) (rv r) - ↑(norm3 x y z) / 2 ^ 60 - 2.3 * (↑E / 2 ^ 57) ≤ hh m -/ linarith only [this, abs_le.1 (hnum_spec F h0).2, e0]
  --> s : ¬side = 0  ⊢ P best
  suffices ∀ t, P (At t) by
    --> this : ∀ (t : ℕ), P (At t)
    unfold best; split_ifs with c <;> [skip; apply this; apply this]
    --> c : max X 36028797018963968 < Y ∧ Y < min H (72057594037927936 + hline p q r (a 0 / 16) (a 1 / 16) (a 2 / 16) (t✝ + 1)) ∧ bowl p q r (a 0 / 16) (a 1 / 16) (a 2 / 16) (a 3 / 16) (a 4 / 16) (a 5 / 16) (a 6 / 16) (a 7 / 16) (a 8 / 16) ((↑H - ↑Y) / 288230376151711744) = 0
    --> ⊢ P Y
    obtain ⟨D, k⟩ := hnum_spec F (not_or.1 ‹¬(hnum p q r = 0 ∨ _)›).1
    --> D : Dom 1.05 (vec (rv p) (rv q) (rv r))
    --> k : |↑(hnum p q r) + 2 ^ 60 * h2 (rv p) (rv q) (rv r)| ≤ 100000
    obtain ⟨u, hu, h⟩ := h
    --> u : ℕ → ℝ;  hu : dot3 u u ≤ 1;  h : ∀ j < 3, |m j - pt (vec (rv p) (rv q) (rv r)) u … j| ≤ ↑E / 2 ^ 57
    have L := lipschitz (good F) (hm.mono (by norm_num)) h e0 e1
    --> L : hh m ≤ hh (pt (vec (rv p) (rv q) (rv r)) u fun k => vec (rv (a (3 * k) / 16 * 16)) (rv (a (3 * k + 1) / 16 * 16)) (rv (a (3 * k + 2) / 16 * 16))) + 2.3 * (↑E / 2 ^ 57)
    have := bowl_spec F c.2.2 (div_pos (sub_pos.2 (Nat.cast_lt.2 (lt_min_iff.1 c.2.1).1)) (by simp)) hu (good F _ D)
      (good F _ (hm.near h (by linarith only [e1]))) ⟨rfl, rfl, rfl⟩
    --> this : hh (pt (vec (rv p) (rv q) (rv r)) u fun k => vec (rv (a (3 * k) / 16 * 16)) (rv (a (3 * k + 1) / 16 * 16)) (rv (a (3 * k + 2) / 16 * 16))) ≤ h2 (rv p) (rv q) (rv r) + (↑H - ↑Y) / 288230376151711744 / 4
    simp only [P, goal, pm, if_neg s, H] at this ⊢; push_cast at this
    --> this : … ≤ h2 (rv p) (rv q) (rv r) + (72057594037927936 + ↑(hnum p q r) - ↑Y) / 288230376151711744 / 4
    --> ⊢ ↑Y ≤ 65536 * (2 ^ 40 + 2 ^ 44 * (-1 * hh m)) + (19 * ↑E + 100000)
    linarith only [this, L, abs_le.1 k, e0]
  intro t; unfold At; clear * - F hm h e0 e1 s P0; unfold highest; extract_lets v H u y z M A e x
  --> t v u y z M A x : ℕ
  --> ⊢ P (if v = 0 ∨ H = 0 ∨ u = 0 ∨ y = 0 ∨ z = 0 ∨ 32 < t then 0 else (144115188075855872 + 2 * H + t * v + 16 * u - (t * u + 16 * v + 2 * (norm3 x y z + e))) / 2 - A * (512 + t * t - 32 * t))
  split_ifs with c; /-> c : v = 0 ∨ H = 0 ∨ u = 0 ∨ y = 0 ∨ z = 0 ∨ 32 < t  ⊢ P 0 -/ simpa [P] using P0
  --> c : ¬(v = 0 ∨ H = 0 ∨ u = 0 ∨ y = 0 ∨ z = 0 ∨ 32 < t)  ⊢ P (… - A * (512 + t * t - 32 * t))
  simp only [not_or, not_lt] at c
  --> c : ¬v = 0 ∧ ¬H = 0 ∧ ¬u = 0 ∧ ¬y = 0 ∧ ¬z = 0 ∧ t ≤ 32
  obtain ⟨v0, h0, u0, y0, z0, t1⟩ := c
  --> v0 : ¬v = 0;  h0 : ¬H = 0;  u0 : ¬u = 0;  y0 : ¬y = 0;  z0 : ¬z = 0;  t1 : t ≤ 32
  obtain ⟨v1, v2, v3⟩ := hline_spec F v0; obtain ⟨h1, h2, h3⟩ := hline_spec F h0; obtain ⟨u1, u2, u3⟩ := hline_spec F u0
  --> v1 : Dom 1.05 (vec (rv (along p (a 0 / 16) (t + 0))) (rv (along q (a 1 / 16) (t + 0))) (rv (along r (a 2 / 16) (t + 0))))
  --> v2 : |↑(hline p q r (a 0 / 16) (a 1 / 16) (a 2 / 16) (t + 0)) + 2 ^ 60 * hh (vec (rv (along p (a 0 / 16) (t + 0))) (rv (along q (a 1 / 16) (t + 0))) (rv (along r (a 2 / 16) (t + 0))))| ≤ 100000
  --> v3 : ∀ j < 3, vec (rv (along p (a 0 / 16) (t + 0))) (rv (along q (a 1 / 16) (t + 0))) (rv (along r (a 2 / 16) (t + 0))) j = vec (rv p) (rv q) (rv r) j + (↑(t + 0) - 17) / 16 * vec (rv (a 0 / 16 * 16)) (rv (a 1 / 16 * 16)) (rv (a 2 / 16 * 16)) j
  --> h1 : Dom 1.05 (vec (rv (along p (a 0 / 16) (t + 1))) (rv (along q (a 1 / 16) (t + 1))) (rv (along r (a 2 / 16) (t + 1))))
  --> h2 : |↑(hline p q r (a 0 / 16) (a 1 / 16) (a 2 / 16) (t + 1)) + 2 ^ 60 * hh (vec (rv (along p (a 0 / 16) (t + 1))) (rv (along q (a 1 / 16) (t + 1))) (rv (along r (a 2 / 16) (t + 1))))| ≤ 100000
  --> h3 : ∀ j < 3, vec (rv (along p (a 0 / 16) (t + 1))) (rv (along q (a 1 / 16) (t + 1))) (rv (along r (a 2 / 16) (t + 1))) j = vec (rv p) (rv q) (rv r) j + (↑(t + 1) - 17) / 16 * vec (rv (a 0 / 16 * 16)) (rv (a 1 / 16 * 16)) (rv (a 2 / 16 * 16)) j
  --> u1 : Dom 1.05 (vec (rv (along p (a 0 / 16) (t + 2))) (rv (along q (a 1 / 16) (t + 2))) (rv (along r (a 2 / 16) (t + 2))))
  --> u2 : |↑(hline p q r (a 0 / 16) (a 1 / 16) (a 2 / 16) (t + 2)) + 2 ^ 60 * hh (vec (rv (along p (a 0 / 16) (t + 2))) (rv (along q (a 1 / 16) (t + 2))) (rv (along r (a 2 / 16) (t + 2))))| ≤ 100000
  --> u3 : ∀ j < 3, vec (rv (along p (a 0 / 16) (t + 2))) (rv (along q (a 1 / 16) (t + 2))) (rv (along r (a 2 / 16) (t + 2))) j = vec (rv p) (rv q) (rv r) j + (↑(t + 2) - 17) / 16 * vec (rv (a 0 / 16 * 16)) (rv (a 1 / 16 * 16)) (rv (a 2 / 16 * 16)) j
  have Q (M k) := hquad_spec M (a k / 16) (a (k + 1) / 16) (a (k + 2) / 16) 1
  --> Q : ∀ (M k : ℕ), 2 ^ 52 * ↑1 ^ 2 * Hw (1 / ↑M) (vec (rv (a k / 16 * 16)) (rv (a (k + 1) / 16 * 16)) (rv (a (k + 2) / 16 * 16))) ≤ ↑(hquad M (a k / 16 * 1) (a (k + 1) / 16 * 1) (a (k + 2) / 16 * 1) (36028797018963968 * 1))
  simp only [mul_one, Nat.cast_one] at Q
  --> Q : ∀ (M k : ℕ), 2 ^ 52 * 1 ^ 2 * … ≤ ↑(hquad M (a k / 16) (a (k + 1) / 16) (a (k + 2) / 16) 36028797018963968)
  have := upper_ell (good F) hm h e0 e1 (Nat.cast_one (R := ℝ) ▸ slope_spec F (by simp) h0 y0) (Nat.cast_one (R := ℝ) ▸ slope_spec F (by simp) h0 z0)
    (norm3_spec x y z) (by positivity) h1 h3 (Λ := A / 2 ^ 52) (σ := (v - u) / 2 ^ 57) (η := e / 2 ^ 60) (w := 1 / M)
    (by unfold A; push_cast; linarith only [Q M 0, Q M 3, Q M 6])
    (divisor_spec _ (by
      clear * -; rw [min_def]; split_ifs <;> [left; simp]
      --> h✝ : (adiff r 576460752303423488 + 16 * (adiff (a 2 / 16) 36028797018963968 + (adiff (a 5 / 16) 36028797018963968 + adiff (a 8 / 16) 36028797018963968))) / 1125899906842624 + 1 ≤ 255
      --> ⊢ |vec (rv p) (rv q) (rv r) 2| + dot3 (fun x => |vec (rv (a (3 * x) / 16 * 16)) (rv (a (3 * x + 1) / 16 * 16)) (rv (a (3 * x + 2) / 16 * 16)) 2|) 1 ≤ ↑((adiff r 576460752303423488 + 16 * (adiff (a 2 / 16) 36028797018963968 + (adiff (a 5 / 16) 36028797018963968 + adiff (a 8 / 16) 36028797018963968))) / 1125899906842624 + 1) / 128
      have k (x y) : (adiff x y : ℝ) = |(x - y : ℝ)| := by simp only [adiff, Nat.cast_max, cast_tsub]; clear * -; /-> ⊢ max (max (↑x - ↑y) 0) (max (↑y - ↑x) 0) = |↑x - ↑y| -/ grind
      grw [Nat.cast_add_one, ← cast_div_gt]; simp only [dot3, vec0, vec1, vec2, Pi.one_apply]
      --> ⊢ |rv r| + (|rv (a (3 * 0 + 2) / 16 * 16)| * 1 + |rv (a (3 * 1 + 2) / 16 * 16)| * 1 + |rv (a (3 * 2 + 2) / 16 * 16)| * 1) ≤ ↑… / ↑1125899906842624 / 128
      have l (x) : |rv x| = |(x - 576460752303423488 : ℝ)| / 2 ^ 57 ∧ |rv (x * 16)| = |(x - 36028797018963968 : ℝ)| / 2 ^ 53 := by
        constructor <;> rw [← abs_two, ← abs_pow, ← abs_div, rv] <;> refine congrArg _ ?_ <;> push_cast <;> ring
      simp only [(l _).2, (l r).1]; push_cast [k]; /-> ⊢ |↑r - 576460752303423488| / 2 ^ 57 + (|↑(a 2 / 16) - 36028797018963968| / 2 ^ 53 * 1 + |↑(a 5 / 16) - 36028797018963968| / 2 ^ 53 * 1 + |↑(a 8 / 16) - 36028797018963968| / 2 ^ 53 * 1) ≤ (|↑r - 576460752303423488| + 16 * (|↑(a 2 / 16) - 36028797018963968| + (|↑(a 5 / 16) - 36028797018963968| + |↑(a 8 / 16) - 36028797018963968|))) / 1125899906842624 / 128 -/ linarith only []))
    (by simp only [x, adiff, Nat.cast_add, Nat.cast_max, cast_tsub]; push_cast; clear * -; clear_value e A u v; /-> ⊢ |(↑v - ↑u) / 2 ^ 57 - 2 * (↑A / 2 ^ 52) * ((↑t + 1 - 17) / 16)| + ↑e / 2 ^ 60 ≤ (max (max (8 * ↑v + 512 * ↑A - (8 * ↑u + 32 * ↑t * ↑A)) 0) (max (8 * ↑u + 32 * ↑t * ↑A - (8 * ↑v + 512 * ↑A)) 0) + ↑e) / 2 ^ 60 -/ grind)
    (by rify at t1; rw [abs_le]; push_cast; constructor <;> linarith only [t1, t.cast_nonneg (α := ℝ)]) fun l k => by
      --> l : ℕ → ℝ
      --> k : ∀ (v : ℕ → ℝ), Dom 1.05 v → hh v ≤ hh (vec (rv (along p (a 0 / 16) (t + 1))) (rv (along q (a 1 / 16) (t + 1))) (rv (along r (a 2 / 16) (t + 1)))) + dot3 l (v - vec (rv (along p (a 0 / 16) (t + 1))) (rv (along q (a 1 / 16) (t + 1))) (rv (along r (a 2 / 16) (t + 1)))) + Hq (v - vec (rv (along p (a 0 / 16) (t + 1))) (rv (along q (a 1 / 16) (t + 1))) (rv (along r (a 2 / 16) (t + 1))))
      --> ⊢ |dot3 l (vec (rv (a (3 * 0) / 16 * 16)) (rv (a (3 * 0 + 1) / 16 * 16)) (rv (a (3 * 0 + 2) / 16 * 16))) - (↑v - ↑u) / 2 ^ 57| ≤ ↑e / 2 ^ 60
      have b := k _ u1; have c := k _ v1
      have f := Q 38 0
      --> f : 2 ^ 52 * 1 ^ 2 * Hw (1 / ↑38) (vec (rv (a 0 / 16 * 16)) (rv (a (0 + 1) / 16 * 16)) (rv (a (0 + 2) / 16 * 16))) ≤ ↑(hquad 38 (a 0 / 16) (a (0 + 1) / 16) (a (0 + 2) / 16) 36028797018963968)
      rw [Nat.cast_ofNat, ← Hq_eq] at f
      --> f : 2 ^ 52 * 1 ^ 2 * Hq … ≤ …
      have g : (8 * (u + v + 2 * hquad 38 (a 0 / 16) (a 1 / 16) (a 2 / 16) 36028797018963968 + 400000 - 2 * H) : ℝ) ≤ e := by simp [e, cast_tsub]
      simp only [dot3, Hq, Pi.sub_apply, u3, v3, h3, Nat.reduceLT] at b c
      simp only [abs_le, dot3, Hq, u, v, H] at u2 v2 h2 f g ⊢; push_cast at b c f
      --> f : 2 ^ 52 * 1 ^ 2 * (vec (rv (a 0 / 16 * 16)) (rv (a 1 / 16 * 16)) (rv (a 2 / 16 * 16)) 0 ^ 2 / 38 + vec (rv (a 0 / 16 * 16)) (rv (a 1 / 16 * 16)) (rv (a 2 / 16 * 16)) 1 ^ 2 / 20000 + vec (rv (a 0 / 16 * 16)) (rv (a 1 / 16 * 16)) (rv (a 2 / 16 * 16)) 2 ^ 2 / 250) ≤ ↑(hquad 38 (a 0 / 16) (a 1 / 16) (a 2 / 16) 36028797018963968)
      --> g : 8 * (↑(hline p q r (a 0 / 16) (a 1 / 16) (a 2 / 16) (t + 2)) + ↑(hline p q r (a 0 / 16) (a 1 / 16) (a 2 / 16) (t + 0)) + … + 400000 - 2 * ↑(hline p q r (a 0 / 16) (a 1 / 16) (a 2 / 16) (t + 1))) ≤ ↑e
      --> u2 : -100000 ≤ … ∧ ↑(hline p q r (a 0 / 16) (a 1 / 16) (a 2 / 16) (t + 2)) + 2 ^ 60 * hh (vec (rv (along p (a 0 / 16) (t + 2))) (rv (along q (a 1 / 16) (t + 2))) (rv (along r (a 2 / 16) (t + 2)))) ≤ 100000
      --> v2 : -100000 ≤ … ∧ ↑(hline p q r (a 0 / 16) (a 1 / 16) (a 2 / 16) (t + 0)) + 2 ^ 60 * hh (vec (rv (along p (a 0 / 16) (t + 0))) (rv (along q (a 1 / 16) (t + 0))) (rv (along r (a 2 / 16) (t + 0)))) ≤ 100000
      --> h2 : -100000 ≤ … ∧ ↑(hline p q r (a 0 / 16) (a 1 / 16) (a 2 / 16) (t + 1)) + 2 ^ 60 * hh (vec (rv (along p (a 0 / 16) (t + 1))) (rv (along q (a 1 / 16) (t + 1))) (rv (along r (a 2 / 16) (t + 1)))) ≤ 100000
      --> ⊢ (long)
      constructor <;> linarith only [b, c, f, g, u2, v2, h2]
  --> this : hh m ≤ hh (vec (rv (along p (a 0 / 16) (t + 1))) (rv (along q (a 1 / 16) (t + 1))) (rv (along r (a 2 / 16) (t + 1)))) + ↑(norm3 x y z) / 2 ^ 60 + ↑A / 2 ^ 52 * (1 + ((↑(t + 1) - 17) / 16) ^ 2) - (↑(t + 1) - 17) / 16 * ((↑v - ↑u) / 2 ^ 57) + ↑e / 2 ^ 60 + 2.3 * (↑E / 2 ^ 57)
  simp only [P, cast_tsub, max_le_iff, P0, and_true]
  --> ⊢ ↑(… / 2) - ↑(A * (512 + t * t - 32 * t)) ≤ 65536 * goal m + (19 * ↑E + 100000)
  grw [Nat.cast_div_le, cast_tsub, sub_le_iff_le_add, div_le_iff₀ (by simp)]
  --> ⊢ max (↑(144115188075855872 + 2 * H + t * v + 16 * u) - ↑…) 0 ≤ (65536 * goal m + (19 * ↑E + 100000) + ↑(A * (512 + t * t - 32 * t))) * ↑2
  refine max_le ?_ (by positivity)
  --> ⊢ ↑(144115188075855872 + 2 * H + t * v + 16 * u) - ↑(t * u + 16 * v + 2 * (norm3 x y z + e)) ≤ (65536 * goal m + (19 * ↑E + 100000) + ↑(A * (512 + t * t - 32 * t))) * ↑2
  push_cast; grw [cast_tsub, ← le_max_left, goal, pm, if_neg s]; push_cast at this ⊢
  --> this : hh m ≤ … + ↑A / 2 ^ 52 * (1 + ((↑t + 1 - 17) / 16) ^ 2) - (↑t + 1 - 17) / 16 * ((↑v - ↑u) / 2 ^ 57) + ↑e / 2 ^ 60 + 2.3 * (↑E / 2 ^ 57)
  --> ⊢ 144115188075855872 + 2 * ↑H + ↑t * ↑v + 16 * ↑u - (↑t * ↑u + 16 * ↑v + 2 * (↑(norm3 x y z) + ↑e)) ≤ (65536 * (2 ^ 40 + 2 ^ 44 * (-1 * hh m)) + (19 * ↑E + 100000) + ↑A * (512 + ↑t * ↑t - 32 * ↑t)) * 2
  linarith only [this, abs_le.1 h2, e0]

end
end EA

end

section -- EA.Claims


/-! Any numbers that nearly solve a checked program's equations confine the correlations. -/
open Finset Numerics
namespace EA
noncomputable section
seal Nat.sub Nat.mul
set_option maxHeartbeats 400000

abbrev On (t q : ℕ) : Prop := tfirst t ≤ q ∧ plo (trow t + q) ≤ t
lemma cnt_zero (t) : cnt t 0 = 0 := by rw [cnt]; /-> ⊢ (if 0 = 0 then 0 else cnt t (0 - 1) + onp t (0 - 1)) = 0 -/ simp
lemma cnt_succ (t q) : cnt t (q + 1) = cnt t q + if On t q then 1 else 0 := by rw [cnt]; /-> ⊢ (if q + 1 = 0 then 0 else cnt t (q + 1 - 1) + onp t (q + 1 - 1)) = cnt t q + if On t q then 1 else 0 -/ simp [onp]
lemma sum_cnt (t q) (f : ℕ → ℝ) : ∑ j ∈ range (cnt t q), f j = ∑ p ∈ range q, if On t p then f (cnt t p) else 0 := by
  induction q with
  --> ⊢ ∑ j ∈ range (cnt t 0), f j = ∑ p ∈ range 0, if On t p then f (cnt t p) else 0
  | zero => simp [cnt_zero]
  --> ih : ∑ j ∈ range (cnt t q), f j = ∑ p ∈ range q, if On t p then f (cnt t p) else 0
  --> ⊢ ∑ j ∈ range (cnt t (q + 1)), f j = ∑ p ∈ range (q + 1), if On t p then f (cnt t p) else 0
  | succ q ih => rw [cnt_succ, sum_range_succ, ← ih]; /-> ⊢ ∑ j ∈ range (cnt t q + if On t q then 1 else 0), f j = ∑ j ∈ range (cnt t q), f j + if On t q then f (cnt t q) else 0 -/ split_ifs <;> simp [sum_range_succ]

lemma sum_common {t u Q} (h : ∀ q < Q, ∀ p < q, On t p ∧ On u p → (On t q ↔ On u q))
    (k : ∀ q, On t q ∧ On u q ↔ On (min t u) q ∧ tfirst (max t u) ≤ q) (f : ℕ → ℕ → ℝ) (a b) :
    ∑ j ∈ range (common t u Q), f (a + cnt t Q - (j + 1)) (b + cnt u Q - (j + 1)) =
      ∑ p ∈ range Q, if On t p ∧ On u p then f (a + cnt t p) (b + cnt u p) else 0 := by
  have c (Q) := sum_range_induction (fun p => if On t p ∧ On u p then 1 else 0) (common t u) (by simp [common, cnt_zero]) Q fun q _ => by
    --> h : ∀ q < Q✝, ∀ p < q, On t p ∧ On u p → (On t q ↔ On u q);  q : ℕ;  x✝ : q < Q
    --> ⊢ common t u (q + 1) = common t u q + if On t q ∧ On u q then 1 else 0
    have m := monotone_nat_of_le_succ (f := cnt (min t u)) (by simp [cnt_succ])
    --> m : Monotone (cnt (min t u))
    have a := @m (q + 1) (tfirst (max t u)); have b := @m (tfirst (max t u)) q
    --> a : q + 1 ≤ tfirst (max t u) → cnt (min t u) (q + 1) ≤ cnt (min t u) (tfirst (max t u))
    --> b : tfirst (max t u) ≤ q → cnt (min t u) (tfirst (max t u)) ≤ cnt (min t u) q
    simp only [k, common, cnt_succ] at a ⊢; generalize min t u = v at *; /-> v : ℕ;  k : ∀ (q : ℕ), On t q ∧ On u q ↔ On v q ∧ tfirst (max t u) ≤ q;  m : Monotone (cnt v);  b : tfirst (max t u) ≤ q → cnt v (tfirst (max t u)) ≤ cnt v q;  a : q + 1 ≤ tfirst (max t u) → (cnt v q + if On v q then 1 else 0) ≤ cnt v (tfirst (max t u))  ⊢ (cnt v q + if On v q then 1 else 0) - cnt v (tfirst (max t u)) = cnt v q - cnt v (tfirst (max t u)) + if On v q ∧ tfirst (max t u) ≤ q then 1 else 0 -/ split_ifs at a ⊢ <;> omega
  --> c : ∀ (Q : ℕ), (∑ k ∈ range Q, if On t k ∧ On u k then 1 else 0) = common t u Q
  induction Q with
  --> h : ∀ q < 0, ∀ p < q, On t p ∧ On u p → (On t q ↔ On u q)
  --> ⊢ ∑ j ∈ range (common t u 0), f (a + cnt t 0 - (j + 1)) (b + cnt u 0 - (j + 1)) = ∑ p ∈ range 0, …
  | zero => simp [← c]
  | succ q ih =>
    --> q : ℕ
    --> ih : (∀ q_1 < q, ∀ p < q_1, On t p ∧ On u p → (On t q_1 ↔ On u q_1)) → ∑ j ∈ range (common t u q), f (a + cnt t q - (j + 1)) (b + cnt u q - (j + 1)) = ∑ p ∈ range q, if On t p ∧ On u p then f (a + cnt t p) (b + cnt u p) else 0
    --> h : ∀ q_1 < q + 1, ∀ p < q_1, On t p ∧ On u p → (On t q_1 ↔ On u q_1)
    --> ⊢ ∑ j ∈ range (common t u (q + 1)), f (a + cnt t (q + 1) - (j + 1)) (b + cnt u (q + 1) - (j + 1)) = ∑ p ∈ range (q + 1), …
    rw [← c, sum_range_succ, sum_range_succ, c, ← ih fun _ k => h _ (by omega), cnt_succ, cnt_succ]
    --> ⊢ ∑ j ∈ range (common t u q + if On t q ∧ On u q then 1 else 0), f (a + (cnt t q + if On t q then 1 else 0) - (j + 1)) (b + (cnt u q + if On u q then 1 else 0) - (j + 1)) = ∑ j ∈ range (common t u q), f (a + cnt t q - (j + 1)) (b + cnt u q - (j + 1)) + if On t q ∧ On u q then f (a + cnt t q) (b + cnt u q) else 0
    by_cases e : On t q ↔ On u q
    --> e : On t q ↔ On u q
    · simp only [e, and_self]; /-> ⊢ ∑ x ∈ range (common t u q + if On u q then 1 else 0), f (a + (cnt t q + if On u q then 1 else 0) - (x + 1)) (… - (x + 1)) = … + if On u q then f (a + cnt t q) (b + cnt u q) else 0 -/ split_ifs <;> simp [sum_range_succ', ← add_assoc]
    --> e : ¬(On t q ↔ On u q)
    · have : ¬(On t q ∧ On u q) := fun h => e (iff_of_true h.1 h.2)
      rw [← c, sum_eq fun p hp => if_neg (mt (h q (by simp) p hp) e), if_neg this, if_neg this]; /-> ⊢ ∑ j ∈ range (∑ i ∈ range q, 0 + 0), … = ∑ j ∈ range (∑ i ∈ range q, 0), … + 0 -/ simp

notation:max "fN%" w:max => w / 4 % 256
notation:max "fK%" w:max => w / 1024 % 4
notation:max "fA%" w:max => w % 4294967296 / 65536
notation:max "fB%" w:max => w / 281474976710656

/-- The numbers that an engine computes: two lanes `x` and a pivot `D` per word, and a gain `g` per row. -/
structure Trace where
  (x B : ℕ → ℕ → ℝ) (D : ℕ → ℝ) (mag : ℕ → ℕ → ℕ) (pv g U : ℕ → ℕ) (ε u : ℝ) (γ lim : ℕ)

def wdg (x : ℕ → ℕ → ℝ) (a b : ℕ) : ℝ := x a 0 * x b 1 - x a 1 * x b 0
def Op (x B : ℕ → ℕ → ℝ) (D : ℕ → ℝ) (ε : ℝ) (w y z i e : ℕ) : Prop := safe w y z i e = 0 →
  |∑ j ∈ range (fN% z), wdg x (fA% w - j) (fB% z - j) + ((z % 4 : ℕ) - 1) * B (w / 549755813888 % 512) (z / 4294967296 % 128) + (fK% w / 2 : ℕ) -
    tgt (fK% w) (x i e) (D (if fK% w = 1 then fB% y + 1 else i))| ≤ ε
def Ops (x B : ℕ → ℕ → ℝ) (D : ℕ → ℝ) (ε : ℝ) (o i e : ℕ) : Prop :=
  Op x B D ε (opa (o + i)) (opb (o + i)) (if e = 0 then opa (o + i) else opb (o + i)) i e

def gainT (mag : ℕ → ℕ → ℕ) (g : ℕ → ℕ) (ob k i : ℕ) : ℕ :=
  let G z := (if k ≤ z then 2 else g z) % 4294967296
  mag i 0 * G (2 * (ocol (ob + i) % 65536) + 1) + mag i 1 * G (2 * (ocol (ob + i) % 65536))
def gainN (mag : ℕ → ℕ → ℕ) (pv g : ℕ → ℕ) (γ ob rb P k : ℕ) : ℕ :=
  let t := gainT mag g ob k
  let p := if k < 2 * P then pv (rpiv (rb + k)) else 2147483648
  if p = 0 then 16777216 else min (2 * (∑ j ∈ range (rlen (rb + k)), t (st (rb + k) - ob + j) + γ) / p + 1) 16777216

structure Trace.Const (T : Trace) : Prop where
  mag : ∀ i e, |T.x i e| ≤ T.mag i e / 2 ^ 30
  pv : ∀ i, T.pv i / 2 ^ 31 ≤ |T.D i|
  U : ∀ s : ℕ, s * T.u ^ 2 ≤ T.U s / 2 ^ 60
  num : 0 < T.u ∧ 0 < T.γ ∧ 0 ≤ T.ε ∧ 64 / 2 ^ 57 + T.ε ≤ 0.99 * (T.γ / 2 ^ 30 * T.u) ^ 2 ∧
    T.lim * T.u ^ 2 ≤ 1 / 128 ∧ T.lim ≤ 2 ^ 48 ∧ T.γ ≤ 224 * 2 ^ 30

def sumsq (n : ℕ) (f : ℕ → ℕ) : ℕ := ∑ k ∈ range n, f k * f k
lemma sumsq_eq (n f) (u : ℝ) : ∑ k ∈ range n, ((f k : ℕ) * u) ^ 2 = sumsq n f * u ^ 2 := by
  simp [sumsq, sum_mul, mul_pow, ← pow_two]
def Trace.Sb (T : Trace) (pr n : ℕ) := sumsq n fun k => T.g (2 * hdr pr 2 + k)
def Trace.Sc (T : Trace) (pr n : ℕ) := sumsq 3 fun k => T.g (2 * hdr pr 2 + (n + k))
def Mof (x : ℕ → ℕ → ℝ) (mb k l : ℕ) := x (mrow (mb + k) + l / 2) (l % 2)

structure Trace.OK (T : Trace) (pr n : ℕ) (J : Finset ℕ) : Prop where
  c : T.Const
  s : static pr = 0
  s2 : static2 pr = 0
  hn : hdr pr 3 - 3 = n
  tiles : ∀ t < hdr pr 6, Exact (hdr pr 14) n J (cty pr t) (coff pr t) (T.B t) (64 / 2 ^ 57)
  ops : ∀ i < hdr pr 1, ∀ e < 2, Ops T.x T.B T.D T.ε (hdr pr 0) i e
  g : ∀ k, T.g k = gainN T.mag T.pv T.g T.γ (hdr pr 0) (hdr pr 9) (hdr pr 2) k
  lim : sumsq (2 * hdr pr 2) T.g + T.Sb pr n + T.Sc pr n < T.lim

variable {T : Trace} {pr n : ℕ} {J : Finset ℕ}

def Wm (T : Trace) (pr k l : ℕ) : ℝ := if On (tof pr k) (l / 2) then T.x (ad pr k (l / 2)) (l % 2) else 0
def Dm (T : Trace) (pr p : ℕ) : ℝ := T.D (ad pr (2 * p + 1) p)
def Bm (T : Trace) (pr k l : ℕ) : ℝ :=
  if lch pr k = lch pr l then anti (fun a b => T.B (lch pr k) (tri a b)) (lix pr k) (lix pr l) else 0

namespace Trace.OK
variable (C : T.OK pr n J)
include C

lemma n3 : hdr pr 3 = n + 3 := by have := (ite01.1 C.s2).1.1; have := C.hn; /-> this✝ : (hdr pr 3 - 3) % 2 = 1;  this : hdr pr 3 - 3 = n -/ omega

lemma entry (k) (hk : k < 2 * hdr pr 2 + hdr pr 3) (l) (hl : l < k) : |wedge (Wm T pr) (min (l / 2) (hdr pr 2)) k l + Bm T pr k l +
    (okind pr k l / 2 : ℕ) - tgt (okind pr k l) (Wm T pr k l) (Dm T pr (l / 2))| ≤ T.ε := by
  obtain ⟨⟨h0, h1⟩, -, h2, -⟩ := ite01.1 C.s
  --> h0 : ∀ t < hdr pr 6, trow (hdr pr 5 + t) = hdr pr 9 ∧ ∀ u < t, tfirst (hdr pr 5 + u) ≤ tfirst (hdr pr 5 + t)
  --> h1 : ∀ p < (2 * hdr pr 2 + hdr pr 3 + 1) / 2, hdr pr 5 ≤ plo (hdr pr 9 + p) ∧ ∀ q < p, q < tfirst (plo (hdr pr 9 + p)) ∨ plo (hdr pr 9 + p) ≤ plo (hdr pr 9 + q)
  --> h2 : ∀ k < 2 * hdr pr 2 + hdr pr 3, lch pr k < hdr pr 6 ∧ lix pr k < hdr (cty pr (lch pr k)) 3 ∧ onp (tof pr k) (k / 2) = 1 ∧ rlen (hdr pr 9 + k) = cnt (tof pr k) (min (k / 2) (hdr pr 2)) ∧ (2 * hdr pr 2 ≤ k ∨ rpiv (hdr pr 9 + k) = ad pr (2 * (k / 2) + 1) (k / 2)) ∧ ∀ l < k, onp (hdr pr 5 + lchs (hdr pr 9 + k)) (l / 2) ≠ 1 ∨ cop pr k l = 0
  have tr {k} (hk) : trow (tof pr k) = hdr pr 9 := (h0 _ (h2 k hk).1).1
  have on {k} (hk) : On (tof pr k) (k / 2) := ite10.1 (h2 k hk).2.2.1
  have tf {k} (hk) {u} (a : hdr pr 5 ≤ u) (b : u ≤ tof pr k) : tfirst u ≤ tfirst (tof pr k) :=
    b.eq_or_lt.elim (· ▸ le_rfl) fun b => Nat.add_sub_cancel' a ▸ (h0 _ (h2 k hk).1).2 _ (Nat.sub_lt_left_of_lt_add a b)
  have lam {i j p q} (hi : i < 2 * hdr pr 2 + hdr pr 3) (hj : j < 2 * hdr pr 2 + hdr pr 3) (hp : p < q) (hq : q ≤ l / 2)
      (a : On (tof pr i) p ∧ On (tof pr j) p) (b : On (tof pr j) q) : On (tof pr i) q := by
    simp only [On, tr hi, tr hj] at a b ⊢
    --> a : (tfirst (tof pr i) ≤ p ∧ plo (hdr pr 9 + p) ≤ tof pr i) ∧ tfirst (tof pr j) ≤ p ∧ plo (hdr pr 9 + p) ≤ tof pr j
    --> b : tfirst (tof pr j) ≤ q ∧ plo (hdr pr 9 + q) ≤ tof pr j
    --> ⊢ tfirst (tof pr i) ≤ q ∧ plo (hdr pr 9 + q) ≤ tof pr i
    have c := h1 q (by omega)
    --> c : hdr pr 5 ≤ plo (hdr pr 9 + q) ∧ ∀ q_1 < q, q_1 < tfirst (plo (hdr pr 9 + q)) ∨ plo (hdr pr 9 + q) ≤ plo (hdr pr 9 + q_1)
    have := tf hj c.1 b.2; have := c.2 p hp; /-> this✝ : tfirst (plo (hdr pr 9 + q)) ≤ tfirst (tof pr j);  this : p < tfirst (plo (hdr pr 9 + q)) ∨ plo (hdr pr 9 + q) ≤ plo (hdr pr 9 + p) -/ omega
  have hl' := hl.trans hk
  --> hl' : l < 2 * hdr pr 2 + hdr pr 3
  rw [wedge, sum_eq (g := fun p => if On (tof pr k) p ∧ On (tof pr l) p then wdg T.x (ad pr k p) (ad pr l p) else 0) fun p _ => by
    --> p : ℕ;  x✝ : p < min (l / 2) (hdr pr 2)
    --> ⊢ Wm T pr k (2 * p) * Wm T pr l (2 * p + 1) - Wm T pr k (2 * p + 1) * Wm T pr l (2 * p) = if On (tof pr k) p ∧ On (tof pr l) p then wdg T.x (ad pr k p) (ad pr l p) else 0
    simp only [Wm, odd_div, Nat.mul_div_cancel_left _ two_pos]; /-> ⊢ (((if On (tof pr k) p then T.x (ad pr k p) (2 * p % 2) else 0) * if On (tof pr l) p then T.x (ad pr l p) ((2 * p + 1) % 2) else 0) - (if On (tof pr k) p then T.x (ad pr k p) ((2 * p + 1) % 2) else 0) * if On (tof pr l) p then T.x (ad pr l p) (2 * p % 2) else 0) = … -/ split_ifs <;> first | omega | simp [wdg]]
  --> ⊢ |(∑ i ∈ range (min (l / 2) (hdr pr 2)), if On (tof pr k) i ∧ On (tof pr l) i then wdg T.x (ad pr k i) (ad pr l i) else 0) + Bm T pr k l + ↑(okind pr k l / 2) - …| ≤ T.ε
  by_cases o : On (tof pr k) (l / 2)
  swap
  --> o : ¬On (tof pr k) (l / 2)
  · have a : l / 2 ≠ k / 2 := fun e => o (e ▸ on hk)
    rw [sum_eq fun p hp => if_neg fun a => o (lam hk hl' (by omega) le_rfl a (on hl')), Wm, if_neg o, Bm,
      if_neg fun e => o (by rw [tof, e]; exact on hl'), okind, if_neg a]
    --> ⊢ |∑ i ∈ range (min (l / 2) (hdr pr 2)), 0 + 0 + ↑((if hdr pr 2 ≤ l / 2 then 0 else 1) / 2) - tgt (if hdr pr 2 ≤ l / 2 then 0 else 1) 0 (Dm T pr (l / 2))| ≤ T.ε
    split_ifs <;> simp [tgt, C.c.num]
  --> o : On (tof pr k) (l / 2)
  obtain ⟨-, a, b, c, e1, e2, e3, e4, e5, e6, e7⟩ := ite01.1 (((h2 k hk).2.2.2.2.2 l hl).neg_resolve_left (ite10.2 o))
  --> a : ad pr k (l / 2) < hdr pr 1
  --> b : safe (opa (hdr pr 0 + ad pr k (l / 2))) (opb (hdr pr 0 + ad pr k (l / 2))) (if l % 2 = 0 then opa (hdr pr 0 + ad pr k (l / 2)) else opb (hdr pr 0 + ad pr k (l / 2))) (ad pr k (l / 2)) (l % 2) = 0
  --> c : hdr pr 2 ≤ l / 2 ∨ (if opa (hdr pr 0 + ad pr k (l / 2)) / 1024 % 4 = 1 then opb (hdr pr 0 + ad pr k (l / 2)) / 281474976710656 + 1 else ad pr k (l / 2)) = ad pr (2 * (l / 2) + 1) (l / 2)
  --> e1 : opa (hdr pr 0 + ad pr k (l / 2)) % 4294967296 / 65536 + 1 = ad pr k (min (l / 2) (hdr pr 2))
  --> e2 : (if l % 2 = 0 then opa (hdr pr 0 + ad pr k (l / 2)) else opb (hdr pr 0 + ad pr k (l / 2))) / 281474976710656 + 1 = ad pr l (min (l / 2) (hdr pr 2))
  --> e3 : (if l % 2 = 0 then opa (hdr pr 0 + ad pr k (l / 2)) else opb (hdr pr 0 + ad pr k (l / 2))) / 4 % 256 = common (tof pr k) (tof pr l) (min (l / 2) (hdr pr 2))
  --> e4 : opa (hdr pr 0 + ad pr k (l / 2)) / 1024 % 4 = okind pr k l
  --> e5 : (if l % 2 = 0 then opa (hdr pr 0 + ad pr k (l / 2)) else opb (hdr pr 0 + ad pr k (l / 2))) % 4 = osign pr k l
  --> e6 : (if l % 2 = 0 then opa (hdr pr 0 + ad pr k (l / 2)) else opb (hdr pr 0 + ad pr k (l / 2))) % 4 = 1 ∨ (if l % 2 = 0 then opa (hdr pr 0 + ad pr k (l / 2)) else opb (hdr pr 0 + ad pr k (l / 2))) / 4294967296 % 128 = ooff pr k l
  --> e7 : opa (hdr pr 0 + ad pr k (l / 2)) / 549755813888 % 512 = lch pr k
  refine le_trans (le_of_eq (congrArg _ ?_)) (C.ops _ a _ (Nat.mod_lt _ two_pos) b)
  rw [e4] at c; rw [e3, e4, e7]
  --> c : hdr pr 2 ≤ l / 2 ∨ (if okind pr k l = 1 then … else ad pr k (l / 2)) = ad pr (2 * (l / 2) + 1) (l / 2)
  --> ⊢ (long)
  refine congrArg₂ _ (congrArg₂ _ (congrArg₂ _ ((sum_common (fun q hq p hp a => ⟨lam hl' hk hp (by omega) a.symm,
    lam hk hl' hp (by omega) a⟩) (fun q => ?_) ..).symm.trans ?_) ?_) rfl) ?_
  --> q : ℕ
  --> ⊢ On (tof pr k) q ∧ On (tof pr l) q ↔ On (min (tof pr k) (tof pr l)) q ∧ tfirst (max (tof pr k) (tof pr l)) ≤ q
  · have a := @tf k hk (tof pr l) (Nat.le_add_right ..); have b := @tf l hl' (tof pr k) (Nat.le_add_right ..)
    --> a : tof pr l ≤ tof pr k → tfirst (tof pr l) ≤ tfirst (tof pr k)
    --> b : tof pr k ≤ tof pr l → tfirst (tof pr k) ≤ tfirst (tof pr l)
    rcases le_total (tof pr k) (tof pr l) with h | h <;> simp only [h, On, min_eq_left, min_eq_right, max_eq_left, max_eq_right, tr hk, tr hl'] <;>
      clear * - a b h <;> omega
  · rw [← ad, ← ad, ← e1, ← e2]; simp only [Nat.add_sub_add_right]
  --> ⊢ Bm T pr k l = (↑((if l % 2 = 0 then opa (hdr pr 0 + ad pr k (l / 2)) else opb (hdr pr 0 + ad pr k (l / 2))) % 4) - 1) * T.B (lch pr k) ((if l % 2 = 0 then opa (hdr pr 0 + ad pr k (l / 2)) else opb (hdr pr 0 + ad pr k (l / 2))) / 4294967296 % 128)
  · trans (osign pr k l - 1) * T.B (lch pr k) (ooff pr k l)
    --> ⊢ Bm T pr k l = (↑(osign pr k l) - 1) * T.B (lch pr k) (ooff pr k l)
    · simp only [Bm, osign, ooff, anti, ite_not]; clear * -; /-> ⊢ (if lch pr k = lch pr l then if lix pr l < lix pr k then T.B (lch pr k) (tri (lix pr k) (lix pr l)) else if lix pr k < lix pr l then -T.B (lch pr k) (tri (lix pr l) (lix pr k)) else 0 else 0) = (↑(if lch pr k = lch pr l then if lix pr l < lix pr k then 2 else if lix pr k < lix pr l then 0 else 1 else 1) - 1) * T.B (lch pr k) (tri (max (lix pr k) (lix pr l)) (min (lix pr k) (lix pr l))) -/ split_ifs <;> simp [*, le_of_lt] <;> ring
    --> ⊢ (↑(osign pr k l) - 1) * T.B (lch pr k) (ooff pr k l) = …
    rw [← e5]; rcases e6 with e | e <;> rw [e]; /-> e : (if l % 2 = 0 then opa (hdr pr 0 + ad pr k (l / 2)) else opb (hdr pr 0 + ad pr k (l / 2))) % 4 = 1  ⊢ (↑1 - 1) * T.B (lch pr k) (ooff pr k l) = (↑1 - 1) * … -/ simp
  --> ⊢ … = tgt (okind pr k l) (T.x (ad pr k (l / 2)) (l % 2)) (T.D (if okind pr k l = 1 then opb (hdr pr 0 + ad pr k (l / 2)) / 281474976710656 + 1 else ad pr k (l / 2)))
  · rw [Wm, if_pos o]; rcases c with c | c
    --> c : hdr pr 2 ≤ l / 2  ⊢ tgt (okind pr k l) (T.x (ad pr k (l / 2)) (l % 2)) (Dm T pr (l / 2)) = …
    · rw [okind, if_pos c]; /-> ⊢ tgt 0 (T.x (ad pr k (l / 2)) (l % 2)) (Dm T pr (l / 2)) = tgt 0 (T.x (ad pr k (l / 2)) (l % 2)) (T.D (if 0 = 1 then … else ad pr k (l / 2))) -/ rfl
    --> c : (if okind pr k l = 1 then opb (hdr pr 0 + ad pr k (l / 2)) / 281474976710656 + 1 else ad pr k (l / 2)) = ad pr (2 * (l / 2) + 1) (l / 2)
    --> ⊢ tgt (okind pr k l) (T.x (ad pr k (l / 2)) (l % 2)) (Dm T pr (l / 2)) = …
    · rw [c, Dm]

lemma gain (k) (hk : k < 2 * hdr pr 2 + hdr pr 3) : T.γ / 2 ^ 30 + ∑ p ∈ range (min (k / 2) (hdr pr 2)),
    (|Wm T pr k (2 * p)| * T.g (2 * p + 1) + |Wm T pr k (2 * p + 1)| * T.g (2 * p)) ≤
      T.g k * if k < 2 * hdr pr 2 then |Dm T pr (k / 2)| else 1 := by
  have A {k} (hk : k < 2 * hdr pr 2 + hdr pr 3) : T.g k < 16777216 := Nat.mul_self_lt_mul_self_iff.1 ((single_le_sum (f := fun k => T.g k * T.g k) (by simp)
    (mem_range.2 hk)).trans_lt (by rw [C.n3, sum_range_add, sum_range_add, ← add_assoc]; /-> hk✝ : k✝ < 2 * hdr pr 2 + hdr pr 3  ⊢ ∑ x ∈ range (2 * hdr pr 2), T.g x * T.g x + ∑ x ∈ range n, T.g (2 * hdr pr 2 + x) * T.g (2 * hdr pr 2 + x) + ∑ x ∈ range 3, T.g (2 * hdr pr 2 + (n + x)) * T.g (2 * hdr pr 2 + (n + x)) < 16777216 * 16777216 -/ exact C.lim.trans_le (by linarith [C.c.num])))
  obtain ⟨-, -, -, h1, h2, h3⟩ := (ite01.1 C.s).2.2.1 k hk
  --> h1 : rlen (hdr pr 9 + k) = cnt (tof pr k) (min (k / 2) (hdr pr 2))
  --> h2 : 2 * hdr pr 2 ≤ k ∨ rpiv (hdr pr 9 + k) = ad pr (2 * (k / 2) + 1) (k / 2)
  --> h3 : ∀ l < k, onp (hdr pr 5 + lchs (hdr pr 9 + k)) (l / 2) ≠ 1 ∨ cop pr k l = 0
  have g := C.g k; have a := A hk
  --> g : T.g k = gainN T.mag T.pv T.g T.γ (hdr pr 0) (hdr pr 9) (hdr pr 2) k;  a : T.g k < 16777216
  unfold gainN at g; extract_lets t p at g
  --> t : ℕ → ℕ;  p : ℕ
  --> g : T.g k = if p = 0 then 16777216 else min (2 * (∑ j ∈ range (rlen (hdr pr 9 + k)), t (st (hdr pr 9 + k) - hdr pr 0 + j) + T.γ) / p + 1) 16777216
  generalize hs : ∑ j ∈ range _, t _ = s at g
  --> s : ℕ;  hs : ∑ j ∈ range (rlen (hdr pr 9 + k)), t (st (hdr pr 9 + k) - hdr pr 0 + j) = s
  --> g : T.g k = if p = 0 then 16777216 else min (2 * (s + T.γ) / p + 1) 16777216
  have b : 2 * (s + T.γ) < p * T.g k := by
    split_ifs at g with c; /-> c : p = 0;  g : T.g k = 16777216 -/ omega
    --> c : ¬p = 0;  g : T.g k = min (2 * (s + T.γ) / p + 1) 16777216
    rw [show T.g k = 2 * (s + T.γ) / p + 1 by omega]; /-> ⊢ 2 * (s + T.γ) < p * (2 * (s + T.γ) / p + 1) -/ exact Nat.lt_mul_div_succ _ (Nat.pos_of_ne_zero c)
  rify at b
  --> b : 2 * (↑s + ↑T.γ) < ↑p * ↑(T.g k)
  refine le_trans (add_le_add_right ?_ _) (le_trans (a := _ + s / (2 ^ 30 : ℝ)) (b := T.g k * (p / 2 ^ 31)) (by linarith only [b]) ?_)
  --> ⊢ … ≤ ↑s / 2 ^ 30
  · rw [← hs, h1, Nat.cast_sum, sum_div, sum_cnt]; refine sum_le fun p hp => ?_
    --> g : T.g k = if p✝ = 0 then 16777216 else min (2 * (s + T.γ) / p✝ + 1) 16777216
    --> b : 2 * (↑s + ↑T.γ) < ↑p✝ * ↑(T.g k);  hp : p < min (k / 2) (hdr pr 2)
    --> ⊢ … + … ≤ if On (tof pr k) p then ↑(t (st (hdr pr 9 + k) - hdr pr 0 + cnt (tof pr k) p)) / 2 ^ 30 else 0
    simp only [Wm, odd_div, Nat.mul_div_cancel_left _ two_pos]; split_ifs with o
    swap; /-> o : ¬On (tof pr k) p  ⊢ |0| * ↑(T.g (2 * p + 1)) + |0| * ↑(T.g (2 * p)) ≤ 0 -/ simp
    --> o : On (tof pr k) p
    --> ⊢ |T.x (ad pr k p) (2 * p % 2)| * ↑(T.g (2 * p + 1)) + |T.x (ad pr k p) ((2 * p + 1) % 2)| * ↑(T.g (2 * p)) ≤ …
    have := (ite01.1 ((h3 (2 * p) (by omega)).neg_resolve_left (ite10.2 (by rwa [Nat.mul_div_cancel_left _ two_pos])))).1
    --> this : ocol (hdr pr 0 + ad pr k (2 * p / 2)) = 2 * p / 2
    rw [Nat.mul_div_cancel_left _ two_pos] at this
    --> this : ocol (hdr pr 0 + ad pr k p) = p
    grw [C.c.mag, C.c.mag, ← ad]
    --> ⊢ ↑(T.mag (ad pr k p) (2 * p % 2)) / 2 ^ 30 * ↑(T.g (2 * p + 1)) + ↑(T.mag (ad pr k p) ((2 * p + 1) % 2)) / 2 ^ 30 * ↑(T.g (2 * p)) ≤ ↑(t (ad pr k p)) / 2 ^ 30
    have b {j} (h : j < k) : T.g j % 4294967296 = T.g j := Nat.mod_eq_of_lt ((A (h.trans hk)).trans (by simp))
    have c := (ite01.1 C.s2).2.2.2.2.2.2
    --> c : hdr pr 2 < 65536
    simp [t, gainT, this, b, show ¬k ≤ 2 * p ∧ ¬k ≤ 2 * p + 1 ∧ 2 * p < k ∧ 2 * p + 1 < k ∧ p % 65536 = p by omega]; /-> ⊢ ↑(T.mag (ad pr k p) 0) / 2 ^ 30 * ↑(T.g (2 * p + 1)) + ↑(T.mag (ad pr k p) 1) / 2 ^ 30 * ↑(T.g (2 * p)) ≤ (↑(T.mag (ad pr k p) 0) * ↑(T.g (2 * p + 1)) + ↑(T.mag (ad pr k p) 1) * ↑(T.g (2 * p))) / 2 ^ 30 -/ linarith only
  --> ⊢ ↑(T.g k) * (↑p / 2 ^ 31) ≤ ↑(T.g k) * if k < 2 * hdr pr 2 then |Dm T pr (k / 2)| else 1
  · gcongr; unfold p; split_ifs with c
    --> c : k < 2 * hdr pr 2  ⊢ ↑(T.pv (rpiv (hdr pr 9 + k))) / 2 ^ 31 ≤ |Dm T pr (k / 2)|
    · rw [h2.resolve_left c.not_ge]; /-> ⊢ ↑(T.pv (ad pr (2 * (k / 2) + 1) (k / 2))) / 2 ^ 31 ≤ |Dm T pr (k / 2)| -/ apply C.c.pv
    --> c : ¬k < 2 * hdr pr 2  ⊢ ↑2147483648 / 2 ^ 31 ≤ 1
    · norm_num

lemma rel {a b} (H : Sol (hdr pr 14) n J a b) : Approx (hdr pr 3) (Mof T.x (hdr pr 9 + 2 * hdr pr 2)) (fun k => T.g (2 * hdr pr 2 + k) * T.u)
    (fun k => zz a b (vid pr (2 * hdr pr 2 + k))) fun k => dual a b (vid pr (2 * hdr pr 2 + k)) := by
  obtain ⟨-, h1, h2, h3, -⟩ := ite01.1 C.s
  --> h1 : ∀ t < hdr pr 6, cty pr t < NT ∧ hdr (cty pr t) 13 ≤ 64 ∧ ∀ i < hdr (cty pr t) 3, (∑ k ∈ range (2 * hdr pr 2 + hdr pr 3), if lchs (hdr pr 9 + k) = t ∧ lixs (hdr pr 9 + k) = i then 1 else 0) = 1
  --> h2 : ∀ k < 2 * hdr pr 2 + hdr pr 3, lch pr k < hdr pr 6 ∧ lix pr k < hdr (cty pr (lch pr k)) 3 ∧ onp (tof pr k) (k / 2) = 1 ∧ rlen (hdr pr 9 + k) = cnt (tof pr k) (min (k / 2) (hdr pr 2)) ∧ (2 * hdr pr 2 ≤ k ∨ rpiv (hdr pr 9 + k) = ad pr (2 * (k / 2) + 1) (k / 2)) ∧ ∀ l < k, onp (hdr pr 5 + lchs (hdr pr 9 + k)) (l / 2) ≠ 1 ∨ cop pr k l = 0
  --> h3 : ∀ p < hdr pr 2, lch pr (2 * p + 1) ≠ lch pr (2 * p) ∧ vid pr (2 * p) % 2 = 0 ∧ vid pr (2 * p + 1) = vid pr (2 * p) + 1
  obtain ⟨u0, γ0, ε0, he, lim, -⟩ := C.c.num
  --> u0 : 0 < T.u;  γ0 : 0 < T.γ;  ε0 : 0 ≤ T.ε;  he : 64 / 2 ^ 57 + T.ε ≤ 0.99 * (↑T.γ / 2 ^ 30 * T.u) ^ 2
  --> lim : ↑T.lim * T.u ^ 2 ≤ 1 / 128
  choose! M m1 m2 m3 using C.tiles
  --> M : ℕ → ℕ → ℕ → ℝ;  m1 : ∀ t < hdr pr 6, ∀ (k l : ℕ), M t k l = -M t l k
  --> m2 : ∀ t < hdr pr 6, ∀ (a b : ℕ → ℕ → ℝ), Sol (hdr pr 14) n J a b → Rel a b (hdr (cty pr t) 3) (fun x => 8 * coff pr t + leg (cty pr t) x) (M t)
  --> m3 : ∀ t < hdr pr 6, ∀ k < hdr (cty pr t) 3, ∀ l < k, |M t k l - T.B t (tri k l)| ≤ 64 / 2 ^ 57
  refine elim' (B := Bm T pr) (W := Wm T pr) (D := Dm T pr) (g := (T.g · * T.u)) (x := fun k => zz a b (vid pr k)) (y := fun k => dual a b (vid pr k))
    (fun k hk => ?_) (fun k l => ?_) (fun p hp => by rw [(h3 p hp).2.2]; /-> p : ℕ;  hp : p < hdr pr 2  ⊢ dual a b (vid pr (2 * p)) = zz a b (vid pr (2 * p) + 1) ∧ dual a b (vid pr (2 * p) + 1) = -zz a b (vid pr (2 * p)) -/ exact dual_pair (h3 p hp).2.1)
    C.entry (fun _ => by positivity) (fun k hk => ?_) ?_ (by positivity) (by positivity) ε0 he fun k hk l hl => ?_
  --> k : ℕ;  hk : k < 2 * hdr pr 2 + hdr pr 3
  --> ⊢ |dual a b (vid pr k) - ∑ l ∈ range (2 * hdr pr 2 + hdr pr 3), Bm T pr k l * zz a b (vid pr l)| ≤ 64 / 2 ^ 57 * ∑ l ∈ range (2 * hdr pr 2 + hdr pr 3), |zz a b (vid pr l)|
  · obtain ⟨ht, hi, -⟩ := h2 k hk
    --> ht : lch pr k < hdr pr 6;  hi : lix pr k < hdr (cty pr (lch pr k)) 3
    have r := m2 _ ht a b H _ hi
    --> r : dual a b ((fun x => 8 * coff pr (lch pr k) + leg (cty pr (lch pr k)) x) (lix pr k)) = ∑ l ∈ range (hdr (cty pr (lch pr k)) 3), M (lch pr k) (lix pr k) l * zz a b ((fun x => 8 * coff pr (lch pr k) + leg (cty pr (lch pr k)) x) l)
    have s (f : ℕ → ℝ) : ∑ i ∈ range (hdr (cty pr (lch pr k)) 3), f i =
        ∑ l ∈ range (2 * hdr pr 2 + hdr pr 3), if lch pr k = lch pr l then f (lix pr l) else 0 := by
      rw [sum_eq fun i hi => ((congrArg (· • f i) ((h1 _ ht).2.2 i hi)).trans (one_smul _ _)).symm]
      --> ⊢ ∑ i ∈ range (hdr (cty pr (lch pr k)) 3), (∑ k_1 ∈ range (2 * hdr pr 2 + hdr pr 3), if lchs (hdr pr 9 + k_1) = lch pr k ∧ lixs (hdr pr 9 + k_1) = i then 1 else 0) • f i = …
      simp only [sum_smul, ← lch.eq_1, ← lix.eq_1]; rw [sum_comm]
      --> ⊢ ∑ y ∈ range (2 * hdr pr 2 + hdr pr 3), ∑ x ∈ range (hdr (cty pr (lch pr k)) 3), (if lch pr y = lch pr k ∧ lix pr y = x then 1 else 0) • f x = …
      refine sum_eq fun l hl => ?_
      --> l : ℕ;  hl : l < 2 * hdr pr 2 + hdr pr 3
      --> ⊢ ∑ x ∈ range (hdr (cty pr (lch pr k)) 3), (if lch pr l = lch pr k ∧ lix pr l = x then 1 else 0) • f x = …
      by_cases c : lch pr k = lch pr l
      --> c : lch pr k = lch pr l
      · simp [c, (h2 l hl).2.1]
      --> c : ¬lch pr k = lch pr l
      · simp [c, Ne.symm c]
    rw [vid, r, s, ← sum_sub_distrib]
    --> ⊢ |∑ x ∈ range (2 * hdr pr 2 + hdr pr 3), ((if lch pr k = lch pr x then M (lch pr k) (lix pr k) (lix pr x) * zz a b ((fun x => 8 * coff pr (lch pr k) + leg (cty pr (lch pr k)) x) (lix pr x)) else 0) - Bm T pr k x * zz a b (vid pr x))| ≤ …
    refine abs_sum_le fun l hl => ?_
    --> l : ℕ;  hl : l < 2 * hdr pr 2 + hdr pr 3
    --> ⊢ |(if lch pr k = lch pr l then M (lch pr k) (lix pr k) (lix pr l) * zz a b (… (lix pr l)) else 0) - Bm T pr k l * zz a b (vid pr l)| ≤ 64 / 2 ^ 57 * |zz a b (vid pr l)|
    unfold Bm; split_ifs with c
    --> c : lch pr k = lch pr l
    --> ⊢ |… - anti (fun a b => T.B (lch pr k) (tri a b)) (lix pr k) (lix pr l) * zz a b (vid pr l)| ≤ 64 / 2 ^ 57 * |zz a b (vid pr l)|
    · rw [vid, ← c, ← sub_mul, abs_mul]; gcongr
      --> ⊢ |M (lch pr k) (lix pr k) (lix pr l) - …| ≤ 64 / 2 ^ 57
      exact anti_bound (F := fun i j => M _ i j - anti _ i j) (G := fun _ _ => 64 / 2 ^ 57)
        (fun i j => by rw [m1 _ ht, anti_swap]; ring) (by simp) (by norm_num)
        (fun i hi j hj => by rw [anti_lt _ hj]; exact m3 _ ht i hi j hj) _ hi _ (c ▸ (h2 l hl).2.1)
    --> c : ¬lch pr k = lch pr l  ⊢ |0 - 0 * zz a b (vid pr l)| ≤ 64 / 2 ^ 57 * |zz a b (vid pr l)|
    · simp
  --> k l : ℕ  ⊢ Bm T pr k l = -Bm T pr l k
  · by_cases c : lch pr k = lch pr l
    --> c : lch pr k = lch pr l
    · simp only [Bm, c, if_true]; /-> ⊢ anti (fun a b => T.B (lch pr l) (tri a b)) (lix pr k) (lix pr l) = -anti (fun a b => T.B (lch pr l) (tri a b)) (lix pr l) (lix pr k) -/ apply anti_swap
    --> c : ¬lch pr k = lch pr l
    · simp [Bm, c, Ne.symm c]
  --> k : ℕ;  hk : k < 2 * hdr pr 2 + hdr pr 3
  --> ⊢ ↑T.γ / 2 ^ 30 * T.u + ∑ p ∈ range (min (k / 2) (hdr pr 2)), (|Wm T pr k (2 * p)| * (↑(T.g (2 * p + 1)) * T.u) + |Wm T pr k (2 * p + 1)| * (↑(T.g (2 * p)) * T.u)) ≤ ↑(T.g k) * T.u * if k < 2 * hdr pr 2 then |Dm T pr (k / 2)| else 1
  · simp only [← mul_assoc, ← add_mul, ← sum_mul]; /-> ⊢ (↑T.γ / 2 ^ 30 + ∑ i ∈ range (min (k / 2) (hdr pr 2)), (|Wm T pr k (2 * i)| * ↑(T.g (2 * i + 1)) + |Wm T pr k (2 * i + 1)| * ↑(T.g (2 * i)))) * T.u ≤ … -/ grw [C.gain k hk, mul_right_comm]
  --> ⊢ ∑ k ∈ range (2 * hdr pr 2), (↑(T.g k) * T.u) ^ 2 ≤ 1 / 100
  · grw [sumsq_eq, show sumsq (2 * hdr pr 2) T.g ≤ T.lim by linarith [C.lim], lim]; /-> ⊢ 1 / 128 ≤ 1 / 100 -/ norm_num
  --> k : ℕ;  hk : k < hdr pr 3;  l : ℕ;  hl : l < k
  --> ⊢ Mof T.x (hdr pr 9 + 2 * hdr pr 2) k l = Wm T pr (2 * hdr pr 2 + k) (2 * hdr pr 2 + l)
  · have h := (ite01.1 C.s2).2.2.2.2.1 k (by omega)
    --> h : mrow (hdr pr 9 + 2 * hdr pr 2 + k) = ad pr (2 * hdr pr 2 + k) (hdr pr 2) ∧ ∀ l < k, onp (tof pr (2 * hdr pr 2 + k)) (hdr pr 2 + l / 2) = 1 ∧ ad pr (2 * hdr pr 2 + k) (hdr pr 2 + l / 2) = ad pr (2 * hdr pr 2 + k) (hdr pr 2) + l / 2
    rw [Wm, Nat.mul_add_div two_pos, if_pos (ite10.1 (h.2 l hl).1), (h.2 l hl).2, ← h.1, Nat.mul_add_mod, Mof]

lemma mrow_lt {k l} (hk : k < n + 3) (hl : l < k) : mrow (hdr pr 9 + 2 * hdr pr 2 + k) + l / 2 < hdr pr 1 ∧
    fK% (opa (hdr pr 0 + (mrow (hdr pr 9 + 2 * hdr pr 2 + k) + l / 2))) = 0 := by
  have := C.n3
  --> this : hdr pr 3 = n + 3
  have h := (ite01.1 C.s2).2.2.2.2.1 k (by omega)
  --> h : mrow (hdr pr 9 + 2 * hdr pr 2 + k) = ad pr (2 * hdr pr 2 + k) (hdr pr 2) ∧ ∀ l < k, onp (tof pr (2 * hdr pr 2 + k)) (hdr pr 2 + l / 2) = 1 ∧ ad pr (2 * hdr pr 2 + k) (hdr pr 2 + l / 2) = ad pr (2 * hdr pr 2 + k) (hdr pr 2) + l / 2
  have a := h.2 l hl
  --> a : onp (tof pr (2 * hdr pr 2 + k)) (hdr pr 2 + l / 2) = 1 ∧ ad pr (2 * hdr pr 2 + k) (hdr pr 2 + l / 2) = ad pr (2 * hdr pr 2 + k) (hdr pr 2) + l / 2
  rw [← Nat.mul_add_div two_pos] at a; rw [h.1, ← a.2]
  --> a : onp (tof pr (2 * hdr pr 2 + k)) ((2 * hdr pr 2 + l) / 2) = 1 ∧ ad pr (2 * hdr pr 2 + k) ((2 * hdr pr 2 + l) / 2) = …
  --> ⊢ ad pr (2 * hdr pr 2 + k) ((2 * hdr pr 2 + l) / 2) < hdr pr 1 ∧ opa (hdr pr 0 + ad pr (2 * hdr pr 2 + k) ((2 * hdr pr 2 + l) / 2)) / 1024 % 4 = 0
  obtain ⟨-, a, -, -, -, -, -, e, -⟩ := ite01.1 ((((ite01.1 C.s).2.2.1 _ (by omega)).2.2.2.2.2 _ (by omega)).neg_resolve_left a.1)
  --> a : ad pr (2 * hdr pr 2 + k) ((2 * hdr pr 2 + l) / 2) < hdr pr 1
  --> e : opa (hdr pr 0 + ad pr (2 * hdr pr 2 + k) ((2 * hdr pr 2 + l) / 2)) / 1024 % 4 = okind pr (2 * hdr pr 2 + k) (2 * hdr pr 2 + l)
  exact ⟨a, e.trans (if_pos (by clear * -; /-> ⊢ hdr pr 2 ≤ (2 * hdr pr 2 + l) / 2 -/ omega))⟩

end Trace.OK

def wρ (w : ℕ) : ℝ := (w / 281474976710656 % 65536 : ℕ) / 2 ^ 16
def wσ (w : ℕ) : ℝ := (w % 4294967296 : ℕ) / 2 ^ 30 - 2

lemma cast_adiff (x y : ℕ) : (adiff x y : ℝ) = |(x - y : ℝ)| := by simp only [adiff, Nat.cast_max, cast_tsub]; grind

lemma diag_spec (w e m : ℕ) : wσ w ^ 2 * (1 + 256 * (e / 2 ^ 60)) - wρ w ^ 2 + m / 2 ^ 60 ≤ Numerics.diag w e m / 2 ^ 60 - 1 := by
  delta Numerics.diag; extract_lets s
  --> s : ℕ
  --> ⊢ … ≤ ↑(s + (s / 70368744177664 + 1) * (e / 64 + 1) + m + 1152921504606846976 - w / 281474976710656 % 65536 * (w / 281474976710656 % 65536) * 268435456) / 2 ^ 60 - 1
  have a : s = 2 ^ 60 * wσ w ^ 2 := by simp [s, cast_adiff, wσ]; /-> ⊢ (↑(w % 4294967296) - 2147483648) * (↑(w % 4294967296) - 2147483648) = 2 ^ 60 * (↑(w % 4294967296) / 2 ^ 30 - 2) ^ 2 -/ ring
  clear_value s
  grw [cast_tsub, ← le_max_left, wρ]; push_cast
  --> ⊢ … - (↑(w / 281474976710656 % 65536) / 2 ^ 16) ^ 2 + ↑m / 2 ^ 60 ≤ (↑s + (↑(s / 70368744177664) + 1) * (↑(e / 64) + 1) + ↑m + 1152921504606846976 - ↑(w / 281474976710656 % 65536) * ↑(w / 281474976710656 % 65536) * 268435456) / 2 ^ 60 - 1
  grw [← cast_div_gt, ← cast_div_gt, a]; push_cast; /-> ⊢ … ≤ (2 ^ 60 * wσ w ^ 2 + 2 ^ 60 * wσ w ^ 2 / 70368744177664 * (↑e / 64) + ↑m + 1152921504606846976 - …) / 2 ^ 60 - 1 -/ linarith only

def Trace.Sg (T : Trace) (pr n : ℕ) (w : ℕ → ℕ) := sumsq n fun k => w k / 281474976710656 % 65536 * T.g (2 * hdr pr 2 + k) / 65536 + 449
def Trace.bal (T : Trace) (pr n : ℕ) := min (562949953421312 / (T.U (T.Sb pr n) + 1)) 14 + 1
def Trace.dg (T : Trace) (pr n e : ℕ) (w : ℕ → ℕ) (k : ℕ) := Numerics.diag (if k < n then w k else 2147483648) (T.U (T.Sg pr n w))
  ((if k < n then T.bal pr n * T.U (T.Sb pr n) else if k < n + 3 then 3 * T.U (T.Sc pr n) else (31 / T.bal pr n + 1) * T.U (T.Sc pr n)) / 128 + (n + 6) * e)
def Scaled (n : ℕ) (M Y : ℕ → ℕ → ℝ) (w : ℕ → ℕ) (ε : ℝ) : Prop :=
  ∀ k < n + 3, ∀ j < n, |Y k j - if j = k then wσ (w j) else wρ (w j) * anti M j k| ≤ ε

theorem Trace.OK.conf (C : T.OK pr n J) {w M Y L D} {e : ℕ} (e0 : 1 ≤ (e : ℝ)) (hM : Mof T.x (hdr pr 9 + 2 * hdr pr 2) = M)
    (hw : ¬(T.lim < 16 * T.Sg pr n w ∨ ∑ k ∈ range (n - 1), mono (w k) (w (k + 1)) ≠ 0)) (hY : Scaled n M Y w (2 * T.ε))
    (hL : ∀ k < n + 6, ∀ l ≤ k, Chol n M Y L D (T.dg pr n e w · / 2 ^ 60 - 1) ((e - 1) / 2 ^ 60) k l)
    (hJ : J ⊆ Free) {Ω} (hΩ : Outside Ω) :
    Conf (mvec Ω J) (vec (M (n + 1) n) (M (n + 2) n) (M (n + 2) (n + 1))) fun k l => L (n + k) (n + l) := by
  have h' := C.s2
  --> h' : static2 pr = 0
  simp only [static2, ite01, C.hn] at h'
  obtain ⟨S, -, l1, l2, -⟩ := h'
  --> S : n % 2 = 1 ∧ hdr pr 14 ≤ 62 ∧ 65 ≤ hdr pr 14 + n ∧ hdr pr 14 + n ≤ 126
  --> l1 : ∀ i < n, leg pr i = 8 * (hdr pr 14 + i + 129 + 128 * min i (n - i))
  --> l2 : leg pr n = 505 ∧ leg pr (n + 1) = 1537 ∧ leg pr (n + 2) = 1545
  obtain ⟨u0, γ0, -, he, lim, -, γ1⟩ := C.c.num
  --> u0 : 0 < T.u;  γ0 : 0 < T.γ;  he : 64 / 2 ^ 57 + T.ε ≤ 0.99 * (↑T.γ / 2 ^ 30 * T.u) ^ 2
  --> lim : ↑T.lim * T.u ^ 2 ≤ 1 / 128;  γ1 : T.γ ≤ 224 * 2 ^ 30
  simp only [not_or, not_not, not_lt, sum_eq_zero_iff, mem_range] at hw
  --> hw : 16 * T.Sg pr n w ≤ T.lim ∧ ∀ i < n - 1, mono (w i) (w (i + 1)) = 0
  intro l s h
  --> l : ℕ → ℝ;  s : ℝ
  --> h : ∀ (m x : ℕ → ℝ), 0 < x 0 ^ 2 + x 1 ^ 2 + x 2 ^ 2 → l 2 * x 0 + -l 1 * x 1 + l 0 * x 2 = 0 → (∀ (z : ℕ → ℝ), (quad 6 (cat 3 x z) fun k l => L (n + k) (n + l)) ≤ dot3 (cross z x) (m - vec (M (n + 1) n) (M (n + 2) n) (M (n + 2) (n + 1))) / 32) → dot3 l m ≤ s
  --> ⊢ dot3 l (mvec Ω J) ≤ s
  refine mom_le S hJ hΩ fun p q r x y z a b x0 hl H ⟨c1, c2, c3, c4, c5, c6⟩ => h (vec p q r) (vec x y z) x0 hl fun v => ?_
  --> p q r x y z : ℝ;  a b : ℕ → ℕ → ℝ;  x0 : 0 < x ^ 2 + y ^ 2 + z ^ 2
  --> hl : l 2 * x + -l 1 * y + l 0 * z = 0;  H : Sol (hdr pr 14) n J a b;  x✝ : Core a b p q r x y z
  --> c1 : a 63 0 - b 63 0 = x;  c2 : a 192 0 - b 192 0 = y;  c3 : a 193 0 - b 193 0 = z
  --> c4 : a 63 0 + b 63 0 = p * y + q * z;  c5 : a 192 0 + b 192 0 = r * z - p * x
  --> c6 : a 193 0 + b 193 0 = -(q * x + r * y);  v : ℕ → ℝ
  --> ⊢ (quad 6 (cat 3 (vec x y z) v) fun k l => L (n + k) (n + l)) ≤ dot3 (cross v (vec x y z)) (vec p q r - vec (M (n + 1) n) (M (n + 2) n) (M (n + 2) (n + 1))) / 32
  obtain ⟨β, b0, b1, b2⟩ := H.ends
  --> β : ℕ → ℝ;  b0 : β 0 = 0;  b1 : β n = 0
  --> b2 : ∀ i < n, a (gh (hdr pr 14) n i) 0 ^ 2 = β i ^ 2 ∧ b (gh (hdr pr 14) n i) 0 ^ 2 = β (i + 1) ^ 2
  have E : zz a b 505 = x ∧ zz a b 1537 = y ∧ zz a b 1545 = z := by simp [zz, pm, ← c1, ← c2, ← c3, sub_eq_add_neg]
  have R := C.rel H; have h4 := (ite01.1 C.s).2.2.2.2; have G := C.gain
  --> R : Approx (hdr pr 3) (Mof T.x (hdr pr 9 + 2 * hdr pr 2)) (fun k => ↑(T.g (2 * hdr pr 2 + k)) * T.u) (fun k => zz a b (vid pr (2 * hdr pr 2 + k))) fun k => dual a b (vid pr (2 * hdr pr 2 + k))
  --> h4 : ∀ k < hdr pr 3, vid pr (2 * hdr pr 2 + k) = leg pr k
  --> G : ∀ k < 2 * hdr pr 2 + hdr pr 3, ↑T.γ / 2 ^ 30 + ∑ p ∈ range (min (k / 2) (hdr pr 2)), (|Wm T pr k (2 * p)| * ↑(T.g (2 * p + 1)) + |Wm T pr k (2 * p + 1)| * ↑(T.g (2 * p))) ≤ ↑(T.g k) * if k < 2 * hdr pr 2 then |Dm T pr (k / 2)| else 1
  rw [C.n3] at R h4 G; rw [hM] at R
  --> R : Approx (n + 3) M … … …;  h4 : ∀ k < n + 3, vid pr (2 * hdr pr 2 + k) = leg pr k
  --> G : ∀ k < 2 * hdr pr 2 + (n + 3), …
  refine le_trans (le_of_eq ?_) (((chol (by linarith) hL (cat (n + 3) (fun k => zz a b (leg pr k)) v)).trans
    (form (y := fun k => dual a b (leg pr k)) (g := fun k => T.g (2 * hdr pr 2 + k) * T.u) (γ := T.γ / 2 ^ 30 * T.u) (Sg := T.Sg pr n w * T.u ^ 2)
      (bal := T.bal pr n) (by simp [Trace.bal]) (fun k hk => ?_) ⟨β, b0, b1, fun i hi => ?_⟩ (fun i hi => ?_) (fun _ => ?_) (fun k hk j hj => (hY k hk j hj).trans ?_) (by positivity)
      (fun k hk => ?_) ?_ (by grw [← hw.1] at lim; push_cast at lim; linarith only [lim]) (sumsq_eq ..).le (sumsq_eq ..).le fun k => ?_)).trans_eq ?_)
  --> ⊢ … = quad 6 (fun k => cat (n + 3) (fun k => zz a b (leg pr k)) v (n + k)) fun k l => L (n + k) (n + l)
  · simp [quad, sum_range_succ, cat, l2, E, Nat.add_sub_add_left]
  --> k : ℕ;  hk : k < n + 3
  --> ⊢ |(fun k => dual a b (leg pr k)) k - ∑ l ∈ range (n + 3), anti M k l * cat (n + 3) (fun k => zz a b (leg pr k)) v l| ≤ (fun k => ↑(T.g (2 * hdr pr 2 + k)) * T.u) k * ∑ l ∈ range (n + 3), (fun k => ↑(T.g (2 * hdr pr 2 + k)) * T.u) l * |cat (n + 3) (fun k => zz a b (leg pr k)) v l|
  · simpa +contextual only [h4, hk, cat, mem_range.1, if_true] using R k hk
  --> i : ℕ;  hi : i < n
  --> ⊢ (cat (n + 3) (fun k => zz a b (leg pr k)) v i + (fun k => dual a b (leg pr k)) i) ^ 2 = 4 * β i ^ 2 ∧ (cat (n + 3) (fun k => zz a b (leg pr k)) v i - (fun k => dual a b (leg pr k)) i) ^ 2 = 4 * β (i + 1) ^ 2
  · rw [← (b2 i hi).1, ← (b2 i hi).2, cat, if_pos (by omega)]; simp [(l1 i hi : _ = 8 * gh (hdr pr 14) n i), ← gh.eq_1, zz, dual, pm]; /-> ⊢ (a (gh (hdr pr 14) n i) 0 + a (gh (hdr pr 14) n i) 0) ^ 2 = 4 * a (gh (hdr pr 14) n i) 0 ^ 2 ∧ (b (gh (hdr pr 14) n i) 0 + b (gh (hdr pr 14) n i) 0) ^ 2 = 4 * b (gh (hdr pr 14) n i) 0 ^ 2 -/ constructor <;> ring
  --> i : ℕ;  hi : i < n - 1
  --> ⊢ wρ (w i) ^ 2 + wρ (w (i + 1)) ^ 2 ≤ wρ (w i) * wσ (w i) - wρ (w (i + 1)) * wσ (w (i + 1))
  · have := Nat.le_of_sub_eq_zero (hw.2 i hi)
    --> this : w (i + 1) / 281474976710656 % 65536 * (w (i + 1) % 4294967296) + w i / 281474976710656 % 65536 * 2147483648 + (w i / 281474976710656 % 65536 * (w i / 281474976710656 % 65536) + w (i + 1) / 281474976710656 % 65536 * (w (i + 1) / 281474976710656 % 65536)) * 16384 ≤ w i / 281474976710656 % 65536 * (w i % 4294967296) + w (i + 1) / 281474976710656 % 65536 * 2147483648
    rw [← Nat.cast_le (α := ℝ)] at this; push_cast at this; unfold wρ wσ; linarith only [this]
  --> ⊢ 0 ≤ wρ (w x✝)
  · unfold wρ; /-> ⊢ 0 ≤ ↑(w x✝ / 281474976710656 % 65536) / 2 ^ 16 -/ positivity
  --> k : ℕ;  hk : k < n + 3;  j : ℕ;  hj : j < n
  --> ⊢ 2 * T.ε ≤ 2 * (↑T.γ / 2 ^ 30 * T.u) * (↑T.γ / 2 ^ 30 * T.u)
  · linarith only [he, sq_nonneg (T.γ * T.u)]
  --> k : ℕ;  hk : k < n + 3  ⊢ ↑T.γ / 2 ^ 30 * T.u ≤ ↑(T.g (2 * hdr pr 2 + k)) * T.u
  · gcongr; /-> ⊢ ↑T.γ / 2 ^ 30 ≤ ↑(T.g (2 * hdr pr 2 + k)) -/ exact le_of_add_le_of_nonneg_left (by simpa using G (2 * hdr pr 2 + k) (by omega)) (by positivity)
  --> ⊢ ∑ j ∈ range n, (wρ (w j) * (↑(T.g (2 * hdr pr 2 + j)) * T.u) + 2 * (↑T.γ / 2 ^ 30 * T.u)) ^ 2 ≤ ↑(T.Sg pr n w) * T.u ^ 2
  · rw [Trace.Sg, ← sumsq_eq]; simp only [← mul_assoc, ← add_mul, wρ]; gcongr ∑ _ ∈ _, (?_ * _) ^ 2 with k
    --> k : ℕ;  a✝ : k ∈ range n
    --> ⊢ ↑(w k / 281474976710656 % 65536) / 2 ^ 16 * ↑(T.g (2 * hdr pr 2 + k)) + 2 * (↑T.γ / 2 ^ 30) ≤ ↑(w k / 281474976710656 % 65536 * T.g (2 * hdr pr 2 + k) / 65536 + 449)
    have := cast_div_gt (w k / 281474976710656 % 65536 * T.g (2 * hdr pr 2 + k)) 65536
    --> this : ↑(w k / 281474976710656 % 65536 * T.g (2 * hdr pr 2 + k)) / ↑65536 < ↑(w k / 281474976710656 % 65536 * T.g (2 * hdr pr 2 + k) / 65536) + 1
    grw [γ1]; push_cast at this ⊢; /-> this : ↑(w k / 281474976710656 % 65536) * ↑(T.g (2 * hdr pr 2 + k)) / 65536 < …  ⊢ … + 2 * (240518168576 / 2 ^ 30) ≤ ↑(… / 65536) + 449 -/ linarith only [this]
  --> k : ℕ
  --> ⊢ (if k < n then wσ (w k) ^ 2 * (1 + 256 * (↑(T.Sg pr n w) * T.u ^ 2)) - wρ (w k) ^ 2 + ↑(T.bal pr n) / 128 * (↑(sumsq n fun j => T.g (2 * hdr pr 2 + j)) * T.u ^ 2) else ↑(if k < n + 3 then 3 else 31 / T.bal pr n + 1) / 128 * (↑(sumsq 3 fun j => T.g (2 * hdr pr 2 + (n + j))) * T.u ^ 2)) ≤ ↑(T.dg pr n e w k) / 2 ^ 60 - 1 - (↑n + 6) * ((↑e - 1) / 2 ^ 60)
  · have d (x : ℕ) := sub_le_iff_le_add.2 (cast_div_gt x 128).le
    --> d : ∀ (x : ℕ), ↑x / ↑128 - 1 ≤ ↑(x / 128)
    have m (a s : ℕ) := mul_le_mul_of_nonneg_left (C.c.U s) a.cast_nonneg
    --> m : ∀ (a s : ℕ), ↑a * (↑s * T.u ^ 2) ≤ ↑a * (↑(T.U s) / 2 ^ 60)
    grw [Trace.dg, ← diag_spec, ← C.c.U, Nat.cast_add, ← d, ← Trace.Sb, ← Trace.Sc]
    split_ifs <;> simp only [wρ, wσ] <;> push_cast <;> linarith only [m (T.bal pr n) (T.Sb pr n), m (31 / T.bal pr n) (T.Sc pr n), C.c.U (T.Sc pr n), n.cast_nonneg (α := ℝ)]
  --> ⊢ (∑ a_1 ∈ range 3, cat (n + 3) (fun k => zz a b (leg pr k)) v (n + 3 + a_1) * (dual a b (leg pr (n + a_1)) - ∑ l ∈ range 3, anti M (n + a_1) (n + l) * cat (n + 3) (fun k => zz a b (leg pr k)) v (n + l))) / 32 = …
  · simp [sum_range_succ, cat, l2, E, dual, pm, anti, dot3, cross, add_assoc, Nat.add_sub_add_left]
    --> ⊢ v 0 * (-a 63 0 - b 63 0 - (-(M (n + 1) n * y) + -(M (n + 2) n * z))) + (v 1 * (-a 192 0 - b 192 0 - (M (n + 1) n * x + -(M (n + 2) (n + 1) * z))) + v 2 * (-a 193 0 - b 193 0 - (M (n + 2) n * x + M (n + 2) (n + 1) * y))) = (v 1 * x - v 0 * y) * (p - M (n + 1) n) + ((v 2 * x - v 0 * z) * (q - M (n + 2) n) + (v 2 * y - v 1 * z) * (r - M (n + 2) (n + 1)))
    linear_combination -v 0 * c4 - v 1 * c5 - v 2 * c6

end
end EA

end

section -- EA.Tail

/-! From a quadratic form in six variables to a bound. -/
open Finset Numerics
namespace EA
noncomputable section
seal Nat.sub Nat.mul
set_option maxHeartbeats 1000000

def Valid (J : Finset ℕ) (θ : ℕ) : Prop := ∀ Ω, Outside Ω → θ ≤ goal (mvec Ω J)

lemma valid_lt (F : Facts) (J) {x} (h : x < 4294967296) : Valid J x := fun _ k => by
  --> ⊢ ↑x ≤ goal (mvec x✝ J)
  have := good F _ ((dom_mvec k J).mono (by norm_num))
  --> this : Good (mvec x✝ J)
  rify at h; unfold goal pm; /-> h : ↑x < 4294967296  ⊢ ↑x ≤ 2 ^ 40 + 2 ^ 44 * ((if side = 0 then 1 else -1) * hh (mvec x✝ J)) -/ split_ifs <;> linarith [this.lo, this.hi]
lemma valid0 (F : Facts) (J) : Valid J 0 := valid_lt F J (by simp)

lemma cdiv (a b : ℕ) : (a / b : ℕ) ≤ (a / b : ℝ) ∧ (a : ℝ) / b < (a / b : ℕ) + 1 := ⟨Nat.cast_div_le, cast_div_gt a b⟩

def Sm (x : ℕ) : Prop := |rv x| ≤ 2
lemma sm_iff {x} : Sm x ↔ 2 ^ 58 ≤ x ∧ x ≤ 3 * 2 ^ 58 := by
  rw [Sm, abs_le, rv]; rify; /-> ⊢ -2 ≤ ↑x / 2 ^ 57 - 4 ∧ ↑x / 2 ^ 57 - 4 ≤ 2 ↔ 2 ^ 58 ≤ ↑x ∧ ↑x ≤ 3 * 2 ^ 58 -/ constructor <;> intro h <;> constructor <;> linarith
lemma abs_clip1 (x) : |rv (clip1 x)| ≤ 1 := by
  have : 3 * 2 ^ 57 ≤ clip1 x ∧ clip1 x ≤ 5 * 2 ^ 57 := by unfold clip1; /-> ⊢ 3 * 2 ^ 57 ≤ max (min x 720575940379279360) 432345564227567616 ∧ max (min x 720575940379279360) 432345564227567616 ≤ 5 * 2 ^ 57 -/ omega
  rify at this; rw [abs_le, rv]; /-> this : 3 * 2 ^ 57 ≤ ↑(clip1 x) ∧ ↑(clip1 x) ≤ 5 * 2 ^ 57  ⊢ -1 ≤ ↑(clip1 x) / 2 ^ 57 - 4 ∧ ↑(clip1 x) / 2 ^ 57 - 4 ≤ 1 -/ constructor <;> linarith
lemma sm_clip1 (x) : Sm (clip1 x) := (abs_clip1 x).trans one_le_two

lemma muj_eq : Z% muj = mus := by delta mus; /-> ⊢ … = fun x y => muj Z Z Z Z Z Z Z Z Z Z Z Z Z Z Z Z Z Z Z Z Z Z Z Z Z Z Z Z Z Z Z Z Z Z Z Z Z Z Z Z Z Z Z Z Z Z Z Z Z Z Z Z Z Z Z Z Z Z Z Z Z Z Z Z Z Z Z Z Z Z Z Z Z Z Z Z Z Z Z Z Z Z Z Z Z Z Z Z Z Z Z Z Z Z Z Z Z Z Z Z Z Z Z Z Z Z Z Z Z Z Z Z Z Z Z Z Z Z Z Z Z Z Z Z Z Z Z Z Z Z Z Z Z Z Z Z Z Z Z Z Z Z Z x y -/ rfl
lemma mus_spec {x y} (hx : Sm x) (hy : Sm y) : |mus x y - (rv x * rv y + 4) * 2 ^ 57| ≤ 1 := by
  have k {x} (h : Sm x) : x % 1152921504606846976 = x := by rw [sm_iff] at h; /-> h : 2 ^ 58 ≤ x ∧ x ≤ 3 * 2 ^ 58 -/ omega
  have := abs_le.1 (mu_spec hx hy)
  --> this : -(1 / 2 ^ 57) ≤ rv (mu x y) - rv x * rv y ∧ rv (mu x y) - rv x * rv y ≤ 1 / 2 ^ 57
  rw [show mus x y = mu x y by delta mus muj mui mu mulf; rw [k hx, k hy], abs_le]
  --> ⊢ -1 ≤ ↑(mu x y) - (rv x * rv y + 4) * 2 ^ 57 ∧ ↑(mu x y) - (rv x * rv y + 4) * 2 ^ 57 ≤ 1
  rw [rv] at this; /-> this : -(1 / 2 ^ 57) ≤ ↑(mu x y) / 2 ^ 57 - 4 - rv x * rv y ∧ ↑(mu x y) / 2 ^ 57 - 4 - rv x * rv y ≤ 1 / 2 ^ 57 -/ constructor <;> linarith

lemma chk_spec {g s e a0 b0 a1 b1 a2 b2 a3 b3 a4 b4 a5 b5 a6 b6 a7 b7 a8 b8} (h : chk g s e (clip1 a0) (clip1 a1) (clip1 a2) (clip1 a3) (clip1 a4) (clip1 a5) (clip1 a6) (clip1 a7) (clip1 a8) (clip1 b0) (clip1 b1) (clip1 b2) (clip1 b3) (clip1 b4) (clip1 b5) (clip1 b6) (clip1 b7) (clip1 b8) = 0) (X Y : ℝ) :
    0 ≤ 2 * X * Y * (64 * rv g + (if e = 2 then 0 else rv (clip1 a6) * rv (clip1 b6) + rv (clip1 a7) * rv (clip1 b7) + rv (clip1 a8) * rv (clip1 b8)) -
      (rv (clip1 a0) * rv (clip1 b0) + rv (clip1 a1) * rv (clip1 b1) + rv (clip1 a2) * rv (clip1 b2) + rv (clip1 a3) * rv (clip1 b3) + rv (clip1 a4) * rv (clip1 b4) + rv (clip1 a5) * rv (clip1 b5)) - rv s - if e = 0 then 1 / 2 ^ 44 else 0) + (X ^ 2 + Y ^ 2) / 6 / 2 ^ 44 := by
  have k {r : ℝ} (h : -r ≤ 1 / 6 / 2 ^ 44 ∧ r ≤ 1 / 6 / 2 ^ 44) : 0 ≤ 2 * X * Y * r + (X ^ 2 + Y ^ 2) / 6 / 2 ^ 44 := by
    nlinarith only [h, sq_nonneg (X + Y), sq_nonneg (X - Y)]
  have m (a b) := abs_le.1 (mus_spec (sm_clip1 a) (sm_clip1 b))
  --> m : ∀ (a b : ℕ), -1 ≤ ↑(mus (clip1 a) (clip1 b)) - (rv (clip1 a) * rv (clip1 b) + 4) * 2 ^ 57 ∧ ↑(mus (clip1 a) (clip1 b)) - (rv (clip1 a) * rv (clip1 b) + 4) * 2 ^ 57 ≤ 1
  have d {a b c : ℕ} (h : adiff (g + a / 64) (b / 64 + c) ≤ 16) : 64 * g + a ≤ b + 64 * c + 1100 ∧ b + 64 * c ≤ 64 * g + a + 1100 := by
    clear * - h; unfold adiff at h; /-> h : max (g + a / 64 - (b / 64 + c)) (b / 64 + c - (g + a / 64)) ≤ 16 -/ omega
  replace h := d (ite01.1 h)
  apply k; rw [rv.eq_1 g, rv.eq_1 s]; simp only [mu3, muj_eq, ite_not] at h
  split_ifs at h ⊢ <;> rify at h <;> constructor <;> linarith only [h, m a0 b0, m a1 b1, m a2 b2, m a3 b3, m a4 b4, m a5 b5, m a6 b6, m a7 b7, m a8 b8]

lemma verify_spec (F : Facts) {aim m p q r s0 s1 s2 L00 L01 L02 L03 L04 L05 L10 L11 L12 L13 L14 L15 L20 L21 L22 L23 L24 L25 L30 L31 L32 L33 L34 L35 L40 L41 L42 L43 L44 L45 L50 L51 L52 L53 L54 L55 K00 K01 K02 K10 K11 K12 K20 K21 K22} {G : ℕ → ℕ → ℕ} (hm : Dom 1 m)
    (C : Conf m (vec (rv p) (rv q) (rv r)) fun k l => rv (G k l)) :
    verify aim p q r (G 0 0) (G 1 0) (G 1 1) (G 2 0) (G 2 1) (G 2 2) (G 3 0) (G 3 1) (G 3 2) (G 3 3) (G 4 0) (G 4 1) (G 4 2) (G 4 3) (G 4 4) (G 5 0) (G 5 1) (G 5 2) (G 5 3) (G 5 4) (G 5 5) (clip1 s0) (clip1 s1) (clip1 s2)
      (clip1 L00) (clip1 L01) (clip1 L02) (clip1 L03) (clip1 L04) (clip1 L05) (clip1 L10) (clip1 L11) (clip1 L12) (clip1 L13) (clip1 L14) (clip1 L15) (clip1 L20) (clip1 L21) (clip1 L22) (clip1 L23) (clip1 L24) (clip1 L25) (clip1 L30) (clip1 L31) (clip1 L32) (clip1 L33) (clip1 L34) (clip1 L35) (clip1 L40) (clip1 L41) (clip1 L42) (clip1 L43) (clip1 L44) (clip1 L45) (clip1 L50) (clip1 L51) (clip1 L52) (clip1 L53) (clip1 L54) (clip1 L55) (clip1 K00) (clip1 K01) (clip1 K02) (clip1 K10) (clip1 K11) (clip1 K12) (clip1 K20) (clip1 K21) (clip1 K22) ≤ goal m := by
  have z : (0 : ℕ) ≤ goal m := by simpa using goal_nonneg F hm
  delta verify; split_ifs with c
  swap; /-> ⊢ ↑0 ≤ goal m -/ exact z
  by_cases h : hnum (p + clip1 s0 - 576460752303423488) (q + clip1 s1 - 576460752303423488) (r + clip1 s2 - 576460752303423488) = 0
  --> h : hnum (p + clip1 s0 - 576460752303423488) (q + clip1 s1 - 576460752303423488) (r + clip1 s2 - 576460752303423488) = 0
  --> ⊢ (long)
  · simpa only [finish, h, true_or, if_true]
  --> h : ¬hnum (p + clip1 s0 - 576460752303423488) (q + clip1 s1 - 576460752303423488) (r + clip1 s2 - 576460752303423488) = 0
  --> ⊢ (long)
  have A {p s} (h : -2 ≤ rv (p + s - 576460752303423488)) : rv (p + s - 576460752303423488) = rv p + rv s := by
    clear * - h; simp only [rv, cast_tsub, max_def] at *; /-> h : -2 ≤ (if ↑(p + s) - ↑576460752303423488 ≤ 0 then 0 else ↑(p + s) - ↑576460752303423488) / 2 ^ 57 - 4  ⊢ (if ↑(p + s) - ↑576460752303423488 ≤ 0 then 0 else ↑(p + s) - ↑576460752303423488) / 2 ^ 57 - 4 = ↑p / 2 ^ 57 - 4 + (↑s / 2 ^ 57 - 4) -/ split_ifs at * <;> push_cast at * <;> linarith
  have d := (hnum_spec F h).1
  --> d : Dom 1.05 (vec (rv (p + clip1 s0 - 576460752303423488)) (rv (q + clip1 s1 - 576460752303423488)) (rv (r + clip1 s2 - 576460752303423488)))
  --> ⊢ (long)
  simp only [Dom, vec0, vec1, vec2] at d
  obtain ⟨f, hf, k⟩ : ∃ f : ℕ → ℕ → ℕ → ℕ → ℕ, Numerics.det = (f · · · · / 16) ∧ ∀ a b c d,
      |rv (clip1 a) * rv (clip1 b) - rv (clip1 c) * rv (clip1 d) - 1 * rv (f (clip1 a) (clip1 b) (clip1 c) (clip1 d))| ≤ 52 / 7 / 2 ^ 57 := by
    refine ⟨fun a b c d => mus a b + 576460752303423488 - mus c d, by delta Numerics.det; rfl, fun a b c d => ?_⟩
    --> a b c d : ℕ
    --> ⊢ |… - 1 * rv ((fun a b c d => mus a b + 576460752303423488 - mus c d) (clip1 a) (clip1 b) (clip1 c) (clip1 d))| ≤ 52 / 7 / 2 ^ 57
    have m (a b) := abs_le.1 (mus_spec (sm_clip1 a) (sm_clip1 b))
    --> hm : Dom 1 m✝;  C : Conf m✝ (vec (rv p) (rv q) (rv r)) fun k l => rv (G k l);  z : ↑0 ≤ goal m✝
    --> m : ∀ (a b : ℕ), -1 ≤ ↑(mus (clip1 a) (clip1 b)) - (rv (clip1 a) * rv (clip1 b) + 4) * 2 ^ 57 ∧ ↑(mus (clip1 a) (clip1 b)) - (rv (clip1 a) * rv (clip1 b) + 4) * 2 ^ 57 ≤ 1
    have n (a b) : |rv (clip1 a) * rv (clip1 b)| ≤ 1 * 1 := by grw [abs_mul, abs_clip1, abs_clip1]
    rw [rv.eq_1 (_ - _), cast_tsub, max_def, abs_le]; push_cast; clear * - m n
    split_ifs <;> constructor <;> linarith [m a b, m c d, abs_le.1 (n a b), abs_le.1 (n c d)]
  rw [hf]
  refine finish_spec F (e := 52) (a := ([f (clip1 K10) (clip1 K01) (clip1 K00) (clip1 K11), f (clip1 K20) (clip1 K01) (clip1 K00) (clip1 K21), f (clip1 K20) (clip1 K11) (clip1 K10) (clip1 K21), f (clip1 K11) (clip1 K02) (clip1 K01) (clip1 K12), f (clip1 K21) (clip1 K02) (clip1 K01) (clip1 K22), f (clip1 K21) (clip1 K12) (clip1 K11) (clip1 K22), f (clip1 K12) (clip1 K00) (clip1 K02) (clip1 K10), f (clip1 K22) (clip1 K00) (clip1 K02) (clip1 K20), f (clip1 K22) (clip1 K10) (clip1 K12) (clip1 K20)].getD · 0)) hm ?_
  rw [A, A, A, show ((52 : ℕ) / 2 ^ 57 : ℝ) = 7 * (52 / 7 / 2 ^ 57) by norm_num]
  rotate_left; /-> ⊢ -2 ≤ rv (r + clip1 s2 - 576460752303423488) -/ iterate 3 linarith only [d]
  refine inEll (C.sq (K := fun i j => vec (vec (rv (clip1 K00)) (rv (clip1 K01)) (rv (clip1 K02)) j) (vec (rv (clip1 K10)) (rv (clip1 K11)) (rv (clip1 K12)) j) (vec (rv (clip1 K20)) (rv (clip1 K21)) (rv (clip1 K22)) j) i) fun x z => ?_) (by norm_num)
    fun i hi j hj => by interval_cases i <;> interval_cases j <;> simp only [axis, cross, Nat.reduceAdd, Nat.reduceDiv, Nat.reduceMod, vec0, vec1, vec2, k,
      Nat.reduceMul, List.getD_cons_succ, List.getD_cons_zero]
  --> x z : ℕ → ℝ  ⊢ (long)
  obtain ⟨h00, h10, h11, h20, h21, h22, h30, h31, h32, h33, h40, h41, h42, h43, h44, h50, h51, h52, h53, h54, h55⟩ := c
  --> h00 : chk (G 0 0) 576460752303423488 0 (clip1 L00) (clip1 L01) (clip1 L02) (clip1 L03) (clip1 L04) (clip1 L05) (clip1 K00) (clip1 K01) (clip1 K02) (clip1 L00) (clip1 L01) (clip1 L02) (clip1 L03) (clip1 L04) (clip1 L05) (clip1 K00) (clip1 K01) (clip1 K02) = 0
  --> h10 : chk (G 1 0) 576460752303423488 1 (clip1 L10) (clip1 L11) (clip1 L12) (clip1 L13) (clip1 L14) (clip1 L15) (clip1 K10) (clip1 K11) (clip1 K12) (clip1 L00) (clip1 L01) (clip1 L02) (clip1 L03) (clip1 L04) (clip1 L05) (clip1 K00) (clip1 K01) (clip1 K02) = 0
  --> h11 : chk (G 1 1) 576460752303423488 0 (clip1 L10) (clip1 L11) (clip1 L12) (clip1 L13) (clip1 L14) (clip1 L15) (clip1 K10) (clip1 K11) (clip1 K12) (clip1 L10) (clip1 L11) (clip1 L12) (clip1 L13) (clip1 L14) (clip1 L15) (clip1 K10) (clip1 K11) (clip1 K12) = 0
  --> h20 : chk (G 2 0) 576460752303423488 1 (clip1 L20) (clip1 L21) (clip1 L22) (clip1 L23) (clip1 L24) (clip1 L25) (clip1 K20) (clip1 K21) (clip1 K22) (clip1 L00) (clip1 L01) (clip1 L02) (clip1 L03) (clip1 L04) (clip1 L05) (clip1 K00) (clip1 K01) (clip1 K02) = 0
  --> h21 : chk (G 2 1) 576460752303423488 1 (clip1 L20) (clip1 L21) (clip1 L22) (clip1 L23) (clip1 L24) (clip1 L25) (clip1 K20) (clip1 K21) (clip1 K22) (clip1 L10) (clip1 L11) (clip1 L12) (clip1 L13) (clip1 L14) (clip1 L15) (clip1 K10) (clip1 K11) (clip1 K12) = 0
  --> h22 : chk (G 2 2) 576460752303423488 0 (clip1 L20) (clip1 L21) (clip1 L22) (clip1 L23) (clip1 L24) (clip1 L25) (clip1 K20) (clip1 K21) (clip1 K22) (clip1 L20) (clip1 L21) (clip1 L22) (clip1 L23) (clip1 L24) (clip1 L25) (clip1 K20) (clip1 K21) (clip1 K22) = 0
  --> h30 : chk (G 3 0) 576460752303423488 2 (clip1 L30) (clip1 L31) (clip1 L32) (clip1 L33) (clip1 L34) (clip1 L35) (clip1 K00) (clip1 K01) (clip1 K02) (clip1 L00) (clip1 L01) (clip1 L02) (clip1 L03) (clip1 L04) (clip1 L05) (clip1 K00) (clip1 K01) (clip1 K02) = 0
  --> h31 : chk (G 3 1) (sgn 1 (clip1 s0)) 2 (clip1 L30) (clip1 L31) (clip1 L32) (clip1 L33) (clip1 L34) (clip1 L35) (clip1 K00) (clip1 K01) (clip1 K02) (clip1 L10) (clip1 L11) (clip1 L12) (clip1 L13) (clip1 L14) (clip1 L15) (clip1 K10) (clip1 K11) (clip1 K12) = 0
  --> h32 : chk (G 3 2) (sgn 1 (clip1 s1)) 2 (clip1 L30) (clip1 L31) (clip1 L32) (clip1 L33) (clip1 L34) (clip1 L35) (clip1 K00) (clip1 K01) (clip1 K02) (clip1 L20) (clip1 L21) (clip1 L22) (clip1 L23) (clip1 L24) (clip1 L25) (clip1 K20) (clip1 K21) (clip1 K22) = 0
  --> h33 : chk (G 3 3) 576460752303423488 0 (clip1 L30) (clip1 L31) (clip1 L32) (clip1 L33) (clip1 L34) (clip1 L35) (clip1 K00) (clip1 K01) (clip1 K02) (clip1 L30) (clip1 L31) (clip1 L32) (clip1 L33) (clip1 L34) (clip1 L35) (clip1 K00) (clip1 K01) (clip1 K02) = 0
  --> h40 : chk (G 4 0) (sgn 0 (clip1 s0)) 2 (clip1 L40) (clip1 L41) (clip1 L42) (clip1 L43) (clip1 L44) (clip1 L45) (clip1 K10) (clip1 K11) (clip1 K12) (clip1 L00) (clip1 L01) (clip1 L02) (clip1 L03) (clip1 L04) (clip1 L05) (clip1 K00) (clip1 K01) (clip1 K02) = 0
  --> h41 : chk (G 4 1) 576460752303423488 2 (clip1 L40) (clip1 L41) (clip1 L42) (clip1 L43) (clip1 L44) (clip1 L45) (clip1 K10) (clip1 K11) (clip1 K12) (clip1 L10) (clip1 L11) (clip1 L12) (clip1 L13) (clip1 L14) (clip1 L15) (clip1 K10) (clip1 K11) (clip1 K12) = 0
  --> h42 : chk (G 4 2) (sgn 1 (clip1 s2)) 2 (clip1 L40) (clip1 L41) (clip1 L42) (clip1 L43) (clip1 L44) (clip1 L45) (clip1 K10) (clip1 K11) (clip1 K12) (clip1 L20) (clip1 L21) (clip1 L22) (clip1 L23) (clip1 L24) (clip1 L25) (clip1 K20) (clip1 K21) (clip1 K22) = 0
  --> h43 : chk (G 4 3) 576460752303423488 1 (clip1 L40) (clip1 L41) (clip1 L42) (clip1 L43) (clip1 L44) (clip1 L45) (clip1 K10) (clip1 K11) (clip1 K12) (clip1 L30) (clip1 L31) (clip1 L32) (clip1 L33) (clip1 L34) (clip1 L35) (clip1 K00) (clip1 K01) (clip1 K02) = 0
  --> h44 : chk (G 4 4) 576460752303423488 0 (clip1 L40) (clip1 L41) (clip1 L42) (clip1 L43) (clip1 L44) (clip1 L45) (clip1 K10) (clip1 K11) (clip1 K12) (clip1 L40) (clip1 L41) (clip1 L42) (clip1 L43) (clip1 L44) (clip1 L45) (clip1 K10) (clip1 K11) (clip1 K12) = 0
  --> h50 : chk (G 5 0) (sgn 0 (clip1 s1)) 2 (clip1 L50) (clip1 L51) (clip1 L52) (clip1 L53) (clip1 L54) (clip1 L55) (clip1 K20) (clip1 K21) (clip1 K22) (clip1 L00) (clip1 L01) (clip1 L02) (clip1 L03) (clip1 L04) (clip1 L05) (clip1 K00) (clip1 K01) (clip1 K02) = 0
  --> h51 : chk (G 5 1) (sgn 0 (clip1 s2)) 2 (clip1 L50) (clip1 L51) (clip1 L52) (clip1 L53) (clip1 L54) (clip1 L55) (clip1 K20) (clip1 K21) (clip1 K22) (clip1 L10) (clip1 L11) (clip1 L12) (clip1 L13) (clip1 L14) (clip1 L15) (clip1 K10) (clip1 K11) (clip1 K12) = 0
  --> h52 : chk (G 5 2) 576460752303423488 2 (clip1 L50) (clip1 L51) (clip1 L52) (clip1 L53) (clip1 L54) (clip1 L55) (clip1 K20) (clip1 K21) (clip1 K22) (clip1 L20) (clip1 L21) (clip1 L22) (clip1 L23) (clip1 L24) (clip1 L25) (clip1 K20) (clip1 K21) (clip1 K22) = 0
  --> h53 : chk (G 5 3) 576460752303423488 1 (clip1 L50) (clip1 L51) (clip1 L52) (clip1 L53) (clip1 L54) (clip1 L55) (clip1 K20) (clip1 K21) (clip1 K22) (clip1 L30) (clip1 L31) (clip1 L32) (clip1 L33) (clip1 L34) (clip1 L35) (clip1 K00) (clip1 K01) (clip1 K02) = 0
  --> h54 : chk (G 5 4) 576460752303423488 1 (clip1 L50) (clip1 L51) (clip1 L52) (clip1 L53) (clip1 L54) (clip1 L55) (clip1 K20) (clip1 K21) (clip1 K22) (clip1 L40) (clip1 L41) (clip1 L42) (clip1 L43) (clip1 L44) (clip1 L45) (clip1 K10) (clip1 K11) (clip1 K12) = 0
  --> h55 : chk (G 5 5) 576460752303423488 0 (clip1 L50) (clip1 L51) (clip1 L52) (clip1 L53) (clip1 L54) (clip1 L55) (clip1 K20) (clip1 K21) (clip1 K22) (clip1 L50) (clip1 L51) (clip1 L52) (clip1 L53) (clip1 L54) (clip1 L55) (clip1 K20) (clip1 K21) (clip1 K22) = 0
  --> ⊢ (long)
  have s (e x) := rv_sgn e (rv_le.1 ((abs_clip1 x).trans (by simp)))
  --> s : ∀ (e x : ℕ), rv (sgn e (clip1 x)) = pm e * rv (clip1 x)  ⊢ (long)
  have o : rv 576460752303423488 = 0 := by norm_num [rv]
  let X := cat 3 x z
  linear_combination (norm := (simp only [X, quad, sum_range_succ, sum_range_zero, cat, dot3, cross, s, o, pm, Pi.sub_apply, vec0, vec1, vec2, Nat.reduceAdd,
    Nat.reduceDiv, Nat.reduceSub, Nat.reduceLT, Nat.reduceEqDiff, if_true, if_false]; exact le_of_eq (by ring1)))
    chk_spec h00 (X 0) (X 0) / 2 + chk_spec h10 (X 1) (X 0) / 1 + chk_spec h11 (X 1) (X 1) / 2 + chk_spec h20 (X 2) (X 0) / 1 + chk_spec h21 (X 2) (X 1) / 1 + chk_spec h22 (X 2) (X 2) / 2 + chk_spec h30 (X 3) (X 0) / 1 + chk_spec h31 (X 3) (X 1) / 1 + chk_spec h32 (X 3) (X 2) / 1 + chk_spec h33 (X 3) (X 3) / 2 + chk_spec h40 (X 4) (X 0) / 1 + chk_spec h41 (X 4) (X 1) / 1 + chk_spec h42 (X 4) (X 2) / 1 + chk_spec h43 (X 4) (X 3) / 1 + chk_spec h44 (X 4) (X 4) / 2 + chk_spec h50 (X 5) (X 0) / 1 + chk_spec h51 (X 5) (X 1) / 1 + chk_spec h52 (X 5) (X 2) / 1 + chk_spec h53 (X 5) (X 3) / 1 + chk_spec h54 (X 5) (X 4) / 1 + chk_spec h55 (X 5) (X 5) / 2 +
    sq_nonneg (rv (clip1 L00) * X 0 + rv (clip1 L10) * X 1 + rv (clip1 L20) * X 2 + rv (clip1 L30) * X 3 + rv (clip1 L40) * X 4 + rv (clip1 L50) * X 5) + sq_nonneg (rv (clip1 L01) * X 0 + rv (clip1 L11) * X 1 + rv (clip1 L21) * X 2 + rv (clip1 L31) * X 3 + rv (clip1 L41) * X 4 + rv (clip1 L51) * X 5) + sq_nonneg (rv (clip1 L02) * X 0 + rv (clip1 L12) * X 1 + rv (clip1 L22) * X 2 + rv (clip1 L32) * X 3 + rv (clip1 L42) * X 4 + rv (clip1 L52) * X 5) + sq_nonneg (rv (clip1 L03) * X 0 + rv (clip1 L13) * X 1 + rv (clip1 L23) * X 2 + rv (clip1 L33) * X 3 + rv (clip1 L43) * X 4 + rv (clip1 L53) * X 5) + sq_nonneg (rv (clip1 L04) * X 0 + rv (clip1 L14) * X 1 + rv (clip1 L24) * X 2 + rv (clip1 L34) * X 3 + rv (clip1 L44) * X 4 + rv (clip1 L54) * X 5) + sq_nonneg (rv (clip1 L05) * X 0 + rv (clip1 L15) * X 1 + rv (clip1 L25) * X 2 + rv (clip1 L35) * X 3 + rv (clip1 L45) * X 4 + rv (clip1 L55) * X 5)

lemma tail0_spec (F : Facts) {aim J p q r} {G : ℕ → ℕ → ℕ} (C : ∀ Ω, Outside Ω → Conf (mvec Ω J) (vec (rv p) (rv q) (rv r)) fun k l => rv (G k l)) :
    Valid J (tail0 aim p q r (G 0 0) (G 1 0) (G 1 1) (G 2 0) (G 2 1) (G 2 2) (G 3 0) (G 3 1) (G 3 2) (G 3 3) (G 4 0) (G 4 1) (G 4 2) (G 4 3) (G 4 4) (G 5 0) (G 5 1) (G 5 2) (G 5 3) (G 5 4) (G 5 5)) := fun Ω h => by
  --> ⊢ ↑(tail0 aim p q r (G 0 0) (G 1 0) (G 1 1) (G 2 0) (G 2 1) (G 2 2) (G 3 0) (G 3 1) (G 3 2) (G 3 3) (G 4 0) (G 4 1) (G 4 2) (G 4 3) (G 4 4) (G 5 0) (G 5 1) (G 5 2) (G 5 3) (G 5 4) (G 5 5)) ≤ goal (mvec Ω J)
  delta tail0; extract_lets; exact verify_spec F (dom_mvec h J) (C Ω h)

lemma Conf.scale {v c G H} {t : ℝ} (C : Conf v c G) (t0 : 0 < t)
    (h : ∀ x z, quad 6 (cat 3 (t * x ·) z) H ≤ quad 6 (cat 3 x (t * z ·)) G) : Conf v c H := fun l s k =>
  C l s fun m x a b d => k m (t * x ·) (by linarith [mul_pos (mul_pos t0 t0) a]) (by linear_combination t * b)
    fun z => ((h x z).trans (d _)).trans_eq (by simp [dot3, cross]; /-> ⊢ (t * z 1 * x 0 - t * z 0 * x 1) * (m 0 - c 0) + (t * z 2 * x 0 - t * z 0 * x 2) * (m 1 - c 1) + (t * z 2 * x 1 - t * z 1 * x 2) * (m 2 - c 2) = (z 1 * (t * x 0) - z 0 * (t * x 1)) * (m 0 - c 0) + (z 2 * (t * x 0) - z 0 * (t * x 2)) * (m 1 - c 1) + (z 2 * (t * x 1) - z 1 * (t * x 2)) * (m 2 - c 2) -/ ring)

lemma resc_spec {g a b d} (h : resc g a b d ≠ 0) (X Y : ℝ) :
    2 * X * Y * (rv (resc g a b d) - rv g / b * a + d * a / 2 ^ 57) ≤ (X ^ 2 + Y ^ 2) * (a / 2 ^ 57) := by
  have k {r e : ℝ} (h : -r ≤ e ∧ r ≤ e) : 2 * X * Y * r ≤ (X ^ 2 + Y ^ 2) * e := by
    nlinarith only [h, sq_nonneg (X + Y), sq_nonneg (X - Y)]
  have l (g) := mul_le_mul_of_nonneg_right (cast_div_gt g b).le a.cast_nonneg
  --> l : ∀ (g : ℕ), ↑g / ↑b * ↑a ≤ (↑(g / b) + 1) * ↑a
  have u (g) := mul_le_mul_of_nonneg_right (Nat.cast_div_le (α := ℝ) (m := g) (n := b)) a.cast_nonneg
  --> u : ∀ (g : ℕ), ↑(g / b) * ↑a ≤ ↑g / ↑b * ↑a
  have := l g; have := u g; specialize l 576460752303423488; specialize u 576460752303423488
  --> l : ↑576460752303423488 / ↑b * ↑a ≤ (↑(576460752303423488 / b) + 1) * ↑a
  --> u : ↑(576460752303423488 / b) * ↑a ≤ ↑576460752303423488 / ↑b * ↑a
  --> this✝ : ↑g / ↑b * ↑a ≤ (↑(g / b) + 1) * ↑a;  this : ↑(g / b) * ↑a ≤ ↑g / ↑b * ↑a
  apply k; rw [rv, rv, resc, Nat.cast_sub (Nat.lt_of_sub_ne_zero h).le]; clear h k
  --> ⊢ -((↑(g / b * a + 576460752303423488) - ↑(576460752303423488 / b * a + d * a)) / 2 ^ 57 - 4 - (↑g / 2 ^ 57 - 4) / ↑b * ↑a + ↑d * ↑a / 2 ^ 57) ≤ ↑a / 2 ^ 57 ∧ (↑(g / b * a + 576460752303423488) - ↑(576460752303423488 / b * a + d * a)) / 2 ^ 57 - 4 - (↑g / 2 ^ 57 - 4) / ↑b * ↑a + ↑d * ↑a / 2 ^ 57 ≤ ↑a / 2 ^ 57
  push_cast [div_eq_mul_inv _ (b : ℝ)] at *; constructor <;> linarith

lemma tail1_spec (F : Facts) {aim J p q r} {G : ℕ → ℕ → ℕ} (C : ∀ Ω, Outside Ω → Conf (mvec Ω J) (vec (rv p) (rv q) (rv r)) fun k l => rv (G k l)) :
    Valid J (tail1 aim p q r (G 0 0) (G 1 0) (G 1 1) (G 2 0) (G 2 1) (G 2 2) (G 3 0) (G 3 1) (G 3 2) (G 3 3) (G 4 0) (G 4 1) (G 4 2) (G 4 3) (G 4 4) (G 5 0) (G 5 1) (G 5 2) (G 5 3) (G 5 4) (G 5 5)) := by
  unfold tail1; extract_lets -merge k H00 H10 H11 H20 H21 H22 H33 H43 H44 H53 H54 H55
  --> k H00 H10 H11 H20 H21 H22 H33 H43 H44 H53 H54 H55 : ℕ
  --> ⊢ Valid J (if H00 ≠ 0 ∧ H10 ≠ 0 ∧ H11 ≠ 0 ∧ H20 ≠ 0 ∧ H21 ≠ 0 ∧ H22 ≠ 0 ∧ H33 ≠ 0 ∧ H43 ≠ 0 ∧ H44 ≠ 0 ∧ H53 ≠ 0 ∧ H54 ≠ 0 ∧ H55 ≠ 0 then tail0 aim p q r H00 H10 H11 H20 H21 H22 (G 3 0) (G 3 1) (G 3 2) H33 (G 4 0) (G 4 1) (G 4 2) H43 H44 (G 5 0) (G 5 1) (G 5 2) H53 H54 H55 else 0)
  split_ifs with c
  swap; /-> c : ¬(H00 ≠ 0 ∧ H10 ≠ 0 ∧ H11 ≠ 0 ∧ H20 ≠ 0 ∧ H21 ≠ 0 ∧ H22 ≠ 0 ∧ H33 ≠ 0 ∧ H43 ≠ 0 ∧ H44 ≠ 0 ∧ H53 ≠ 0 ∧ H54 ≠ 0 ∧ H55 ≠ 0)  ⊢ Valid J 0 -/ exact fun Ω h => by simpa using goal_nonneg F (dom_mvec h J)
  --> c : H00 ≠ 0 ∧ H10 ≠ 0 ∧ H11 ≠ 0 ∧ H20 ≠ 0 ∧ H21 ≠ 0 ∧ H22 ≠ 0 ∧ H33 ≠ 0 ∧ H43 ≠ 0 ∧ H44 ≠ 0 ∧ H53 ≠ 0 ∧ H54 ≠ 0 ∧ H55 ≠ 0
  --> ⊢ Valid J (tail0 aim p q r H00 H10 H11 H20 H21 H22 (G 3 0) (G 3 1) (G 3 2) H33 (G 4 0) (G 4 1) (G 4 2) H43 H44 (G 5 0) (G 5 1) (G 5 2) H53 H54 H55)
  have k0 : (0 : ℝ) < k := Nat.cast_pos.2 (Nat.succ_pos _)
  obtain ⟨h00, h10, h11, h20, h21, h22, h33, h43, h44, h53, h54, h55⟩ := c
  --> h00 : H00 ≠ 0;  h10 : H10 ≠ 0;  h11 : H11 ≠ 0;  h20 : H20 ≠ 0;  h21 : H21 ≠ 0;  h22 : H22 ≠ 0
  --> h33 : H33 ≠ 0;  h43 : H43 ≠ 0;  h44 : H44 ≠ 0;  h53 : H53 ≠ 0;  h54 : H54 ≠ 0;  h55 : H55 ≠ 0
  have := @tail0_spec F aim J p q r (fun i j => [H00, H10, H11, H20, H21, H22, G 3 0, G 3 1, G 3 2, H33, G 4 0, G 4 1, G 4 2, H43, H44, G 5 0, G 5 1, G 5 2, H53, H54, H55].getD (i * (i + 1) / 2 + j) 0) fun Ω h => by
    --> Ω : Finset ℕ → ℝ;  h : Outside Ω
    --> ⊢ Conf (mvec Ω J) (vec (rv p) (rv q) (rv r)) fun k l => rv ([H00, H10, H11, H20, H21, H22, G 3 0, G 3 1, G 3 2, H33, G 4 0, G 4 1, G 4 2, H43, H44, G 5 0, G 5 1, G 5 2, H53, H54, H55].getD (k * (k + 1) / 2 + l) 0)
    obtain ⟨t, t0, ht⟩ : ∃ t : ℝ, 0 < t ∧ k = 32 / t ^ 2 := ⟨√(32 / k), by positivity, by rw [Real.sq_sqrt (by positivity)]; /-> ⊢ ↑k = 32 / (32 / ↑k) -/ field⟩
    refine (C Ω h).scale t0 fun x z => ?_
    --> x z : ℕ → ℝ
    --> ⊢ (quad 6 (cat 3 (fun x_1 => t * x x_1) z) …) ≤ quad 6 (cat 3 x fun x => t * z x) fun k l => rv (G k l)
    have := t0.ne'
    --> this : t ≠ 0
    linear_combination (norm := skip) t ^ 2 * resc_spec h00 (x 0) (x 0) / 2 + t ^ 2 * resc_spec h10 (x 1) (x 0) / 1 + t ^ 2 * resc_spec h11 (x 1) (x 1) / 2 + t ^ 2 * resc_spec h20 (x 2) (x 0) / 1 + t ^ 2 * resc_spec h21 (x 2) (x 1) / 1 + t ^ 2 * resc_spec h22 (x 2) (x 2) / 2 + resc_spec h33 (z 0) (z 0) / 2 + resc_spec h43 (z 1) (z 0) / 1 + resc_spec h44 (z 1) (z 1) / 2 + resc_spec h53 (z 2) (z 0) / 1 + resc_spec h54 (z 2) (z 1) / 1 + resc_spec h55 (z 2) (z 2) / 2
    simp only [quad, sum_range_succ, sum_range_zero, cat, Nat.reduceAdd, Nat.reduceMul, Nat.reduceDiv, Nat.reduceSub, Nat.reduceLT,
      if_true, if_false, List.getD_cons_succ, List.getD_cons_zero, ht, Nat.cast_ofNat, Nat.cast_zero, H00, H10, H11, H20, H21, H22, H33, H43, H44, H53, H54, H55]
    exact le_of_eq (by field)
  simpa only [Nat.reduceAdd, Nat.reduceMul, Nat.reduceDiv, List.getD_cons_succ, List.getD_cons_zero] using this

lemma Conf.shear {v c G H} {t : ℝ} (C : Conf v c G)
    (h : ∀ x z, quad 6 (cat 3 x z) H ≤ quad 6 (cat 3 x fun i => z i + t * x i) G) : Conf v c H := fun l s k =>
  C l s fun m x a b d => k m x a b fun z => ((h x z).trans (d _)).trans_eq (by simp [dot3, cross]; /-> ⊢ ((z 1 + t * x 1) * x 0 - (z 0 + t * x 0) * x 1) * (m 0 - c 0) + ((z 2 + t * x 2) * x 0 - (z 0 + t * x 0) * x 2) * (m 1 - c 1) + ((z 2 + t * x 2) * x 1 - (z 1 + t * x 1) * x 2) * (m 2 - c 2) = (z 1 * x 0 - z 0 * x 1) * (m 0 - c 0) + (z 2 * x 0 - z 0 * x 2) * (m 1 - c 1) + (z 2 * x 1 - z 1 * x 2) * (m 2 - c 2) -/ ring)

lemma shear_spec {g b u d} (h : shear g b u d ≠ 0) (X Y : ℝ) :
    2 * X * Y * (rv (shear g b u d) - rv g - (u / 16 - 2) * rv b + d / 2 ^ 57) ≤ (X ^ 2 + Y ^ 2) * (32 / 2 ^ 57) := by
  have k {r e : ℝ} (h : -r ≤ e ∧ r ≤ e) : 2 * X * Y * r ≤ (X ^ 2 + Y ^ 2) * e := by
    nlinarith only [h, sq_nonneg (X + Y), sq_nonneg (X - Y)]
  apply k; clear k; simp only [shear] at h ⊢
  --> h : (if g + b / 16 * u + 1152921504606846976 - (b / 16 * 32 + 36028797018963968 * u + d) < 1152921504606846976 ∧ u ≤ 64 then g + b / 16 * u + 1152921504606846976 - (b / 16 * 32 + 36028797018963968 * u + d) else 0) ≠ 0
  --> ⊢ (long)
  obtain ⟨c, h⟩ := ite_ne_right_iff.1 h
  --> c : g + b / 16 * u + 1152921504606846976 - (b / 16 * 32 + 36028797018963968 * u + d) < 1152921504606846976 ∧ u ≤ 64
  --> h : g + b / 16 * u + 1152921504606846976 - (b / 16 * 32 + 36028797018963968 * u + d) ≠ 0  ⊢ (long)
  rw [if_pos c, rv, rv, rv, Nat.cast_sub (Nat.lt_of_sub_ne_zero h).le]
  --> ⊢ -((↑(g + b / 16 * u + 1152921504606846976) - ↑(b / 16 * 32 + 36028797018963968 * u + d)) / 2 ^ 57 - 4 - (↑g / 2 ^ 57 - 4) - (↑u / 16 - 2) * (↑b / 2 ^ 57 - 4) + ↑d / 2 ^ 57) ≤ 32 / 2 ^ 57 ∧ (↑(g + b / 16 * u + 1152921504606846976) - ↑(b / 16 * 32 + 36028797018963968 * u + d)) / 2 ^ 57 - 4 - (↑g / 2 ^ 57 - 4) - (↑u / 16 - 2) * (↑b / 2 ^ 57 - 4) + ↑d / 2 ^ 57 ≤ 32 / 2 ^ 57
  have a := (Nat.cast_le (α := ℝ)).2 c.2; have l := cast_div_gt b 16; have e := Nat.cast_div_le (α := ℝ) (m := b) (n := 16)
  --> a : ↑u ≤ ↑64;  l : ↑b / ↑16 < ↑(b / 16) + 1;  e : ↑(b / 16) ≤ ↑b / ↑16
  clear * - a l e; push_cast at *
  --> a : ↑u ≤ 64;  l : ↑b / 16 < ↑(b / 16) + 1;  e : ↑(b / 16) ≤ ↑b / 16
  --> ⊢ -((↑g + ↑(b / 16) * ↑u + 1152921504606846976 - (↑(b / 16) * 32 + 36028797018963968 * ↑u + ↑d)) / 2 ^ 57 - 4 - (↑g / 2 ^ 57 - 4) - (↑u / 16 - 2) * (↑b / 2 ^ 57 - 4) + ↑d / 2 ^ 57) ≤ 32 / 2 ^ 57 ∧ (↑g + ↑(b / 16) * ↑u + 1152921504606846976 - (↑(b / 16) * 32 + 36028797018963968 * ↑u + ↑d)) / 2 ^ 57 - 4 - (↑g / 2 ^ 57 - 4) - (↑u / 16 - 2) * (↑b / 2 ^ 57 - 4) + ↑d / 2 ^ 57 ≤ 32 / 2 ^ 57
  constructor <;> nlinarith [u.cast_nonneg (α := ℝ)]

lemma tail_spec (F : Facts) {aim J p q r} {G : ℕ → ℕ → ℕ} (C : ∀ Ω, Outside Ω → Conf (mvec Ω J) (vec (rv p) (rv q) (rv r)) fun k l => rv (G k l)) :
    Valid J (tail aim p q r (G 0 0) (G 1 0) (G 1 1) (G 2 0) (G 2 1) (G 2 2) (G 3 0) (G 3 1) (G 3 2) (G 3 3) (G 4 0) (G 4 1) (G 4 2) (G 4 3) (G 4 4) (G 5 0) (G 5 1) (G 5 2) (G 5 3) (G 5 4) (G 5 5)) := by
  unfold tail; extract_lets -merge u H30 H31 H32 H33 H40 H41 H42 H44 H50 H51 H52 H55 A00 H00 A10 H10 A11 H11 A20 H20 A21 H21 A22 H22
  --> u H30 H31 H32 H33 H40 H41 H42 H44 H50 H51 H52 H55 A00 H00 A10 H10 A11 H11 A20 H20 A21 H21 A22 H22 : ℕ
  --> ⊢ Valid J (if H30 ≠ 0 ∧ H31 ≠ 0 ∧ H32 ≠ 0 ∧ H33 ≠ 0 ∧ H40 ≠ 0 ∧ H41 ≠ 0 ∧ H42 ≠ 0 ∧ H44 ≠ 0 ∧ H50 ≠ 0 ∧ H51 ≠ 0 ∧ H52 ≠ 0 ∧ H55 ≠ 0 ∧ A00 ≠ 0 ∧ H00 ≠ 0 ∧ A10 ≠ 0 ∧ H10 ≠ 0 ∧ A11 ≠ 0 ∧ H11 ≠ 0 ∧ A20 ≠ 0 ∧ H20 ≠ 0 ∧ A21 ≠ 0 ∧ H21 ≠ 0 ∧ A22 ≠ 0 ∧ H22 ≠ 0 then tail1 aim p q r H00 H10 H11 H20 H21 H22 H30 H31 H32 H33 H40 H41 H42 (G 4 3) H44 H50 H51 H52 (G 5 3) (G 5 4) H55 else 0)
  split_ifs with c
  swap; /-> c : ¬(H30 ≠ 0 ∧ H31 ≠ 0 ∧ H32 ≠ 0 ∧ H33 ≠ 0 ∧ H40 ≠ 0 ∧ H41 ≠ 0 ∧ H42 ≠ 0 ∧ H44 ≠ 0 ∧ H50 ≠ 0 ∧ H51 ≠ 0 ∧ H52 ≠ 0 ∧ H55 ≠ 0 ∧ A00 ≠ 0 ∧ H00 ≠ 0 ∧ A10 ≠ 0 ∧ H10 ≠ 0 ∧ A11 ≠ 0 ∧ H11 ≠ 0 ∧ A20 ≠ 0 ∧ H20 ≠ 0 ∧ A21 ≠ 0 ∧ H21 ≠ 0 ∧ A22 ≠ 0 ∧ H22 ≠ 0)  ⊢ Valid J 0 -/ exact fun Ω h => by simpa using goal_nonneg F (dom_mvec h J)
  --> c : H30 ≠ 0 ∧ H31 ≠ 0 ∧ H32 ≠ 0 ∧ H33 ≠ 0 ∧ H40 ≠ 0 ∧ H41 ≠ 0 ∧ H42 ≠ 0 ∧ H44 ≠ 0 ∧ H50 ≠ 0 ∧ H51 ≠ 0 ∧ H52 ≠ 0 ∧ H55 ≠ 0 ∧ A00 ≠ 0 ∧ H00 ≠ 0 ∧ A10 ≠ 0 ∧ H10 ≠ 0 ∧ A11 ≠ 0 ∧ H11 ≠ 0 ∧ A20 ≠ 0 ∧ H20 ≠ 0 ∧ A21 ≠ 0 ∧ H21 ≠ 0 ∧ A22 ≠ 0 ∧ H22 ≠ 0
  --> ⊢ Valid J (tail1 aim p q r H00 H10 H11 H20 H21 H22 H30 H31 H32 H33 H40 H41 H42 (G 4 3) H44 H50 H51 H52 (G 5 3) (G 5 4) H55)
  obtain ⟨hH30, hH31, hH32, hH33, hH40, hH41, hH42, hH44, hH50, hH51, hH52, hH55, hA00, hH00, hA10, hH10, hA11, hH11, hA20, hH20, hA21, hH21, hA22, hH22⟩ := c
  --> hH30 : H30 ≠ 0;  hH31 : H31 ≠ 0;  hH32 : H32 ≠ 0;  hH33 : H33 ≠ 0;  hH40 : H40 ≠ 0;  hH41 : H41 ≠ 0
  --> hH42 : H42 ≠ 0;  hH44 : H44 ≠ 0;  hH50 : H50 ≠ 0;  hH51 : H51 ≠ 0;  hH52 : H52 ≠ 0;  hH55 : H55 ≠ 0
  --> hA00 : A00 ≠ 0;  hH00 : H00 ≠ 0;  hA10 : A10 ≠ 0;  hH10 : H10 ≠ 0;  hA11 : A11 ≠ 0;  hH11 : H11 ≠ 0
  --> hA20 : A20 ≠ 0;  hH20 : H20 ≠ 0;  hA21 : A21 ≠ 0;  hH21 : H21 ≠ 0;  hA22 : A22 ≠ 0;  hH22 : H22 ≠ 0
  have := @tail1_spec F aim J p q r (fun i j => [H00, H10, H11, H20, H21, H22, H30, H31, H32, H33, H40, H41, H42, G 4 3, H44, H50, H51, H52, G 5 3, G 5 4, H55].getD (i * (i + 1) / 2 + j) 0) fun Ω h => by
    --> Ω : Finset ℕ → ℝ;  h : Outside Ω
    --> ⊢ Conf (mvec Ω J) (vec (rv p) (rv q) (rv r)) fun k l => rv ([H00, H10, H11, H20, H21, H22, H30, H31, H32, H33, H40, H41, H42, G 4 3, H44, H50, H51, H52, G 5 3, G 5 4, H55].getD (k * (k + 1) / 2 + l) 0)
    refine (C Ω h).shear (t := u / 16 - 2) fun x z => ?_
    --> x z : ℕ → ℝ
    --> ⊢ (quad 6 (cat 3 x z) …) ≤ quad 6 (cat 3 x fun i => z i + (↑u / 16 - 2) * x i) fun k l => rv (G k l)
    have hu (k) : x k ^ 2 * (u / 16 - 2) ^ 2 ≤ x k ^ 2 * 4 := mul_le_mul_of_nonneg_left (by
      --> k : ℕ  ⊢ (↑u / 16 - 2) ^ 2 ≤ 4
      have : u ≤ 64 := (ite_ne_right_iff.1 hH30).1.2
      clear * - this; clear_value u; rify at this; nlinarith [u.cast_nonneg (α := ℝ)]) (sq_nonneg _)
    linear_combination (norm := skip) (16 * hu 0 + 48 * hu 1 + 80 * hu 2) / 2 ^ 57 + shear_spec hH30 ((u / 16 - 2) * x 0) (x 0) / 2 + shear_spec hH31 ((u / 16 - 2) * x 1) (x 0) / 1 + shear_spec hH41 ((u / 16 - 2) * x 1) (x 1) / 2 + shear_spec hH32 ((u / 16 - 2) * x 2) (x 0) / 1 + shear_spec hH42 ((u / 16 - 2) * x 2) (x 1) / 1 + shear_spec hH52 ((u / 16 - 2) * x 2) (x 2) / 2 + shear_spec hH30 (z 0) (x 0) / 1 + shear_spec hH31 (z 0) (x 1) / 1 + shear_spec hH32 (z 0) (x 2) / 1 + shear_spec hH33 (z 0) (z 0) / 2 + shear_spec hH40 (z 1) (x 0) / 1 + shear_spec hH41 (z 1) (x 1) / 1 + shear_spec hH42 (z 1) (x 2) / 1 + shear_spec hH44 (z 1) (z 1) / 2 + shear_spec hH50 (z 2) (x 0) / 1 + shear_spec hH51 (z 2) (x 1) / 1 + shear_spec hH52 (z 2) (x 2) / 1 + shear_spec hH55 (z 2) (z 2) / 2 + shear_spec hA00 (x 0) (x 0) / 2 + shear_spec hH00 (x 0) (x 0) / 2 + shear_spec hA10 (x 1) (x 0) / 1 + shear_spec hH10 (x 1) (x 0) / 1 + shear_spec hA11 (x 1) (x 1) / 2 + shear_spec hH11 (x 1) (x 1) / 2 + shear_spec hA20 (x 2) (x 0) / 1 + shear_spec hH20 (x 2) (x 0) / 1 + shear_spec hA21 (x 2) (x 1) / 1 + shear_spec hH21 (x 2) (x 1) / 1 + shear_spec hA22 (x 2) (x 2) / 2 + shear_spec hH22 (x 2) (x 2) / 2
    simp only [quad, sum_range_succ, sum_range_zero, cat, Nat.reduceAdd, Nat.reduceMul, Nat.reduceDiv, Nat.reduceSub, Nat.reduceLT,
      if_true, if_false, List.getD_cons_succ, List.getD_cons_zero, Nat.cast_ofNat, Nat.cast_zero, H30, H31, H32, H33, H40, H41, H42, H44, H50, H51, H52, H55, A00, H00, A10, H10, A11, H11, A20, H20, A21, H21, A22, H22]
    exact le_of_eq (by ring1)
  simpa only [Nat.reduceAdd, Nat.reduceMul, Nat.reduceDiv, List.getD_cons_succ, List.getD_cons_zero] using this

end
end EA

end

section -- EA.Packed


/-! The packed engine nearly solves the equations. -/
open Finset Numerics
namespace EA

open Lean Elab Tactic Meta in
/-- Gives the local definitions their original names. -/
elab "unhide" : tactic => liftMetaTactic1 fun g => do
  let c := (← getLCtx).foldl (fun c d => if d.isLet then c.setUserName d.fvarId d.userName.eraseMacroScopes else c) (← getLCtx)
  let m ← mkFreshExprMVarAt c (← getLocalInstances) (← g.getType) .syntheticOpaque
  g.assign m; return m.mvarId!

noncomputable section
seal Nat.sub Nat.mul
set_option maxHeartbeats 400000

irreducible_def IsSum (f : ℕ → ℕ) (n k x : ℕ) : Prop := x = ∑ j ∈ range (min n k), f j
lemma IsSum.zero {f n} : IsSum f n 0 0 := by simp [IsSum_def]
lemma IsSum.succ {f n k x} (h : IsSum f n k x) : IsSum f n (k + 1) (if k < n then x + f k else x) := by
  rw [IsSum_def] at *; split_ifs with c
  --> h : x = ∑ j ∈ range (min n k), f j;  c : k < n  ⊢ x + f k = ∑ j ∈ range (min n (k + 1)), f j
  · rw [h, min_eq_right c.le, min_eq_right c, sum_range_succ]
  --> h : x = ∑ j ∈ range (min n k), f j;  c : ¬k < n  ⊢ x = ∑ j ∈ range (min n (k + 1)), f j
  · rw [h]; congr 2; /-> ⊢ min n k = min n (k + 1) -/ omega
lemma IsSum.succ2 {f g : ℕ → ℕ} {n k x} (h : IsSum (fun j => f j + g j) n k x) :
    IsSum (fun j => f j + g j) n (k + 1) (if k < n then x + f k + g k else x) := by rw [add_assoc]; /-> ⊢ IsSum (fun j => f j + g j) n (k + 1) (if k < n then x + (f k + g k) else x) -/ exact h.succ
macro "chain " n:num : tactic => `(tactic| ((iterate $n refine IsSum.succ ?_); exact IsSum.zero))

lemma sum_chunks {M} [AddCommMonoid M] (f : ℕ → M) {c m N} (h : m ≤ c * N) :
    ∑ j ∈ range N, ∑ i ∈ range (min (m - c * j) c), f (c * j + i) = ∑ i ∈ range m, f i := by
  rw [sum_range_induction _ (fun j => ∑ i ∈ range (min m (c * j)), f i) (by simp), min_eq_left h]
  --> ⊢ ∀ k < N, ∑ i ∈ range (min m (c * (k + 1))), f i = ∑ i ∈ range (min m (c * k)), f i + ∑ i ∈ range (min (m - c * k) c), f (c * k + i)
  intro j _; rw [mul_add_one, show min m (c * j + c) = min m (c * j) + min (m - c * j) c by omega, sum_range_add]
  --> j : ℕ;  a✝ : j < N
  --> ⊢ ∑ x ∈ range (min m (c * j)), f x + ∑ x ∈ range (min (m - c * j) c), f (min m (c * j) + x) = ∑ i ∈ range (min m (c * j)), f i + ∑ i ∈ range (min (m - c * j) c), f (c * j + i)
  rcases le_total m (c * j) with h | h <;> simp [h]

lemma gsum {c : ℕ → ℕ → ℕ} {F : ℕ → ℕ → ℕ → ℕ} (t : ℕ → ℕ) {a m} (h : ∀ b e, IsSum (F b e) e 16 (c b e)) (e : ∀ b e j, j < e → j ≤ b → F b e j = t (b - j)) :
    ∑ j ∈ range ((m + 15) / 16), c (a + m - 1 - 16 * j) (m - 16 * j) = ∑ j ∈ range m, t (a + j) := by
  rw [← sum_range_reflect _ m, ← sum_chunks _ (show m ≤ 16 * ((m + 15) / 16) by omega)]
  --> ⊢ … = ∑ j ∈ range ((m + 15) / 16), ∑ i ∈ range (min (m - 16 * j) 16), t (a + (m - 1 - (16 * j + i)))
  exact sum_eq fun j _ => ((IsSum_def ..).mp (h ..)).trans (sum_eq fun i _ => (e _ _ _ (by omega) (by omega)).trans (congrArg t (by omega)))

lemma sum_near {n} {f : ℕ → ℕ} {r : ℕ → ℝ} {c o δ : ℝ} (h : ∀ j < n, |f j - (r j + o) * c| ≤ δ) :
    |(∑ j ∈ range n, f j : ℕ) - (∑ j ∈ range n, r j + n * o) * c| ≤ δ * n := by
  simpa [← sum_mul, sum_add_distrib] using abs_sum_le fun j hj => (h j hj).trans_eq (mul_one _).symm

lemma alive {T b p : ℕ → ℕ} {K N i o} {q : Prop} [Decidable q] (h : ∀ i, T i = if i < K then o else
    if (if i ≤ i - 1 then 2 else if 0 = 1 ∧ q then p i else T (i - 1)) = 0 then 0 else b i)
    (hN : T (N - 1) ≠ 0) (a : K ≤ i) (c : i < N) : T i = b i ∧ T i ≠ 0 := by
  have : T i ≠ 0 := fun z => hN (Nat.le_induction (P := fun j _ => T j = 0) z (fun j _ z => by
    --> z✝ : T i = 0;  j : ℕ;  x✝ : i ≤ j;  z : T j = 0  ⊢ T (j + 1) = 0
    rw [h, if_neg (by omega)]; simp [z]) _ (by omega))
  refine ⟨?_, this⟩
  --> ⊢ T i = b i
  rw [h, if_neg a.not_gt] at this ⊢; /-> this : (if (if i ≤ i - 1 then 2 else if 0 = 1 ∧ q then p i else T (i - 1)) = 0 then 0 else b i) ≠ 0  ⊢ (if (if i ≤ i - 1 then 2 else if 0 = 1 ∧ q then p i else T (i - 1)) = 0 then 0 else b i) = b i -/ exact if_neg (ite_ne_left_iff.1 this).1

def Bof (ta : ℕ → ℕ) (t i : ℕ) : ℝ := rv (tile (ta t + i))
lemma base_spec {s} (h : s ≤ 2) (x) : (Z% base s (gs32 x % 1152921504606846976) : ℝ) = ((s - 1) * rv (tile x) + 4) * 2 ^ 57 := by
  have : tile x ≤ 2 ^ 60 := by delta tile; /-> ⊢ gs32 x % 1152921504606846976 ≤ 2 ^ 60 -/ omega
  delta base; rw [← tile, Nat.cast_sub (by interval_cases s <;> omega), rv]; push_cast; /-> ⊢ ↑(tile x) * ↑s + 1152921504606846976 - (↑(tile x) + ↑s * 576460752303423488) = ((↑s - 1) * (↑(tile x) / 2 ^ 57 - 4) + 4) * 2 ^ 57 -/ ring

def pvl (x : ℕ) : ℝ := x / 2 ^ 30 - 2
def hf (x e : ℕ) : ℕ := Z% half x e
lemma hf0 (x) : x % 4294967296 = hf x 0 := by simp [hf, half]
lemma hf1 (x) : x / 4294967296 % 4294967296 = hf x 1 := by simp [hf, half]
lemma hf_lt (x e) : hf x e < 2 ^ 32 := by delta hf half; /-> ⊢ (if e = 0 then x % 4294967296 else x / 4294967296 % 4294967296) < 2 ^ 32 -/ split_ifs <;> omega
lemma abs_pvl {x} (h : x < 2 ^ 32) : |pvl x| ≤ 2 := by
  rify at h; rw [abs_le, pvl]; /-> h : ↑x < 2 ^ 32  ⊢ -2 ≤ ↑x / 2 ^ 30 - 2 ∧ ↑x / 2 ^ 30 - 2 ≤ 2 -/ constructor <;> linarith [x.cast_nonneg (α := ℝ)]
def xP (T : ℕ → ℕ) (i e : ℕ) : ℝ := pvl (hf (T i) e)

lemma wed_spec (T : ℕ → ℕ) (a b) : |Z% wed (T a) (T b) - (wdg (xP T) a b + 32) * 2 ^ 52| ≤ 1 := by
  have k := (And.intro (cdiv (hf (T a) 0 * hf (T b) 1) 256) (cdiv (hf (T a) 1 * hf (T b) 0) 256))
  --> k : (↑(hf (T a) 0 * hf (T b) 1 / 256) ≤ ↑(hf (T a) 0 * hf (T b) 1) / ↑256 ∧ ↑(hf (T a) 0 * hf (T b) 1) / ↑256 < ↑(hf (T a) 0 * hf (T b) 1 / 256) + 1) ∧ ↑(hf (T a) 1 * hf (T b) 0 / 256) ≤ ↑(hf (T a) 1 * hf (T b) 0) / ↑256 ∧ ↑(hf (T a) 1 * hf (T b) 0) / ↑256 < ↑(hf (T a) 1 * hf (T b) 0 / 256) + 1
  delta wed wed0; rw [hf1, hf1, hf0, hf0]; simp only [wdg, xP, pvl, abs_le]
  have := Nat.mul_lt_mul'' (hf_lt (T a) 1) (hf_lt (T b) 0)
  --> this : hf (T a) 1 * hf (T b) 0 < 2 ^ 32 * 2 ^ 32  ⊢ (long)
  have := hf_lt (T a) 0; have := hf_lt (T a) 1; have := hf_lt (T b) 0; have := hf_lt (T b) 1
  --> this✝² : hf (T a) 0 < 2 ^ 32;  this✝¹ : hf (T a) 1 < 2 ^ 32;  this✝ : hf (T b) 0 < 2 ^ 32
  --> this : hf (T b) 1 < 2 ^ 32  ⊢ (long)
  rw [Nat.mod_eq_of_lt (by omega)]; push_cast; rw [Nat.cast_sub (by omega), Nat.cast_sub (by omega)]
  push_cast at k ⊢; /-> k : (↑(hf (T a) 0 * hf (T b) 1 / 256) ≤ ↑(hf (T a) 0) * ↑(hf (T b) 1) / 256 ∧ ↑(hf (T a) 0) * ↑(hf (T b) 1) / 256 < …) ∧ ↑(hf (T a) 1 * hf (T b) 0 / 256) ≤ ↑(hf (T a) 1) * ↑(hf (T b) 0) / 256 ∧ ↑(hf (T a) 1) * ↑(hf (T b) 0) / 256 < …  ⊢ (long) -/ constructor <;> linarith only [k]

lemma dot0_spec {a b c d} (h : a < 2 ^ 32 ∧ b < 2 ^ 32 ∧ c < 2 ^ 32 ∧ d < 2 ^ 32) :
    |Z% dot0 a b c d - (pvl a * pvl c + pvl b * pvl d + 32) * 2 ^ 52| ≤ 2 := by
  have := cdiv (a * c) 256; have := cdiv (b * d) 256
  --> this✝ : ↑(a * c / 256) ≤ ↑(a * c) / ↑256 ∧ ↑(a * c) / ↑256 < ↑(a * c / 256) + 1
  --> this : ↑(b * d / 256) ≤ ↑(b * d) / ↑256 ∧ ↑(b * d) / ↑256 < ↑(b * d / 256) + 1
  delta dot0 pvl; rw [Nat.cast_add, Nat.cast_mul, Nat.sub_sub, Nat.cast_sub (by omega), abs_le]; push_cast at *; constructor <;> linarith

lemma prodP_spec (x y) : |Z% prodP (hf x 0) (hf y 0) - (pvl (hf x 0) * pvl (hf y 0) + 32) * 2 ^ 52| ≤ 2 := by
  have := hf_lt x 0; have := hf_lt y 0; have := cdiv (hf x 0 * hf y 0) 256
  --> this✝¹ : hf x 0 < 2 ^ 32;  this✝ : hf y 0 < 2 ^ 32
  --> this : ↑(hf x 0 * hf y 0 / 256) ≤ ↑(hf x 0 * hf y 0) / ↑256 ∧ ↑(hf x 0 * hf y 0) / ↑256 < ↑(hf x 0 * hf y 0 / 256) + 1
  delta prodP pvl; rw [Nat.cast_sub (by omega), abs_le]; push_cast at *; constructor <;> linarith only [this]

def SolP (m s p r : ℕ) : Prop := s ≠ 0 ∧ |s / 2 ^ 52 - 2020 - tgt m (pvl r) ((if m = 1 then p else r : ℕ) / 2 ^ 31)| ≤ 0.72 / 2 ^ 30
lemma SolP.zero {s r p} (h : SolP 1 s 2147483648 r) : SolP 0 s p r := by norm_num [SolP, tgt] at *; /-> h : ¬s = 0 ∧ |↑s / 4503599627370496 - 2020 - pvl r| ≤ 9 / 13421772800  ⊢ ¬s = 0 ∧ |↑s / 4503599627370496 - 2020 - pvl r| ≤ 9 / 13421772800 -/ exact h

lemma lift_spec {s p u} (hu : u = Z% lift s p) (h : u ≠ 0 ∧ u < p * 8388608 ∧ p ≤ 3090000000) :
    SolP 1 s p (u % 36028797018963968 * 512 / p % 4294967296) := by
  have a := Nat.div_add_mod (u * 512) p
  --> a : p * (u * 512 / p) + u * 512 % p = u * 512
  have b := @Nat.mod_lt (u * 512) p (by omega)
  --> b : u * 512 % p < p
  rw [@Nat.mod_eq_of_lt u _ (by omega), Nat.mod_eq_of_lt (Nat.div_lt_of_lt_mul (by omega))]
  --> ⊢ SolP 1 s p (u * 512 / p)
  delta lift at hu; generalize _ % p = r, _ / p = x at *
  --> hu : u = s + (p * 4194304 + p / 1024) - 9097271247288401920;  r x : ℕ;  a : p * x + r = u * 512
  --> b : r < p  ⊢ SolP 1 s p x
  have : p ≤ 3090000000 ∧ 1024 * s + 2 ^ 32 * p ≤ 2 * (p * x) + 2 ^ 64 * 505 + p + 1024 ∧
    2 * (p * x) + 2 ^ 64 * 505 ≤ 1024 * s + 2 ^ 32 * p + p := by omega
  refine ⟨by omega, ?_⟩
  --> ⊢ |↑s / 2 ^ 52 - 2020 - tgt 1 (pvl x) (↑(if 1 = 1 then p else x) / 2 ^ 31)| ≤ 0.72 / 2 ^ 30
  simp only [abs_le, pvl, tgt, one_ne_zero, if_true, if_false]; rify at this; /-> this : ↑p ≤ 3090000000 ∧ 1024 * ↑s + 2 ^ 32 * ↑p ≤ 2 * (↑p * ↑x) + 2 ^ 64 * 505 + ↑p + 1024 ∧ 2 * (↑p * ↑x) + 2 ^ 64 * 505 ≤ 1024 * ↑s + 2 ^ 32 * ↑p + ↑p  ⊢ -(0.72 / 2 ^ 30) ≤ ↑s / 2 ^ 52 - 2020 - (↑x / 2 ^ 30 - 2) * (↑p / 2 ^ 31) ∧ ↑s / 2 ^ 52 - 2020 - (↑x / 2 ^ 30 - 2) * (↑p / 2 ^ 31) ≤ 0.72 / 2 ^ 30 -/ constructor <;> linarith only [this]

lemma pdiv_spec {s p} : Z% pdiv s p ≠ 0 → SolP 1 s p (Z% pdiv s p % 4294967296) := by
  delta pdiv; extract_lets u; clear_value (hu : u = _); intro h
  --> u : ℕ
  --> hu : u = lift Z Z Z Z Z Z Z Z Z Z Z Z Z Z Z Z Z Z Z Z Z Z Z Z Z Z Z Z Z Z Z Z Z Z Z Z Z Z Z Z Z Z Z Z s p
  --> h : (if p * 8388608 ≤ u ∨ 3090000000 < p then 0 else u % 36028797018963968 * 512 / p) ≠ 0
  --> ⊢ SolP 1 s p ((if p * 8388608 ≤ u ∨ 3090000000 < p then 0 else u % 36028797018963968 * 512 / p) % 4294967296)
  obtain ⟨a, b⟩ := ite_ne_left_iff.1 h
  --> a : ¬(p * 8388608 ≤ u ∨ 3090000000 < p);  b : 0 ≠ u % 36028797018963968 * 512 / p
  rw [if_neg a]; /-> ⊢ SolP 1 s p (u % 36028797018963968 * 512 / p % 4294967296) -/ exact lift_spec hu ⟨fun z => b (by simp [z]), by omega⟩

lemma pdiv2_spec {s t p r} (h : r = Z% pdiv2 s t p) (h0 : r ≠ 0) : SolP 1 s p (hf r 0) ∧ SolP 1 t p (hf r 1) := by
  delta pdiv2 at h; extract_lets u v x at h; unfold x at h; clear x; clear_value (hu : u = _) (hv : v = _)
  --> u v : ℕ
  --> h : r = if u = 0 ∨ v = 0 then 0 else if p * 8388608 ≤ max u v then 0 else if 3090000000 < p then 0 else u % 36028797018963968 * 512 / p % 4294967296 + v % 36028797018963968 * 512 / p % 4294967296 * 4294967296
  --> hu : u = lift Z Z Z Z Z Z Z Z Z Z Z Z Z Z Z Z Z Z Z Z Z Z Z Z Z Z Z Z Z Z Z Z Z Z Z Z Z Z Z Z Z Z Z Z s p
  --> hv : v = lift Z Z Z Z Z Z Z Z Z Z Z Z Z Z Z Z Z Z Z Z Z Z Z Z Z Z Z Z Z Z Z Z Z Z Z Z Z Z Z Z Z Z Z Z t p
  split_ifs at h <;> try exact (h0 h).elim
  --> h✝² : ¬(u = 0 ∨ v = 0);  h✝¹ : ¬p * 8388608 ≤ max u v;  h✝ : ¬3090000000 < p
  --> h : r = u % 36028797018963968 * 512 / p % 4294967296 + v % 36028797018963968 * 512 / p % 4294967296 * 4294967296
  have := And.intro (lift_spec hu (by omega)) (lift_spec hv (by omega))
  --> this : SolP 1 s p (u % 36028797018963968 * 512 / p % 4294967296) ∧ SolP 1 t p (v % 36028797018963968 * 512 / p % 4294967296)
  generalize u % _ * 512 / p = a, v % _ * 512 / p = b at *
  --> a b : ℕ;  h : r = a % 4294967296 + b % 4294967296 * 4294967296
  --> this : SolP 1 s p (a % 4294967296) ∧ SolP 1 t p (b % 4294967296)
  convert this using 2 <;> clear * - h <;> simp only [← hf0, ← hf1] <;> omega

lemma psqrt_spec {s t p} (e : t = s - 9097271247288401920) : psqrt t ≠ 0 → SolP 2 s p (psqrt t % 4294967296) := by
  delta psqrt; extract_lets u r z x
  --> u z x : ℕ
  --> ⊢ (if t < 18014398509481984 ∧ u ≠ 0 ∧ u ≤ x✝ * x✝ + 3090000000 ∧ x✝ * x✝ ≤ u + 3090000000 ∧ x✝ < 4294967296 then x✝ else 0) ≠ 0 → SolP 2 s p ((if t < 18014398509481984 ∧ u ≠ 0 ∧ u ≤ x✝ * x✝ + 3090000000 ∧ x✝ * x✝ ≤ u + 3090000000 ∧ x✝ < 4294967296 then x✝ else 0) % 4294967296)
  clear_value x; intro h
  --> h : (if t < 18014398509481984 ∧ u ≠ 0 ∧ u ≤ x✝ * x✝ + 3090000000 ∧ x✝ * x✝ ≤ u + 3090000000 ∧ x✝ < 4294967296 then x✝ else 0) ≠ 0
  obtain ⟨a, c⟩ := ite_ne_right_iff.1 h
  --> a : t < 18014398509481984 ∧ u ≠ 0 ∧ u ≤ x✝ * x✝ + 3090000000 ∧ x✝ * x✝ ≤ u + 3090000000 ∧ x✝ < 4294967296
  --> c : x✝ ≠ 0
  have b : u + 2 ^ 64 * 505 = 1024 * s := by have := a.1; have := a.2.1; unfold u at this ⊢; rename_i k; clear * - e this k; /-> k : t < 18014398509481984;  this : t % 18014398509481984 * 1024 ≠ 0  ⊢ t % 18014398509481984 * 1024 + 2 ^ 64 * 505 = 1024 * s -/ omega
  clear * - a b e; clear_value u
  refine ⟨by omega, ?_⟩
  --> ⊢ |↑s / 2 ^ 52 - 2020 - tgt 2 (pvl …) (↑(if 2 = 1 then p else (if t < 18014398509481984 ∧ u ≠ 0 ∧ u ≤ x✝ * x✝ + 3090000000 ∧ x✝ * x✝ ≤ u + 3090000000 ∧ x✝ < 4294967296 then x✝ else 0) % 4294967296) / 2 ^ 31)| ≤ 0.72 / 2 ^ 30
  rw [if_pos a, Nat.mod_eq_of_lt (by omega), abs_le]; rify at a b
  --> a : ↑t < 18014398509481984 ∧ ↑u ≠ 0 ∧ ↑u ≤ ↑x✝ * ↑x✝ + 3090000000 ∧ ↑x✝ * ↑x✝ ≤ ↑u + 3090000000 ∧ ↑x✝ < 4294967296
  --> b : ↑u + 2 ^ 64 * 505 = 1024 * ↑s
  --> ⊢ -(0.72 / 2 ^ 30) ≤ ↑s / 2 ^ 52 - 2020 - tgt 2 (pvl x✝) (↑(if 2 = 1 then p else x✝) / 2 ^ 31) ∧ ↑s / 2 ^ 52 - 2020 - tgt 2 (pvl x✝) (↑(if 2 = 1 then p else x✝) / 2 ^ 31) ≤ 0.72 / 2 ^ 30
  simp only [tgt, Nat.reduceEqDiff, if_false]; /-> ⊢ -(0.72 / 2 ^ 30) ≤ ↑s / 2 ^ 52 - 2020 - (↑x✝ / 2 ^ 31) ^ 2 ∧ ↑s / 2 ^ 52 - 2020 - (↑x✝ / 2 ^ 31) ^ 2 ≤ 0.72 / 2 ^ 30 -/ constructor <;> linarith only [a, b]

lemma solP_spec {m s p} (hm : m ≤ 2) (h : Z% solP m s p ≠ 0) : SolP m s p (Z% solP m s p % 4294967296) := by
  revert h; delta solP; interval_cases m <;> simp only [Nat.reduceEqDiff, if_true, if_false]
  --> hm : 0 ≤ 2  ⊢ (long)
  exacts [(.zero <| pdiv_spec ·), pdiv_spec, psqrt_spec rfl]

lemma pair_spec {x u v} (h : x = if u = 0 ∨ v = 0 then 0 else u % 4294967296 + v % 4294967296 * 4294967296) (h0 : x ≠ 0) :
    (u ≠ 0 ∧ hf x 0 = u % 4294967296) ∧ v ≠ 0 ∧ hf x 1 = v % 4294967296 := by rw [← hf0, ← hf1]; /-> ⊢ (u ≠ 0 ∧ x % 4294967296 = u % 4294967296) ∧ v ≠ 0 ∧ x / 4294967296 % 4294967296 = v % 4294967296 -/ split_ifs at h <;> omega

lemma laneP {V ta w y z i e s} {c : ℕ → ℕ → ℕ → ℕ} :
    let F a b j := Z% wed (if i ≤ a - j then 2 else V (a - j)) (if i ≤ b - j then 2 else V (b - j))
    let B := if z % 4 = 1 then 18014398509481984 else Z% baseP z (gs32 (ta (w / 549755813888 % 512) + z / 4294967296 % 128))
    (∀ a b n, IsSum (F a b) n 16 (c a b n)) → IsSum (F (fA% w) (fB% z)) (fN% z) 16 s → fN% z ≤ 63 →
    (fK% w + e ≤ 2 → SolP (fK% w) (s + ((if fN% z ≤ 16 then B else B + ∑ j ∈ range ((fN% z - 16 + 15) / 16),
      c (fA% w - 16 - 16 * j) (fB% z - 16 - 16 * j) (fN% z - 16 - 16 * j)) + (63 - fN% z) * 144115188075855872) + fK% w / 2 * 2 ^ 52)
      ((if i ≤ fB% y + 1 then 2 else V (fB% y + 1)) % 4294967296) (hf (V i) e)) →
    Op (xP V) (Bof ta) (fun i => hf (V i) 0 / 2 ^ 31) (0.75 / 2 ^ 30) w y z i e := by
  intro F B hc hs n h S
  --> F : ℕ → ℕ → ℕ → ℕ;  B : ℕ;  hc : ∀ (a b n : ℕ), IsSum (F a b) n 16 (c a b n)
  --> hs : IsSum (F (w % 4294967296 / 65536) (z / 281474976710656)) (z / 4 % 256) 16 s
  --> n : z / 4 % 256 ≤ 63
  --> h : w / 1024 % 4 + e ≤ 2 → SolP (w / 1024 % 4) (s + ((if z / 4 % 256 ≤ 16 then B else B + ∑ j ∈ range ((z / 4 % 256 - 16 + 15) / 16), c (w % 4294967296 / 65536 - 16 - 16 * j) (z / 281474976710656 - 16 - 16 * j) (z / 4 % 256 - 16 - 16 * j)) + (63 - z / 4 % 256) * 144115188075855872) + w / 1024 % 4 / 2 * 2 ^ 52) ((if i ≤ y / 281474976710656 + 1 then 2 else V (y / 281474976710656 + 1)) % 4294967296) (hf (V i) e)
  --> S : safe w y z i e = 0
  --> ⊢ |∑ j ∈ range (z / 4 % 256), wdg (xP V) (w % 4294967296 / 65536 - j) (z / 281474976710656 - j) + (↑(z % 4) - 1) * Bof ta (w / 549755813888 % 512) (z / 4294967296 % 128) + ↑(w / 1024 % 4 / 2) - tgt (w / 1024 % 4) (xP V i e) ((fun i => ↑(hf (V i) 0) / 2 ^ 31) (if w / 1024 % 4 = 1 then y / 281474976710656 + 1 else i))| ≤ 0.75 / 2 ^ 30
  obtain ⟨-, s1, s2, -, -, -, s3, s4, s5⟩ := ite01.1 S
  --> s1 : w % 4294967296 / 65536 < i;  s2 : z / 281474976710656 < i;  s3 : z % 4 ≤ 2
  --> s4 : w / 1024 % 4 + e ≤ 2;  s5 : w / 1024 % 4 ≠ 1 ∨ y / 281474976710656 + 1 < i
  have a := (h s4).2
  clear h S; simp only [IsSum_def] at hs hc
  --> hs : s = ∑ j ∈ range (min (z / 4 % 256) 16), F (w % 4294967296 / 65536) (z / 281474976710656) j
  --> hc : ∀ (a b n : ℕ), c a b n = ∑ j ∈ range (min n 16), F a b j
  have d : |B - (((z % 4 : ℕ) - 1) * Bof ta (w / 549755813888 % 512) (z / 4294967296 % 128) + 4) * 2 ^ 52| ≤ 1 := by
    unfold B; delta baseP Bof tile rv; generalize gs32 _ = x; clear * - s3
    --> x : ℕ
    --> ⊢ |↑(if z % 4 = 1 then 18014398509481984 else if z % 4 = 0 then 36028797018963968 - x / 32 % 36028797018963968 else x / 32 % 36028797018963968) - ((↑(z % 4) - 1) * (↑(x % 1152921504606846976) / 2 ^ 57 - 4) + 4) * 2 ^ 52| ≤ 1
    have := cdiv (x % 1152921504606846976) 32
    --> this : ↑(x % 1152921504606846976 / 32) ≤ ↑(x % 1152921504606846976) / ↑32 ∧ ↑(x % 1152921504606846976) / ↑32 < ↑(x % 1152921504606846976 / 32) + 1
    rw [show x / 32 % 36028797018963968 = x % 1152921504606846976 / 32 by omega, abs_le]; push_cast at this ⊢; rw [Nat.cast_sub (by omega)]
    --> this : ↑(x % 1152921504606846976 / 32) ≤ ↑(x % 1152921504606846976) / 32 ∧ ↑(x % 1152921504606846976) / 32 < ↑(x % 1152921504606846976 / 32) + 1
    --> ⊢ -1 ≤ (if z % 4 = 1 then 18014398509481984 else if z % 4 = 0 then ↑36028797018963968 - ↑(x % 1152921504606846976 / 32) else ↑(x % 1152921504606846976 / 32)) - … ∧ (if z % 4 = 1 then 18014398509481984 else if z % 4 = 0 then ↑36028797018963968 - ↑(x % 1152921504606846976 / 32) else ↑(x % 1152921504606846976 / 32)) - ((↑(z % 4) - 1) * (↑(x % 1152921504606846976) / 2 ^ 57 - 4) + 4) * 2 ^ 52 ≤ 1
    interval_cases z % 4 <;> push_cast <;> constructor <;> linarith
  generalize fN% z = N, fA% w = A, fB% z = C at *
  --> N A C : ℕ;  n : N ≤ 63;  s1 : A < i;  s2 : C < i
  --> a : |↑(s + ((if N ≤ 16 then B else B + ∑ j ∈ range ((N - 16 + 15) / 16), c (A - 16 - 16 * j) (C - 16 - 16 * j) (N - 16 - 16 * j)) + (63 - N) * 144115188075855872) + w / 1024 % 4 / 2 * 2 ^ 52) / 2 ^ 52 - 2020 - tgt (w / 1024 % 4) (pvl (hf (V i) e)) (↑(if w / 1024 % 4 = 1 then (if i ≤ y / 281474976710656 + 1 then 2 else V (y / 281474976710656 + 1)) % 4294967296 else hf (V i) e) / 2 ^ 31)| ≤ 0.72 / 2 ^ 30
  --> hs : s = ∑ j ∈ range (min N 16), F A C j
  --> ⊢ |∑ j ∈ range N, wdg (xP V) (A - j) (C - j) + … + ↑(w / 1024 % 4 / 2) - …| ≤ 0.75 / 2 ^ 30
  have b := sum_near (n := N) fun j _ => wed_spec V (A - j) (C - j)
  rw [sum_eq (g := F A C) fun j _ => by unfold F; /-> j : ℕ;  x✝ : j < N  ⊢ (long) -/ rw [if_neg (by omega), if_neg (by omega)],
    ← sum_chunks (F A C) (show N ≤ 16 * ((N - 16 + 15) / 16 + 1) by omega), sum_range_succ',
    sum_eq (g := fun j => c (A - 16 - 16 * j) (C - 16 - 16 * j) (N - 16 - 16 * j)) fun j _ => by
      --> b : |↑(∑ k ∈ range ((N - 16 + 15) / 16), ∑ i ∈ range (min (N - 16 * (k + 1)) 16), F A C (16 * (k + 1) + i) + ∑ i ∈ range (min (N - 16 * 0) 16), F A C (16 * 0 + i)) - (∑ j ∈ range N, wdg (xP V) (A - j) (C - j) + ↑N * 32) * 2 ^ 52| ≤ 1 * ↑N
      --> j : ℕ;  x✝ : j < (N - 16 + 15) / 16
      --> ⊢ ∑ i ∈ range (min (N - 16 * (j + 1)) 16), F A C (16 * (j + 1) + i) = c (A - 16 - 16 * j) (C - 16 - 16 * j) (N - 16 - 16 * j)
      simp only [hc, F, Nat.sub_sub, mul_add_one, add_comm _ 16]] at b
  --> b : |↑(∑ i ∈ range ((N - 16 + 15) / 16), c (A - 16 - 16 * i) (C - 16 - 16 * i) (N - 16 - 16 * i) + ∑ i ∈ range (min (N - 16 * 0) 16), F A C (16 * 0 + i)) - (∑ j ∈ range N, wdg (xP V) (A - j) (C - j) + ↑N * 32) * 2 ^ 52| ≤ 1 * ↑N
  simp only [mul_zero, zero_add, Nat.sub_zero, ← hs] at b
  --> b : |↑(… + s) - …| ≤ 1 * ↑N
  have e (x) : tgt (fK% w) x ((if fK% w = 1 then (if i ≤ fB% y + 1 then 2 else V (fB% y + 1)) % 4294967296
      else hf (V i) e : ℕ) / 2 ^ 31) = tgt (fK% w) x (hf (V (if fK% w = 1 then fB% y + 1 else i)) 0 / 2 ^ 31) := by
    clear * - s4 s5; unfold tgt; /-> ⊢ (if w / 1024 % 4 = 0 then x else if w / 1024 % 4 = 1 then x * … else (↑(if w / 1024 % 4 = 1 then (if i ≤ y / 281474976710656 + 1 then 2 else V (y / 281474976710656 + 1)) % 4294967296 else hf (V i) e) / 2 ^ 31) ^ 2) = if w / 1024 % 4 = 0 then x else if w / 1024 % 4 = 1 then x * … else (↑(hf (V (if w / 1024 % 4 = 1 then y / 281474976710656 + 1 else i)) 0) / 2 ^ 31) ^ 2 -/ split_ifs <;> first | omega | rw [hf0] | rw [show e = 0 by omega] | rfl
  --> ⊢ |… - tgt (w / 1024 % 4) (xP V i e✝) …| ≤ 0.75 / 2 ^ 30
  rw [e, ← xP, (ite_eq_right_iff (p := N ≤ 16)).2 fun h => by simp [h]] at a; clear_value B; clear * - a b d n
  --> e : ℕ
  --> a : |↑(s + (… + (63 - N) * 144115188075855872) + w / 1024 % 4 / 2 * 2 ^ 52) / 2 ^ 52 - 2020 - tgt (w / 1024 % 4) (xP V i e) (↑(hf (V (if w / 1024 % 4 = 1 then y / 281474976710656 + 1 else i)) 0) / 2 ^ 31)| ≤ 0.72 / 2 ^ 30
  --> ⊢ |… - tgt (w / 1024 % 4) (xP V i e) …| ≤ 0.75 / 2 ^ 30
  push_cast [n] at a b; rify at n; rw [abs_le] at *; constructor <;> linarith

lemma opsP {ta o N} (hN : runP.V ta o (N - 1) ≠ 0) (i) (hi : i < N) (E) (hE : E < 2) :
    Ops (xP (runP.V ta o)) (Bof ta) (fun i => hf (runP.V ta o i) 0 / 2 ^ 31) (0.75 / 2 ^ 30) o i E := fun S => by
  have i0 := (ite01.1 S).1
  --> i0 : 16 ≤ i  ⊢ (long)
  have h0 : runP.V ta o i ≠ 0 := fun z => hN (Nat.le_induction (P := fun j _ => runP.V ta o j = 0) z (fun j k z => by
    --> z✝ : runP.V ta o i = 0;  j : ℕ;  k : i ≤ j;  z : runP.V ta o j = 0  ⊢ runP.V ta o (j + 1) = 0
    rw [runP.V.eq_def]; extract_lets -merge -underBinder; unhide
    --> un152 un153 un154 un155 un156 un157 un158 un159 w x a b e m zw nw zx nx : ℕ
    --> chunk far : ℕ → ℕ → ℕ → ℕ
    --> fw fx p un3 sw_0 sw_1 sw_2 sw_3 sw_4 sw_5 sw_6 sw_7 sw_8 sw_9 sw_10 sw_11 sw_12 sw_13 sw_14 sw_15 sw_16 sw yw un2 sx_0 sx_1 sx_2 sx_3 sx_4 sx_5 sx_6 sx_7 sx_8 sx_9 sx_10 sx_11 sx_12 sx_13 sx_14 sx_15 sx_16 sx yx : ℕ
    --> ⊢ (long)
    exact (if_neg (by clear * - k i0; omega)).trans (if_pos (.inl (by simp [V_2, z])))) _ (by omega))
  have h := runP.V.eq_def ta o i
  extract_lets -merge -underBinder at h; unhide
  --> un152 un153 un154 un155 un156 un157 un158 un159 w x a b e m zw nw zx nx : ℕ
  --> chunk far : ℕ → ℕ → ℕ → ℕ
  --> fw fx p un3 sw_0 sw_1 sw_2 sw_3 sw_4 sw_5 sw_6 sw_7 sw_8 sw_9 sw_10 sw_11 sw_12 sw_13 sw_14 sw_15 sw_16 sw yw un2 sx_0 sx_1 sx_2 sx_3 sx_4 sx_5 sx_6 sx_7 sx_8 sx_9 sx_10 sx_11 sx_12 sx_13 sx_14 sx_15 sx_16 sx yx : ℕ
  --> ⊢ (long)
  have hc (a b n) : IsSum (fun j => Z% wed (G% V_2 (a - j)) (G% V_2 (b - j))) n 16 (chunk a b n) := by unfold chunk; extract_lets -merge; /-> ⊢ IsSum … n 16 r✝ -/ chain 16
  have hs : IsSum (fun j => Z% wed (G% V_2 (a - j)) (G% V_2 (b - j))) nw 16 sw := by chain 16
  have ht : IsSum (fun j => Z% wed (G% V_2 (a - j)) (G% V_2 (e - j))) nx 16 sx := by chain 16
  rw [if_neg i0.not_gt] at h
  have n := (not_or.1 (ite_ne_left_iff.1 (h.symm.trans_ne h0)).1)
  --> n : ¬V_2 0 1 Z Z Z Z Z Z Z Z Z Z Z Z Z Z Z Z Z Z Z Z Z Z Z Z Z Z Z Z Z Z Z Z Z Z Z Z Z Z Z Z Z Z Z Z Z Z Z Z Z Z Z Z Z Z Z Z Z Z Z Z Z Z Z Z Z Z Z Z Z Z Z Z Z Z Z Z Z Z Z Z Z Z Z Z Z Z Z Z Z Z Z Z Z Z Z Z Z Z Z Z Z Z Z Z Z Z Z Z Z Z Z Z Z Z Z Z (i - 1) = 0 ∧ ¬(63 < nw ∨ 63 < nx)
  --> ⊢ (long)
  rw [if_neg (not_or.2 n)] at h
  have k (c : m + E ≤ 2) : SolP m ((if E = 0 then yw else yx) + m / 2 * 2 ^ 52) (G% V_2 (e + 1) % 4294967296) (hf (runP.V ta o i) E) := by
    unfold p at h; clear_value yw yx m V_2; clear * - h h0 c hE; generalize runP.V ta o i = r at *
    --> r : ℕ;  h0 : r ≠ 0  ⊢ SolP m … … (hf r E)
    obtain rfl | rfl | ⟨rfl, rfl⟩ : m = 0 ∨ m = 1 ∨ m = 2 ∧ E = 0 := by omega
    --> ⊢ SolP 0 ((if E = 0 then yw else yx) + 0 / 2 * 2 ^ 52) … (hf r E)
    all_goals simp at h ⊢
    --> ⊢ SolP 0 (if E = 0 then yw else yx) … (hf r E)
    · have := pdiv2_spec h h0; interval_cases E; /-> this : SolP 1 yw 2147483648 (hf r 0) ∧ SolP 1 yx 2147483648 (hf r 1);  hE : 0 < 2;  c : 0 + 0 ≤ 2  ⊢ SolP 0 (if 0 = 0 then yw else yx) … (hf r 0) -/ exacts [this.1.zero, this.2.zero]
    --> c : 1 + E ≤ 2  ⊢ SolP 1 (if E = 0 then yw else yx) … (hf r E)
    · have := pdiv2_spec h h0; interval_cases E; /-> hE : 0 < 2;  c : 1 + 0 ≤ 2  ⊢ SolP 1 (if 0 = 0 then yw else yx) … (hf r 0) -/ exacts [this.1, this.2]
    --> hE : 0 < 2;  c : 2 + 0 ≤ 2;  h : r = psqrt (yw - 9092767647661031424)
    --> ⊢ SolP 2 (yw + 4503599627370496) … (hf r 0)
    · rw [← hf0, h]; /-> ⊢ SolP 2 (yw + 4503599627370496) … (psqrt (yw - 9092767647661031424) % 4294967296) -/ exact psqrt_spec (by omega) (h ▸ h0)
  clear_value sw sx chunk; clear * - hs ht hc n k S hE i0
  simp +zetaDelta only [zero_ne_one, false_and, if_false, not_or, not_lt, show ∀ x, x + Z = x from add_zero, max_eq_left i0] at hs ht hc n k
  --> n : ¬(if i ≤ i - 1 then 2 else runP.V ta o (i - 1)) = 0 ∧ opa (o + i) / 4 % 256 ≤ 63 ∧ opb (o + i) / 4 % 256 ≤ 63
  --> ⊢ (long)
  revert S; interval_cases E
  --> hE : 0 < 2  ⊢ (long)
  exacts [laneP hc hs n.2.1 (by rwa [if_pos rfl] at k), laneP hc ht n.2.2 (by rwa [if_neg one_ne_zero] at k)]

lemma scaleP_spec {x} (hx : x < 2 ^ 32) (w j k) : Z% scaleP w j k x < 2 ^ 31 ∧
    |Z% scaleP w j k x / 2 ^ 29 - 2 - if j = k then wσ w else wρ w * if k < j then pvl x else -pvl x| ≤ 2 * (0.75 / 2 ^ 30) := by
  delta scaleP wρ; by_cases c : j = k
  --> c : j = k  ⊢ (long)
  · rw [if_pos c, if_pos c, abs_le, wσ]; refine ⟨by omega, ?_⟩; generalize w % _ = y
    --> y : ℕ
    --> ⊢ -(2 * (0.75 / 2 ^ 30)) ≤ ↑(y / 2) / 2 ^ 29 - 2 - (↑y / 2 ^ 30 - 2) ∧ ↑(y / 2) / 2 ^ 29 - 2 - (↑y / 2 ^ 30 - 2) ≤ 2 * (0.75 / 2 ^ 30)
    have : 2 * (y / 2) ≤ y ∧ y ≤ 2 * (y / 2) + 1 := by omega
    generalize y / 2 = z at *; rify at this; /-> z : ℕ;  this : 2 * ↑z ≤ ↑y ∧ ↑y ≤ 2 * ↑z + 1  ⊢ -(2 * (0.75 / 2 ^ 30)) ≤ ↑z / 2 ^ 29 - 2 - (↑y / 2 ^ 30 - 2) ∧ ↑z / 2 ^ 29 - 2 - (↑y / 2 ^ 30 - 2) ≤ 2 * (0.75 / 2 ^ 30) -/ constructor <;> linarith
  --> c : ¬j = k  ⊢ (long)
  have a : (if k < j then pvl x else -pvl x) = pvl (if k < j then x else 4294967296 - x) := by
    split_ifs; rfl; rw [pvl, pvl, Nat.cast_sub (by omega)]; /-> h✝ : ¬k < j  ⊢ -(↑x / 2 ^ 30 - 2) = (↑4294967296 - ↑x) / 2 ^ 30 - 2 -/ ring
  have b : (if k < j then x else 4294967296 - x) ≤ 2 ^ 32 := by split_ifs <;> omega
  have d := Nat.mod_lt (w / 281474976710656) (y := 65536) (by simp)
  --> d : w / 281474976710656 % 65536 < 65536  ⊢ (long)
  rw [if_neg c, if_neg c, a]; clear a
  generalize ite (k < j) x _ = y, _ % 65536 = r at *
  --> y r : ℕ;  b : y ≤ 2 ^ 32;  d : r < 65536
  --> ⊢ (r * y + 140737488420864 - r * 2147483648) / 131072 % 2147483648 < 2 ^ 31 ∧ |↑((r * y + 140737488420864 - r * 2147483648) / 131072 % 2147483648) / 2 ^ 29 - 2 - ↑r / 2 ^ 16 * pvl y| ≤ 2 * (0.75 / 2 ^ 30)
  have := Nat.mul_le_mul_left r b
  --> this : r * y ≤ r * 2 ^ 32
  refine ⟨by omega, ?_⟩
  --> ⊢ |↑((r * y + 140737488420864 - r * 2147483648) / 131072 % 2147483648) / 2 ^ 29 - 2 - ↑r / 2 ^ 16 * pvl y| ≤ 2 * (0.75 / 2 ^ 30)
  rw [Nat.mod_eq_of_lt (by omega)]
  --> ⊢ |↑(… / 131072) / 2 ^ 29 - 2 - ↑r / 2 ^ 16 * pvl y| ≤ 2 * (0.75 / 2 ^ 30)
  have := cdiv (r * y + 140737488420864 - r * 2147483648) 131072
  --> this : ↑((r * y + 140737488420864 - r * 2147483648) / 131072) ≤ ↑(r * y + 140737488420864 - r * 2147483648) / ↑131072 ∧ ↑(r * y + 140737488420864 - r * 2147483648) / ↑131072 < ↑((r * y + 140737488420864 - r * 2147483648) / 131072) + 1
  rw [Nat.cast_sub (by omega)] at this; push_cast at this; rw [abs_le, pvl]; /-> this : … ≤ (↑r * ↑y + 140737488420864 - ↑r * 2147483648) / 131072 ∧ (↑r * ↑y + 140737488420864 - ↑r * 2147483648) / 131072 < …  ⊢ -(2 * (0.75 / 2 ^ 30)) ≤ … - ↑r / 2 ^ 16 * (↑y / 2 ^ 30 - 2) ∧ ↑((r * y + 140737488420864 - r * 2147483648) / 131072) / 2 ^ 29 - 2 - ↑r / 2 ^ 16 * (↑y / 2 ^ 30 - 2) ≤ 2 * (0.75 / 2 ^ 30) -/ constructor <;> linarith only [this]

def yP (T : ℕ → ℕ) (i e : ℕ) : ℝ := hf (T i) e / 2 ^ 29 - 2
def Nar (x : ℕ) : Prop := ∃ a < 2 ^ 31, ∃ b < 2 ^ 31, x = a + b * 4294967296
lemma hf_mk {a b} (ha : a < 2 ^ 31) (hb : b < 2 ^ 31) : hf (a + b * 4294967296) 0 = a ∧ hf (a + b * 4294967296) 1 = b := by
  rw [← hf0, ← hf1]; /-> ⊢ (a + b * 4294967296) % 4294967296 = a ∧ (a + b * 4294967296) / 4294967296 % 4294967296 = b -/ omega
lemma wino_eq {x} (a b) (h : a < 2 ^ 32 ∧ x = a + 2 ^ 32 * b) : Z% wino x = a * b / 64 := by
  delta wino; /-> ⊢ x % 4294967296 * (x / 4294967296) / 64 = a * b / 64 -/ rw [show x % 4294967296 = a by omega, show x / 4294967296 = b by omega]
lemma wino_spec {T : ℕ → ℕ} {i j} (hi : Nar (T i)) (hj : Nar (T j)) : Z% wino (T i + 4611686019501129728) ≤ 9 * 2 ^ 54 ∧
    |Z% wino (Z% swap (T i) + T j) + 2 ^ 56 - Z% wino (T i + 4611686019501129728) - Z% wino (T j + 4611686019501129728) -
      (yP T i 0 * yP T j 0 + yP T i 1 * yP T j 1) * 2 ^ 52| ≤ 2 * 1 := by
  obtain ⟨a, ha, b, hb, hi⟩ := hi; obtain ⟨c, hc, d, hd, hj⟩ := hj
  --> a : ℕ;  ha : a < 2 ^ 31;  b : ℕ;  hb : b < 2 ^ 31;  hi : T i = a + b * 4294967296;  c : ℕ
  --> hc : c < 2 ^ 31;  d : ℕ;  hd : d < 2 ^ 31;  hj : T j = c + d * 4294967296
  rw [@wino_eq (T i + _) (a + 2 ^ 30) (b + 2 ^ 30) (by omega), @wino_eq (T j + _) (c + 2 ^ 30) (d + 2 ^ 30) (by omega),
    wino_eq (b + c) (a + d) (by delta Numerics.swap; /-> ⊢ b + c < 2 ^ 32 ∧ T i % 4294967296 * 4294967296 + T i / 4294967296 + T j = b + c + 2 ^ 32 * (a + d) -/ omega)]
  --> ⊢ (a + 2 ^ 30) * (b + 2 ^ 30) / 64 ≤ 9 * 2 ^ 54 ∧ |↑((b + c) * (a + d) / 64) + 2 ^ 56 - ↑((a + 2 ^ 30) * (b + 2 ^ 30) / 64) - ↑((c + 2 ^ 30) * (d + 2 ^ 30) / 64) - …| ≤ 2 * 1
  refine ⟨by grw [ha, hb]; norm_num, ?_⟩
  --> ⊢ |↑((b + c) * (a + d) / 64) + 2 ^ 56 - ↑((a + 2 ^ 30) * (b + 2 ^ 30) / 64) - ↑((c + 2 ^ 30) * (d + 2 ^ 30) / 64) - (yP T i 0 * yP T j 0 + yP T i 1 * yP T j 1) * 2 ^ 52| ≤ 2 * 1
  have := And.intro (cdiv ((b + c) * (a + d)) 64) (And.intro (cdiv ((a + 2 ^ 30) * (b + 2 ^ 30)) 64) (cdiv ((c + 2 ^ 30) * (d + 2 ^ 30)) 64))
  simp only [yP, hi, hj, hf_mk ha hb, hf_mk hc hd, abs_le]; push_cast at this ⊢; constructor <;> linarith only [this]

def Row (x : ℕ → ℕ → ℝ) (a : ℕ → ℕ) (k j : ℕ) : ℝ := x (a k + j / 2 + 1) (j % 2)
lemma anti_max (M : ℕ → ℕ → ℝ) {j k} (h : j ≠ k) : anti M j k = if k < j then M (max j k) (min j k) else -M (max j k) (min j k) := by
  unfold anti; /-> ⊢ (if k < j then M j k else if j < k then -M k j else 0) = … -/ split_ifs <;> first | omega | simp [*, le_of_lt]
lemma yidx {k h p} (hp : p < h) : (26 + k * h + p + 1 - 27) / h = k ∧ (26 + k * h + p + 1 - 27) % h = p := by
  rw [Nat.div_mod_unique (by omega), mul_comm]; /-> ⊢ p + k * h = 26 + k * h + p + 1 - 27 ∧ p < h -/ omega

def YP (V w : ℕ → ℕ) (n mb i : ℕ) : ℕ :=
  let k := (i - 27) / (n / 2 + 1) % 256; let p := (i - 27) % (n / 2 + 1) % 256
  let x := if p ≤ k / 2 then V (mrow (mb + k) + p) else V (mrow (mb + 2 * p) + k / 2)
  let y w x e := Z% scaleP w (2 * p + e) k (Z% half x (if k < 2 * p + e then k % 2 else e))
  y (w (2 * p)) x 0 + (if 2 * p + 1 < n then
    y (w (min (2 * p + 1) (n - 1))) (if p < k / 2 then x else V (mrow (mb + (2 * p + 1)) + k / 2)) 1 else 1073741824) * 4294967296

lemma scaledP {n} (hn : n ≤ 53) (ta o mb w k) (hk : k < n + 3) (j) (hj : j < n ∨ j = n ∧ n % 2 = 1) :
    let Y := YP (runP.V ta o) w n mb; let y := Row (yP Y) (26 + · * (n / 2 + 1)) k j
    Nar (Y (26 + k * (n / 2 + 1) + j / 2 + 1)) ∧
    if j < n then |y - if j = k then wσ (w j) else wρ (w j) * anti (Mof (xP (runP.V ta o)) mb) j k| ≤ 2 * (0.75 / 2 ^ 30) else y = 0 := by
  let f (j) := if j < n then Z% scaleP (w j) j k (hf (runP.V ta o (mrow (mb + max j k) + min j k / 2)) (min j k % 2)) else 1073741824
  have s (j) : f j < 2 ^ 31 := by unfold f; split_ifs; exact (scaleP_spec (hf_lt ..) ..).1; /-> h✝ : ¬j < n  ⊢ 1073741824 < 2 ^ 31 -/ simp
  have (p) (hp : 2 * p < n) : YP (runP.V ta o) w n mb (26 + k * (n / 2 + 1) + p + 1) = f (2 * p) + f (2 * p + 1) * 4294967296 := by
    rw [YP]
    simp only [zero_ne_one, false_and, if_false, @yidx k (n / 2 + 1) p (by omega), show k % 256 = k ∧ p % 256 = p by omega, f, hp, if_true, add_zero,
      ← apply_ite (runP.V ta o), hf]
    have e {w w' j a b c d} (h : w = w') (e : j ≠ k → a = b ∧ c = d) :
        Z% scaleP w j k (Z% half (runP.V ta o a) c) = Z% scaleP w' j k (Z% half (runP.V ta o b) d) := by
      subst h; by_cases h : j = k
      --> h : j = k
      --> ⊢ … = scaleP Z Z Z Z Z Z Z Z Z Z Z Z Z Z Z Z Z Z Z Z Z Z Z Z Z Z Z Z Z Z Z Z Z Z Z Z Z Z Z Z Z Z Z Z Z Z Z Z Z Z Z Z Z Z Z Z Z Z Z Z Z Z Z Z Z Z Z Z Z Z Z Z Z Z Z Z Z Z Z Z Z Z Z Z Z Z Z Z Z Z Z Z Z Z Z Z Z Z Z Z Z Z Z Z Z Z Z Z Z Z Z Z Z Z Z Z Z Z Z Z Z Z Z Z Z Z Z Z Z Z Z Z Z Z Z Z Z Z Z Z Z Z Z Z Z Z Z Z Z Z Z Z Z Z Z Z Z Z Z Z Z Z Z Z Z Z Z Z Z Z Z Z Z Z Z Z Z Z Z Z Z Z Z Z Z Z Z Z Z Z Z Z Z Z Z Z Z Z Z Z w j k …
      · delta scaleP; rw [if_pos h, if_pos h]
      --> h : ¬j = k
      --> ⊢ … = scaleP Z Z Z Z Z Z Z Z Z Z Z Z Z Z Z Z Z Z Z Z Z Z Z Z Z Z Z Z Z Z Z Z Z Z Z Z Z Z Z Z Z Z Z Z Z Z Z Z Z Z Z Z Z Z Z Z Z Z Z Z Z Z Z Z Z Z Z Z Z Z Z Z Z Z Z Z Z Z Z Z Z Z Z Z Z Z Z Z Z Z Z Z Z Z Z Z Z Z Z Z Z Z Z Z Z Z Z Z Z Z Z Z Z Z Z Z Z Z Z Z Z Z Z Z Z Z Z Z Z Z Z Z Z Z Z Z Z Z Z Z Z Z Z Z Z Z Z Z Z Z Z Z Z Z Z Z Z Z Z Z Z Z Z Z Z Z Z Z Z Z Z Z Z Z Z Z Z Z Z Z Z Z Z Z Z Z Z Z Z Z Z Z Z Z Z Z Z Z Z Z w j k …
      · rw [(e h).1, (e h).2]
    refine (congrArg₂ (· + · * 4294967296) (e rfl ?_) (ite_congr rfl (fun _ => e (congrArg w (by omega)) ?_) fun _ => rfl)) <;>
      clear * - <;> grind
  refine ⟨⟨_, s _, _, s _, this _ (by omega)⟩, ?_⟩
  --> ⊢ if j < n then |Row (yP (YP (runP.V ta o) w n mb)) (fun x => 26 + x * (n / 2 + 1)) k j - …| ≤ 2 * (0.75 / 2 ^ 30) else Row (yP (YP (runP.V ta o) w n mb)) (fun x => 26 + x * (n / 2 + 1)) k j = 0
  rw [Row, yP, this _ (by omega), show hf (f (2 * (j / 2)) + f (2 * (j / 2) + 1) * 4294967296) (j % 2) = f j by
    clear_value f; obtain ⟨p, rfl | rfl⟩ := j.even_or_odd' <;> simp [hf_mk (s _) (s _)]]
  --> ⊢ if j < n then |↑(f j) / 2 ^ 29 - 2 - …| ≤ 2 * (0.75 / 2 ^ 30) else ↑(f j) / 2 ^ 29 - 2 = 0
  by_cases c : j < n <;> simp only [f, c, if_true, if_false]
  --> c : j < n  ⊢ (long)
  · rw [ite_congr (y := wρ _ * _) rfl (fun _ => rfl) fun h => congrArg _ (anti_max _ h)]; exact (scaleP_spec (hf_lt ..) ..).2
  --> c : ¬j < n  ⊢ ↑1073741824 / 2 ^ 29 - 2 = 0
  · norm_num

def IsR (Y R : ℕ → ℕ) (h : ℕ) : Prop := ∀ k, ∃ s, R k = 4611686018427387904 + h * 36028797018963968 - s ∧
  IsSum (fun j => Z% wino (Y (26 + h + k * h - j) + 4611686019501129728)) h 27 s

lemma IsR.dots {Y R h k l s} (H : IsR Y R h) (hh : h ≤ 27) (hk : ∀ j < h, Nar (Y (26 + k * h + j + 1))) (hl : ∀ j < h, Nar (Y (26 + l * h + j + 1)))
    (hs : IsSum (fun j => Z% wino (Z% swap (Y (26 + h + k * h - j)) + Y (26 + h + l * h - j))) h 27 s) :
    |(s + R k + R l : ℕ) - (gram (2 * h) (Row (yP Y) (26 + · * h)) k l + 2048) * 2 ^ 52| ≤ 54 := by
  obtain ⟨a, a0, ha⟩ := H k; obtain ⟨b, b0, hb⟩ := H l
  --> a : ℕ;  a0 : R k = 4611686018427387904 + h * 36028797018963968 - a
  --> ha : IsSum (fun j => wino Z Z Z Z Z Z Z Z Z Z Z Z Z Z Z Z Z Z Z Z Z Z Z Z Z Z Z Z Z Z Z Z (Y (26 + h + k * h - j) + 4611686019501129728)) h 27 a
  --> b : ℕ;  b0 : R l = 4611686018427387904 + h * 36028797018963968 - b
  --> hb : IsSum (fun j => wino Z Z Z Z Z Z Z Z Z Z Z Z Z Z Z Z Z Z Z Z Z Z Z Z Z Z Z Z Z Z Z Z (Y (26 + h + l * h - j) + 4611686019501129728)) h 27 b
  have i {j} (c : j ∈ range h) : h - 1 - j < h ∧ ∀ a, 26 + h + a - (h - 1 - j) = 26 + a + j + 1 := by rw [mem_range] at c; /-> c : j < h -/ exact ⟨by omega, by omega⟩
  rw [IsSum_def, min_eq_left hh, ← sum_range_reflect] at ha hb hs
  --> hs : s = ∑ j ∈ range h, wino Z Z Z Z Z Z Z Z Z Z Z Z Z Z Z Z Z Z Z Z Z Z Z Z Z Z Z Z Z Z Z Z (swap Z Z Z Z Z Z Z Z Z Z Z Z Z Z Z Z Z Z Z Z Z Z Z Z Z Z Z Z Z Z Z Z Z Z Z Z (Y (26 + h + k * h - (h - 1 - j))) + Y (26 + h + l * h - (h - 1 - j)))
  --> ha : a = ∑ j ∈ range h, wino Z Z Z Z Z Z Z Z Z Z Z Z Z Z Z Z Z Z Z Z Z Z Z Z Z Z Z Z Z Z Z Z (Y (26 + h + k * h - (h - 1 - j)) + 4611686019501129728)
  --> hb : b = ∑ j ∈ range h, wino Z Z Z Z Z Z Z Z Z Z Z Z Z Z Z Z Z Z Z Z Z Z Z Z Z Z Z Z Z Z Z Z (Y (26 + h + l * h - (h - 1 - j)) + 4611686019501129728)
  simp +contextual only [i, if_true] at ha hb hs
  --> ha : a = ∑ x ∈ range h, wino Z Z Z Z Z Z Z Z Z Z Z Z Z Z Z Z Z Z Z Z Z Z Z Z Z Z Z Z Z Z Z Z (Y (26 + k * h + x + 1) + 4611686019501129728)
  --> hb : b = ∑ x ∈ range h, wino Z Z Z Z Z Z Z Z Z Z Z Z Z Z Z Z Z Z Z Z Z Z Z Z Z Z Z Z Z Z Z Z (Y (26 + l * h + x + 1) + 4611686019501129728)
  --> hs : s = ∑ x ∈ range h, wino Z Z Z Z Z Z Z Z Z Z Z Z Z Z Z Z Z Z Z Z Z Z Z Z Z Z Z Z Z Z Z Z (swap Z Z Z Z Z Z Z Z Z Z Z Z Z Z Z Z Z Z Z Z Z Z Z Z Z Z Z Z Z Z Z Z Z Z Z Z (Y (26 + k * h + x + 1)) + Y (26 + l * h + x + 1))
  have A := ha.trans_le (sum_le_sum fun j c => (wino_spec (hk j (mem_range.1 c)) (hl j (mem_range.1 c))).1)
  --> A : a ≤ ∑ i ∈ range h, 9 * 2 ^ 54
  have B := hb.trans_le (sum_le_sum fun j c => (wino_spec (hl j (mem_range.1 c)) (hl j (mem_range.1 c))).1)
  --> B : b ≤ ∑ i ∈ range h, 9 * 2 ^ 54
  have C := abs_sum_le fun j c => (wino_spec (hk j c) (hl j c)).2
  simp only [gram, sum_pairs, Row, odd_div, Nat.mul_div_cancel_left _ two_pos, Nat.mul_mod_right, Nat.mul_add_mod, Nat.one_mod]
  --> ⊢ |↑(s + R k + R l) - (∑ x ∈ range h, (yP Y (26 + k * h + x + 1) 0 * yP Y (26 + l * h + x + 1) 0 + yP Y (26 + k * h + x + 1) 1 * yP Y (26 + l * h + x + 1) 1) + 2048) * 2 ^ 52| ≤ 54
  simp only [sum_sub_distrib, ← sum_mul, sum_add_distrib, ← Nat.cast_sum, ← ha, ← hb, ← hs, sum_const, card_range, smul_eq_mul, nsmul_eq_mul] at A B C ⊢
  --> A : a ≤ h * 9 * 2 ^ 54;  B : b ≤ h * 9 * 2 ^ 54
  --> C : |↑s + ↑h * 2 ^ 56 - ↑a - ↑b - (∑ x ∈ range h, yP Y (26 + k * h + x + 1) 0 * yP Y (26 + l * h + x + 1) 0 + ∑ x ∈ range h, yP Y (26 + k * h + x + 1) 1 * yP Y (26 + l * h + x + 1) 1) * 2 ^ 52| ≤ 2 * (↑h * 1)
  --> ⊢ |↑(s + R k + R l) - (∑ x ∈ range h, … + ∑ x ∈ range h, … + 2048) * 2 ^ 52| ≤ 54
  rw [a0, b0]; clear * - A B C hh; push_cast; rw [Nat.cast_sub (by omega), Nat.cast_sub (by omega)]
  --> ⊢ |↑s + (↑(4611686018427387904 + h * 36028797018963968) - ↑a) + (↑(4611686018427387904 + h * 36028797018963968) - ↑b) - …| ≤ 54
  rify at hh; rw [abs_le] at *; push_cast; constructor <;> linarith only [C, hh]

def lt (k : ℕ) : ℕ := 26 + (k + 1) * (k + 1) / 4
lemma ltop_eq : Z% ltop = lt := by delta ltop lt; /-> ⊢ (fun k => 26 + (k + 1) * (k + 1) / 4) = fun k => 26 + (k + 1) * (k + 1) / 4 -/ rfl
lemma lt_lt {k l} (h : l < k) : lt l + l / 2 < lt k := by
  grw [lt, lt, ← show l + 1 ≤ k from h]
  --> ⊢ 26 + (l + 1) * (l + 1) / 4 + l / 2 < 26 + (l + 1 + 1) * (l + 1 + 1) / 4
  obtain ⟨p, rfl | rfl⟩ := l.even_or_odd' <;> ring_nf <;> omega

lemma dots {f q K s T} {a : ℕ → ℕ} (k l) (h : IsSum f q K s) (hq : q ≤ K ∧ K ≤ 27) (e : ∀ j < q, f j = Z% dot (T (a k + q - j)) (T (a l + q - j))) :
    |s - (gram (2 * q) (Row (xP T) a) k l + q * 32) * 2 ^ 52| ≤ 54 := by
  rw [IsSum_def, min_eq_left hq.1, ← sum_range_reflect] at h
  --> h : s = ∑ j ∈ range q, f (q - 1 - j)
  rw [h, gram, sum_pairs]
  --> ⊢ |↑(∑ j ∈ range q, f (q - 1 - j)) - (∑ p ∈ range q, (Row (xP T) a k (2 * p) * Row (xP T) a l (2 * p) + Row (xP T) a k (2 * p + 1) * Row (xP T) a l (2 * p + 1)) + ↑q * 32) * 2 ^ 52| ≤ 54
  refine (sum_near (δ := 2) fun j hj => ?_).trans (by norm_cast; /-> ⊢ 2 * q ≤ 54 -/ omega)
  --> j : ℕ;  hj : j < q
  --> ⊢ |↑(f (q - 1 - j)) - (Row (xP T) a k (2 * j) * Row (xP T) a l (2 * j) + Row (xP T) a k (2 * j + 1) * Row (xP T) a l (2 * j + 1) + 32) * 2 ^ 52| ≤ 2
  have i (a) : a + q - (q - 1 - j) = a + j + 1 := by omega
  rw [e _ (by omega), i, i]; delta dot; rw [hf1, hf1, hf0, hf0]
  --> ⊢ |↑(dot0 Z Z Z Z Z Z Z Z Z Z Z Z Z Z Z Z Z Z Z Z Z Z Z Z Z Z Z Z Z Z Z Z Z Z Z Z Z Z Z Z Z Z Z Z Z Z Z Z Z Z Z Z Z Z Z Z Z Z Z Z Z Z Z Z Z Z Z Z Z Z Z Z Z Z (hf (T (a k + j + 1)) 0) (hf (T (a k + j + 1)) 1) (hf (T (a l + j + 1)) 0) (hf (T (a l + j + 1)) 1)) - …| ≤ 2
  simp [Row]; /-> ⊢ |… - (xP T (a k + j + 1) 0 * xP T (a l + j + 1) 0 + xP T (a k + j + 1) 1 * xP T (a l + j + 1) 1 + 32) * 2 ^ 52| ≤ 2 -/ exact dot0_spec (by simp only [hf_lt, and_self])

lemma cholP1 {n k l M Y T s u q t p} {dg : ℕ → ℕ} (hs : |(s : ℕ) - (gram (if k < n + 3 then n else 0) Y k l + (if n + 3 ≤ k ∧ l < n then M (k - 3) l else 0) / 64 + 2048) * 2 ^ 52| ≤ 54)
    (hu : |(u : ℕ) - (gram (2 * q) (Row (xP T) lt) k l + q * 32) * 2 ^ 52| ≤ 54) :
    let r := Z% solP (kind n k l) (s + (q * 144115188075855872 + 22517998136852480) - (u + t + if l = k then dg k / 256 else 4503599627370496)) p
    r ≠ 0 → hf (T (lt k + l / 2 + 1)) (l % 2) = r % 4294967296 →
    min l n = 2 * q ∧ t = 144115188075855872 ∨ min l n = 2 * q + 1 ∧ t = Z% prodP (hf (T (lt k + q + 1)) 0) (hf (T (lt l + q + 1)) 0) →
    (¬n ≤ l → l ≠ k → p = hf (T (lt l + l / 2 + 1)) (l % 2)) →
    Chol n M Y (Row (xP T) lt) (fun l => hf (T (lt l + l / 2 + 1)) (l % 2) / 2 ^ 31) (dg · / 2 ^ 60 - 1) (((1073741824 : ℕ) - 1) / 2 ^ 60) k l := by
  intro r h hr ht hp
  --> r : ℕ;  h : r ≠ 0;  hr : hf (T (lt k + l / 2 + 1)) (l % 2) = r % 4294967296
  --> ht : min l n = 2 * q ∧ t = 144115188075855872 ∨ min l n = 2 * q + 1 ∧ t = prodP Z Z Z Z Z Z Z Z Z Z Z Z Z Z Z Z Z Z Z Z Z Z Z Z Z Z Z Z Z Z Z Z Z Z Z Z Z Z Z Z Z Z Z Z Z Z Z Z Z Z (hf (T (lt k + q + 1)) 0) (hf (T (lt l + q + 1)) 0)
  --> hp : ¬n ≤ l → l ≠ k → p = hf (T (lt l + l / 2 + 1)) (l % 2)
  obtain ⟨z, a⟩ := solP_spec (by unfold kind; split_ifs <;> simp) h
  --> z : s + (q * 144115188075855872 + 22517998136852480) - (u + t + if l = k then dg k / 256 else 4503599627370496) ≠ 0
  rw [← hr] at a
  --> a : |↑(s + (q * 144115188075855872 + 22517998136852480) - (u + t + if l = k then dg k / 256 else 4503599627370496)) / 2 ^ 52 - 2020 - tgt (kind n k l) (pvl (hf (T (lt k + l / 2 + 1)) (l % 2))) (↑(if kind n k l = 1 then p else hf (T (lt k + l / 2 + 1)) (l % 2)) / 2 ^ 31)| ≤ 0.72 / 2 ^ 30
  have b : |t - (gram (min l n) (Row (xP T) lt) k l - gram (2 * q) (Row (xP T) lt) k l + 32) * 2 ^ 52| ≤ 2 := by
    obtain ⟨e, rfl⟩ | ⟨e, rfl⟩ := ht <;> rw [e]
    --> e : min l n = 2 * q;  z : … - (u + 144115188075855872 + …) ≠ 0
    --> a : |↑(… - (u + 144115188075855872 + …)) / 2 ^ 52 - 2020 - …| ≤ 0.72 / 2 ^ 30
    --> ⊢ |↑144115188075855872 - (gram (2 * q) (Row (xP T) lt) k l - gram (2 * q) (Row (xP T) lt) k l + 32) * 2 ^ 52| ≤ 2
    · norm_num
    --> e : min l n = 2 * q + 1
    --> z : … - (u + prodP Z Z Z Z Z Z Z Z Z Z Z Z Z Z Z Z Z Z Z Z Z Z Z Z Z Z Z Z Z Z Z Z Z Z Z Z Z Z Z Z Z Z Z Z Z Z Z Z Z Z (hf (T (lt k + q + 1)) 0) (hf (T (lt l + q + 1)) 0) + …) ≠ 0
    --> a : |↑(… - (u + prodP Z Z Z Z Z Z Z Z Z Z Z Z Z Z Z Z Z Z Z Z Z Z Z Z Z Z Z Z Z Z Z Z Z Z Z Z Z Z Z Z Z Z Z Z Z Z Z Z Z Z (hf (T (lt k + q + 1)) 0) (hf (T (lt l + q + 1)) 0) + …)) / 2 ^ 52 - 2020 - …| ≤ 0.72 / 2 ^ 30
    --> ⊢ |↑(prodP Z Z Z Z Z Z Z Z Z Z Z Z Z Z Z Z Z Z Z Z Z Z Z Z Z Z Z Z Z Z Z Z Z Z Z Z Z Z Z Z Z Z Z Z Z Z Z Z Z Z (hf (T (lt k + q + 1)) 0) (hf (T (lt l + q + 1)) 0)) - (gram (2 * q + 1) (Row (xP T) lt) k l - gram (2 * q) (Row (xP T) lt) k l + 32) * 2 ^ 52| ≤ 2
    refine le_trans (le_of_eq (congrArg _ (congrArg _ ?_))) (prodP_spec ..)
    --> ⊢ … = (pvl (hf (T (lt k + q + 1)) 0) * pvl (hf (T (lt l + q + 1)) 0) + 32) * 2 ^ 52
    norm_num [gram, sum_range_succ, Row, xP, pvl]
  have c (x) : tgt (kind n k l) x ((if kind n k l = 1 then p else hf (T (lt k + l / 2 + 1)) (l % 2) : ℕ) / 2 ^ 31) =
      tgt (kind n k l) x (hf (T (lt l + l / 2 + 1)) (l % 2) / 2 ^ 31) := by clear * - hp; unfold kind; /-> ⊢ tgt (if n ≤ l then 0 else if l = k then 2 else 1) x (↑(if (if n ≤ l then 0 else if l = k then 2 else 1) = 1 then p else hf (T (lt k + l / 2 + 1)) (l % 2)) / 2 ^ 31) = tgt (if n ≤ l then 0 else if l = k then 2 else 1) x … -/ split_ifs <;> simp_all [tgt]
  rw [c, Nat.cast_sub (Nat.lt_of_sub_ne_zero z).le] at a
  --> a : |(↑(s + …) - ↑…) / 2 ^ 52 - 2020 - tgt (kind n k l) … (↑(hf (T (lt l + l / 2 + 1)) (l % 2)) / 2 ^ 31)| ≤ 0.72 / 2 ^ 30
  have d := cdiv (dg k) 256
  --> d : ↑(dg k / 256) ≤ ↑(dg k) / ↑256 ∧ ↑(dg k) / ↑256 < ↑(dg k / 256) + 1
  rw [Chol, Row, xP]; clear * - a b d hs hu; rw [abs_le] at *
  --> hs : -54 ≤ … ∧ ↑s - (gram (if k < n + 3 then n else 0) Y k l + (if n + 3 ≤ k ∧ l < n then M (k - 3) l else 0) / 64 + 2048) * 2 ^ 52 ≤ 54
  --> hu : -54 ≤ … ∧ ↑u - (gram (2 * q) (Row (xP T) lt) k l + ↑q * 32) * 2 ^ 52 ≤ 54
  --> a : -(0.72 / 2 ^ 30) ≤ … ∧ (↑(s + (q * 144115188075855872 + 22517998136852480)) - ↑(u + t + if l = k then dg k / 256 else 4503599627370496)) / 2 ^ 52 - 2020 - tgt (kind n k l) (pvl (hf (T (lt k + l / 2 + 1)) (l % 2))) (↑(hf (T (lt l + l / 2 + 1)) (l % 2)) / 2 ^ 31) ≤ 0.72 / 2 ^ 30
  --> b : -2 ≤ … ∧ ↑t - (gram (min l n) (Row (xP T) lt) k l - gram (2 * q) (Row (xP T) lt) k l + 32) * 2 ^ 52 ≤ 2
  --> ⊢ (long)
  split_ifs at * <;> push_cast at * <;> constructor <;> linarith

lemma cholP {ta o n mb wt dg R} (H : IsR (YP (runP.V ta o) wt n mb) R (n / 2 + 1)) (n1 : n % 2 = 1) (hn : n ≤ 53) (hN : runP.L ta o n mb dg (YP (runP.V ta o) wt n mb) R (lt (n + 6) + 1 - 1) ≠ 0)
    {K j} (hK : K < n + 6) (hj : j ≤ K) (S : lrow (lt K + j / 2 + 1) % 256 = K) :
    Chol n (Mof (xP (runP.V ta o)) mb) (Row (yP (YP (runP.V ta o) wt n mb)) (26 + · * (n / 2 + 1))) (Row (xP (runP.L ta o n mb dg (YP (runP.V ta o) wt n mb) R)) lt)
      (fun l => hf (runP.L ta o n mb dg (YP (runP.V ta o) wt n mb) R (lt l + l / 2 + 1)) (l % 2) / 2 ^ 31) (dg · / 2 ^ 60 - 1) (((1073741824 : ℕ) - 1) / 2 ^ 60) K j := by
  obtain ⟨h, h0⟩ := alive (i := lt K + j / 2 + 1) (runP.L.eq_def ta o n mb dg _ R) hN (by unfold lt; omega) (by have := lt_lt hK; /-> this : lt K + K / 2 < lt (n + 6)  ⊢ lt K + j / 2 + 1 < lt (n + 6) + 1 -/ omega)
  --> h0 : runP.L ta o n mb dg (YP (runP.V ta o) wt n mb) R (lt K + j / 2 + 1) ≠ 0
  have y0 (c) := (scaledP hn ta o mb wt K c n (.inr ⟨rfl, n1⟩)).2
  --> y0 : K < n + 3 → if n < n then |Row (yP (YP (runP.V ta o) wt n mb)) (fun x => 26 + x * (n / 2 + 1)) K n - if n = K then wσ (wt n) else wρ (wt n) * anti (Mof (xP (runP.V ta o)) mb) n K| ≤ 2 * (0.75 / 2 ^ 30) else Row (yP (YP (runP.V ta o) wt n mb)) (fun x => 26 + x * (n / 2 + 1)) K n = 0
  have y1 (k c j) (h : j < n / 2 + 1) := (scaledP hn ta o mb wt k c (2 * j) (by omega)).1
  --> y1 : ∀ k < n + 3, ∀ j < n / 2 + 1, Nar (YP (runP.V ta o) wt n mb (26 + k * (n / 2 + 1) + 2 * j / 2 + 1))
  simp only [lt_irrefl, if_false, Nat.mul_div_cancel_left _ two_pos] at y0 y1
  --> y0 : K < n + 3 → Row (yP (YP (runP.V ta o) wt n mb)) (fun x => 26 + x * (n / 2 + 1)) K n = 0
  --> y1 : ∀ k < n + 3, ∀ j < n / 2 + 1, Nar (YP (runP.V ta o) wt n mb (26 + k * (n / 2 + 1) + j + 1))
  extract_lets -merge at h; unhide
  --> k p l N q m x y z un11 un128 un129 un130 s_0 t_0 s_1 t_1 s_2 t_2 s_3 t_3 s_4 t_4 s_5 t_5 s_6 t_6 s_7 t_7 s_8 t_8 s_9 t_9 s_10 t_10 s_11 t_11 s_12 t_12 s_13 t_13 s_14 t_14 s_15 t_15 s_16 t_16 s_17 t_17 s_18 t_18 s_19 t_19 s_20 t_20 s_21 t_21 s_22 t_22 s_23 t_23 s_24 t_24 s_25 t_25 s_26 t_26 s_27 t_27 s t w s2 t2 a b e un10 un125 un126 un127 u_0 v_0 u_1 v_1 u_2 v_2 u_3 v_3 u_4 v_4 u_5 v_5 u_6 v_6 u_7 v_7 u_8 v_8 u_9 v_9 u_10 v_10 u_11 v_11 u_12 v_12 u_13 v_13 u_14 v_14 u_15 v_15 u_16 v_16 u_17 v_17 u_18 v_18 u_19 v_19 u_20 v_20 u_21 v_21 u_22 v_22 u_23 v_23 u_24 v_24 u_25 v_25 u_26 v_26 u v A B C r f : ℕ
  --> h : runP.L ta o n mb dg (YP (runP.V ta o) wt n mb) R (lt K + j / 2 + 1) = if r = 0 ∨ f = 0 then 0 else r % 4294967296 + f % 4294967296 * 4294967296
  have hs : IsSum (fun j => Z% wino (Z% swap (G% Y_5 (x - j)) + G% Y_5 (y - j))) m 27 s := by chain 27
  have ht : IsSum (fun j => Z% wino (Z% swap (G% Y_5 (x - j)) + G% Y_5 (z - j))) m 27 t := by chain 27
  have hu : IsSum (fun j => Z% dot (G% L_5 (a - j)) (G% L_5 (b - j))) q 26 u := by chain 26
  have hv : IsSum (fun j => Z% dot (G% L_5 (a - j)) (G% L_5 (e - j))) q 26 v := by chain 26
  obtain ⟨⟨r0, r1⟩, f0, f1⟩ := pair_spec h h0
  --> r0 : r ≠ 0
  --> r1 : hf (runP.L ta o n mb dg (YP (runP.V ta o) wt n mb) R (lt K + j / 2 + 1)) 0 = r % 4294967296
  --> f0 : f ≠ 0
  --> f1 : hf (runP.L ta o n mb dg (YP (runP.V ta o) wt n mb) R (lt K + j / 2 + 1)) 1 = f % 4294967296
  rw [Nat.mod_mod] at r1; change _ = r at r1
  --> r1 : hf (runP.L ta o n mb dg (YP (runP.V ta o) wt n mb) R (lt K + j / 2 + 1)) 0 = r
  clear_value s t u v (hr : r = _); clear * - hs ht hu hv r0 r1 f0 f1 hr y0 y1 H S hj hK hn n1
  simp +zetaDelta only [zero_ne_one, false_and, if_false, ltop_eq, S, Nat.max_zero, ← r1,
    show (lt K + j / 2 + 1 - (lt K + 1)) % 128 = j / 2 ∧ n % 64 = n by clear * - hj hK hn; omega] at hs ht hu hv r0 f0 f1 hr
  --> r0 : hf (runP.L ta o n mb dg (YP (runP.V ta o) wt n mb) R (lt K + j / 2 + 1)) 0 ≠ 0
  clear * - hs ht hu hv r0 f0 f1 hr y0 y1 H hj hK hn n1
  generalize runP.L ta o n mb dg _ R = L at *; generalize runP.V ta o = V at *; generalize YP V wt n mb = Y at *
  --> L : ℕ → ℕ;  r0 : hf (L (lt K + j / 2 + 1)) 0 ≠ 0;  V Y : ℕ → ℕ;  H : IsR Y R (n / 2 + 1)
  --> y0 : K < n + 3 → Row (yP Y) (fun x => 26 + x * (n / 2 + 1)) K n = 0
  --> y1 : ∀ k < n + 3, ∀ j < n / 2 + 1, Nar (Y (26 + k * (n / 2 + 1) + j + 1))
  --> hs : IsSum (fun j_1 => wino Z Z Z Z Z Z Z Z Z Z Z Z Z Z Z Z Z Z Z Z Z Z Z Z Z Z Z Z Z Z Z Z (swap Z Z Z Z Z Z Z Z Z Z Z Z Z Z Z Z Z Z Z Z Z Z Z Z Z Z Z Z Z Z Z Z Z Z Z Z (Y (((26 + if K < n + 3 then n / 2 + 1 else 0) + K * if K < n + 3 then n / 2 + 1 else 0) - j_1)) + Y (((26 + if K < n + 3 then n / 2 + 1 else 0) + 2 * (j / 2) * if K < n + 3 then n / 2 + 1 else 0) - j_1))) (if K < n + 3 then n / 2 + 1 else 0) 27 s
  --> ⊢ Chol n (Mof (xP V) mb) (Row (yP Y) fun x => 26 + x * (n / 2 + 1)) (Row (xP L) lt) (fun l => ↑(hf (L (lt l + l / 2 + 1)) (l % 2)) / 2 ^ 31) (fun x => ↑(dg x) / 2 ^ 60 - 1) ((↑1073741824 - 1) / 2 ^ 60) K j
  have Q : min (j / 2) (n / 2) ≤ 26 ∧ 26 ≤ 27 := by omega
  have I : j = K ∨ lt j + j / 2 < lt K := hj.eq_or_lt.imp_right lt_lt
  have I' : lt j ≤ lt K := I.elim (· ▸ le_rfl) (by omega)
  have U {u} h := @dots (fun i => Z% dot (if lt K + j / 2 + 1 ≤ lt K + min (j / 2) (n / 2) - i then 2 else L (lt K + min (j / 2) (n / 2) - i)) (if lt K + j / 2 + 1 ≤ lt j + min (j / 2) (n / 2) - i then 2 else L (lt j + min (j / 2) (n / 2) - i)))
    _ _ u L lt K j h Q fun i c => by clear * - I'; /-> i : ℕ  ⊢ (long) -/ rw [if_neg (by omega), if_neg (by omega)]
  generalize hm : ite (K < n + 3) (n / 2 + 1) 0 = m at *
  --> hm : (if K < n + 3 then n / 2 + 1 else 0) = m
  --> hs : IsSum (fun j_1 => wino Z Z Z Z Z Z Z Z Z Z Z Z Z Z Z Z Z Z Z Z Z Z Z Z Z Z Z Z Z Z Z Z (swap Z Z Z Z Z Z Z Z Z Z Z Z Z Z Z Z Z Z Z Z Z Z Z Z Z Z Z Z Z Z Z Z Z Z Z Z (Y (26 + m + K * m - j_1)) + Y (26 + m + 2 * (j / 2) * m - j_1))) m 27 s
  --> ht : IsSum (fun j_1 => wino Z Z Z Z Z Z Z Z Z Z Z Z Z Z Z Z Z Z Z Z Z Z Z Z Z Z Z Z Z Z Z Z (swap Z Z Z Z Z Z Z Z Z Z Z Z Z Z Z Z Z Z Z Z Z Z Z Z Z Z Z Z Z Z Z Z Z Z Z Z (Y (26 + m + K * m - j_1)) + Y (26 + m + min (2 * (j / 2) + 1) K * m - j_1))) m 27 t
  have S {s w} (h : IsSum (fun i => Z% wino (Z% swap (Y (26 + m + K * m - i)) + Y (26 + m + j * m - i))) m 27 s)
      (hw : n + 3 ≤ K → pvl w = if j < n then Mof (xP V) mb (K - 3) j else 0) :
      |(if K < n + 3 then s + R K + R j else w * 65536 + 9223231299366420480 : ℕ) - (gram (if K < n + 3 then n else 0) (Row (yP Y) (26 + · * (n / 2 + 1))) K j +
        (if n + 3 ≤ K ∧ j < n then Mof (xP V) mb (K - 3) j else 0) / 64 + 2048) * 2 ^ 52| ≤ 54 := by
    clear * - h hm y0 y1 n1 hn hw H hj
    by_cases c : K < n + 3 <;> simp only [c, ← not_lt (b := n + 3), not_true, not_false_iff, true_and, false_and, if_true, if_false] at hm hw ⊢ <;> subst hm
    --> c : K < n + 3;  hw : False → pvl w = if j < n then Mof (xP V) mb (K - 3) j else 0
    --> h : IsSum (fun i => wino Z Z Z Z Z Z Z Z Z Z Z Z Z Z Z Z Z Z Z Z Z Z Z Z Z Z Z Z Z Z Z Z (swap Z Z Z Z Z Z Z Z Z Z Z Z Z Z Z Z Z Z Z Z Z Z Z Z Z Z Z Z Z Z Z Z Z Z Z Z (Y (26 + (n / 2 + 1) + K * (n / 2 + 1) - i)) + Y (26 + (n / 2 + 1) + j * (n / 2 + 1) - i))) (n / 2 + 1) 27 s
    --> ⊢ |↑(s + R K + R j) - (gram n (Row (yP Y) fun x => 26 + x * (n / 2 + 1)) K j + 0 / 64 + 2048) * 2 ^ 52| ≤ 54
    · have := H.dots (by omega) (y1 K c) (y1 j (by omega)) h
      --> this : |↑(s + R K + R j) - (gram (2 * (n / 2 + 1)) (Row (yP Y) fun x => 26 + x * (n / 2 + 1)) K j + 2048) * 2 ^ 52| ≤ 54
      rw [zero_div]; /-> ⊢ |↑(s + R K + R j) - (gram n (Row (yP Y) fun x => 26 + x * (n / 2 + 1)) K j + 0 + 2048) * 2 ^ 52| ≤ 54 -/ rwa [show 2 * (n / 2 + 1) = n + 1 by omega, gram, sum_range_succ, y0 c, zero_mul] at this
    --> c : ¬K < n + 3;  hw : True → pvl w = if j < n then Mof (xP V) mb (K - 3) j else 0
    --> h : IsSum (fun i => wino Z Z Z Z Z Z Z Z Z Z Z Z Z Z Z Z Z Z Z Z Z Z Z Z Z Z Z Z Z Z Z Z (swap Z Z Z Z Z Z Z Z Z Z Z Z Z Z Z Z Z Z Z Z Z Z Z Z Z Z Z Z Z Z Z Z Z Z Z Z (Y (26 + 0 + K * 0 - i)) + Y (26 + 0 + j * 0 - i))) 0 27 s
    --> ⊢ |↑(w * 65536 + 9223231299366420480) - (gram 0 … K j + (if j < n then Mof (xP V) mb (K - 3) j else 0) / 64 + 2048) * 2 ^ 52| ≤ 54
    · rw [← hw trivial, gram, sum_range_zero, pvl]; push_cast; ring_nf; /-> ⊢ |0| ≤ 54 -/ simp
  obtain ⟨p, rfl | rfl⟩ := j.even_or_odd' <;> simp only [odd_div, Nat.mul_div_cancel_left _ two_pos, min_eq_left hj] at hs ht hu hv r0 f0 f1 hr U I
  --> hj : 2 * p ≤ K;  Q : min (2 * p / 2) (n / 2) ≤ 26 ∧ 26 ≤ 27;  I' : lt (2 * p) ≤ lt K
  --> hs : IsSum (fun j => wino Z Z Z Z Z Z Z Z Z Z Z Z Z Z Z Z Z Z Z Z Z Z Z Z Z Z Z Z Z Z Z Z (swap Z Z Z Z Z Z Z Z Z Z Z Z Z Z Z Z Z Z Z Z Z Z Z Z Z Z Z Z Z Z Z Z Z Z Z Z (Y (26 + m + K * m - j)) + Y (26 + m + 2 * p * m - j))) m 27 s
  --> ht : IsSum (fun j => wino Z Z Z Z Z Z Z Z Z Z Z Z Z Z Z Z Z Z Z Z Z Z Z Z Z Z Z Z Z Z Z Z (swap Z Z Z Z Z Z Z Z Z Z Z Z Z Z Z Z Z Z Z Z Z Z Z Z Z Z Z Z Z Z Z Z Z Z Z Z (Y (26 + m + K * m - j)) + Y (26 + m + min (2 * p + 1) K * m - j))) m 27 t
  --> r0 : hf (L (lt K + p + 1)) 0 ≠ 0;  I : 2 * p = K ∨ lt (2 * p) + p < lt K
  --> ⊢ Chol n (Mof (xP V) mb) … (Row (xP L) lt) … (fun x => ↑(dg x) / 2 ^ 60 - 1) ((↑1073741824 - 1) / 2 ^ 60) K (2 * p)
  · refine cholP1 (S hs ?_) (U hu) (mt (fun h => hr.trans (congrArg (· % 4294967296) h)) r0) (Eq.trans (by simp) hr) ?_ ?_ <;> clear * - I I' n1
    --> ⊢ n + 3 ≤ K → pvl ((if n + 3 ≤ K ∧ 2 * p < n then V (mrow (mb + (K - 3)) + p) else 9223372039002259456) % 4294967296) = if 2 * p < n then Mof (xP V) mb (K - 3) (2 * p) else 0
    · intro _; /-> a✝ : n + 3 ≤ K -/ split_ifs <;> first | omega | norm_num [Mof, xP, pvl, ← hf0]
    · by_cases c : n ≤ 2 * p
      --> c : n ≤ 2 * p  ⊢ (long)
      · rw [if_pos c, if_pos c, if_neg (by omega), if_neg (by omega), hf0, hf0]; exact .inr ⟨by omega, rfl⟩
      --> c : ¬n ≤ 2 * p  ⊢ (long)
      · exact .inl ⟨by omega, if_neg c⟩
    --> ⊢ ¬n ≤ 2 * p → 2 * p ≠ K → (if lt K + p + 1 ≤ lt (2 * p) + min p (n / 2) + 1 then 2 else L (lt (2 * p) + min p (n / 2) + 1)) % 4294967296 = hf (L (lt (2 * p) + 2 * p / 2 + 1)) (2 * p % 2)
    · intro _ _; rw [if_neg (by omega), min_eq_left (by omega)]; /-> a✝¹ : ¬n ≤ 2 * p;  a✝ : 2 * p ≠ K  ⊢ L (lt (2 * p) + p + 1) % 4294967296 = hf (L (lt (2 * p) + 2 * p / 2 + 1)) (2 * p % 2) -/ simp [hf0]
  --> hj : 2 * p + 1 ≤ K;  Q : min ((2 * p + 1) / 2) (n / 2) ≤ 26 ∧ 26 ≤ 27;  I' : lt (2 * p + 1) ≤ lt K
  --> hs : IsSum (fun j => wino Z Z Z Z Z Z Z Z Z Z Z Z Z Z Z Z Z Z Z Z Z Z Z Z Z Z Z Z Z Z Z Z (swap Z Z Z Z Z Z Z Z Z Z Z Z Z Z Z Z Z Z Z Z Z Z Z Z Z Z Z Z Z Z Z Z Z Z Z Z (Y (26 + m + K * m - j)) + Y (26 + m + 2 * p * m - j))) m 27 s
  --> ht : IsSum (fun j => wino Z Z Z Z Z Z Z Z Z Z Z Z Z Z Z Z Z Z Z Z Z Z Z Z Z Z Z Z Z Z Z Z (swap Z Z Z Z Z Z Z Z Z Z Z Z Z Z Z Z Z Z Z Z Z Z Z Z Z Z Z Z Z Z Z Z Z Z Z Z (Y (26 + m + K * m - j)) + Y (26 + m + (2 * p + 1) * m - j))) m 27 t
  --> r0 : hf (L (lt K + p + 1)) 0 ≠ 0;  I : 2 * p + 1 = K ∨ lt (2 * p + 1) + p < lt K
  --> ⊢ Chol n (Mof (xP V) mb) … (Row (xP L) lt) … (fun x => ↑(dg x) / 2 ^ 60 - 1) ((↑1073741824 - 1) / 2 ^ 60) K (2 * p + 1)
  · rw [if_neg (by omega)] at f0 f1
    refine cholP1 (S ht ?_) (U hv) f0 (Eq.trans (by simp) f1) (.inr ⟨by omega, ?_⟩) ?_ <;> clear * - I I' n1
    --> ⊢ n + 3 ≤ K → pvl (if 2 * p + 1 < n then (if n + 3 ≤ K ∧ 2 * p < n then V (mrow (mb + (K - 3)) + p) else 9223372039002259456) / 4294967296 % 4294967296 else 2147483648) = if 2 * p + 1 < n then Mof (xP V) mb (K - 3) (2 * p + 1) else 0
    · intro _; split_ifs <;> first | omega | norm_num [Mof, xP, pvl, ← hf1]
    · refine congrArg₂ (Z% prodP) ?_ ?_ <;> simp only [hf0] <;> split_ifs <;> first | rfl | omega | (congr 2; grind)
    --> ⊢ ¬n ≤ 2 * p + 1 → 2 * p + 1 ≠ K → (if lt K + p + 1 ≤ lt (2 * p + 1) + min p (n / 2) + 1 then 2 else L (lt (2 * p + 1) + min p (n / 2) + 1)) / 4294967296 % 4294967296 = hf (L (lt (2 * p + 1) + (2 * p + 1) / 2 + 1)) ((2 * p + 1) % 2)
    · intro _ _; rw [if_neg (by omega), min_eq_left (by omega)]; /-> a✝¹ : ¬n ≤ 2 * p + 1;  a✝ : 2 * p + 1 ≠ K  ⊢ L (lt (2 * p + 1) + p + 1) / 4294967296 % 4294967296 = … -/ simp [hf1]

end
end EA

end

section -- EA.Wide

/-! The wide engine nearly solves the equations. -/
open Finset Numerics
namespace EA
noncomputable section
seal Nat.sub Nat.mul
set_option maxHeartbeats 400000

def xW (T : ℕ → ℕ) (i e : ℕ) : ℝ := rv (T (2 * i + e))
lemma Sm.mul {x y} (a : Sm x) (b : Sm y) : |rv x * rv y| ≤ 2 * 2 := by unfold Sm at *; /-> a : |rv x| ≤ 2;  b : |rv y| ≤ 2 -/ grw [abs_mul, a, b]

lemma wdiv_spec {s p} : Z% wdiv s p ≠ 0 → Sm (Z% wdiv s p) ∧ s ≠ 0 ∧ (p < 2 ^ 59 → |(rv (Z% wdiv s p) + 2) * p - s| ≤ 4) := by
  delta wdiv; extract_lets u a b q r x; intro h
  --> u a b q r x : ℕ
  --> h : (if u - q * a < 137438953472 ∧ a ≠ 0 ∧ r < 137438953472 ∧ q < 4294966272 ∧ 1024 < q ∧ s < 2305843009213693952 then x else 0) ≠ 0
  --> ⊢ Sm (if u - q * a < 137438953472 ∧ a ≠ 0 ∧ r < 137438953472 ∧ q < 4294966272 ∧ 1024 < q ∧ s < 2305843009213693952 then x else 0) ∧ s ≠ 0 ∧ (p < 2 ^ 59 → |(rv (if u - q * a < 137438953472 ∧ a ≠ 0 ∧ r < 137438953472 ∧ q < 4294966272 ∧ 1024 < q ∧ s < 2305843009213693952 then x else 0) + 2) * ↑p - ↑s| ≤ 4)
  have c := (ite_ne_right_iff.1 h).1
  --> c : u - q * a < 137438953472 ∧ a ≠ 0 ∧ r < 137438953472 ∧ q < 4294966272 ∧ 1024 < q ∧ s < 2305843009213693952
  rw [if_pos c]; clear h; unfold x; rw [@Nat.mod_eq_of_lt r _ c.2.2.1]; clear x
  --> ⊢ Sm (q * 134217728 + r + 288230376151711744 - r * b / (a * 134217728 + b)) ∧ s ≠ 0 ∧ (p < 2 ^ 59 → |(rv (q * 134217728 + r + 288230376151711744 - r * b / (a * 134217728 + b)) + 2) * ↑p - ↑s| ≤ 4)
  have e1 : q * (a + 1) ≤ u := (Nat.le_div_iff_mul_le a.succ_pos).1 (Nat.mod_le ..)
  have e2 : a * r + _ = _ := Nat.div_add_mod ..
  --> e2 : a * r + ((u - q * a) % 137438953472 * 134217728 - q * b) % a = (u - q * a) % 137438953472 * 134217728 - q * b
  have e3 := Nat.div_add_mod (r * b) (a * 134217728 + b)
  --> e3 : (a * 134217728 + b) * (r * b / (a * 134217728 + b)) + r * b % (a * 134217728 + b) = r * b
  have e4 : r * b / (a * 134217728 + b) ≤ r := Nat.div_le_of_le_mul (by rw [mul_comm]; gcongr; /-> ⊢ b ≤ a * 134217728 + b -/ simp)
  have e5 := @Nat.mod_lt (r * b) (a * 134217728 + b) (by have := c.2.1; /-> this : a ≠ 0  ⊢ 0 < a * 134217728 + b -/ positivity)
  --> e5 : r * b % (a * 134217728 + b) < a * 134217728 + b
  have e6 := @Nat.mod_lt ((u - q * a) * 134217728 - q * b) a (Nat.pos_of_ne_zero c.2.1)
  --> e6 : ((u - q * a) * 134217728 - q * b) % a < a
  have e7 : u = s * 8 := congrArg (· * 8) (Nat.mod_eq_of_lt c.2.2.2.2.2)
  have e8 : b ≤ 2 ^ 27 ∧ (p < 2 ^ 59 → p = a * 134217728 + b) := by unfold a b; clear * -; /-> ⊢ p % 134217728 ≤ 2 ^ 27 ∧ (p < 2 ^ 59 → p = p / 134217728 % 4294967296 * 134217728 + p % 134217728) -/ omega
  rw [Nat.mod_eq_of_lt c.1] at e2; clear_value r q a b u
  --> e2 : a * r + ((u - q * a) * 134217728 - q * b) % a = (u - q * a) * 134217728 - q * b
  generalize r * b / _ = d, r * b % _ = f, _ % a = g at *
  --> d f g : ℕ;  e2 : a * r + g = (u - q * a) * 134217728 - q * b
  --> e3 : (a * 134217728 + b) * d + f = r * b;  e4 : d ≤ r;  e5 : f < a * 134217728 + b;  e6 : g < a
  --> ⊢ Sm (… - d) ∧ s ≠ 0 ∧ (p < 2 ^ 59 → |(rv (… - d) + 2) * ↑p - ↑s| ≤ 4)
  refine ⟨by rw [sm_iff]; clear * - c e4; omega, fun h => by simp [e7, h] at e1; simp [e1] at c, fun h => ?_⟩
  --> h : p < 2 ^ 59  ⊢ |(rv (q * 134217728 + r + 288230376151711744 - d) + 2) * ↑p - ↑s| ≤ 4
  have := Nat.mul_le_mul_left q e8.1
  --> this : q * b ≤ q * 2 ^ 27
  replace e2 : a * r + g + q * a * 2 ^ 27 + q * b = s * 2 ^ 30 := by rw [mul_add_one] at e1; clear * - e1 e2 e7 this; /-> e1 : q * a + q ≤ u -/ omega
  cases e8.2 h
  --> e8 : b ≤ 2 ^ 27 ∧ (a * 134217728 + b < 2 ^ 59 → a * 134217728 + b = a * 134217728 + b)
  --> h : a * 134217728 + b < 2 ^ 59
  --> ⊢ |(rv (q * 134217728 + r + 288230376151711744 - d) + 2) * ↑(a * 134217728 + b) - ↑s| ≤ 4
  rw [rv, Nat.cast_sub (by clear * - e4; omega), abs_le]; rify at e2 e3 e5 e6 h ⊢
  --> e2 : ↑a * ↑r + ↑g + ↑q * ↑a * 2 ^ 27 + ↑q * ↑b = ↑s * 2 ^ 30
  --> e3 : (↑a * 134217728 + ↑b) * ↑d + ↑f = ↑r * ↑b;  e5 : ↑f < ↑a * 134217728 + ↑b;  e6 : ↑g < ↑a
  --> h : ↑a * 134217728 + ↑b < 2 ^ 59
  --> ⊢ -4 ≤ ((↑q * 134217728 + ↑r + 288230376151711744 - ↑d) / 2 ^ 57 - 4 + 2) * (↑a * 134217728 + ↑b) - ↑s ∧ ((↑q * 134217728 + ↑r + 288230376151711744 - ↑d) / 2 ^ 57 - 4 + 2) * (↑a * 134217728 + ↑b) - ↑s ≤ 4
  constructor <;> linarith only [e2, e3, e5, e6, h, f.cast_nonneg (α := ℝ), g.cast_nonneg (α := ℝ)]

lemma wtry_eq {x p u} (h : wtry x p u ≠ 0) : wtry x p u = x := if_pos (ite_ne_right_iff.1 h).1
lemma wtry_spec {x p u} (h : wtry x p u ≠ 0) (a : x ≤ 2 ^ 60) (b : p ≤ 2 ^ 60) : |u - (rv x * rv p + 32) * 2 ^ 57| ≤ 17 := by
  have c := (ite_ne_right_iff.1 h).1
  --> c : adiff (mulf x p + 2305843009213693952) u ≤ 16
  rify at c; rw [cast_adiff] at c; rw [abs_le] at *; push_cast at c; /-> c : -16 ≤ ↑(mulf x p) + 2305843009213693952 - ↑u ∧ ↑(mulf x p) + 2305843009213693952 - ↑u ≤ 16  ⊢ -17 ≤ ↑u - (rv x * rv p + 32) * 2 ^ 57 ∧ ↑u - (rv x * rv p + 32) * 2 ^ 57 ≤ 17 -/ constructor <;> linarith only [c, mulf_spec a b]
lemma sm_clip (x) : Sm (clip x) := by simp only [sm_iff, clip]; /-> ⊢ 2 ^ 58 ≤ max (min x 864691128455135232) 288230376151711744 ∧ max (min x 864691128455135232) 288230376151711744 ≤ 3 * 2 ^ 58 -/ omega
lemma Sm.lt {x} (h : Sm x) : x < 2 ^ 60 := by rw [sm_iff] at h; omega

lemma sm_solW {m s p} : Z% solW m s p ≠ 0 → Sm (Z% solW m s p) := by
  delta solW wroot; dsimp only; split_ifs with _ _ c <;> intro h
  --> _ : m = 1  ⊢ (long)
  exacts [(wdiv_spec h).1, by rw [wtry_eq h]; apply sm_clip, sm_iff.2 (by clear h; omega), (h rfl).elim]

def SolW (m s p r : ℕ) : Prop := s ≠ 0 ∧ |8 * s - (tgt m (rv r) (rv (if m = 1 then p else r)) + 32) * 2 ^ 57| ≤ 17
lemma SolW.mk {m s p r y} (h : |(min s 1152921504606846976 * 8 : ℕ) - (rv r * rv y + 32) * 2 ^ 57| ≤ 17) (a : r ≤ 2 ^ 60) (b : y ≤ 2 ^ 60)
    (e : tgt m (rv r) (rv (if m = 1 then p else r)) = rv r * rv y) : SolW m s p r := by
  have : |rv r * rv y| ≤ 4 * 4 := by grw [abs_mul, rv_le.2 a, rv_le.2 b]
  rw [SolW, e]; rw [abs_le] at *
  --> h : -17 ≤ … ∧ ↑(min s 1152921504606846976 * 8) - (rv r * rv y + 32) * 2 ^ 57 ≤ 17
  --> this : -(4 * 4) ≤ rv r * rv y ∧ rv r * rv y ≤ 4 * 4
  --> ⊢ s ≠ 0 ∧ -17 ≤ 8 * ↑s - (rv r * rv y + 32) * 2 ^ 57 ∧ 8 * ↑s - (rv r * rv y + 32) * 2 ^ 57 ≤ 17
  rw [min_def] at h; rify; /-> h : -17 ≤ ↑((if s ≤ 1152921504606846976 then s else 1152921504606846976) * 8) - (rv r * rv y + 32) * 2 ^ 57 ∧ ↑((if s ≤ 1152921504606846976 then s else 1152921504606846976) * 8) - (rv r * rv y + 32) * 2 ^ 57 ≤ 17  ⊢ ↑s ≠ 0 ∧ -17 ≤ 8 * ↑s - (rv r * rv y + 32) * 2 ^ 57 ∧ 8 * ↑s - (rv r * rv y + 32) * 2 ^ 57 ≤ 17 -/ split_ifs at h <;> push_cast at h <;> refine ⟨ne_of_gt ?_, ?_, ?_⟩ <;> linarith only [h, this]

lemma solW_spec {m s p r} (hr : r = Z% solW m s p) (h : r ≠ 0) (hp : m = 1 → p < 2 ^ 60) : SolW m s p r := by
  have a : r ≤ 2 ^ 60 := hr ▸ (sm_solW (hr ▸ h)).lt.le
  delta solW wroot at hr; simp only [Nat.max_zero] at hr; generalize clip _ = x at hr; split_ifs at hr with c d e
  --> x : ℕ;  c : m = 1
  · refine .mk ?_ a (hp c).le (by simp [c, tgt])
    --> ⊢ |↑(min s 1152921504606846976 * 8) - (rv r * rv p + 32) * 2 ^ 57| ≤ 17
    obtain ⟨-, b, k⟩ := wdiv_spec (hr ▸ h)
    --> b : min s 1152921504606846976 * 8 + 2 * p - 5764607523034234880 ≠ 0
    have l : p - 576460752303423488 ≠ 0 := fun z => h (by rw [hr, z]; /-> z : p - 576460752303423488 = 0  ⊢ (long) -/ exact if_neg fun h => h.2.1 rfl)
    specialize k (by have := hp c; clear * - this; /-> this : p < 2 ^ 60  ⊢ p - 576460752303423488 < 2 ^ 59 -/ omega)
    rw [← hr, Nat.cast_sub (Nat.lt_of_sub_ne_zero b).le, Nat.cast_sub (Nat.lt_of_sub_ne_zero l).le] at k
    --> k : |(rv r + 2) * (↑p - ↑576460752303423488) - (↑(min s 1152921504606846976 * 8 + 2 * p) - ↑5764607523034234880)| ≤ 4
    rw [rv.eq_1 p]; rw [abs_le] at *; push_cast at k ⊢; /-> k : -4 ≤ (rv r + 2) * (↑p - 576460752303423488) - (min (↑s) 1152921504606846976 * 8 + 2 * ↑p - 5764607523034234880) ∧ (rv r + 2) * (↑p - 576460752303423488) - (min (↑s) 1152921504606846976 * 8 + 2 * ↑p - 5764607523034234880) ≤ 4  ⊢ -17 ≤ min (↑s) 1152921504606846976 * 8 - (rv r * (↑p / 2 ^ 57 - 4) + 32) * 2 ^ 57 ∧ min (↑s) 1152921504606846976 * 8 - (rv r * (↑p / 2 ^ 57 - 4) + 32) * 2 ^ 57 ≤ 17 -/ constructor <;> linarith only [k]
  --> x : ℕ;  c : ¬m = 1;  d : m ≠ 0;  hr : r = wtry x x (min s 1152921504606846976 * 8)
  · have k := hr ▸ h; cases hr.trans (wtry_eq k)
    --> hr : r = wtry r r (min s 1152921504606846976 * 8);  k : wtry r r (min s 1152921504606846976 * 8) ≠ 0
    exact .mk (wtry_spec k a a) a a (by simp [c, d, tgt, pow_two])
  --> x : ℕ;  c : ¬m = 1;  d : ¬m ≠ 0
  --> e : 4323455642275676160 ≤ min s 1152921504606846976 * 8 ∧ min s 1152921504606846976 * 8 ≤ 4899916394579099648
  --> hr : r = min s 1152921504606846976 * 8 - 4035225266123964416
  · refine .mk (y := 5 * 2 ^ 57) ?_ a (by simp) (by norm_num [not_not.1 d, tgt, rv])
    --> ⊢ |↑(min s 1152921504606846976 * 8) - (rv r * rv (5 * 2 ^ 57) + 32) * 2 ^ 57| ≤ 17
    rw [hr, rv, rv, Nat.cast_sub (by clear * - e; omega)]; push_cast; ring_nf; /-> ⊢ |0| ≤ 17 -/ simp
  --> x : ℕ;  c : ¬m = 1;  d : ¬m ≠ 0
  --> e : ¬(4323455642275676160 ≤ min s 1152921504606846976 * 8 ∧ min s 1152921504606846976 * 8 ≤ 4899916394579099648)
  --> hr : r = 0
  · exact (h hr).elim

def solV (m s p : ℕ) := if Z% solW m s p ≠ 0 ∨ m ≠ 1 then Z% solW m s p else wslow (min s 1152921504606846976 * 8) (max p 0)
lemma solV_spec {m s p r} (hr : r = solV m s p) (h : r ≠ 0) : (r < 2 ^ 60 ∧ (m ≠ 1 → Sm r)) ∧ ((m = 1 → p < 2 ^ 60) → SolW m s p r) := by
  obtain ⟨-, hr⟩ | ⟨c, hr⟩ := eq_ite_iff.1 hr
  · have : Sm r := hr ▸ sm_solW (hr ▸ h)
    exact ⟨⟨this.lt, fun _ => this⟩, solW_spec hr h⟩
  --> hr : r = wslow (min s 1152921504606846976 * 8) (max p 0)
  replace c := not_not.1 (not_or.1 c).2
  --> c : m = 1
  rw [wslow, Nat.max_zero] at hr
  --> hr : r = wtry (fdiv (min s 1152921504606846976 * 8 - 4035225266123964416) p % 1152921504606846976) p (min s 1152921504606846976 * 8)
  have k := hr ▸ h; have e := hr.trans (wtry_eq k)
  --> k : wtry (fdiv (min s 1152921504606846976 * 8 - 4035225266123964416) p % 1152921504606846976) p (min s 1152921504606846976 * 8) ≠ 0
  --> e : r = fdiv (min s 1152921504606846976 * 8 - 4035225266123964416) p % 1152921504606846976
  have a : r < 2 ^ 60 := e.trans_lt (Nat.mod_lt _ (by simp))
  rw [← e] at k
  --> k : wtry r p (min s 1152921504606846976 * 8) ≠ 0
  exact ⟨⟨a, (· c |>.elim)⟩, fun b => .mk (wtry_spec k a.le (b c).le) a.le (b c).le (by simp [c, tgt])⟩

lemma mids_spec {a b} (ha : a < 2 ^ 60) (hb : b < 2 ^ 60) : Z% mids a b ≤ 4611686018427387904 ∧
    ∃ r < 2 ^ 32, a * b = Z% hihi a b * 2 ^ 64 + Z% mids a b * 2 ^ 32 + r := by
  have k {a} (h : a < 2 ^ 60) : a % 4294967296 ≤ 2 ^ 32 ∧ a / 4294967296 ≤ 2 ^ 28 := by omega
  delta mids hihi
  --> ⊢ a % 4294967296 * (b / 4294967296) + a / 4294967296 * (b % 4294967296) + a % 4294967296 * (b % 4294967296) / 4294967296 ≤ 4611686018427387904 ∧ ∃ r < 2 ^ 32, a * b = a / 4294967296 * (b / 4294967296) * 2 ^ 64 + (a % 4294967296 * (b / 4294967296) + a / 4294967296 * (b % 4294967296) + a % 4294967296 * (b % 4294967296) / 4294967296) * 2 ^ 32 + r
  refine ⟨by grw [(k ha).1, (k ha).2, (k hb).1, (k hb).2]; simp, a % 4294967296 * (b % 4294967296) % 4294967296, Nat.mod_lt _ (by simp), ?_⟩
  --> ⊢ a * b = … + a % 4294967296 * (b % 4294967296) % 4294967296
  have e (a) := Nat.div_add_mod a 4294967296
  --> e : ∀ (a : ℕ), 4294967296 * (a / 4294967296) + a % 4294967296 = a
  linarith only [congrArg₂ (· * ·) (e a) (e b), e (a % 4294967296 * (b % 4294967296))]

lemma wedW_spec {a b c d} (ha : a < 2 ^ 60) (hb : b < 2 ^ 60) (hc : c < 2 ^ 60) (hd : d < 2 ^ 60) :
    |Z% wedW a b c d - (rv a * rv d - rv b * rv c + 32) * 2 ^ 55| ≤ 0.51 := by
  have k {a b} (ha : a < 2 ^ 60) (hb : b < 2 ^ 60) : |rv a * rv b| ≤ 4 * 4 := by grw [abs_mul, rv_le.2 ha.le, rv_le.2 hb.le]
  obtain ⟨-, r, u⟩ := mids_spec ha hd; obtain ⟨l, s, v⟩ := mids_spec hb hc
  --> r : ℕ
  --> u : r < 2 ^ 32 ∧ a * d = hihi Z Z Z Z Z Z Z Z Z Z Z Z Z Z Z Z Z Z Z Z Z Z Z Z Z Z Z Z Z Z a d * 2 ^ 64 + mids Z Z Z Z Z Z Z Z Z Z Z Z Z Z Z Z Z Z Z Z Z Z Z Z Z Z Z Z Z Z Z Z Z Z Z Z Z Z Z Z Z Z Z Z Z Z Z Z Z Z Z Z Z Z Z Z Z Z Z Z Z Z Z Z a d * 2 ^ 32 + r
  --> l : mids Z Z Z Z Z Z Z Z Z Z Z Z Z Z Z Z Z Z Z Z Z Z Z Z Z Z Z Z Z Z Z Z Z Z Z Z Z Z Z Z Z Z Z Z Z Z Z Z Z Z Z Z Z Z Z Z Z Z Z Z Z Z Z Z b c ≤ 4611686018427387904
  --> s : ℕ
  --> v : s < 2 ^ 32 ∧ b * c = hihi Z Z Z Z Z Z Z Z Z Z Z Z Z Z Z Z Z Z Z Z Z Z Z Z Z Z Z Z Z Z b c * 2 ^ 64 + mids Z Z Z Z Z Z Z Z Z Z Z Z Z Z Z Z Z Z Z Z Z Z Z Z Z Z Z Z Z Z Z Z Z Z Z Z Z Z Z Z Z Z Z Z Z Z Z Z Z Z Z Z Z Z Z Z Z Z Z Z Z Z Z Z b c * 2 ^ 32 + s
  have := And.intro (And.intro (k ha hd) (k hb hc)) (cdiv (Z% mids a d + 4611686018494496768 - Z% mids b c) 134217728)
  rw [Nat.cast_sub (by clear * - l; omega)] at this
  delta wedW; rw [cast_tsub, max_def]; simp only [rv, abs_le] at this ⊢; rify at u v this ⊢
  --> u : ↑r < 2 ^ 32 ∧ ↑a * ↑d = ↑(hihi Z Z Z Z Z Z Z Z Z Z Z Z Z Z Z Z Z Z Z Z Z Z Z Z Z Z Z Z Z Z a d) * 2 ^ 64 + ↑(mids Z Z Z Z Z Z Z Z Z Z Z Z Z Z Z Z Z Z Z Z Z Z Z Z Z Z Z Z Z Z Z Z Z Z Z Z Z Z Z Z Z Z Z Z Z Z Z Z Z Z Z Z Z Z Z Z Z Z Z Z Z Z Z Z a d) * 2 ^ 32 + ↑r
  --> v : ↑s < 2 ^ 32 ∧ ↑b * ↑c = ↑(hihi Z Z Z Z Z Z Z Z Z Z Z Z Z Z Z Z Z Z Z Z Z Z Z Z Z Z Z Z Z Z b c) * 2 ^ 64 + ↑(mids Z Z Z Z Z Z Z Z Z Z Z Z Z Z Z Z Z Z Z Z Z Z Z Z Z Z Z Z Z Z Z Z Z Z Z Z Z Z Z Z Z Z Z Z Z Z Z Z Z Z Z Z Z Z Z Z Z Z Z Z Z Z Z Z b c) * 2 ^ 32 + ↑s
  --> ⊢ (long)
  split_ifs with h <;> constructor <;> linarith only [h, u, v, this, r.cast_nonneg (α := ℝ), s.cast_nonneg (α := ℝ)]

lemma chunks {m N : ℕ} {g : ℕ → ℕ} {r : ℕ → ℝ} (c d O : ℕ) (f : ℕ → ℕ) (hc : c * d = 8 ∧ d ≤ 2 ∧ O = d * 2 ^ 59 ∧ m ≤ c * N)
    (hg : ∀ j, g j = (∑ t ∈ range c, (if c * j + t < m then f (c * j + t) else O) + 8) / (8 * d))
    (hf : ∀ j < m, |f j - (r j + 4 * d) * 2 ^ 57| ≤ (d : ℝ)) :
    |8 * d * (∑ j ∈ range N, g j : ℕ) - (∑ j ∈ range m, r j + 32 * N) * 2 ^ 57| ≤ (16 : ℝ) * N := by
  obtain ⟨c1, c2, rfl, c3⟩ := hc
  --> c1 : c * d = 8;  c2 : d ≤ 2;  c3 : m ≤ c * N
  --> hg : ∀ (j : ℕ), g j = ((∑ t ∈ range c, if c * j + t < m then f (c * j + t) else d * 2 ^ 59) + 8) / (8 * d)
  rw [← min_eq_left c3, sum_min]; clear c3
  --> ⊢ |8 * ↑d * ↑(∑ j ∈ range N, g j) - ((∑ j ∈ range (c * N), if j < m then r j else 0) + 32 * ↑N) * 2 ^ 57| ≤ 16 * ↑N
  induction N with
  --> ⊢ |8 * ↑d * ↑(∑ j ∈ range 0, g j) - ((∑ j ∈ range (c * 0), if j < m then r j else 0) + 32 * ↑0) * 2 ^ 57| ≤ 16 * ↑0
  | zero => simp
  | succ N ih =>
    --> ih : |8 * ↑d * ↑(∑ j ∈ range N, g j) - ((∑ j ∈ range (c * N), if j < m then r j else 0) + 32 * ↑N) * 2 ^ 57| ≤ 16 * ↑N
    --> ⊢ |8 * ↑d * ↑(∑ j ∈ range (N + 1), g j) - ((∑ j ∈ range (c * (N + 1)), if j < m then r j else 0) + 32 * ↑(N + 1)) * 2 ^ 57| ≤ 16 * ↑(N + 1)
    have a := @sum_near c (fun t => if c * N + t < m then f (c * N + t) else d * 2 ^ 59) (fun t => if c * N + t < m then r (c * N + t) else 0)
      (2 ^ 57) (4 * d) d fun t _ => by split_ifs with h; exact hf _ h; push_cast; ring_nf; /-> t : ℕ;  x✝ : t < c;  h : ¬c * N + t < m  ⊢ |0| ≤ ↑d -/ simp
    --> a : |↑(∑ j ∈ range c, if c * N + j < m then f (c * N + j) else d * 2 ^ 59) - ((∑ j ∈ range c, if c * N + j < m then r (c * N + j) else 0) + ↑c * (4 * ↑d)) * 2 ^ 57| ≤ ↑d * ↑c
    have b := hg N
    --> b : g N = ((∑ t ∈ range c, if c * N + t < m then f (c * N + t) else d * 2 ^ 59) + 8) / (8 * d)
    generalize Finset.sum (M := ℕ) (range c) _ = s at a b
    --> s : ℕ
    --> a : |↑s - ((∑ j ∈ range c, if c * N + j < m then r (c * N + j) else 0) + ↑c * (4 * ↑d)) * 2 ^ 57| ≤ ↑d * ↑c
    --> b : g N = (s + 8) / (8 * d)
    have : 8 * d * g N ≤ s + 8 ∧ s ≤ 8 * d * g N + 8 := by clear * - b c1 c2; interval_cases d <;> omega
    rify at this c1; rw [mul_add_one, sum_range_add _ _ c, sum_range_succ]; rw [abs_le] at *
    --> ih : -(16 * ↑N) ≤ … ∧ 8 * ↑d * ↑(∑ j ∈ range N, g j) - ((∑ j ∈ range (c * N), if j < m then r j else 0) + 32 * ↑N) * 2 ^ 57 ≤ 16 * ↑N
    --> a : -(↑d * ↑c) ≤ … ∧ ↑s - ((∑ j ∈ range c, if c * N + j < m then r (c * N + j) else 0) + ↑c * (4 * ↑d)) * 2 ^ 57 ≤ ↑d * ↑c
    --> this : 8 * ↑d * ↑(g N) ≤ ↑s + 8 ∧ ↑s ≤ 8 * ↑d * ↑(g N) + 8;  c1 : ↑c * ↑d = 8
    --> ⊢ -(16 * ↑(N + 1)) ≤ 8 * ↑d * ↑(∑ x ∈ range N, g x + g N) - (((∑ x ∈ range (c * N), if x < m then r x else 0) + ∑ x ∈ range c, if c * N + x < m then r (c * N + x) else 0) + 32 * ↑(N + 1)) * 2 ^ 57 ∧ 8 * ↑d * ↑(∑ x ∈ range N, g x + g N) - (((∑ x ∈ range (c * N), if x < m then r x else 0) + ∑ x ∈ range c, if c * N + x < m then r (c * N + x) else 0) + 32 * ↑(N + 1)) * 2 ^ 57 ≤ 16 * ↑(N + 1)
    push_cast at ih ⊢; /-> ih : -(16 * ↑N) ≤ 8 * ↑d * ∑ x ∈ range N, ↑(g x) - … ∧ 8 * ↑d * ∑ x ∈ range N, ↑(g x) - … ≤ 16 * ↑N  ⊢ -(16 * (↑N + 1)) ≤ 8 * ↑d * (∑ x ∈ range N, ↑(g x) + ↑(g N)) - (… + 32 * (↑N + 1)) * 2 ^ 57 ∧ 8 * ↑d * (∑ x ∈ range N, ↑(g x) + ↑(g N)) - (… + 32 * (↑N + 1)) * 2 ^ 57 ≤ 16 * (↑N + 1) -/ constructor <;> linarith only [ih, a, this, c1]

lemma aliveW {T b p : ℕ → ℕ} {K N i} {q : Prop} [Decidable q] (P : ℕ → Prop) (hP : P 576460752303423488) (h : ∀ i, T i = if i < K then 576460752303423488 else
    if (if i ≤ i - 1 then 2 else if 0 = 1 ∧ q then p i else T (i - 1)) = 0 then 0 else b i)
    (hN : T (N - 1) ≠ 0) (c : i < N) (k : ∀ x, x = b i → x ≠ 0 → P x) : P (T i) := by
  rcases lt_or_ge i K with a | a
  --> a : i < K
  · rwa [h, if_pos a]
  --> a : K ≤ i
  · exact (alive h hN a c).elim (k _)

lemma smV {ta o N} (hN : runW.V ta o (N - 1) ≠ 0) (i) (hi : i < N) : runW.V ta o i < 2 ^ 60 ∧ (fK% (opa (o + i / 2)) = 0 → Sm (runW.V ta o i)) :=
  aliveW (fun x => x < 2 ^ 60 ∧ (_ → Sm x)) (by simp [sm_iff]) (runW.V.eq_def ta o) hN hi fun _ h h0 => by
    --> ⊢ x✝ < 2 ^ 60 ∧ (opa (o + i / 2) / 1024 % 4 = 0 → Sm x✝)
    extract_lets -underBinder at h; unhide
    --> w y x : ℕ;  chunk : ℕ → ℕ → ℕ → ℕ;  s m t p v : ℕ
    --> h : x✝ = if v ≠ 0 ∨ m ≠ 1 then v else wslow (min t 1152921504606846976 * 8) (max p 0)
    exact (@solV_spec m t p _ h h0).1.imp_right fun k c => k (by clear * - c; simp +zetaDelta only [zero_ne_one, false_and, if_false, c]; /-> c : opa (o + i / 2) / 1024 % 4 = 0  ⊢ (if i % 2 = 0 then 0 else 0 % 2) ≠ 1 -/ simp)

lemma opsW {ta o N} (hN : runW.V ta o (2 * N - 1) ≠ 0) (i) (hi : i < N) (E) (hE : E < 2) :
    Ops (xW (runW.V ta o)) (Bof ta) (xW (runW.V ta o) · 0) (800 / 2 ^ 57) o i E := fun S => by
  obtain ⟨s0, s1, s2, n0, n1, n2, s3, s4, s5⟩ := ite01.1 S
  --> s0 : 16 ≤ i;  s1 : opa (o + i) % 4294967296 / 65536 < i
  --> s2 : (if E = 0 then opa (o + i) else opb (o + i)) / 281474976710656 < i
  --> n0 : (if E = 0 then opa (o + i) else opb (o + i)) / 4 % 256 ≤ 176
  --> n1 : (if E = 0 then opa (o + i) else opb (o + i)) / 4 % 256 ≤ opa (o + i) % 4294967296 / 65536
  --> n2 : (if E = 0 then opa (o + i) else opb (o + i)) / 4 % 256 ≤ (if E = 0 then opa (o + i) else opb (o + i)) / 281474976710656
  --> s3 : (if E = 0 then opa (o + i) else opb (o + i)) % 4 ≤ 2;  s4 : opa (o + i) / 1024 % 4 + E ≤ 2
  --> s5 : opa (o + i) / 1024 % 4 ≠ 1 ∨ opb (o + i) / 281474976710656 + 1 < i  ⊢ (long)
  obtain ⟨h, h0⟩ := alive (i := 2 * i + E) (runW.V.eq_def ta o) hN (by omega) (by omega)
  --> h0 : runW.V ta o (2 * i + E) ≠ 0  ⊢ (long)
  have sm {j} (h : j < 2 * i) := (smV hN j (by omega)).1
  --> sm : ∀ {j : ℕ}, j < 2 * i → runW.V ta o j < 2 ^ 60  ⊢ (long)
  extract_lets -merge -underBinder at h; unhide
  --> w y x : ℕ;  chunk : ℕ → ℕ → ℕ → ℕ;  s m t p v : ℕ
  --> h : runW.V ta o (2 * i + E) = if v ≠ 0 ∨ m ≠ 1 then v else wslow (min t 1152921504606846976 * 8) (max p 0)
  --> ⊢ (long)
  obtain ⟨G, hG⟩ : ∃ G : ℕ → ℕ, G = fun a => G% V_3 a % 1152921504606846976 := ⟨_, rfl⟩
  have hc (a b n) : ∃ r, chunk a b n = (r + 8) / 16 ∧ IsSum (fun j => Z% wedW (G (a - (2 * j + 1))) (G (a - 2 * j)) (G (b - (2 * j + 1))) (G (b - 2 * j))) n 15 r := by
    subst hG; unfold chunk; extract_lets -merge; refine ⟨_, rfl, ?_⟩; chain 15
  clear_value chunk; clear * - h h0 hc hG sm s0 s1 s2 n0 n1 n2 s3 s4 s5 hE S hN hi
  simp +zetaDelta only [zero_ne_one, false_and, if_false, show (2 * i + E) / 2 = i ∧ (2 * i + E) % 2 = E by omega] at h hG
  --> hG : G = fun a => (if 2 * i + E ≤ a then 2 else runW.V ta o a) % 1152921504606846976  ⊢ (long)
  clear * - h h0 hc hG sm s1 s2 n0 n1 n2 s3 s4 s5 hE
  simp only [IsSum_def] at hc; choose r r1 r2 using hc
  --> r : ℕ → ℕ → ℕ → ℕ;  r1 : ∀ (a b n : ℕ), chunk a b n = (r a b n + 8) / 16  ⊢ (long)
  generalize runW.V ta o = V, opa (o + i) = w, opb (o + i) = y at *
  --> V : ℕ → ℕ;  s1 : w % 4294967296 / 65536 < i;  s2 : (if E = 0 then w else y) / 281474976710656 < i
  --> n0 : (if E = 0 then w else y) / 4 % 256 ≤ 176
  --> n1 : (if E = 0 then w else y) / 4 % 256 ≤ w % 4294967296 / 65536
  --> n2 : (if E = 0 then w else y) / 4 % 256 ≤ (if E = 0 then w else y) / 281474976710656
  --> s3 : (if E = 0 then w else y) % 4 ≤ 2;  s4 : w / 1024 % 4 + E ≤ 2
  --> s5 : w / 1024 % 4 ≠ 1 ∨ y / 281474976710656 + 1 < i;  h0 : V (2 * i + E) ≠ 0
  --> sm : ∀ {j : ℕ}, j < 2 * i → V j < 2 ^ 60
  --> hG : G = fun a => (if 2 * i + E ≤ a then 2 else V a) % 1152921504606846976
  --> ⊢ |∑ j ∈ range ((if E = 0 then w else y) / 4 % 256), wdg (xW V) (w % 4294967296 / 65536 - j) ((if E = 0 then w else y) / 281474976710656 - j) + (↑((if E = 0 then w else y) % 4) - 1) * Bof ta (w / 549755813888 % 512) ((if E = 0 then w else y) / 4294967296 % 128) + ↑(w / 1024 % 4 / 2) - tgt (w / 1024 % 4) (xW V i E) ((fun x => xW V x 0) (if w / 1024 % 4 = 1 then y / 281474976710656 + 1 else i))| ≤ 800 / 2 ^ 57
  generalize ite (E = 0) w y = z at *
  --> z : ℕ;  s2 : z / 281474976710656 < i;  n0 : z / 4 % 256 ≤ 176
  --> n1 : z / 4 % 256 ≤ w % 4294967296 / 65536;  n2 : z / 4 % 256 ≤ z / 281474976710656;  s3 : z % 4 ≤ 2
  --> ⊢ |∑ j ∈ range (z / 4 % 256), wdg (xW V) (w % 4294967296 / 65536 - j) (z / 281474976710656 - j) + (↑(z % 4) - 1) * Bof ta (w / 549755813888 % 512) (z / 4294967296 % 128) + ↑(w / 1024 % 4 / 2) - …| ≤ 800 / 2 ^ 57
  generalize fN% z = n, fA% w = a, fB% z = b, fK% w = m, fB% y = e at *
  --> n a b e : ℕ;  s1 : a < i;  s4 : m + E ≤ 2;  s5 : m ≠ 1 ∨ e + 1 < i;  s2 : b < i;  n0 : n ≤ 176
  --> n1 : n ≤ a;  n2 : n ≤ b
  --> ⊢ |∑ j ∈ range n, wdg (xW V) (a - j) (b - j) + … + ↑(m / 2) - tgt m (xW V i E) ((fun x => xW V x 0) (if m = 1 then e + 1 else i))| ≤ 800 / 2 ^ 57
  rw [show ite (E = 0) m (m % 2) = m by split_ifs <;> omega] at h
  generalize hs : ∑ j ∈ range _, chunk _ _ _ = s at h
  --> hs : ∑ j ∈ range ((n + 14) / 15), chunk (2 * a + 1 - 30 * j) (2 * b + 1 - 30 * j) (n - 15 * j) = s
  have A := sum_near (n := n) (r := fun j => wdg (xW V) (a - j) (b - j)) (o := 32) (c := 2 ^ 55) (δ := 0.51)
    (f := fun j => Z% wedW (G (2 * a + 1 - (2 * j + 1))) (G (2 * a + 1 - 2 * j)) (G (2 * b + 1 - (2 * j + 1))) (G (2 * b + 1 - 2 * j))) fun j hj => by
    --> j : ℕ;  hj : j < n  ⊢ (long)
    clear * - hG sm hj s1 s2 n1 n2
    have g {a x y} (h : a < i ∧ x = 2 * a + y ∧ y < 2) : G x = V (2 * a + y) := by
      simp only [hG]; rw [if_neg (by omega), h.2.1]; /-> ⊢ V (2 * a + y) % 1152921504606846976 = V (2 * a + y) -/ exact Nat.mod_eq_of_lt (sm (by omega))
    rw [@g (a - j) _ 0, @g (a - j) _ 1, @g (b - j) _ 0, @g (b - j) _ 1]; refine wedW_spec (sm ?_) (sm ?_) (sm ?_) (sm ?_)
    --> ⊢ 2 * (a - j) + 0 < 2 * i
    all_goals omega
  rw [← sum_chunks (M := ℕ) _ (show n ≤ 15 * ((n + 14) / 15) by clear * -; omega), sum_eq (g := fun j => r (2 * a + 1 - 30 * j) (2 * b + 1 - 30 * j) (n - 15 * j)) fun j _ => by
    --> j : ℕ;  x✝ : j < (n + 14) / 15  ⊢ (long)
    simp only [r2, Nat.sub_sub, mul_add, ← mul_assoc, add_assoc, Nat.reduceMul]] at A
  --> A : |↑(∑ i ∈ range ((n + 14) / 15), r (2 * a + 1 - 30 * i) (2 * b + 1 - 30 * i) (n - 15 * i)) - (∑ j ∈ range n, wdg (xW V) (a - j) (b - j) + ↑n * 32) * 2 ^ 55| ≤ 0.51 * ↑n
  have A' := sum_near (n := (n + 14) / 15) fun j _ => (fun x : ℕ => show |((x + 8) / 16 : ℕ) - (x + 0 : ℝ) * 16⁻¹| ≤ 1 / 2 by
    have : 16 * ((x + 8) / 16) ≤ x + 8 ∧ x ≤ 16 * ((x + 8) / 16) + 8 := by clear * -; omega
    rw [← Nat.cast_le (α := ℝ), ← Nat.cast_le (α := ℝ) (m := x)] at this; push_cast at this
    --> this : 16 * ↑((x + 8) / 16) ≤ ↑x + 8 ∧ ↑x ≤ 16 * ↑((x + 8) / 16) + 8
    rw [abs_le]; constructor <;> linarith only [this]) (r (2 * a + 1 - 30 * j) (2 * b + 1 - 30 * j) (n - 15 * j))
  --> A' : |↑(∑ j ∈ range ((n + 14) / 15), (r (2 * a + 1 - 30 * j) (2 * b + 1 - 30 * j) (n - 15 * j) + 8) / 16) - (∑ j ∈ range ((n + 14) / 15), ↑(r (2 * a + 1 - 30 * j) (2 * b + 1 - 30 * j) (n - 15 * j)) + ↑((n + 14) / 15) * 0) * 16⁻¹| ≤ 1 / 2 * ↑((n + 14) / 15)
  simp only [← r1, hs] at A'; clear r1 r2 hG hs
  --> A' : |↑s - …| ≤ 1 / 2 * ↑((n + 14) / 15)
  generalize hq : _ - n * _ = q at h
  --> q : ℕ
  --> hq : s + (base Z Z Z Z Z Z Z Z Z Z Z Z Z Z Z Z Z Z Z Z Z Z Z Z Z Z Z Z Z Z Z Z Z Z Z Z Z Z Z Z Z Z Z Z Z Z Z Z (z % 4) (gs32 (ta (w / 549755813888 % 512) + z / 4294967296 % 128) % 1152921504606846976) + 32) / 64 + m / 2 * 2251799813685248 + 63050394783186944 - n * 72057594037927936 = q
  obtain ⟨z0, B⟩ := (solV_spec h h0).2 fun c => by rw [if_neg (by omega)]; /-> c : m = 1  ⊢ V (2 * (e + 1)) < 2 ^ 60 -/ exact sm (by omega)
  --> z0 : 8 * q ≠ 0
  --> B : |8 * ↑(8 * q) - (tgt m (rv (V (2 * i + E))) (rv (if m = 1 then if 2 * i + E ≤ 2 * (e + 1) then 2 else V (2 * (e + 1)) else V (2 * i + E))) + 32) * 2 ^ 57| ≤ 17
  have c (x) : tgt m x (rv (if m = 1 then if 2 * i + E ≤ 2 * (e + 1) then 2 else V (2 * (e + 1)) else V (2 * i + E))) =
      tgt m x (xW V (if m = 1 then e + 1 else i) 0) := by
    clear * - s4 s5; unfold tgt xW; generalize rv = f; rw [add_zero]
    --> f : ℕ → ℝ
    --> ⊢ (if m = 0 then x else if m = 1 then x * f … else f (if m = 1 then if 2 * i + E ≤ 2 * (e + 1) then 2 else V (2 * (e + 1)) else V (2 * i + E)) ^ 2) = if m = 0 then x else if m = 1 then x * f (V (2 * if m = 1 then e + 1 else i)) else f (V (2 * if m = 1 then e + 1 else i)) ^ 2
    split_ifs <;> first | omega | with_reducible rfl | rw [show E = 0 by omega, add_zero]
  rw [c] at B
  --> B : |8 * ↑(8 * q) - (tgt m (rv (V (2 * i + E))) (xW V (if m = 1 then e + 1 else i) 0) + 32) * 2 ^ 57| ≤ 17
  replace hq := (Nat.sub_eq_iff_eq_add (Nat.lt_of_sub_ne_zero (hq.trans_ne (right_ne_zero_of_mul z0))).le).1 hq
  --> hq : … = q + n * 72057594037927936
  have d := base_spec s3 (ta (w / 549755813888 % 512) + z / 4294967296 % 128)
  --> d : ↑(base Z Z Z Z Z Z Z Z Z Z Z Z Z Z Z Z Z Z Z Z Z Z Z Z Z Z Z Z Z Z Z Z Z Z Z Z Z Z Z Z Z Z Z Z Z Z Z Z (z % 4) (gs32 (ta (w / 549755813888 % 512) + z / 4294967296 % 128) % 1152921504606846976)) = ((↑(z % 4) - 1) * rv (tile (ta (w / 549755813888 % 512) + z / 4294967296 % 128)) + 4) * 2 ^ 57
  generalize Z% base _ _ = X at hq d
  --> X : ℕ
  --> hq : s + (X + 32) / 64 + m / 2 * 2251799813685248 + 63050394783186944 = q + n * 72057594037927936
  --> d : ↑X = ((↑(z % 4) - 1) * rv (tile (ta (w / 549755813888 % 512) + z / 4294967296 % 128)) + 4) * 2 ^ 57
  replace hq := congrArg (Nat.cast (R := ℝ)) hq
  --> hq : ↑(s + (X + 32) / 64 + m / 2 * 2251799813685248 + 63050394783186944) = ↑(q + n * 72057594037927936)
  have n1 := n0; rify at n0; rw [Bof, xW]; rw [abs_le] at A A' B ⊢
  --> A : -(0.51 * ↑n) ≤ … ∧ ↑(∑ i ∈ range ((n + 14) / 15), r (2 * a + 1 - 30 * i) (2 * b + 1 - 30 * i) (n - 15 * i)) - (∑ j ∈ range n, wdg (xW V) (a - j) (b - j) + ↑n * 32) * 2 ^ 55 ≤ 0.51 * ↑n
  --> A' : -(1 / 2 * ↑((n + 14) / 15)) ≤ … ∧ ↑s - (∑ j ∈ range ((n + 14) / 15), ↑(r (2 * a + 1 - 30 * j) (2 * b + 1 - 30 * j) (n - 15 * j)) + ↑((n + 14) / 15) * 0) * 16⁻¹ ≤ 1 / 2 * ↑((n + 14) / 15)
  --> B : -17 ≤ … ∧ 8 * ↑(8 * q) - (tgt m (rv (V (2 * i + E))) (xW V (if m = 1 then e + 1 else i) 0) + 32) * 2 ^ 57 ≤ 17
  --> n1 : n ≤ 176;  n0 : ↑n ≤ 176
  --> ⊢ -(800 / 2 ^ 57) ≤ … + (↑(z % 4) - 1) * rv (tile (ta (w / 549755813888 % 512) + z / 4294967296 % 128)) + ↑(m / 2) - tgt m (rv (V (2 * i + E))) … ∧ ∑ j ∈ range n, wdg (xW V) (a - j) (b - j) + (↑(z % 4) - 1) * rv (tile (ta (w / 549755813888 % 512) + z / 4294967296 % 128)) + ↑(m / 2) - tgt m (rv (V (2 * i + E))) ((fun x => xW V x 0) (if m = 1 then e + 1 else i)) ≤ 800 / 2 ^ 57
  have : 64 * ((X + 32) / 64) ≤ X + 32 ∧ X ≤ 64 * ((X + 32) / 64) + 32 ∧ (n + 14) / 15 ≤ 12 := by clear * - n1; omega
  generalize (X + 32) / 64 = Y, (n + 14) / 15 = Q at *; rify at this
  --> Y Q : ℕ;  A : -(0.51 * ↑n) ≤ ↑(∑ i ∈ range Q, …) - … ∧ ↑(∑ i ∈ range Q, …) - … ≤ 0.51 * ↑n
  --> A' : -(1 / 2 * ↑Q) ≤ ↑s - (∑ j ∈ range Q, … + ↑Q * 0) * 16⁻¹ ∧ ↑s - (∑ j ∈ range Q, … + ↑Q * 0) * 16⁻¹ ≤ 1 / 2 * ↑Q
  --> hq : ↑(s + Y + m / 2 * 2251799813685248 + 63050394783186944) = ↑(q + n * 72057594037927936)
  --> this : 64 * ↑Y ≤ ↑X + 32 ∧ ↑X ≤ 64 * ↑Y + 32 ∧ ↑Q ≤ 12
  push_cast at A A' B hq; /-> A : -(0.51 * ↑n) ≤ ∑ x ∈ range Q, ↑(r (2 * a + 1 - 30 * x) (2 * b + 1 - 30 * x) (n - 15 * x)) - … ∧ ∑ x ∈ range Q, ↑(r (2 * a + 1 - 30 * x) (2 * b + 1 - 30 * x) (n - 15 * x)) - … ≤ 0.51 * ↑n;  B : -17 ≤ 8 * (8 * ↑q) - … ∧ 8 * (8 * ↑q) - … ≤ 17;  hq : ↑s + ↑Y + ↑(m / 2) * 2251799813685248 + 63050394783186944 = ↑q + ↑n * 72057594037927936 -/ constructor <;> linarith only [A, A', B, d, this, n0, hq]

lemma scaleW_spec {x j k} (hx : j ≠ k → Sm x) (w) : Sm (scaleW w j k x) ∧
    |rv (scaleW w j k x) - if j = k then wσ w else wρ w * if k < j then rv x else -rv x| ≤ 800 / 2 ^ 57 := by
  delta scaleW wρ; by_cases c : j = k
  --> c : j = k  ⊢ (long)
  · rw [if_pos c, if_pos c, sm_iff, rv, wσ]; /-> ⊢ (2 ^ 58 ≤ w % 4294967296 * 134217728 + 288230376151711744 ∧ w % 4294967296 * 134217728 + 288230376151711744 ≤ 3 * 2 ^ 58) ∧ |↑(w % 4294967296 * 134217728 + 288230376151711744) / 2 ^ 57 - 4 - (↑(w % 4294967296) / 2 ^ 30 - 2)| ≤ 800 / 2 ^ 57 -/ exact ⟨by omega, by push_cast; ring_nf; /-> ⊢ |0| ≤ 25 / 4503599627370496 -/ norm_num⟩
  --> c : ¬j = k  ⊢ (long)
  have := sm_iff.1 (hx c)
  --> this : 2 ^ 58 ≤ x ∧ x ≤ 3 * 2 ^ 58  ⊢ (long)
  rw [if_neg c, if_neg c, ← rv_neg (by omega), ← apply_ite rv]
  --> ⊢ Sm (mus (576460752303423488 + w / 281474976710656 % 65536 * 2199023255552) (if k < j then x else 1152921504606846976 - x)) ∧ |rv (mus (576460752303423488 + w / 281474976710656 % 65536 * 2199023255552) (if k < j then x else 1152921504606846976 - x)) - ↑(w / 281474976710656 % 65536) / 2 ^ 16 * rv (if k < j then x else 1152921504606846976 - x)| ≤ 800 / 2 ^ 57
  have b : Sm (if k < j then x else 1152921504606846976 - x) := by rw [sm_iff]; /-> ⊢ (2 ^ 58 ≤ if k < j then x else 1152921504606846976 - x) ∧ … ≤ 3 * 2 ^ 58 -/ split_ifs <;> omega
  have d : w / 281474976710656 % 65536 ≤ 65535 := by omega
  generalize ite (k < j) x _ = y, _ % 65536 = r at *
  --> y r : ℕ;  b : Sm y;  d : r ≤ 65535
  --> ⊢ Sm (mus (576460752303423488 + r * 2199023255552) y) ∧ |rv (mus (576460752303423488 + r * 2199023255552) y) - ↑r / 2 ^ 16 * rv y| ≤ 800 / 2 ^ 57
  have m := @mus_spec (576460752303423488 + r * 2199023255552) y (by rw [sm_iff]; omega) b
  --> m : |↑(mus (576460752303423488 + r * 2199023255552) y) - (rv (576460752303423488 + r * 2199023255552) * rv y + 4) * 2 ^ 57| ≤ 1
  have a : |r * rv y| ≤ 65535 * 2 := by unfold Sm at b; grw [abs_mul, b, Nat.abs_cast, d]; /-> b : |rv y| ≤ 2  ⊢ ↑65535 * 2 ≤ 65535 * 2 -/ norm_num
  simp only [Sm, rv, abs_le] at m a ⊢; push_cast at m; and_intros <;> linarith only [m, a]

def YW (V w : ℕ → ℕ) (n mb i : ℕ) : ℕ :=
  let k := (i / 2 - 27) / (n / 2 + 1); let j := 2 * ((i / 2 - 27) % (n / 2 + 1)) + i % 2
  if j < n then scaleW (w j) j k (V (2 * (mrow (mb + max j k) + min j k / 2) + min j k % 2)) else 576460752303423488

lemma rowW (T a k j) : Row (xW T) a k j = rv (T (2 * a k + 2 + j)) := congrArg (fun i => rv (T i)) (by omega)

lemma scaledW {V n mb} (h : ∀ k < n + 3, ∀ l < k, Sm (V (2 * (mrow (mb + k) + l / 2) + l % 2))) (w k) (hk : k < n + 3) (j) (hj : j < n) :
    Sm (YW V w n mb (2 * (26 + k * (n / 2 + 1)) + 2 + j)) ∧
    |Row (xW (YW V w n mb)) (26 + · * (n / 2 + 1)) k j - if j = k then wσ (w j) else wρ (w j) * anti (Mof (xW V) mb) j k| ≤ 800 / 2 ^ 57 := by
  have e (a : ℕ) : (2 * a + 2 + j) / 2 = a + j / 2 + 1 ∧ (2 * a + 2 + j) % 2 = j % 2 := by omega
  rw [ite_congr (y := wρ _ * _) rfl (fun _ => rfl) fun h => congrArg _ (anti_max _ h)]
  --> ⊢ … ∧ |… - if j = k then wσ (w j) else wρ (w j) * if k < j then Mof (xW V) mb (max j k) (min j k) else -Mof (xW V) mb (max j k) (min j k)| ≤ 800 / 2 ^ 57
  simp only [rowW, YW, e, @yidx k (n / 2 + 1) (j / 2) (by omega), Nat.div_add_mod, hj, if_true]
  --> ⊢ Sm (scaleW (w j) j k (V (2 * (mrow (mb + max j k) + min j k / 2) + min j k % 2))) ∧ |rv (scaleW (w j) j k (V (2 * (mrow (mb + max j k) + min j k / 2) + min j k % 2))) - …| ≤ 800 / 2 ^ 57
  exact scaleW_spec (fun _ => h _ (by omega) _ (by omega)) _

lemma dotsW {T G a : ℕ → ℕ} {m x y s} (k l) (h : ∑ j ∈ range ((m + 7) / 8),
    ((if 0 < m - 8 * j then mus (G (x - 8 * j - 0)) (G (y - 8 * j - 0)) else 576460752303423488) + (if 1 < m - 8 * j then mus (G (x - 8 * j - 1)) (G (y - 8 * j - 1)) else 576460752303423488) + (if 2 < m - 8 * j then mus (G (x - 8 * j - 2)) (G (y - 8 * j - 2)) else 576460752303423488) + (if 3 < m - 8 * j then mus (G (x - 8 * j - 3)) (G (y - 8 * j - 3)) else 576460752303423488) + (if 4 < m - 8 * j then mus (G (x - 8 * j - 4)) (G (y - 8 * j - 4)) else 576460752303423488) + (if 5 < m - 8 * j then mus (G (x - 8 * j - 5)) (G (y - 8 * j - 5)) else 576460752303423488) + (if 6 < m - 8 * j then mus (G (x - 8 * j - 6)) (G (y - 8 * j - 6)) else 576460752303423488) + (if 7 < m - 8 * j then mus (G (x - 8 * j - 7)) (G (y - 8 * j - 7)) else 576460752303423488) + 8) / 8 + 576460752303423488 - (m + 7) / 8 * 576460752303423488 = s)
    (s0 : s ≠ 0) (e : m ≤ 125 ∧ x = 2 * a k + 1 + m ∧ y = 2 * a l + 1 + m)
    (g : ∀ j < m, ∀ i, i = k ∨ i = l → G (2 * a i + 2 + j) = T (2 * a i + 2 + j) ∧ Sm (T (2 * a i + 2 + j))) :
    |8 * s - (gram m (Row (xW T) a) k l + 32) * 2 ^ 57| ≤ 300 := by
  generalize hS : ∑ j ∈ range _, _ / 8 = S at h
  --> S : ℕ;  h : S + 576460752303423488 - (m + 7) / 8 * 576460752303423488 = s
  have A : |8 * (1 : ℕ) * S - (gram m (Row (xW T) a) k l + 32 * ((m + 7) / 8 : ℕ)) * 2 ^ 57| ≤ (16 : ℝ) * ((m + 7) / 8 : ℕ) := by
    rw [← hS, gram, ← sum_range_reflect _ m]; clear h hS
    refine chunks 8 1 576460752303423488 (fun j => mus (G (x - j)) (G (y - j))) (by omega) (fun j => ?_) fun j hj => ?_
    --> j : ℕ  ⊢ (long)
    · simp only [sum_range_succ, sum_range_zero, zero_add, Nat.sub_sub, Nat.lt_sub_iff_add_lt', mul_one]
    --> j : ℕ;  hj : j < m
    --> ⊢ |↑(mus (G (x - j)) (G (y - j))) - (Row (xW T) a k (m - 1 - j) * Row (xW T) a l (m - 1 - j) + 4 * ↑1) * 2 ^ 57| ≤ ↑1
    have p := g (m - 1 - j) (by omega)
    --> p : ∀ (i : ℕ), i = k ∨ i = l → G (2 * a i + 2 + (m - 1 - j)) = T (2 * a i + 2 + (m - 1 - j)) ∧ Sm (T (2 * a i + 2 + (m - 1 - j)))
    rw [show x - j = 2 * a k + 2 + (m - 1 - j) by omega, show y - j = 2 * a l + 2 + (m - 1 - j) by omega]
    --> ⊢ |↑(mus (G (2 * a k + 2 + (m - 1 - j))) (G (2 * a l + 2 + (m - 1 - j)))) - …| ≤ ↑1
    simpa [rowW, p] using mus_spec (p k (by simp)).2 (p l (by simp)).2
  subst h; have := e.1; have c := cdiv (m + 7) 8; rify at this
  --> s0 : S + 576460752303423488 - (m + 7) / 8 * 576460752303423488 ≠ 0
  --> c : ↑((m + 7) / 8) ≤ ↑(m + 7) / ↑8 ∧ ↑(m + 7) / ↑8 < ↑((m + 7) / 8) + 1;  this : ↑m ≤ 125
  --> ⊢ |8 * ↑(S + 576460752303423488 - (m + 7) / 8 * 576460752303423488) - …| ≤ 300
  rw [Nat.cast_sub (Nat.lt_of_sub_ne_zero s0).le]; rw [abs_le] at *; push_cast at A c ⊢; /-> A : -(16 * ↑((m + 7) / 8)) ≤ 8 * 1 * ↑S - … ∧ 8 * 1 * ↑S - (gram m (Row (xW T) a) k l + 32 * ↑((m + 7) / 8)) * 2 ^ 57 ≤ 16 * ↑((m + 7) / 8);  c : ↑((m + 7) / 8) ≤ (↑m + 7) / 8 ∧ (↑m + 7) / 8 < ↑((m + 7) / 8) + 1  ⊢ -300 ≤ 8 * (↑S + 576460752303423488 - ↑((m + 7) / 8) * 576460752303423488) - … ∧ 8 * (↑S + 576460752303423488 - ↑((m + 7) / 8) * 576460752303423488) - (gram m (Row (xW T) a) k l + 32) * 2 ^ 57 ≤ 300 -/ constructor <;> linarith only [A, c, this]

lemma cholW {ta o n mb Y dg} (hn : n ≤ 125) (hN : runW.L ta o n mb (n / 2 + 1) dg Y (2 * (lt (n + 6) + 1) - 1) ≠ 0)
    (hY : ∀ k < n + 3, ∀ j < n, Sm (Y (2 * (26 + k * (n / 2 + 1)) + 2 + j))) {k l} (hk : k < n + 6) (hl : l ≤ k) (S : lrow (lt k + l / 2 + 1) % 256 = k) :
    let L := Row (xW (runW.L ta o n mb (n / 2 + 1) dg Y)) lt
    Chol n (Mof (xW (runW.V ta o)) mb) (Row (xW Y) (26 + · * (n / 2 + 1))) L (fun l => L l l) (dg · / 2 ^ 60 - 1) (((8192 : ℕ) - 1) / 2 ^ 60) k l := by
  have I := lt_lt hk
  --> I : lt k + k / 2 < lt (n + 6)
  have I' : l = k ∧ lt l = lt k ∨ lt l + l / 2 < lt k := hl.eq_or_lt.imp (by simp +contextual) lt_lt
  have z {p : Prop} [Decidable p] {x y : ℕ} (h : x = if p then 0 else y) (k : x ≠ 0) : ¬p ∧ x = y := by clear * - h k; grind
  have sm {i} (hi : i < 2 * lt k + 2 + l) := aliveW (i := i) Sm (by simp [sm_iff]) (runW.L.eq_def ta o n mb _ dg Y) hN (by omega) fun _ h h0 => by
    --> i : ℕ;  hi : i < 2 * lt k + 2 + l;  h0 : x✝ ≠ 0  ⊢ Sm x✝
    extract_lets at h
    --> h0 : x✝¹ ≠ 0;  gram✝ chol✝ : ℕ → ℕ → ℕ → ℕ  ⊢ Sm x✝¹
    obtain ⟨-, rfl⟩ | ⟨-, h⟩ := eq_ite_iff.1 h
    --> h0 : 576460752303423488 ≠ 0  ⊢ Sm 576460752303423488
    · simp [sm_iff]
    · exact (z h h0).2 ▸ sm_solW ((z h h0).2 ▸ h0)
  --> sm : ∀ {i : ℕ}, i < 2 * lt k + 2 + l → Sm (runW.L ta o n mb (n / 2 + 1) dg Y i)
  obtain ⟨h, h0⟩ := alive (i := 2 * lt k + 2 + l) (runW.L.eq_def ta o n mb _ dg Y) hN (by unfold lt; omega) (by omega)
  --> h0 : runW.L ta o n mb (n / 2 + 1) dg Y (2 * lt k + 2 + l) ≠ 0
  simp only [zero_ne_one, false_and, if_false, ltop_eq, muj_eq, S, hl.not_gt, min_eq_left hl,
    show (2 * lt k + 2 + l) / 2 = lt k + l / 2 + 1 ∧ 2 * lt k + 2 + l - 2 * (lt k + 1) = l by omega] at h
  clear hN S; generalize runW.L ta o n mb _ dg Y = L, runW.V ta o = V at *
  --> L V : ℕ → ℕ;  sm : ∀ {i : ℕ}, i < 2 * lt k + 2 + l → Sm (L i);  h0 : L (2 * lt k + 2 + l) ≠ 0
  --> ⊢ let L := Row (xW L) lt; Chol n (Mof (xW V) mb) … L (fun l => L l l) (fun x => ↑(dg x) / 2 ^ 60 - 1) ((↑8192 - 1) / 2 ^ 60) k l
  generalize hs : _ + 576460752303423488 - _ = s at h; generalize ht : _ + 576460752303423488 - _ = t at h
  --> s t : ℕ
  obtain ⟨s0, h⟩ := z h h0; rw [not_or] at s0
  --> s0 : ¬s = 0 ∧ ¬t = 0
  replace hs := dotsW (T := Y) (G := Y) (a := (26 + · * (n / 2 + 1))) k l hs s0.1 ⟨by clear * - hn; split_ifs <;> omega, by ring, by ring⟩
    fun j hj i hi => by clear * - hj hi hY hl; /-> j : ℕ;  hj : j < if k < n + 3 then n else 0;  i : ℕ;  hi : i = k ∨ i = l  ⊢ Y (2 * (26 + i * (n / 2 + 1)) + 2 + j) = Y (2 * (26 + i * (n / 2 + 1)) + 2 + j) ∧ Sm (Y (2 * (26 + i * (n / 2 + 1)) + 2 + j)) -/ refine ⟨rfl, hY _ ?_ _ ?_⟩ <;> split_ifs at hj <;> omega
  --> hs : |8 * ↑s - (gram (if k < n + 3 then n else 0) (Row (xW Y) fun x => 26 + x * (n / 2 + 1)) k l + 32) * 2 ^ 57| ≤ 300
  replace ht := dotsW (T := L) (G := fun z => if 2 * lt k + 2 + l ≤ z then 2 else L z) (a := lt) k l ht s0.2 ⟨by omega, rfl, rfl⟩
    fun j hj i hi => by clear * - hj hi sm I'; /-> j : ℕ;  hj : j < min l n;  i : ℕ;  hi : i = k ∨ i = l  ⊢ (if 2 * lt k + 2 + l ≤ 2 * lt i + 2 + j then 2 else L (2 * lt i + 2 + j)) = L (2 * lt i + 2 + j) ∧ Sm (L (2 * lt i + 2 + j)) -/ refine ⟨if_neg ?_, sm ?_⟩ <;> rcases hi with rfl | rfl <;> omega
  --> ht : |8 * ↑t - (gram (min l n) (Row (xW L) lt) k l + 32) * 2 ^ 57| ≤ 300
  obtain ⟨z0, B⟩ := solW_spec h h0 fun c => by clear * - c I' sm; /-> c : (if n ≤ l then 0 else if l = k then 2 else 1) = 1  ⊢ (if 2 * lt k + 2 + l ≤ 2 * lt l + 1 + min l n + 1 then 2 else L (2 * lt l + 1 + min l n + 1)) < 2 ^ 60 -/ split_ifs at c ⊢ <;> first | omega | exact (sm (by omega)).lt
  --> z0 : s + (if n + 3 ≤ k ∧ l < n then V (2 * (mrow (mb + (k - 3)) + l / 2) + l % 2) else 576460752303423488) / 512 + 593349250906062848 - (t + if l = k then dg k / 64 else 18014398509481984) ≠ 0
  have c (x) : tgt (kind n k l) x (rv (if kind n k l = 1 then if 2 * lt k + 2 + l ≤ 2 * lt l + 1 + min l n + 1 then 2
      else L (2 * lt l + 1 + min l n + 1) else L (2 * lt k + 2 + l))) = tgt (kind n k l) x (rv (L (2 * lt l + 2 + l))) := by
    clear * - I'; unfold tgt kind; split_ifs <;> first | omega | (congr 3 <;> grind)
  rw [← kind, c, Nat.cast_sub (Nat.lt_of_sub_ne_zero z0).le] at B
  --> B : |8 * (↑(s + (if n + 3 ≤ k ∧ l < n then V (2 * (mrow (mb + (k - 3)) + l / 2) + l % 2) else 576460752303423488) / 512 + 593349250906062848) - ↑(t + if l = k then dg k / 64 else 18014398509481984)) - (tgt (kind n k l) (rv (L (2 * lt k + 2 + l))) (rv (L (2 * lt l + 2 + l))) + 32) * 2 ^ 57| ≤ 17
  generalize hw : ite (n + 3 ≤ k ∧ l < n) _ 576460752303423488 = w at B
  --> w : ℕ
  --> hw : (if n + 3 ≤ k ∧ l < n then V (2 * (mrow (mb + (k - 3)) + l / 2) + l % 2) else 576460752303423488) = w
  --> B : |8 * (↑(s + w / 512 + 593349250906062848) - …) - …| ≤ 17
  have d := And.intro (cdiv (dg k) 64) (cdiv w 512)
  --> d : (↑(dg k / 64) ≤ ↑(dg k) / ↑64 ∧ ↑(dg k) / ↑64 < ↑(dg k / 64) + 1) ∧ ↑(w / 512) ≤ ↑w / ↑512 ∧ ↑w / ↑512 < ↑(w / 512) + 1
  simp only [Chol, rowW L lt _ l]
  --> ⊢ |(gram (if k < n + 3 then n else 0) … k l + (if n + 3 ≤ k ∧ l < n then Mof (xW V) mb (k - 3) l else 0) / 64 - if l = k then ↑(dg k) / 2 ^ 60 - 1 else 0) - gram (min l n) (Row (xW L) lt) k l - tgt (kind n k l) (rv (L (2 * lt k + 2 + l))) (rv (L (2 * lt l + 2 + l)))| ≤ (↑8192 - 1) / 2 ^ 60
  rw [show ite (n + 3 ≤ k ∧ l < n) (Mof (xW V) mb (k - 3) l) 0 = rv w by rw [← hw]; clear * -; /-> ⊢ … = rv (if n + 3 ≤ k ∧ l < n then V (2 * (mrow (mb + (k - 3)) + l / 2) + l % 2) else 576460752303423488) -/ split_ifs <;> norm_num [Mof, xW, rv]]
  --> ⊢ |(… + rv w / 64 - …) - gram (min l n) (Row (xW L) lt) k l - …| ≤ (↑8192 - 1) / 2 ^ 60
  clear * - B d hs ht; rw [rv.eq_1 w]; rw [abs_le] at *
  --> hs : -300 ≤ … ∧ 8 * ↑s - (gram (if k < n + 3 then n else 0) (Row (xW Y) fun x => 26 + x * (n / 2 + 1)) k l + 32) * 2 ^ 57 ≤ 300
  --> ht : -300 ≤ … ∧ 8 * ↑t - (gram (min l n) (Row (xW L) lt) k l + 32) * 2 ^ 57 ≤ 300
  --> B : -17 ≤ … ∧ 8 * (↑(s + w / 512 + 593349250906062848) - ↑(t + if l = k then dg k / 64 else 18014398509481984)) - (tgt (kind n k l) (rv (L (2 * lt k + 2 + l))) (rv (L (2 * lt l + 2 + l))) + 32) * 2 ^ 57 ≤ 17
  --> ⊢ -((↑8192 - 1) / 2 ^ 60) ≤ (… + (↑w / 2 ^ 57 - 4) / 64 - …) - gram (min l n) (Row (xW L) lt) k l - … ∧ (gram (if k < n + 3 then n else 0) (Row (xW Y) fun x => 26 + x * (n / 2 + 1)) k l + (↑w / 2 ^ 57 - 4) / 64 - if l = k then ↑(dg k) / 2 ^ 60 - 1 else 0) - gram (min l n) (Row (xW L) lt) k l - tgt (kind n k l) (rv (L (2 * lt k + 2 + l))) (rv (L (2 * lt l + 2 + l))) ≤ (↑8192 - 1) / 2 ^ 60
  split_ifs at * <;> push_cast at * <;> constructor <;> linarith

end
end EA

end

section -- EA.Run

/-! The interpreter returns a valid bound. -/
open Finset Numerics
namespace EA
noncomputable section
seal Nat.sub Nat.mul

def bitw (w : ℕ → ℕ) (p : ℕ) : Bool := (w (p / 64)).testBit (p % 64)
irreducible_def Jof (w : ℕ → ℕ) : Finset ℕ := Free.filter fun e => bitw w (bpos (e / 2))
lemma Jof_sub (w) : Jof w ⊆ Free := by rw [Jof_def]; /-> ⊢ {e ∈ Free | bitw w (bpos (e / 2)) = true} ⊆ Free -/ apply filter_subset
set_option maxHeartbeats 400000

def IsFa (w fa : ℕ → ℕ) (b : ℕ) : Prop := ∀ f, fa f = if f = 0 ∨ flen (b + f) = 0 then 0 else
  pw (flen (b + f)) * fa (f - 1) + w (fsrc (b + f) / 64) / pw (fsrc (b + f) % 64) % pw (flen (b + f))

lemma IsFa.mk {w fa b} (h : ∀ f, fa f = if f = 0 ∨ flen (b + f) = 0 then 0 else
    pw (flen (b + f)) * (if f ≤ f - 1 then 2 else fa (f - 1)) + w (fsrc (b + f) / 64) / pw (fsrc (b + f) % 64) % pw (flen (b + f))) : IsFa w fa b :=
  fun f => (h f).trans (ite_congr rfl (fun _ => rfl) fun _ => by rw [if_neg (by omega)])

lemma fa_spec {w fa : ℕ → ℕ} {b} (hw : ∀ k j, 60 ≤ j → (w k).testBit j = false) (H : IsFa w fa b) (f j) :
    (fa f).testBit j = bitw w (srcpos b f j) := by
  have h : bitw w 63 = false := hw _ _ (by simp)
  induction f generalizing j with
  --> ⊢ (fa 0).testBit j = bitw w (srcpos b 0 j)
  | zero => rw [H, srcpos]; /-> ⊢ (if 0 = 0 ∨ flen (b + 0) = 0 then 0 else pw (flen (b + 0)) * fa (0 - 1) + w (fsrc (b + 0) / 64) / pw (fsrc (b + 0) % 64) % pw (flen (b + 0))).testBit j = bitw w (if 0 = 0 ∨ flen (b + 0) = 0 then 63 else if j < flen (b + 0) then if fsrc (b + 0) % 64 + j < 64 then fsrc (b + 0) + j else 63 else srcpos b (0 - 1) (j - flen (b + 0))) -/ simp [h]
  | succ f ih =>
    --> ih : ∀ (j : ℕ), (fa f).testBit j = bitw w (srcpos b f j)
    --> ⊢ (fa (f + 1)).testBit j = bitw w (srcpos b (f + 1) j)
    rw [H, srcpos]; simp only [pw]
    --> ⊢ (if f + 1 = 0 ∨ flen (b + (f + 1)) = 0 then 0 else 2 ^ flen (b + (f + 1)) * fa (f + 1 - 1) + w (fsrc (b + (f + 1)) / 64) / 2 ^ (fsrc (b + (f + 1)) % 64) % 2 ^ flen (b + (f + 1))).testBit j = bitw w (if f + 1 = 0 ∨ flen (b + (f + 1)) = 0 then 63 else if j < flen (b + (f + 1)) then if fsrc (b + (f + 1)) % 64 + j < 64 then fsrc (b + (f + 1)) + j else 63 else srcpos b (f + 1 - 1) (j - flen (b + (f + 1))))
    by_cases c : f + 1 = 0 ∨ flen (b + (f + 1)) = 0
    --> c : f + 1 = 0 ∨ flen (b + (f + 1)) = 0
    · rw [if_pos c, if_pos c, h, Nat.zero_testBit]
    --> c : ¬(f + 1 = 0 ∨ flen (b + (f + 1)) = 0)
    rw [if_neg c, if_neg c, Nat.testBit_two_pow_mul_add _ (Nat.mod_lt _ (Nat.two_pow_pos _))]
    --> ⊢ (if j < flen (b + (f + 1)) then (… % 2 ^ flen (b + (f + 1))).testBit j else (fa (f + 1 - 1)).testBit (j - flen (b + (f + 1)))) = bitw w (if j < flen (b + (f + 1)) then … else …)
    generalize fsrc _ = s
    --> s : ℕ
    --> ⊢ (if j < flen (b + (f + 1)) then (w (s / 64) / 2 ^ (s % 64) % 2 ^ flen (b + (f + 1))).testBit j else …) = bitw w (if j < flen (b + (f + 1)) then if s % 64 + j < 64 then s + j else 63 else …)
    split_ifs with c d
    --> c : j < flen (b + (f + 1));  d : s % 64 + j < 64
    --> ⊢ (w (s / 64) / 2 ^ (s % 64) % 2 ^ flen (b + (f + 1))).testBit j = bitw w (s + j)
    · simp [c, Nat.testBit_div_two_pow, bitw, show (s + j) / 64 = s / 64 ∧ (s + j) % 64 = j + s % 64 by omega]
    --> c : j < flen (b + (f + 1));  d : ¬s % 64 + j < 64
    --> ⊢ (w (s / 64) / 2 ^ (s % 64) % 2 ^ flen (b + (f + 1))).testBit j = bitw w 63
    · simp [h, Nat.testBit_div_two_pow, hw _ (j + s % 64) (by omega)]
    --> c : ¬j < flen (b + (f + 1))
    --> ⊢ (fa (f + 1 - 1)).testBit (j - flen (b + (f + 1))) = bitw w (srcpos b (f + 1 - 1) (j - flen (b + (f + 1))))
    · simpa using ih _

lemma wlen_le (k) : wlen k ≤ 60 := by unfold wlen; /-> ⊢ (if k = 0 then KC else 60) ≤ 60 -/ split_ifs <;> decide
lemma wd_high (d fl c k j) (h : 60 ≤ j) : (wd d fl c k).testBit j = false := by
  simp [wd, pw, ((wlen_le _).trans h).not_gt]

lemma tiles_exact (F : Facts) {pr} {w fa : ℕ → ℕ} (hw : ∀ k j, 60 ≤ j → (w k).testBit j = false) (H : IsFa w fa (hdr pr 7)) (h : static pr = 0)
    (h' : static2 pr = 0) (t) (ht : t < hdr pr 6) : Exact (hdr pr 14) (hdr pr 3 - 3) (Jof w) (cty pr t) (coff pr t)
      (Bof (fun t => hdr (cty pr t) 11 + fa (cf pr t) % pw (hdr (cty pr t) 4) * hdr (cty pr t) 12) t) (64 / 2 ^ 57) := by
  obtain ⟨S, k, -⟩ := ite01.1 h'
  --> S : (hdr pr 3 - 3) % 2 = 1 ∧ hdr pr 14 ≤ 62 ∧ 65 ≤ hdr pr 14 + (hdr pr 3 - 3) ∧ hdr pr 14 + (hdr pr 3 - 3) ≤ 126
  --> k : ∀ t < hdr pr 6, tbad (hdr pr 14) (hdr pr 3 - 3) (cty pr t) (coff pr t) = 0 ∧ ∀ j < hdr (cty pr t) 4, src pr t j = if isfree (csite pr t j) = 1 then bpos (csite pr t j) else 63
  obtain ⟨a, b, -⟩ := (ite01.1 h).2.1 t ht
  --> a : cty pr t < NT;  b : hdr (cty pr t) 13 ≤ 64
  refine (tile_spec F S (Jof_sub w) a (k t ht).1 (Nat.mod_lt _ (Nat.two_pow_pos _)) fun j hj => ?_).imp
    fun M m => ⟨m.1, m.2.1, fun k hk l hl => (m.2.2 k hk l hl).trans (by grw [b]; norm_num)⟩
  --> j : ℕ;  hj : j < hdr (cty pr t) 4
  --> ⊢ (fa (cf pr t) % 2 ^ hdr (cty pr t) 4).testBit j = true ↔ 2 * (coff pr t + site (cty pr t) j) ∈ Jof w
  rw [Nat.testBit_mod_two_pow, fa_spec hw H, ← src, (k t ht).2 j hj, ← csite, Jof_def, mem_filter, ← isfree_eq]
  --> ⊢ (decide (j < hdr (cty pr t) 4) && bitw w (if isfree (csite pr t j) = 1 then bpos (csite pr t j) else 63)) = true ↔ isfree (csite pr t j) = 1 ∧ bitw w (bpos (2 * csite pr t j / 2)) = true
  split_ifs with c
  --> c : isfree (csite pr t j) = 1
  --> ⊢ (decide (j < hdr (cty pr t) 4) && bitw w (bpos (csite pr t j))) = true ↔ …
  · simp [c, hj]
  --> c : ¬isfree (csite pr t j) = 1  ⊢ (decide (j < hdr (cty pr t) 4) && bitw w 63) = true ↔ …
  · simp [c, bitw, hw]

lemma Valid.ite {J x y} {p : Prop} [Decidable p] (a : p → Valid J x) (b : ¬p → Valid J y) : Valid J (if p then x else y) := by
  split_ifs with h; /-> h : p  ⊢ Valid J x -/ exacts [a h, b h]

lemma Trace.OK.row {T : Trace} {pr n J k l} (C : T.OK pr n J) (hk : k < n + 6) (hl : l ≤ k) : lrow (lt k + l / 2 + 1) % 256 = k :=
  (ite01.1 C.s2).2.2.2.2.2.1 k (by rwa [C.hn]) l (by omega)

lemma rv_wide (x) : rv (x * 134217728 + 288230376151711744) = pvl x := by unfold rv pvl; push_cast; /-> ⊢ (↑x * 134217728 + 288230376151711744) / 2 ^ 57 - 4 = ↑x / 2 ^ 30 - 2 -/ ring

def TP (V g ta : ℕ → ℕ) : Trace := ⟨xP V, Bof ta, fun i => hf (V i) 0 / 2 ^ 31, fun i e => max (hf (V i) e) (4294967296 - hf (V i) e) - 2147483648,
  (V · % 4294967296), g, (· * 16384), 0.75 / 2 ^ 30, 1 / 2 ^ 23, 240518168576, 549755813888⟩
def TW (V g ta : ℕ → ℕ) : Trace := ⟨xW V, Bof ta, (xW V · 0), fun i e => max (V (2 * i + e)) (1152921504606846976 - V (2 * i + e)) / 134217728 - 4294967295,
  fun i => (V (2 * i) - 576460752303423488) / 67108864, g, (· * 16), 800 / 2 ^ 57, 1 / 2 ^ 28, 22548578304, 281474976710656⟩

lemma constP (V g ta) : (TP V g ta).Const := by
  refine ⟨fun i e => ?_, fun i => ?_, fun s => ?_, ?_⟩ <;> simp only [TP]
  --> i e : ℕ  ⊢ |xP V i e| ≤ ↑(max (hf (V i) e) (4294967296 - hf (V i) e) - 2147483648) / 2 ^ 30
  · rw [xP, pvl]; generalize hf _ _ = x
    --> x : ℕ  ⊢ |↑x / 2 ^ 30 - 2| ≤ ↑(max x (4294967296 - x) - 2147483648) / 2 ^ 30
    grw [cast_tsub, ← le_max_left _ (0 : ℝ), Nat.cast_max, cast_tsub, ← le_max_left _ (0 : ℝ), abs_le, max_def]
    --> ⊢ -(((if ↑x ≤ ↑4294967296 - ↑x then ↑4294967296 - ↑x else ↑x) - ↑2147483648) / 2 ^ 30) ≤ ↑x / 2 ^ 30 - 2 ∧ ↑x / 2 ^ 30 - 2 ≤ ((if ↑x ≤ ↑4294967296 - ↑x then ↑4294967296 - ↑x else ↑x) - ↑2147483648) / 2 ^ 30
    push_cast; /-> ⊢ -(((if ↑x ≤ 4294967296 - ↑x then 4294967296 - ↑x else ↑x) - 2147483648) / 2 ^ 30) ≤ ↑x / 2 ^ 30 - 2 ∧ ↑x / 2 ^ 30 - 2 ≤ ((if ↑x ≤ 4294967296 - ↑x then 4294967296 - ↑x else ↑x) - 2147483648) / 2 ^ 30 -/ split_ifs <;> constructor <;> linarith
  --> i : ℕ  ⊢ ↑(V i % 4294967296) / 2 ^ 31 ≤ |↑(hf (V i) 0) / 2 ^ 31|
  · rw [hf0]; /-> ⊢ ↑(hf (V i) 0) / 2 ^ 31 ≤ |↑(hf (V i) 0) / 2 ^ 31| -/ apply le_abs_self
  --> s : ℕ  ⊢ ↑s * (1 / 2 ^ 23) ^ 2 ≤ ↑(s * 16384) / 2 ^ 60
  · push_cast; /-> ⊢ ↑s * (1 / 2 ^ 23) ^ 2 ≤ ↑s * 16384 / 2 ^ 60 -/ linarith
  --> ⊢ 0 < 1 / 2 ^ 23 ∧ 0 < 240518168576 ∧ 0 ≤ 0.75 / 2 ^ 30 ∧ 64 / 2 ^ 57 + 0.75 / 2 ^ 30 ≤ 0.99 * (↑240518168576 / 2 ^ 30 * (1 / 2 ^ 23)) ^ 2 ∧ ↑549755813888 * (1 / 2 ^ 23) ^ 2 ≤ 1 / 128 ∧ 549755813888 ≤ 2 ^ 48 ∧ 240518168576 ≤ 224 * 2 ^ 30
  · norm_num

lemma constW (V g ta) : (TW V g ta).Const := by
  refine ⟨fun i e => ?_, fun i => ?_, fun s => ?_, ?_⟩ <;> delta TW xW rv <;> dsimp only [Nat.add_zero]
  --> i e : ℕ
  --> ⊢ |↑(V (2 * i + e)) / 2 ^ 57 - 4| ≤ ↑(max (V (2 * i + e)) (1152921504606846976 - V (2 * i + e)) / 134217728 - 4294967295) / 2 ^ 30
  · grw [cast_tsub, ← sub_lt_iff_lt_add.2 (cast_div_gt ..), Nat.cast_max, cast_tsub]; push_cast; /-> ⊢ |↑(V (2 * i + e)) / 2 ^ 57 - 4| ≤ max (max (↑(V (2 * i + e))) (max (1152921504606846976 - ↑(V (2 * i + e))) 0) / 134217728 - 1 - 4294967295) 0 / 2 ^ 30 -/ grind
  --> i : ℕ  ⊢ ↑((V (2 * i) - 576460752303423488) / 67108864) / 2 ^ 31 ≤ |↑(V (2 * i)) / 2 ^ 57 - 4|
  · grw [Nat.cast_div_le, cast_tsub]; push_cast; /-> ⊢ max (↑(V (2 * i)) - 576460752303423488) 0 / 67108864 / 2 ^ 31 ≤ |↑(V (2 * i)) / 2 ^ 57 - 4| -/ grind
  --> s : ℕ  ⊢ ↑s * (1 / 2 ^ 28) ^ 2 ≤ ↑(s * 16) / 2 ^ 60
  · push_cast; /-> ⊢ ↑s * (1 / 2 ^ 28) ^ 2 ≤ ↑s * 16 / 2 ^ 60 -/ linarith
  --> ⊢ 0 < 1 / 2 ^ 28 ∧ 0 < 22548578304 ∧ 0 ≤ 800 / 2 ^ 57 ∧ 64 / 2 ^ 57 + 800 / 2 ^ 57 ≤ 0.99 * (↑22548578304 / 2 ^ 30 * (1 / 2 ^ 28)) ^ 2 ∧ ↑281474976710656 * (1 / 2 ^ 28) ^ 2 ≤ 1 / 128 ∧ 281474976710656 ≤ 2 ^ 48 ∧ 22548578304 ≤ 224 * 2 ^ 30
  · norm_num

lemma gain_eq {mag pv g γ ob rb P k p s} {c : ℕ → ℕ → ℕ} (M : ℕ → ℕ → ℕ → ℕ) (h : ∀ b e, IsSum (fun j =>
      let Q := 2 * (ocol (ob + b - j) % 65536) + 1
      M b j 0 * ((if k ≤ Q then 2 else g Q) % 4294967296) + M b j 1 * ((if k ≤ Q - 1 then 2 else g (Q - 1)) % 4294967296)) e 16 (c b e))
    (hM : ∀ b j i, j ≤ b → i < 2 → M b j i = mag (b - j) i) (hp : p = if k < 2 * P then pv (rpiv (rb + k)) else 2147483648)
    (hs : s = ∑ j ∈ range ((rlen (rb + k) + 15) / 16), c (st (rb + k) - ob + rlen (rb + k) - 1 - 16 * j) (rlen (rb + k) - 16 * j) + γ) :
    (if p = 0 then 16777216 else min (2 * s / p + 1) 16777216) =
      gainN mag pv g γ ob rb P k := by
  rw [hp, hs, gsum (gainT mag g ob k) h fun b e j u v => by simp [gainT, u, v, hM, Nat.add_sub_assoc v]]; /-> ⊢ (if (if k < 2 * P then pv (rpiv (rb + k)) else 2147483648) = 0 then 16777216 else min ((2 * (∑ j ∈ range (rlen (rb + k)), gainT mag g ob k (st (rb + k) - ob + j) + γ) / if k < 2 * P then pv (rpiv (rb + k)) else 2147483648) + 1) 16777216) = gainN mag pv g γ ob rb P k -/ rfl

lemma runP_spec (F : Facts) {pr} (s : static pr = 0) (s2 : static2 pr = 0) (d fl c md) : Valid (Jof (wd d fl c)) (runP pr d fl c md) := by
  delta runP Numerics.sq; extract_lets -merge -underBinder; unhide
  --> un161 un162 un163 un164 un165 un166 un167 un168 : ℕ;  word : ℕ → ℕ;  fb : ℕ;  ta : ℕ → ℕ
  --> un160 ob rb P n mb h Sb Sc rc0 rc1 rc2 cm0 cm1 cm2 ch0 ch1 ch2 ch3 cg pl0 pl2 : ℕ;  uv : ℕ → ℕ
  --> moment : ℕ → ℕ → ℕ;  nu nc iu iv : ℕ;  zt : ℕ → ℕ;  area room lean feat : ℕ;  cert report : ℕ → ℕ
  --> rest : ℕ  ⊢ Valid (Jof (wd d fl c)) (if runP.V ta ob (hdr pr 1 - 1) = 0 then 1 else rest)
  have v {x} (h : x < 4294967296 := by simp) := @valid_lt F (Jof (wd d fl c)) x h
  --> v : ∀ {x : ℕ}, autoParam (x < 4294967296) runP_spec._auto_1_1 → Valid (Jof (wd d fl c)) x
  refine .ite (fun _ => v) fun _ => .ite (fun _ => .ite (fun k => .ite (fun _ => ?_) fun _ => v) fun _ => v) fun _ => v (Nat.mod_lt _ (by simp))
  --> x✝² : ¬runP.V ta ob (hdr pr 1 - 1) = 0;  x✝ : abandon (md / 4398046511104) feat = 0
  --> ⊢ Valid (Jof (wd d fl c)) (cert 0)
  have C : (TP (runP.V ta ob) (runP.g ta ob rb P) ta).OK pr n (Jof (wd d fl c)) :=
    ⟨constP .., s, s2, rfl, tiles_exact F (wd_high d fl c) (.mk (runP.fa.eq_def _ _)) s s2, opsP k.1, fun k => by
      --> k : ℕ
      --> ⊢ (TP (runP.V ta ob) (runP.g ta ob rb P) ta).g k = gainN (TP (runP.V ta ob) (runP.g ta ob rb P) ta).mag (TP (runP.V ta ob) (runP.g ta ob rb P) ta).pv (TP (runP.V ta ob) (runP.g ta ob rb P) ta).g (TP (runP.V ta ob) (runP.g ta ob rb P) ta).γ (hdr pr 0) (hdr pr 9) (hdr pr 2) k
      refine (runP.g.eq_def ..).trans ?_; clear * -; extract_lets -merge -underBinder; unhide
      --> a m : ℕ;  chunk : ℕ → ℕ → ℕ;  s p : ℕ
      --> ⊢ (if p = 0 then 16777216 else min (2 * s / p + 1) 16777216) = …
      refine gain_eq (c := chunk) (fun b j i => Z% pmag (Z% half (runP.V ta ob (b - j)) i)) (fun b e => ?_) (fun b j i _ _ => ?_) ?_ ?_
      rotate_left 2; /-> ⊢ p = if k < 2 * hdr pr 2 then … (rpiv (hdr pr 9 + k)) else 2147483648 -/ iterate 2 clear_value chunk; simp +zetaDelta only [zero_ne_one, false_and, if_false, TP, TW]
      --> b e : ℕ  ⊢ (long)
      · unfold chunk; extract_lets -merge -underBinder; iterate 16 refine .succ2 ?_
        exact .zero
      --> b j i : ℕ;  x✝¹ : j ≤ b;  x✝ : i < 2
      --> ⊢ pmag Z Z Z Z Z Z Z Z Z Z Z Z Z Z Z Z Z Z Z Z Z Z Z Z Z Z Z Z Z Z Z (half Z Z Z Z Z Z Z Z Z Z Z Z Z Z Z Z Z Z Z Z Z Z Z Z Z Z Z Z Z Z (runP.V ta ob (b - j)) i) = … (b - j) i
      · rfl, k.2.1⟩
  unfold cert; rw [ltop_eq]; extract_lets -merge -underBinder; unhide
  --> un140 un141 un142 un143 un144 un145 un146 un147 : ℕ;  code outs wt : ℕ → ℕ;  Sg bal : ℕ
  --> dg Y R : ℕ → ℕ;  G M : ℕ → ℕ → ℕ;  again : ℕ
  --> ⊢ Valid (Jof (wd d fl c)) (if runP.L ta ob n mb dg Y R (lt (n + 6) + 1 - 1) = 0 then again % 4294967296 else if 549755813888 < 16 * Sg ∨ ∑ k ∈ range (n - 1), mono (wt k) (wt (k + 1)) ≠ 0 then 0 else tail (md / 2 % 2199023255552) (M 1 0) (M 2 0) (M 2 1) (G 0 0) (G 1 0) (G 1 1) (G 2 0) (G 2 1) (G 2 2) (G 3 0) (G 3 1) (G 3 2) (G 3 3) (G 4 0) (G 4 1) (G 4 2) (G 4 3) (G 4 4) (G 5 0) (G 5 1) (G 5 2) (G 5 3) (G 5 4) (G 5 5))
  refine .ite (fun _ => valid_lt F _ (Nat.mod_lt _ (by simp))) fun hN => .ite (fun _ => valid0 F _) fun hw => tail_spec F fun Ω hΩ => ?_
  --> hN : ¬runP.L ta ob n mb dg Y R (lt (n + 6) + 1 - 1) = 0
  --> hw : ¬(549755813888 < 16 * Sg ∨ ∑ k ∈ range (n - 1), mono (wt k) (wt (k + 1)) ≠ 0);  Ω : Finset ℕ → ℝ
  --> hΩ : Outside Ω
  --> ⊢ Conf (mvec Ω (Jof (wd d fl c))) (vec (rv (M 1 0)) (rv (M 2 0)) (rv (M 2 1))) fun k l => rv (G k l)
  have e : Sg = (TP (runP.V ta ob) (runP.g ta ob rb P) ta).Sg pr n wt := by
    simp only [Sg, wt_3, g_3, zero_ne_one, false_and, if_false, Trace.Sg, sumsq, TP, P]
  clear_value Sg; subst e
  --> hw : ¬(549755813888 < 16 * (TP (runP.V ta ob) (runP.g ta ob rb P) ta).Sg pr n wt ∨ …)
  have H : IsR (YP (runP.V ta ob) wt n mb) R h := fun k => by unfold R; extract_lets -merge; refine ⟨_, rfl, ?_⟩; /-> k : ℕ  ⊢ IsSum (fun j => wino Z Z Z Z Z Z Z Z Z Z Z Z Z Z Z Z Z Z Z Z Z Z Z Z Z Z Z Z Z Z Z Z (YP (runP.V ta ob) wt n mb (26 + h + k * h - j) + 4611686019501129728)) h 27 s✝ -/ chain 27
  have n1 : n % 2 = 1 := (ite01.1 s2).1.1
  have := C.conf (e := 1073741824) (by norm_num) rfl hw (fun i hi j hj => (if_pos hj).mp (scaledP k.2.2 ta ob mb wt i hi j (.inl hj)).2)
    (fun _ a _ b => cholP H n1 k.2.2 hN a b (C.row a b)) (Jof_sub _) hΩ
  --> this : Conf (mvec Ω (Jof (wd d fl c))) (vec (Mof (TP (runP.V ta ob) (runP.g ta ob rb P) ta).x (hdr pr 9 + 2 * hdr pr 2) (n + 1) n) (Mof (TP (runP.V ta ob) (runP.g ta ob rb P) ta).x (hdr pr 9 + 2 * hdr pr 2) (n + 2) n) (Mof (TP (runP.V ta ob) (runP.g ta ob rb P) ta).x (hdr pr 9 + 2 * hdr pr 2) (n + 2) (n + 1))) fun k l => Row (xP (runP.L ta ob n mb dg (YP (runP.V ta ob) wt n mb) R)) lt (n + k) (n + l)
  simp only [M, G, rv_wide, Row, Mof, TP, xP, hf, add_zero] at this ⊢; exact this

lemma runW_spec (F : Facts) {pr} (s : static pr = 0) (s2 : static2 pr = 0) (d fl c md) : Valid (Jof (wd d fl c)) (runW pr d fl c md) := by
  delta runW Numerics.sq; extract_lets -merge -underBinder; unhide
  --> un117 un118 un119 un120 un121 un122 un123 un124 : ℕ;  word : ℕ → ℕ;  fb : ℕ;  ta : ℕ → ℕ
  --> un116 ob rb P n mb h Sb Sc rc0 rc1 rc2 cm0 cm1 cm2 ch0 ch1 ch2 ch3 cg pl0 pl2 : ℕ;  uv : ℕ → ℕ
  --> moment : ℕ → ℕ → ℕ;  nu nc iu iv : ℕ;  zt : ℕ → ℕ;  area room lean feat : ℕ;  cert report : ℕ → ℕ
  --> rest : ℕ  ⊢ Valid (Jof (wd d fl c)) (if runW.V ta ob (2 * hdr pr 1 - 1) = 0 then 1 else rest)
  have v {x} (h : x < 4294967296 := by simp) := @valid_lt F (Jof (wd d fl c)) x h
  --> v : ∀ {x : ℕ}, autoParam (x < 4294967296) runW_spec._auto_1_1 → Valid (Jof (wd d fl c)) x
  refine .ite (fun _ => v) fun _ => .ite (fun _ => .ite (fun k => .ite (fun _ => ?_) fun _ => v) fun _ => v) fun _ => v (Nat.mod_lt _ (by simp))
  --> x✝² : ¬runW.V ta ob (2 * hdr pr 1 - 1) = 0;  x✝ : abandon (md / 4398046511104) feat = 0
  --> ⊢ Valid (Jof (wd d fl c)) (cert 0)
  have C : (TW (runW.V ta ob) (runW.g ta ob rb P) ta).OK pr n (Jof (wd d fl c)) :=
    ⟨constW .., s, s2, rfl, tiles_exact F (wd_high d fl c) (.mk (runW.fa.eq_def _ _)) s s2, opsW k.1, fun k => by
      --> k : ℕ
      --> ⊢ (TW (runW.V ta ob) (runW.g ta ob rb P) ta).g k = gainN (TW (runW.V ta ob) (runW.g ta ob rb P) ta).mag (TW (runW.V ta ob) (runW.g ta ob rb P) ta).pv (TW (runW.V ta ob) (runW.g ta ob rb P) ta).g (TW (runW.V ta ob) (runW.g ta ob rb P) ta).γ (hdr pr 0) (hdr pr 9) (hdr pr 2) k
      refine (runW.g.eq_def ..).trans ?_; clear * -; extract_lets -merge -underBinder; unhide
      --> a m : ℕ;  chunk : ℕ → ℕ → ℕ;  s p : ℕ
      --> ⊢ (if p = 0 then 16777216 else min (2 * s / p + 1) 16777216) = …
      refine gain_eq (c := chunk) (fun b j i => max (runW.V ta ob (2 * b + 1 - (2 * j + 1 - i))) (1152921504606846976 - runW.V ta ob (2 * b + 1 - (2 * j + 1 - i))) / 134217728 - 4294967295) (fun b e => ?_) (fun b j i _ _ => ?_) ?_ ?_
      rotate_left 2; iterate 2 clear_value chunk; simp +zetaDelta only [zero_ne_one, false_and, if_false, TP, TW]
      --> b e : ℕ  ⊢ (long)
      · unfold chunk; extract_lets -merge -underBinder; iterate 16 refine .succ2 ?_
        exact .zero
      --> b j i : ℕ;  x✝¹ : j ≤ b;  x✝ : i < 2
      --> ⊢ max (runW.V ta ob (2 * b + 1 - (2 * j + 1 - i))) (1152921504606846976 - runW.V ta ob (2 * b + 1 - (2 * j + 1 - i))) / 134217728 - 4294967295 = … (b - j) i
      · rw [show 2 * b + 1 - (2 * j + 1 - i) = 2 * (b - j) + i by omega]; rfl, k.2.1⟩
  unfold cert; rw [ltop_eq]; extract_lets -merge -underBinder; unhide
  --> un96 un97 un98 un99 un100 un101 un102 un103 : ℕ;  code outs wt : ℕ → ℕ;  Sg bal : ℕ;  dg Y : ℕ → ℕ
  --> G M : ℕ → ℕ → ℕ;  again : ℕ  ⊢ (long)
  refine .ite (fun _ => valid_lt F _ (Nat.mod_lt _ (by simp))) fun hN => .ite (fun _ => valid0 F _) fun hw => tail_spec F fun Ω hΩ => ?_
  --> hN : ¬runW.L ta ob n mb h dg Y (2 * (lt (n + 6) + 1) - 1) = 0
  --> hw : ¬(281474976710656 < 16 * Sg ∨ ∑ k ∈ range (n - 1), mono (wt k) (wt (k + 1)) ≠ 0)
  --> Ω : Finset ℕ → ℝ;  hΩ : Outside Ω
  --> ⊢ Conf (mvec Ω (Jof (wd d fl c))) (vec (rv (M 1 0)) (rv (M 2 0)) (rv (M 2 1))) fun k l => rv (G k l)
  have e : Sg = (TW (runW.V ta ob) (runW.g ta ob rb P) ta).Sg pr n wt := by
    simp only [Sg, wt_3, g_3, zero_ne_one, false_and, if_false, Trace.Sg, sumsq, TW, P]
  clear_value Sg; subst e
  --> hw : ¬(281474976710656 < 16 * (TW (runW.V ta ob) (runW.g ta ob rb P) ta).Sg pr n wt ∨ …)
  have y := scaledW (V := runW.V ta ob) (n := n) (mb := mb) (fun _ a l b => by
    --> a : x✝ < n + 3;  l : ℕ;  b : l < x✝  ⊢ Sm (runW.V ta ob (2 * (mrow (mb + x✝) + l / 2) + l % 2))
    have := C.mrow_lt a b
    --> this : mrow (hdr pr 9 + 2 * hdr pr 2 + x✝) + l / 2 < hdr pr 1 ∧ opa (hdr pr 0 + (mrow (hdr pr 9 + 2 * hdr pr 2 + x✝) + l / 2)) / 1024 % 4 = 0
    exact (smV k.1 _ (by unfold mb rb P; clear * - this; omega)).2 (by rw [Nat.mul_add_div two_pos, Nat.mod_div_self]; exact this.2)) wt
  --> y : ∀ k < n + 3, ∀ j < n, Sm (YW (runW.V ta ob) wt n mb (2 * (26 + k * (n / 2 + 1)) + 2 + j)) ∧ |Row (xW (YW (runW.V ta ob) wt n mb)) (fun x => 26 + x * (n / 2 + 1)) k j - if j = k then wσ (wt j) else wρ (wt j) * anti (Mof (xW (runW.V ta ob)) mb) j k| ≤ 800 / 2 ^ 57
  have := C.conf (e := 8192) (by norm_num) rfl hw (fun _ a _ b => (y _ a _ b).2.trans (by norm_num [TW]))
    (fun _ a _ b => cholW k.2.2 hN (fun _ a _ b => (y _ a _ b).1) a b (C.row a b)) (Jof_sub _) hΩ
  --> this : Conf (mvec Ω (Jof (wd d fl c))) (vec (Mof (TW (runW.V ta ob) (runW.g ta ob rb P) ta).x (hdr pr 9 + 2 * hdr pr 2) (n + 1) n) (Mof (TW (runW.V ta ob) (runW.g ta ob rb P) ta).x (hdr pr 9 + 2 * hdr pr 2) (n + 2) n) (Mof (TW (runW.V ta ob) (runW.g ta ob rb P) ta).x (hdr pr 9 + 2 * hdr pr 2) (n + 2) (n + 1))) fun k l => Row (xW (runW.L ta ob n mb (n / 2 + 1) dg Y)) lt (n + k) (n + l)
  simpa only [M, G, Row, Mof, TW, xW, add_zero] using this

theorem run_spec (F : Facts) {pr} (h : NT ≤ pr ∧ pr < NP) (d fl c md) : Valid (Jof (wd d fl c)) (run pr d fl c md) := by
  obtain ⟨s, s'⟩ := (F.2.2.2.1 pr h.2).resolve_left h.1.not_gt
  --> s : static pr = 0;  s' : static2 pr = 0
  exact .ite (fun _ => runP_spec F s s' _ _ _ _) fun _ => runW_spec F s s' _ _ _ _

lemma run_congr {d fl c d' fl' c'} (h : wd d fl c = wd d' fl' c') (pr md) : run pr d fl c md = run pr d' fl' c' md := by
  delta run runP runW; rw [h]

lemma audit_spec (F : Facts) {n d c θ s} (h : audit n d c θ s = 1) : Valid (Jof (wd d 16384 c)) θ := by
  induction n using Nat.strong_induction_on generalizing s with | _ n ih
  --> ih : ∀ m < n, ∀ {s : ℕ}, audit m d c θ s = 1 → Valid (Jof (wd d 16384 c)) θ
  rw [audit.eq_def] at h; extract_lets a pr r at h
  --> a pr r : ℕ
  --> h : (if θ ≤ r then 1 else if n = 0 ∨ pr = 0 then 0 else audit (n - 1) d c θ (retry s θ r)) = 1
  have : Valid (Jof (wd d 16384 c)) r := by simp only [r]; split_ifs with k; /-> k : NT ≤ pr ∧ pr < NP  ⊢ Valid (Jof (wd d 16384 c)) (run pr d 16384 c (a / 4096)) -/ exacts [run_spec F k _ _ _ _, valid0 F _]
  split_ifs at h with k l
  --> k : θ ≤ r;  h : 1 = 1
  · exact fun Ω h => (Nat.cast_le.2 k).trans (this Ω h)
  --> k : ¬θ ≤ r;  l : ¬(n = 0 ∨ pr = 0);  h : audit (n - 1) d c θ (retry s θ r) = 1
  · exact ih _ (Nat.sub_one_lt (not_or.1 l).1) h

end
end EA

end

section -- EA.Draw


/-! Upper bounds on means over a draw, and the betting inequality. -/
open Finset MeasureTheory ProbabilityTheory Chance
open scoped ENNReal
namespace EA
noncomputable section

def Mean (f : Draw → ℝ) (μ : ℝ) : Prop :=
  0 ≤ μ ∧ ∃ g : Draw → ℝ≥0∞, Measurable g ∧ (∀ d, .ofReal (f d) ≤ g d) ∧ ∫⁻ d, g d ∂law ≤ .ofReal μ

lemma Mean.mono {f f' μ μ'} (h : Mean f μ) (a : ∀ d, f' d ≤ f d) (b : μ ≤ μ') : Mean f' μ' := by
  obtain ⟨h0, g, h1, h2, h3⟩ := h
  exact ⟨h0.trans b, g, h1, fun d => by grw [a, h2], by grw [h3, b]⟩

lemma Mean.cover {ι : Type} {s : Finset ι} {f} {F : ι → Draw → ℝ} {μ : ι → ℝ} (h : ∀ i ∈ s, Mean (F i) (μ i))
    (k : ∀ d, f d ≤ 0 ∨ ∃ i ∈ s, f d ≤ F i d) : Mean f (∑ i ∈ s, μ i) := by
  choose! h0 g h1 h2 h3 using h
  --> h0 : ∀ i ∈ s, 0 ≤ μ i;  g : ι → Draw → ℝ≥0∞;  h1 : ∀ i ∈ s, Measurable (g i)
  --> h2 : ∀ i ∈ s, ∀ (d : Draw), ENNReal.ofReal (F i d) ≤ g i d
  --> h3 : ∀ i ∈ s, ∫⁻ (d : Draw), g i d ∂law ≤ ENNReal.ofReal (μ i)
  refine ⟨sum_nonneg h0, fun d => ∑ i ∈ s, g i d, s.measurable_fun_sum h1, fun d => ?_, ?_⟩
  --> d : Draw  ⊢ ENNReal.ofReal (f d) ≤ (fun d => ∑ i ∈ s, g i d) d
  · obtain e | ⟨i, hi, e⟩ := k d
    --> e : f d ≤ 0
    · simp [ENNReal.ofReal_of_nonpos e]
    --> i : ι;  hi : i ∈ s;  e : f d ≤ F i d
    · grw [e, h2 i hi]; /-> ⊢ g i d ≤ (fun d => ∑ i ∈ s, g i d) d -/ exact single_le_sum (f := (g · d)) (by simp) hi
  --> ⊢ ∫⁻ (d : Draw), (fun d => ∑ i ∈ s, g i d) d ∂law ≤ ENNReal.ofReal (∑ i ∈ s, μ i)
  · rw [lintegral_finset_sum _ h1, ENNReal.ofReal_sum_of_nonneg h0]; /-> ⊢ ∑ b ∈ s, ∫⁻ (a : Draw), g b a ∂law ≤ ∑ i ∈ s, ENNReal.ofReal (μ i) -/ exact sum_le_sum h3

open Classical in
lemma Mean.atom {n} {M a : ℕ → ℕ} (h : ∀ k < n, a k < M k) {y : ℝ} (y0 : 0 ≤ y) :
    Mean (fun d => if ∀ k < n, randint d k (M k) = a k then y else 0) (y / ∏ k ∈ range n, (M k : ℝ)) := by
  have m : MeasurableSet (⋂ k ∈ range n, {d | randint d k (M k) = a k}) :=
    Finset.measurableSet_biInter _ fun k _ => measurable_randint k _ (measurableSet_singleton _)
  refine ⟨by positivity, _, (measurable_const (a := ENNReal.ofReal y)).indicator m, fun d => ?_, ?_⟩
  --> d : Draw
  --> ⊢ ENNReal.ofReal (… d) ≤ (⋂ k ∈ range n, {d | randint d k (M k) = a k}).indicator (fun x => ENNReal.ofReal y) d
  · simp only [Set.indicator, Set.mem_iInter, mem_range, Set.mem_setOf]; /-> ⊢ ENNReal.ofReal (if ∀ k < n, randint d k (M k) = a k then y else 0) ≤ if ∀ k < n, randint d k (M k) = a k then ENNReal.ofReal y else 0 -/ split_ifs <;> simp
  --> ⊢ ∫⁻ (d : Draw), (⋂ k ∈ range n, {d | randint d k (M k) = a k}).indicator (fun x => ENNReal.ofReal y) d ∂law ≤ ENNReal.ofReal (y / ∏ k ∈ range n, ↑(M k))
  rw [lintegral_indicator_const m, indep_uniform.meas_biInter (s := fun k => {d | randint d k (M k) = a k}) fun k _ => ⟨{u : ℝ | ⌊M k * u⌋₊ % M k = a k},
    (measurable_from_nat (f := … (left out)
    div_eq_mul_inv, ENNReal.ofReal_mul y0, ← prod_inv_distrib, ENNReal.ofReal_prod_of_nonneg (by simp)]
  --> ⊢ ENNReal.ofReal y * ∏ i ∈ range n, law {d | randint d i (M i) = a i} ≤ ENNReal.ofReal y * ∏ i ∈ range n, ENNReal.ofReal (↑(M i))⁻¹
  gcongr with k hk
  --> k : ℕ;  hk : k ∈ range n  ⊢ law {d | randint d k (M k) = a k} ≤ ENNReal.ofReal (↑(M k))⁻¹
  rw [← one_div, ← law_randint k (h k (mem_range.1 hk)), ofReal_measureReal]

lemma Mean.prod (N) {f : ℕ → Draw → ℝ} {μ : ℕ → ℝ} (f0 : ∀ i d, 0 ≤ f i d) (h : ∀ i, Mean (f i) (1 + μ i)) (c : ℝ) :
    Mean (fun d => (∏ i ∈ range N, f i (part d i)) * Real.exp c) (Real.exp (∑ i ∈ range N, μ i + c)) := by
  choose h0 g h1 h2 h3 using h
  --> h0 : ∀ (i : ℕ), 0 ≤ 1 + μ i;  g : ℕ → Draw → ℝ≥0∞;  h1 : ∀ (i : ℕ), Measurable (g i)
  --> h2 : ∀ (i : ℕ) (d : Draw), ENNReal.ofReal (f i d) ≤ g i d
  --> h3 : ∀ (i : ℕ), ∫⁻ (d : Draw), g i d ∂law ≤ ENNReal.ofReal (1 + μ i)
  have m (i) := (h1 i).comp (measurable_part i)
  --> m : ∀ (i : ℕ), Measurable (g i ∘ fun x => part x i)
  have m' := (range N).measurable_fun_prod fun i _ => m i
  --> m' : Measurable fun a => ∏ i ∈ range N, (g i ∘ fun x => part x i) a
  refine ⟨by positivity, _, m'.mul_const (.ofReal (Real.exp c)), fun d => ?_, ?_⟩
  --> d : Draw
  --> ⊢ ENNReal.ofReal (… d) ≤ (∏ i ∈ range N, (g i ∘ fun x => part x i) d) * ENNReal.ofReal (Real.exp c)
  · rw [ENNReal.ofReal_mul' (by positivity), ENNReal.ofReal_prod_of_nonneg fun _ _ => f0 ..]
    --> ⊢ (∏ i ∈ range N, ENNReal.ofReal (f i (part d i))) * ENNReal.ofReal (Real.exp c) ≤ …
    beta_reduce; gcongr; /-> i : ℕ;  a✝ : i ∈ range N  ⊢ ENNReal.ofReal (f i (part d i)) ≤ (g i ∘ fun x => part x i) d -/ apply h2
  --> ⊢ ∫⁻ (d : Draw), (∏ i ∈ range N, (g i ∘ fun x => part x i) d) * ENNReal.ofReal (Real.exp c) ∂law ≤ ENNReal.ofReal (Real.exp (∑ i ∈ range N, μ i + c))
  rw [lintegral_mul_const _ m', lintegral_prod_eq_prod_lintegral_of_indepFun _ _ (indep_part.comp g h1) m, Real.exp_add,
    ENNReal.ofReal_mul (by positivity), Real.exp_sum, ENNReal.ofReal_prod_of_nonneg fun _ _ => by positivity]
  --> ⊢ (∏ i ∈ range N, ∫⁻ (ω : Draw), (g i ∘ fun d => part d i) ω ∂law) * ENNReal.ofReal (Real.exp c) ≤ (∏ i ∈ range N, ENNReal.ofReal (Real.exp (μ i))) * ENNReal.ofReal (Real.exp c)
  gcongr with i
  --> i : ℕ;  a✝ : i ∈ range N
  --> ⊢ ∫⁻ (ω : Draw), (g i ∘ fun d => part d i) ω ∂law ≤ ENNReal.ofReal (Real.exp (μ i))
  refine ((law_part i).lintegral_comp (h1 i)).trans_le ?_
  --> ⊢ ∫⁻ (b : Draw), g i b ∂law ≤ ENNReal.ofReal (Real.exp (μ i))
  grw [h3, add_comm, Real.add_one_le_exp]

/-- Ville's inequality: the running product of fair bets reaches `T` with probability at most `1 / T`. -/
theorem Mean.ville {f : Draw → ℝ} (h : Mean f 1) (f0 : ∀ d, 0 ≤ f d) {T : ℝ} (T0 : 0 ≤ T) {S : Set Draw}
    (hS : ∀ d ∈ S, ∃ r, T ≤ ∏ i ∈ range r, f (part d i)) : T * law.real S ≤ 1 := by
  obtain ⟨-, g, h1, h2, h3⟩ := h
  --> g : Draw → ℝ≥0∞;  h1 : Measurable g;  h2 : ∀ (d : Draw), ENNReal.ofReal (f d) ≤ g d
  --> h3 : ∫⁻ (d : Draw), g d ∂law ≤ ENNReal.ofReal 1
  let t := ENNReal.ofReal T
  let cut (u : ℝ≥0∞) := if t ≤ u then 0 else u
  have mc : Measurable cut := .ite measurableSet_Ici measurable_const measurable_id
  obtain ⟨U, U0, U1⟩ : ∃ U : ℕ → Draw → ℝ≥0∞, U 0 = 1 ∧ ∀ r, U (r + 1) = cut ∘ U r * g ∘ (part · r) :=
    ⟨Nat.rec 1 fun r u => cut ∘ u * g ∘ (part · r), rfl, fun _ => rfl⟩
  have m (n r) (h : r ≤ n) : Measurable[⨆ i ∈ Set.Iio n, .comap (part · i) inferInstance] (U r) := by
    induction r with
    --> h : 0 ≤ n  ⊢ Measurable (U 0)
    | zero => rw [U0]; /-> ⊢ Measurable 1 -/ exact measurable_const
    --> ih : r ≤ n → Measurable (U r);  h : r + 1 ≤ n  ⊢ Measurable (U (r + 1))
    | succ r ih => rw [U1]; /-> ⊢ Measurable (cut ∘ U r * g ∘ fun x => part x r) -/ exact (mc.comp (ih (by omega))).mul (h1.comp (.of_comap_le (le_iSup₂_of_le r h le_rfl)))
  have mU (r) : Measurable (U r) := (m r r le_rfl).mono (iSup₂_le fun i _ => (measurable_part i).comap_le) le_rfl
  have a (n) : ∑ r ∈ range n, t * law {d | t ≤ U r d} + ∫⁻ d, U n d ∂law ≤ 1 := by
    induction n with
    --> ⊢ ∑ r ∈ range 0, t * law {d | t ≤ U r d} + ∫⁻ (d : Draw), U 0 d ∂law ≤ 1
    | zero => simp [U0]
    | succ n ih =>
      --> ih : ∑ r ∈ range n, t * law {d | t ≤ U r d} + ∫⁻ (d : Draw), U n d ∂law ≤ 1
      --> ⊢ ∑ r ∈ range (n + 1), t * law {d | t ≤ U r d} + ∫⁻ (d : Draw), U (n + 1) d ∂law ≤ 1
      have i := indep_iSup_of_disjoint (fun i => (measurable_part i).comap_le) indep_part.iIndep (S := Set.Iio n) (T := {n}) (by simp)
      --> i : Indep (⨆ i ∈ Set.Iio n, MeasurableSpace.comap (fun x => part x i) MeasurableSpace.pi) (⨆ i ∈ {n}, MeasurableSpace.comap (fun x => part x i) MeasurableSpace.pi) law
      replace i : IndepFun (U n) (part · n) law :=
        indep_of_indep_of_le_right (indep_of_indep_of_le_left i (m n n le_rfl).comap_le) (le_iSup₂_of_le n rfl le_rfl)
      have s : MeasurableSet {d | t ≤ U n d} := mU n measurableSet_Ici
      have e : ∫⁻ d, (g ∘ (part · n)) d ∂law ≤ 1 := ((law_part n).lintegral_comp h1).trans_le (by simpa using h3)
      rw [U1, lintegral_mul_eq_lintegral_mul_lintegral_of_indepFun (mc.comp (mU n)) (h1.comp (measurable_part n)) (i.comp mc h1)]
      --> ⊢ … + (∫⁻ (ω : Draw), (cut ∘ U n) ω ∂law) * ∫⁻ (ω : Draw), (g ∘ fun x => part x n) ω ∂law ≤ 1
      grw [e, mul_one, ← ih, sum_range_succ, add_assoc, ← lintegral_indicator_const s, ← lintegral_add_right _ (mc.comp (mU n))]
      --> ⊢ ∑ x ∈ range n, t * law {d | t ≤ U x d} + ∫⁻ (a : Draw), {d | t ≤ U n d}.indicator (fun x => t) a + (cut ∘ U n) a ∂law ≤ ∑ r ∈ range n, t * law {d | t ≤ U r d} + ∫⁻ (d : Draw), U n d ∂law
      gcongr with d; /-> d : Draw  ⊢ {d | t ≤ U n d}.indicator (fun x => t) d + (cut ∘ U n) d ≤ U n d -/ by_cases c : t ≤ U n d <;> simp [cut, c]
  rw [← ENNReal.ofReal_le_one, ENNReal.ofReal_mul T0, ofReal_measureReal]
  --> ⊢ ENNReal.ofReal T * law S ≤ 1
  grw [measure_mono (s := S) (t := ⋃ r, {d | t ≤ U r d}) fun d hd => ?_, measure_iUnion_le, ← ENNReal.tsum_mul_left]
  --> ⊢ ∑' (i : ℕ), ENNReal.ofReal T * law {d | t ≤ U i d} ≤ 1
  · exact ENNReal.tsum_le_of_sum_range_le fun n => le_self_add.trans (a n)
  --> d : Draw;  hd : d ∈ S  ⊢ d ∈ ⋃ r, {d | t ≤ U r d}
  by_contra k; simp only [Set.mem_iUnion, Set.mem_setOf, not_exists] at k
  --> k : ∀ (x : ℕ), ¬t ≤ U x d  ⊢ False
  obtain ⟨r, hr⟩ := hS d hd
  --> r : ℕ;  hr : T ≤ ∏ i ∈ range r, f (part d i)
  refine k r ((ENNReal.ofReal_le_ofReal hr).trans ?_); clear hr
  --> ⊢ ENNReal.ofReal (∏ i ∈ range r, f (part d i)) ≤ U r d
  induction r with
  --> ⊢ ENNReal.ofReal (∏ i ∈ range 0, f (part d i)) ≤ U 0 d
  | zero => simp [U0]
  --> ih : ENNReal.ofReal (∏ i ∈ range r, f (part d i)) ≤ U r d
  --> ⊢ ENNReal.ofReal (∏ i ∈ range (r + 1), f (part d i)) ≤ U (r + 1) d
  | succ r ih => grw [prod_range_succ, ENNReal.ofReal_mul' (f0 _), ih, h2, U1]; /-> ⊢ U r d * g (part d r) ≤ (cut ∘ U r * g ∘ fun x => part x r) d -/ simp [cut, k]

/-- The number whose bits are the positions `o … o+n-1` of `A`. -/
irreducible_def num (A : Finset ℕ) (o n : ℕ) : ℕ := Nat.ofBits fun b : Fin n => o + b ∈ A
lemma num_lt (A o n) : num A o n < 2 ^ n := by rw [num_def]; /-> ⊢ (Nat.ofBits fun b => decide (o + ↑b ∈ A)) < 2 ^ n -/ apply Nat.ofBits_lt_two_pow
lemma testBit_num (A o n b) : (num A o n).testBit b = decide (b < n ∧ o + b ∈ A) := by
  rw [num_def, Nat.testBit_ofBits]; /-> ⊢ (if h : b < n then decide (o + ↑⟨b, h⟩ ∈ A) else false) = decide (b < n ∧ o + b ∈ A) -/ split_ifs with h <;> simp [h]
lemma num_eq {A o n x} (hx : x < 2 ^ n) (h : ∀ b < n, o + b ∈ A ↔ x.testBit b) : num A o n = x := by
  rw [← Nat.mod_eq_of_lt hx]
  --> ⊢ num A o n = x % 2 ^ n
  refine Nat.eq_of_testBit_eq fun b => ?_
  --> b : ℕ  ⊢ (num A o n).testBit b = (x % 2 ^ n).testBit b
  by_cases c : b < n <;> simp [testBit_num, c, h]

lemma sum_num (n) (f : ℕ → ℝ) : ∑ c ∈ range (2 ^ n), f c = 2 ^ n * av (range n) fun A => f (num A 0 n) := by
  rw [av, card_range, mul_div_cancel₀ _ (by positivity)]
  --> ⊢ ∑ c ∈ range (2 ^ n), f c = ∑ A ∈ (range n).powerset, f (num A 0 n)
  refine (sum_nbij' (num · 0 n) (fun c => (range n).filter (c.testBit ·)) (by simp [num_lt]) (by simp)
    (fun A hA => ?_) (fun c hc => num_eq (mem_range.1 hc) (by simp +contextual)) (by simp)).symm
  --> A : Finset ℕ;  hA : A ∈ (range n).powerset  ⊢ {x ∈ range n | (num A 0 n).testBit x = true} = A
  ext b; have := @mem_powerset.1 hA b; simp [testBit_num] at this ⊢; /-> b : ℕ;  this : b ∈ A → b < n  ⊢ b ∈ A → b < n -/ exact this

irreducible_def Far : Finset ℕ := (range 255 ×ˢ range 60).image fun x => 64 * (x.1 + 1) + x.2
lemma mem_Far {p} : p ∈ Far ↔ 64 ≤ p ∧ p < 16384 ∧ p % 64 < 60 := by
  simp only [Far_def, mem_image, mem_product, mem_range, Prod.exists]
  --> ⊢ (∃ a b, (a < 255 ∧ b < 60) ∧ 64 * (a + 1) + b = p) ↔ 64 ≤ p ∧ p < 16384 ∧ p % 64 < 60
  exact ⟨fun ⟨a, b, h⟩ => by omega, fun h => ⟨p / 64 - 1, p % 64, by omega⟩⟩
lemma card_Far : Far.card = ∑ k ∈ range 255, 60 := by
  rw [Far_def, card_image_of_injOn fun a ha b => by simp only [mem_coe, mem_product, mem_range, Prod.ext_iff] at *; /-> a b : ℕ × ℕ;  ha : a.1 < 255 ∧ a.2 < 60  ⊢ b.1 < 255 ∧ b.2 < 60 → 64 * (a.1 + 1) + a.2 = 64 * (b.1 + 1) + b.2 → a.1 = b.1 ∧ a.2 = b.2 -/ omega]
  --> ⊢ #(range 255 ×ˢ range 60) = ∑ k ∈ range 255, 60
  simp

def Shows (d : Draw) (A : Finset ℕ) : Prop :=
  A ⊆ Far ∧ ∀ k, 0 < k → k < 256 → randint d k 1152921504606846976 = num A (64 * k) 60

set_option maxHeartbeats 200000 in
theorem Mean.draw {f : Draw → ℝ} {K} (K0 : 0 < K) {m : ℕ → Finset ℕ → ℕ} (m0 : ∀ r A, 0 < m r A)
    {G : ℕ → Finset ℕ → ℕ → ℝ} (G0 : ∀ r A V, 0 ≤ G r A V)
    (h : ∀ d A, Shows d A → f d ≤ G (randint d 0 K) A (randint d 256 (m (randint d 0 K) A))) :
    Mean f ((∑ r ∈ range K, av Far fun A => (∑ V ∈ range (m r A), G r A V) / m r A) / K) := by
  have a (r A V) (hr : r < K) (hV : V < m r A) :=
    Mean.atom (n := 257) (M := fun k => if k = 0 then K else if k = 256 then m r A else 1152921504606846976)
      (a := fun k => if k = 0 then r else if k = 256 then V else num A (64 * k) 60)
      (fun k _ => by have := num_lt A (64 * k) 60; split_ifs <;> omega) (G0 r A V)
  --> a : ∀ (r : ℕ) (A : Finset ℕ) (V : ℕ), r < K → V < m r A → Mean (fun d => if ∀ k < 257, randint d k (if k = 0 then K else if k = 256 then m r A else 1152921504606846976) = if k = 0 then r else if k = 256 then V else num A (64 * k) 60 then G r A V else 0) (G r A V / ∏ k ∈ range 257, ↑(if k = 0 then K else if k = 256 then m r A else 1152921504606846976))
  have e (m) : ∏ k ∈ range 257, ((if k = 0 then K else if k = 256 then m else 1152921504606846976 : ℕ) : ℝ) =
      m * 2 ^ Far.card * K := by
    rw [prod_range_succ, prod_range_succ', prod_congr rfl (g := fun _ => (2 : ℝ) ^ 60) fun k hk => by
      --> k : ℕ;  hk : k ∈ range 255
      --> ⊢ ↑(if k + 1 = 0 then K else if k + 1 = 256 then m else 1152921504606846976) = 2 ^ 60
      rw [mem_range] at hk; rw [if_neg (by omega), if_neg (by omega)]; norm_num, prod_pow_eq_pow_sum, ← card_Far]
    --> ⊢ 2 ^ #Far * ↑(if 0 = 0 then K else if 0 = 256 then m else 1152921504606846976) * ↑(if 256 = 0 then K else if 256 = 256 then m else 1152921504606846976) = ↑m * 2 ^ #Far * ↑K
    simp; /-> ⊢ 2 ^ #Far * ↑K * ↑m = ↑m * 2 ^ #Far * ↑K -/ ring
  simp only [e] at a
  --> a : ∀ (r : ℕ) (A : Finset ℕ) (V : ℕ), r < K → V < m r A → Mean … (G r A V / (↑(m r A) * 2 ^ #Far * ↑K))
  refine Mean.mono (Mean.cover (f := f) (s := (range K ×ˢ Far.powerset).sigma fun x => range (m x.1 x.2)) (fun x hx =>
    a x.1.1 x.1.2 x.2 (by simp at hx; exact hx.1.1) (by simp at hx; /-> x : (_ : ℕ × Finset ℕ) × ℕ;  hx : (x.fst.1 < K ∧ x.fst.2 ⊆ Far) ∧ x.snd < m x.fst.1 x.fst.2  ⊢ x.snd < m x.fst.1 x.fst.2 -/ exact hx.2))
    fun d => .inr ?_) (fun _ => le_rfl) (le_of_eq ?_)
  --> d : Draw
  --> ⊢ ∃ i ∈ (range K ×ˢ Far.powerset).sigma fun x => range (m x.1 x.2), f d ≤ if ∀ k < 257, randint d k (if k = 0 then K else if k = 256 then m i.fst.1 i.fst.2 else 1152921504606846976) = if k = 0 then i.fst.1 else if k = 256 then i.snd else num i.fst.2 (64 * k) 60 then G i.fst.1 i.fst.2 i.snd else 0
  · obtain ⟨A, hA⟩ : ∃ A, Shows d A := by
      refine ⟨Far.filter fun p => (randint d (p / 64) 1152921504606846976).testBit (p % 64), filter_subset _ _,
        fun k k0 k1 => (num_eq (n := 60) (randint_lt _ _ (by simp)) fun b hb => ?_).symm⟩
      --> k : ℕ;  k0 : 0 < k;  k1 : k < 256;  b : ℕ;  hb : b < 60
      --> ⊢ 64 * k + b ∈ {p ∈ Far | (randint d (p / 64) 1152921504606846976).testBit (p % 64) = true} ↔ (randint d k (2 ^ 60)).testBit b = true
      rw [mem_filter, mem_Far, show (64 * k + b) / 64 = k by omega, show (64 * k + b) % 64 = b by omega]
      --> ⊢ (64 ≤ 64 * k + b ∧ 64 * k + b < 16384 ∧ b < 60) ∧ (randint d k 1152921504606846976).testBit b = true ↔ …
      exact and_iff_right (by omega)
    refine ⟨⟨(randint d 0 K, A), randint d 256 (m (randint d 0 K) A)⟩, by simp [randint_lt, K0, m0, hA.1], ?_⟩
    rw [if_pos fun k hk => ?_]
    --> ⊢ f d ≤ G ⟨(randint d 0 K, A), randint d 256 (m (randint d 0 K) A)⟩.fst.1 ⟨(randint d 0 K, A), randint d 256 (m (randint d 0 K) A)⟩.fst.2 ⟨(randint d 0 K, A), randint d 256 (m (randint d 0 K) A)⟩.snd
    · exact h d A hA
    --> k : ℕ;  hk : k < 257  ⊢ (long)
    split_ifs with a b
    --> a : k = 0  ⊢ randint d k K = ⟨(randint d 0 K, A), randint d 256 (m (randint d 0 K) A)⟩.fst.1
    · rw [a]
    --> a : ¬k = 0;  b : k = 256
    --> ⊢ randint d k (m ⟨(randint d 0 K, A), randint d 256 (m (randint d 0 K) A)⟩.fst.1 ⟨(randint d 0 K, A), randint d 256 (m (randint d 0 K) A)⟩.fst.2) = ⟨(randint d 0 K, A), randint d 256 (m (randint d 0 K) A)⟩.snd
    · rw [b]
    --> a : ¬k = 0;  b : ¬k = 256
    --> ⊢ randint d k 1152921504606846976 = num ⟨(randint d 0 K, A), randint d 256 (m (randint d 0 K) A)⟩.fst.2 (64 * k) 60
    · exact hA.2 k (by omega) (by omega)
  --> ⊢ ∑ i ∈ (range K ×ˢ Far.powerset).sigma fun x => range (m x.1 x.2), G i.fst.1 i.fst.2 i.snd / (↑(m i.fst.1 i.fst.2) * 2 ^ #Far * ↑K) = … / ↑K
  · simp only [sum_sigma, sum_product, av, sum_div, div_div, mul_assoc]

end
end EA

end

section -- EA.Ledger


/-! The skeleton of `box`, with the black box abstracted, and the mean payout of one bet. -/
open Finset Numerics Chance
namespace EA
noncomputable section
seal Nat.sub Nat.mul
set_option maxHeartbeats 600000

def payN (q y : ℕ) : ℕ := muldiv 1099511627776 (min y (min q 8589934592 * 1024)) q

def skelMain (rand : ℕ → ℕ) (aud : ℕ → ℕ → ℕ) (md x n θ dt q bud tot sp : ℕ) (plus minus frm which extra hint : ℕ → ℕ) : ℕ :=
  let R := if sp ≤ bud then bud - sp else bud
  let ex := min R (extra R)
  let V := rand (tot + ex)
  let k := which V
  if md = 2 then (if sp ≤ bud then plus x else 0) else if tot ≤ V then payN q (R + tot)
  else if V < dt then payN q (R - ex + if aud (θ + V + 1) (hint V) = 1 then tot + ex else 0)
  else if n ≤ k ∨ V < frm k ∨ frm k + minus k ≤ V then payN q 0 else if md = 0 then 9223372036854775808 + k
  else payN q (R - ex + muldiv (tot + ex) (min x (8 * minus k)) (minus k))

def limN (cut : ℕ → ℕ → ℕ) (c i n : ℕ) : ℕ := quo (c * NJ + i) - ∑ y ∈ range (min i n), cut i y
def slackN (c i l b : ℕ) : ℕ := if i = NJ then 0 else if i = 0 then slack0 c else min l b

def skel (rand : ℕ → ℕ) (aud : ℕ → ℕ → ℕ) (md j c U x : ℕ) (dth braw late : ℕ → ℕ) (cut : ℕ → ℕ → ℕ) (tot sp : ℕ → ℕ → ℕ → ℕ)
    (plus minus frm which extra hint : ℕ → ℕ → ℕ → ℕ → ℕ) : ℕ :=
  let lim i := limN cut c i i
  let slack i := slackN c i (lim i) (braw i)
  let b := slack j
  let q := if j = 0 then quo (c * NJ) else max b (min (lim j) (late j))
  if md = 3 then limN cut c j x else
    if U < q then skelMain rand aud md x (ncv j) (theta0 c + ∑ i ∈ range j, dth i) (dth j) q (q + slack (j + 1) - b)
      (tot j b q) (sp j b q) (plus j b q) (minus j b q) (frm j b q) (which j b q) (extra j b q) (hint j b q)
    else if md = 2 then 0 else 1099511627776

structure Box where
  (dth braw late : ℕ → ℕ) (cut : ℕ → ℕ → ℕ) (tot sum : ℕ → ℕ → ℕ → ℕ) (plus minus frm which extra hint : ℕ → ℕ → ℕ → ℕ → ℕ)
  le : ∀ j b q, ∑ k ∈ range (ncv j), plus j b q k ≤ sum j b q

namespace Box
variable (B : Box) (c j : ℕ)
def lim := limN B.cut c j j
def b := slackN c j (B.lim c j) (B.braw j)
def q := if j = 0 then quo (c * NJ) else max (B.b c j) (min (B.lim c j) (B.late j))
def θ := theta0 c + ∑ i ∈ range j, B.dth i
def bud := B.q c j + B.b c (j + 1) - B.b c j
def on {α : Type} (f : Box → ℕ → ℕ → ℕ → α) := f B j (B.b c j) (B.q c j)
def sp := B.on c j Box.sum
def R := if B.sp c j ≤ B.bud c j then B.bud c j - B.sp c j else B.bud c j
def ex := min (B.R c j) (B.on c j extra (B.R c j))
def m := B.on c j tot + B.ex c j
def P (k : ℕ) := if B.sp c j ≤ B.bud c j then B.on c j plus k else 0
def inner (rand aud md x) := skelMain rand aud md x (ncv j) (B.θ c j) (B.dth j) (B.q c j) (B.bud c j) (B.on c j tot) (B.sp c j)
  (B.on c j plus) (B.on c j minus) (B.on c j frm) (B.on c j which) (B.on c j extra) (B.on c j hint)
def outer (rand aud md U x) := skel rand aud md j c U x B.dth B.braw B.late B.cut B.tot B.sum
  B.plus B.minus B.frm B.which B.extra B.hint

lemma b_le (h : j ≠ 0) : B.q c j ≤ B.lim c j := by
  simp only [q, b, slackN, h, if_false]; /-> ⊢ max (if j = NJ then 0 else min (B.lim c j) (B.braw j)) (min (B.lim c j) (B.late j)) ≤ B.lim c j -/ split_ifs <;> omega
lemma q_le : B.q c j ≤ quo (c * NJ + j) := by
  rcases eq_or_ne j 0 with rfl | h
  --> ⊢ B.q c 0 ≤ quo (c * NJ + 0)
  · simp [q]
  --> h : j ≠ 0
  · exact (B.b_le c j h).trans (Nat.sub_le ..)

lemma outer_eq (rand aud md U x) : B.outer c j rand aud md U x =
    if md = 3 then limN B.cut c j x else if U < B.q c j then B.inner c j rand aud md x else if md = 2 then 0 else 1099511627776 := rfl

lemma q_le_lim (x) : B.q c j ≤ limN B.cut c j x := by
  rcases eq_or_ne j 0 with rfl | h
  --> ⊢ B.q c 0 ≤ limN B.cut c 0 x
  · simp [q, limN]
  --> h : j ≠ 0
  · exact (B.b_le c j h).trans (Nat.sub_le_sub_left (sum_le_sum_of_subset (by simp)) _)

/-- `Φ` is the best valid threshold, and `P' k` is `P k` with the `k`-th variate's bit flipped. -/
def rho (Φ : ℕ) (P' : ℕ → ℕ) (V : ℕ) : ℝ := (if V ∈ Ico (B.on c j tot) (B.m c j) then 1 else 0) +
  (if V ∈ range (min (B.dth j) (Φ - B.θ c j)) then 1 else 0) + ∑ k ∈ range (ncv j),
    if V ∈ Ico (B.on c j frm k) (B.on c j frm k + B.on c j minus k) then (P' k / B.on c j minus k : ℝ) else 0
def G (Φ : ℕ) (P' : ℕ → ℕ) (U V : ℕ) : ℝ := if U < B.q c j then ((B.R c j - B.ex c j : ℕ) + B.m c j * B.rho c j Φ P' V) / B.q c j else 1
def X (Φ : ℕ) (P' : ℕ → ℕ) : ℝ := B.R c j + (min (B.dth j) (Φ - B.θ c j) : ℕ) + ∑ k ∈ range (ncv j), (P' k : ℝ) - B.q c j
def gain (Φ : ℕ) (P' : ℕ → ℕ) (U : ℕ) : ℝ := if U ∈ range (B.q c j) then B.X c j Φ P' / B.q c j else 0

lemma G_nonneg (Φ P' U V) : 0 ≤ B.G c j Φ P' U V := by unfold G rho; /-> ⊢ 0 ≤ if U < B.q c j then (↑(B.R c j - B.ex c j) + ↑(B.m c j) * (((if V ∈ Ico (B.on c j tot) (B.m c j) then 1 else 0) + if V ∈ range (min (B.dth j) (Φ - B.θ c j)) then 1 else 0) + ∑ k ∈ range (ncv j), if V ∈ Ico (B.on c j frm k) (B.on c j frm k + B.on c j minus k) then ↑(P' k) / ↑(B.on c j minus k) else 0)) / ↑(B.q c j) else 1 -/ positivity

lemma mean_G (Φ P' U) : (∑ V ∈ range (max (B.m c j) 1), B.G c j Φ P' U V) / (max (B.m c j) 1 : ℕ) ≤ 1 + B.gain c j Φ P' U := by
  have m1 := le_max_left (B.m c j) 1
  --> m1 : B.m c j ≤ max (B.m c j) 1
  have m0 : 0 < max (B.m c j) 1 := by simp
  generalize max (B.m c j) 1 = m at *
  --> m : ℕ;  m1 : B.m c j ≤ m;  m0 : 0 < m
  --> ⊢ (∑ V ∈ range m, B.G c j Φ P' U V) / ↑m ≤ 1 + B.gain c j Φ P' U
  rw [div_le_iff₀ (by positivity)]
  --> ⊢ ∑ V ∈ range m, B.G c j Φ P' U V ≤ (1 + B.gain c j Φ P' U) * ↑m
  simp only [G, gain, mem_range]; split_ifs with h
  swap; /-> h : ¬U < B.q c j  ⊢ ∑ x ∈ range m, 1 ≤ (1 + 0) * ↑m -/ simp
  --> h : U < B.q c j
  --> ⊢ ∑ x ∈ range m, (↑(B.R c j - B.ex c j) + ↑(B.m c j) * B.rho c j Φ P' x) / ↑(B.q c j) ≤ (1 + B.X c j Φ P' / ↑(B.q c j)) * ↑m
  have q0 := U.zero_le.trans_lt h
  --> q0 : 0 < B.q c j
  have k (s : Finset ℕ) {y : ℝ} (h : 0 ≤ y) : ∑ V ∈ range m, (if V ∈ s then y else 0) ≤ s.card * y := by
    grw [sum_ite_mem, sum_const, nsmul_eq_mul, inter_subset_right]
  have r0 : 0 ≤ ∑ V ∈ range m, B.rho c j Φ P' V := by unfold rho; /-> ⊢ 0 ≤ ∑ V ∈ range m, (((if V ∈ Ico (B.on c j tot) (B.m c j) then 1 else 0) + if V ∈ range (min (B.dth j) (Φ - B.θ c j)) then 1 else 0) + ∑ k ∈ range (ncv j), if V ∈ Ico (B.on c j frm k) (B.on c j frm k + B.on c j minus k) then ↑(P' k) / ↑(B.on c j minus k) else 0) -/ positivity
  grw [← sum_div, sum_add_distrib, ← mul_sum, m1]
  --> ⊢ (∑ x ∈ range m, ↑(B.R c j - B.ex c j) + ↑m * ∑ i ∈ range m, B.rho c j Φ P' i) / ↑(B.q c j) ≤ …
  simp only [rho, sum_add_distrib]
  --> ⊢ (… + ↑m * (((∑ x ∈ range m, if x ∈ Ico (B.on c j tot) (B.m c j) then 1 else 0) + ∑ x ∈ range m, if x ∈ range (min (B.dth j) (Φ - B.θ c j)) then 1 else 0) + ∑ x ∈ range m, ∑ k ∈ range (ncv j), if x ∈ Ico (B.on c j frm k) (B.on c j frm k + B.on c j minus k) then ↑(P' k) / ↑(B.on c j minus k) else 0)) / ↑(B.q c j) ≤ …
  grw [k _ zero_le_one, k _ zero_le_one, sum_comm, sum_le (n := ncv j) (g := fun k => P' k) fun i _ => (k _ (by positivity)).trans ?_]
  --> ⊢ (… + ↑m * (↑(#(Ico (B.on c j tot) (B.m c j))) * 1 + ↑(#(range (min (B.dth j) (Φ - B.θ c j)))) * 1 + ∑ i ∈ range (ncv j), ↑(P' i))) / ↑(B.q c j) ≤ …
  · rw [Nat.card_Ico, Box.m, Nat.add_sub_cancel_left, card_range, sum_const, card_range, nsmul_eq_mul, X,
      Nat.cast_sub (show B.ex c j ≤ _ from min_le_left ..)]
    --> ⊢ (↑m * (↑(B.R c j) - ↑(B.ex c j)) + ↑m * (↑(B.ex c j) * 1 + ↑(min (B.dth j) (Φ - B.θ c j)) * 1 + ∑ i ∈ range (ncv j), ↑(P' i))) / ↑(B.q c j) ≤ (1 + (↑(B.R c j) + ↑(min (B.dth j) (Φ - B.θ c j)) + ∑ k ∈ range (ncv j), ↑(P' k) - ↑(B.q c j)) / ↑(B.q c j)) * ↑m
    exact le_of_eq (by field)
  --> i : ℕ;  x✝ : i < ncv j
  --> ⊢ ↑(#(Ico (B.on c j frm i) (B.on c j frm i + B.on c j minus i))) * (↑(P' i) / ↑(B.on c j minus i)) ≤ ↑(P' i)
  · grw [Nat.card_Ico, Nat.add_sub_cancel_left, mul_div_left_comm, div_self_le_one, mul_one]

lemma sum_gain (Φ P') : ∑ U ∈ range (quo (c * NJ + j)), B.gain c j Φ P' U ≤
    ((min (B.θ c (j + 1)) Φ + B.b c (j + 1) : ℕ) - (min (B.θ c j) Φ + B.b c j : ℕ) : ℝ) +
      ∑ k ∈ range (ncv j), (P' k - B.P c j k : ℝ) := by
  trans B.X c j Φ P'
  --> ⊢ ∑ U ∈ range (quo (c * NJ + j)), B.gain c j Φ P' U ≤ B.X c j Φ P'
  · simp only [gain]
    --> ⊢ (∑ U ∈ range (quo (c * NJ + j)), if U ∈ range (B.q c j) then B.X c j Φ P' / ↑(B.q c j) else 0) ≤ B.X c j Φ P'
    rw [sum_ite_mem, inter_eq_right.2 (range_subset_range.2 (B.q_le c j)), sum_const, card_range, nsmul_eq_mul]
    --> ⊢ ↑(B.q c j) * (B.X c j Φ P' / ↑(B.q c j)) ≤ B.X c j Φ P'
    by_cases h : B.q c j = 0
    --> h : B.q c j = 0
    · simp only [X, h, Nat.cast_zero, zero_mul, sub_zero]; /-> ⊢ 0 ≤ ↑(B.R c j) + ↑(min (B.dth j) (Φ - B.θ c j)) + ∑ k ∈ range (ncv j), ↑(P' k) -/ positivity
    --> h : ¬B.q c j = 0
    · exact le_of_eq (by field)
  --> ⊢ B.X c j Φ P' ≤ …
  have a : ∑ k ∈ range (ncv j), B.P c j k + B.R c j ≤ B.bud c j := by
    unfold P R; split_ifs
    --> h✝ : B.sp c j ≤ B.bud c j
    --> ⊢ ∑ x ∈ range (ncv j), B.on c j plus x + (B.bud c j - B.sp c j) ≤ B.bud c j
    · have : ∑ k ∈ _, B.on c j plus k ≤ B.sp c j := B.le ..
      --> this : ∑ k ∈ range (ncv j), B.on c j plus k ≤ B.sp c j
      omega
    --> h✝ : ¬B.sp c j ≤ B.bud c j  ⊢ ∑ x ∈ range (ncv j), 0 + B.bud c j ≤ B.bud c j
    · simp
  have : B.b c j ≤ B.q c j := by unfold q b slackN slack0; /-> ⊢ (if j = NJ then 0 else if j = 0 then min (quo (c * NJ)) (braw0 c) else min (B.lim c j) (B.braw j)) ≤ if j = 0 then quo (c * NJ) else max (if j = NJ then 0 else if j = 0 then min (quo (c * NJ)) (braw0 c) else min (B.lim c j) (B.braw j)) (min (B.lim c j) (B.late j)) -/ split_ifs <;> simp
  have b : B.bud c j + min (B.dth j) (Φ - B.θ c j) + min (B.θ c j) Φ + B.b c j ≤ B.q c j + min (B.θ c (j + 1)) Φ + B.b c (j + 1) := by
    simp only [bud, θ, sum_range_succ]; /-> ⊢ B.q c j + B.b c (j + 1) - B.b c j + min (B.dth j) (Φ - (theta0 c + ∑ i ∈ range j, B.dth i)) + min (theta0 c + ∑ i ∈ range j, B.dth i) Φ + B.b c j ≤ B.q c j + min (theta0 c + (∑ i ∈ range j, B.dth i + B.dth j)) Φ + B.b c (j + 1) -/ omega
  rify at a b; rw [X, sum_sub_distrib]; push_cast; linarith

lemma muldiv_le (a b c : ℕ) : muldiv a b c ≤ a * b / c := by
  rcases c.eq_zero_or_pos with rfl | h
  --> ⊢ muldiv a b 0 ≤ a * b / 0
  · simp [muldiv]
  --> h : c > 0
  simp only [muldiv]; rw [← Nat.mul_add_div h]; gcongr ?_ / _
  --> ⊢ c * (a / 1048576 * b / c * 1048576) + (a / 1048576 * b % c * 1048576 + a % 1048576 * b) ≤ a * b
  linarith [Nat.div_add_mod (a / 1048576 * b) c, congrArg (· * b) (Nat.div_add_mod a 1048576)]

lemma payN_lt (q y) : payN q y < 9223372036854775808 :=
  ((muldiv_le ..).trans (Nat.div_le_of_le_mul (n := 2 ^ 50) (by omega))).trans_lt (by simp)

lemma bet_le {rand aud Φ P' U} {y : ℕ → ℕ} (hr : rand (B.m c j) < max (B.m c j) 1) (ha : ∀ θ s, aud θ s = 1 → θ ≤ Φ)
    (hy : ∀ k, y k ≤ P' k) : let r := B.outer c j rand aud 0 U 0
    ((if r < 9223372036854775808 then r else B.outer c j rand aud 1 U (y (r - 9223372036854775808)) : ℕ) : ℝ) / 2 ^ 40 ≤
      B.G c j Φ P' U (rand (B.m c j)) := by
  by_cases h : U < B.q c j <;> simp only [outer_eq, Nat.reduceEqDiff, G, h, if_true, if_false]
  swap; /-> h : ¬U < B.q c j  ⊢ ↑(if 1099511627776 < 9223372036854775808 then 1099511627776 else 1099511627776) / 2 ^ 40 ≤ 1 -/ norm_num
  --> h : U < B.q c j
  --> ⊢ ↑(if B.inner c j rand aud 0 0 < 9223372036854775808 then B.inner c j rand aud 0 0 else B.inner c j rand aud 1 (y (B.inner c j rand aud 0 0 - 9223372036854775808))) / 2 ^ 40 ≤ (↑(B.R c j - B.ex c j) + ↑(B.m c j) * B.rho c j Φ P' (rand (B.m c j))) / ↑(B.q c j)
  generalize hV : rand (B.m c j) = V at *
  --> V : ℕ;  hV : rand (B.m c j) = V;  hr : V < max (B.m c j) 1
  --> ⊢ … ≤ (↑(B.R c j - B.ex c j) + ↑(B.m c j) * B.rho c j Φ P' V) / ↑(B.q c j)
  have e (md x) : B.inner c j rand aud md x = if md = 2 then B.P c j x else
      if B.on c j tot ≤ V then payN (B.q c j) (B.R c j + B.on c j tot)
      else if V < B.dth j then payN (B.q c j) (B.R c j - B.ex c j + if aud (B.θ c j + V + 1) (B.on c j hint V) = 1 then B.m c j else 0)
      else let k := B.on c j which V
        if ncv j ≤ k ∨ V < B.on c j frm k ∨ B.on c j frm k + B.on c j minus k ≤ V then payN (B.q c j) 0
        else if md = 0 then 9223372036854775808 + k
        else payN (B.q c j) (B.R c j - B.ex c j + muldiv (B.m c j) (min x (8 * B.on c j minus k)) (B.on c j minus k)) := by
    subst hV; /-> hr : rand (B.m c j) < max (B.m c j) 1  ⊢ (long) -/ rfl
  have p {y} (r) (h : y ≤ B.R c j - B.ex c j + r) (k : r ≤ B.m c j * B.rho c j Φ P' V) :
      (payN (B.q c j) y : ℝ) / 2 ^ 40 ≤ ((B.R c j - B.ex c j : ℕ) + B.m c j * B.rho c j Φ P' V) / B.q c j := by
    delta payN; grw [muldiv_le, Nat.cast_div_le, min_le_left, h, ← k]; push_cast; /-> ⊢ 1099511627776 * (↑(B.R c j - B.ex c j) + ↑r) / ↑(B.q c j) / 2 ^ 40 ≤ (↑(B.R c j - B.ex c j) + ↑r) / ↑(B.q c j) -/ exact le_of_eq (by ring)
  have r0 : 0 ≤ B.m c j * B.rho c j Φ P' V := by unfold rho; /-> ⊢ 0 ≤ ↑(B.m c j) * (((if V ∈ Ico (B.on c j tot) (B.m c j) then 1 else 0) + if V ∈ range (min (B.dth j) (Φ - B.θ c j)) then 1 else 0) + ∑ k ∈ range (ncv j), if V ∈ Ico (B.on c j frm k) (B.on c j frm k + B.on c j minus k) then ↑(P' k) / ↑(B.on c j minus k) else 0) -/ positivity
  simp only [e, Nat.reduceEqDiff, if_true, if_false]; clear e hV
  by_cases c1 : B.on c j tot ≤ V <;> simp only [c1, if_true, if_false, payN_lt]
  --> c1 : B.on c j tot ≤ V  ⊢ ↑(payN (B.q c j) (B.R c j + B.on c j tot)) / 2 ^ 40 ≤ …
  · refine p (B.m c j) (by unfold m; omega) ?_
    --> ⊢ ↑(B.m c j) ≤ ↑(B.m c j) * B.rho c j Φ P' V
    by_cases z : B.m c j = 0
    --> z : B.m c j = 0
    · simp [z]
    --> z : ¬B.m c j = 0
    refine le_mul_of_one_le_right (by simp) ?_
    --> ⊢ 1 ≤ B.rho c j Φ P' V
    rw [rho, if_pos (mem_Ico.2 (by omega)), add_assoc, le_add_iff_nonneg_right]; /-> ⊢ 0 ≤ (if V ∈ range (min (B.dth j) (Φ - B.θ c j)) then 1 else 0) + ∑ k ∈ range (ncv j), if V ∈ Ico (B.on c j frm k) (B.on c j frm k + B.on c j minus k) then ↑(P' k) / ↑(B.on c j minus k) else 0 -/ positivity
  --> c1 : ¬B.on c j tot ≤ V  ⊢ (long)
  by_cases c2 : V < B.dth j <;> simp only [c2, if_true, if_false, payN_lt]
  --> c2 : V < B.dth j
  --> ⊢ ↑(payN (B.q c j) (B.R c j - B.ex c j + if aud (B.θ c j + V + 1) (B.on c j hint V) = 1 then B.m c j else 0)) / 2 ^ 40 ≤ …
  · refine p _ le_rfl ?_
    --> ⊢ ↑(if aud (B.θ c j + V + 1) (B.on c j hint V) = 1 then B.m c j else 0) ≤ ↑(B.m c j) * B.rho c j Φ P' V
    split_ifs with a
    swap; /-> a : ¬aud (B.θ c j + V + 1) (B.on c j hint V) = 1  ⊢ ↑0 ≤ ↑(B.m c j) * B.rho c j Φ P' V -/ simpa using r0
    --> a : aud (B.θ c j + V + 1) (B.on c j hint V) = 1  ⊢ ↑(B.m c j) ≤ ↑(B.m c j) * B.rho c j Φ P' V
    refine le_mul_of_one_le_right (by simp) (le_add_of_le_of_nonneg (le_add_of_nonneg_of_le (by positivity) ?_) (by positivity))
    --> ⊢ 1 ≤ if V ∈ range (min (B.dth j) (Φ - B.θ c j)) then 1 else 0
    rw [if_pos (mem_range.2 (by have := ha _ _ a; /-> this : B.θ c j + V + 1 ≤ Φ  ⊢ V < min (B.dth j) (Φ - B.θ c j) -/ omega))]
  --> c2 : ¬V < B.dth j  ⊢ (long)
  generalize B.on c j which V = k
  --> k : ℕ  ⊢ (long)
  by_cases c3 : ncv j ≤ k ∨ V < B.on c j frm k ∨ B.on c j frm k + B.on c j minus k ≤ V <;>
    simp only [c3, if_true, if_false, payN_lt]
  --> c3 : ncv j ≤ k ∨ V < B.on c j frm k ∨ B.on c j frm k + B.on c j minus k ≤ V
  --> ⊢ ↑(payN (B.q c j) 0) / 2 ^ 40 ≤ (↑(B.R c j - B.ex c j) + ↑(B.m c j) * B.rho c j Φ P' V) / ↑(B.q c j)
  · exact p 0 (by simp) (by simpa using r0)
  --> c3 : ¬(ncv j ≤ k ∨ V < B.on c j frm k ∨ B.on c j frm k + B.on c j minus k ≤ V)
  --> ⊢ ↑(if 9223372036854775808 + k < 9223372036854775808 then 9223372036854775808 + k else payN (B.q c j) (B.R c j - B.ex c j + muldiv (B.m c j) (min (y (9223372036854775808 + k - 9223372036854775808)) (8 * B.on c j minus k)) (B.on c j minus k))) / 2 ^ 40 ≤ …
  rw [if_neg (by omega), Nat.add_sub_cancel_left]
  --> ⊢ ↑(payN (B.q c j) (B.R c j - B.ex c j + muldiv (B.m c j) (min (y k) (8 * B.on c j minus k)) (B.on c j minus k))) / 2 ^ 40 ≤ …
  refine p _ le_rfl ?_
  --> ⊢ ↑(muldiv (B.m c j) (min (y k) (8 * B.on c j minus k)) (B.on c j minus k)) ≤ ↑(B.m c j) * B.rho c j Φ P' V
  grw [muldiv_le, Nat.cast_div_le, min_le_left, hy, Nat.cast_mul, mul_div_assoc]; gcongr
  --> ⊢ ↑(P' k) / ↑(B.on c j minus k) ≤ B.rho c j Φ P' V
  refine le_add_of_nonneg_of_le (by positivity) (le_trans ?_ (single_le_sum (a := k) (fun _ _ => by positivity) (mem_range.2 (by omega))))
  --> ⊢ ↑(P' k) / ↑(B.on c j minus k) ≤ if V ∈ Ico (B.on c j frm k) (B.on c j frm k + B.on c j minus k) then ↑(P' k) / ↑(B.on c j minus k) else 0
  rw [if_pos (mem_Ico.2 (by omega))]

lemma outer_two (rand aud U k) : B.outer c j rand aud 2 U k ≤ B.P c j k := by
  rw [outer_eq, if_neg (by simp)]; split; /-> h✝ : U < B.q c j  ⊢ B.inner c j rand aud 2 k ≤ B.P c j k -/ exacts [le_rfl, by simp]

end Box

lemma sum_walk (i F) : ∑ b ∈ range 64, walk i F b = walk i F 64 := by
  induction i using Nat.strong_induction_on with | _ i ih
  --> ih : ∀ m < i, ∑ b ∈ range 64, walk m F b = walk m F 64
  rw [sum_eq fun b _ => walk.eq_def i F b, walk.eq_def i]; simp only [zero_ne_one, false_and, if_false, sum_add_distrib]; refine congrArg₂ (· + ·) ?_ ?_
  --> ⊢ (∑ x ∈ range 64, if x = 64 ∨ x = tnode i % 64 then tvalue Z Z Z Z Z Z Z Z Z Z Z Z Z Z Z Z Z Z Z Z Z Z Z Z Z Z Z Z Z Z Z Z Z Z Z Z Z Z Z Z Z Z Z Z Z Z Z Z Z Z Z Z Z Z Z Z (tnode i) (F / pw (tnode i % 64) % 2) else 0) = if True ∨ 64 = tnode i % 64 then tvalue Z Z Z Z Z Z Z Z Z Z Z Z Z Z Z Z Z Z Z Z Z Z Z Z Z Z Z Z Z Z Z Z Z Z Z Z Z Z Z Z Z Z Z Z Z Z Z Z Z Z Z Z Z Z Z Z (tnode i) (F / pw (tnode i % 64) % 2) else 0
  · rw [sum_eq_single_of_mem (tnode i % 64) (mem_range.2 (by omega)) fun b h k => if_neg (by rw [mem_range] at h; omega)]; /-> ⊢ (if tnode i % 64 = 64 ∨ tnode i % 64 = tnode i % 64 then … else 0) = … -/ simp
  · split_ifs with h; exacts [ih _ h, sum_const_zero]

@[to_additive sum_blocks] lemma prod_blocks {M : Type} [CommMonoid M] (f : ℕ → M) (n k) :
    ∏ i ∈ range n, ∏ r ∈ range k, f (i * k + r) = ∏ z ∈ range (n * k), f z := by
  induction n with
  --> ⊢ ∏ i ∈ range 0, ∏ r ∈ range k, f (i * k + r) = ∏ z ∈ range (0 * k), f z
  | zero => simp
  --> ih : ∏ i ∈ range n, ∏ r ∈ range k, f (i * k + r) = ∏ z ∈ range (n * k), f z
  --> ⊢ ∏ i ∈ range (n + 1), ∏ r ∈ range k, f (i * k + r) = ∏ z ∈ range ((n + 1) * k), f z
  | succ n ih => rw [prod_range_succ, ih, add_one_mul, prod_range_add]

lemma sum_plus (f : ℕ → ℕ) (F j D) : ∑ k ∈ range (ncv j),
    (fun k => if k < ndirect j then f k else walk (troot j ((k - ndirect j) / 64)) F ((k - ndirect j) % 64) / D) k ≤
    ∑ k ∈ range (ndirect j), f k + ∑ t ∈ range (ntree j), (fun t => walk (troot j t) F 64) t / D := by
  rw [ncv, sum_range_add, ← sum_blocks]; gcongr with k hk t
  --> k : ℕ;  hk : k ∈ range (ndirect j)
  --> ⊢ (if k < ndirect j then f k else walk (troot j ((k - ndirect j) / 64)) F ((k - ndirect j) % 64) / D) ≤ f k
  · simp [mem_range.1 hk]
  --> t : ℕ;  a✝ : t ∈ range (ntree j)
  --> ⊢ (∑ r ∈ range 64, if ndirect j + (t * 64 + r) < ndirect j then f (ndirect j + (t * 64 + r)) else walk (troot j ((ndirect j + (t * 64 + r) - ndirect j) / 64)) F ((ndirect j + (t * 64 + r) - ndirect j) % 64) / D) ≤ …
  beta_reduce; rw [← sum_walk, sum_eq (g := fun b => walk (troot j t) F b / D) fun b hb => by
    --> b : ℕ;  hb : b < 64
    --> ⊢ (if ndirect j + (t * 64 + b) < ndirect j then f (ndirect j + (t * 64 + b)) else walk (troot j ((ndirect j + (t * 64 + b) - ndirect j) / 64)) F ((ndirect j + (t * 64 + b) - ndirect j) % 64) / D) = walk (troot j t) F b / D
    simp [show (t * 64 + b) / 64 = t by omega, Nat.mod_eq_of_lt hb]]
  --> ⊢ ∑ i ∈ range 64, walk (troot j t) F i / D ≤ (∑ b ∈ range 64, walk (troot j t) F b) / D
  induction range 64 using Finset.cons_induction with
  --> ⊢ ∑ i ∈ ∅, walk (troot j t) F i / D ≤ (∑ b ∈ ∅, walk (troot j t) F b) / D
  | empty => simp
  --> a : ℕ;  s : Finset ℕ;  h : a ∉ s
  --> ih : ∑ i ∈ s, walk (troot j t) F i / D ≤ (∑ b ∈ s, walk (troot j t) F b) / D
  --> ⊢ ∑ i ∈ cons a s h, walk (troot j t) F i / D ≤ (∑ b ∈ cons a s h, walk (troot j t) F b) / D
  | cons a s h ih => grw [sum_cons, sum_cons, ih]; /-> ⊢ walk (troot j t) F a / D + (∑ b ∈ s, walk (troot j t) F b) / D ≤ (walk (troot j t) F a + ∑ x ∈ s, walk (troot j t) F x) / D -/ apply Nat.add_div_le_add_div

end

open Lean in
/-- Finds the local definition `n`, with `vars` put for the variables that they name. -/
def pickLet (n : Name) (vars : List (Name × Expr)) : ℕ → Array Expr → Expr → Option Expr
  | f + 1, xs, .mdata _ e => pickLet n vars f xs e
  | f + 1, xs, .lam x _ b _ => pickLet n vars f (xs.push ((vars.lookup x).getD (mkConst x))) b
  | f + 1, xs, .letE x _ v b _ => if x == n then some (v.instantiateRev xs) else
    pickLet n vars f xs v <|> pickLet n vars f (xs.push ((vars.lookup x).getD (v.instantiateRev xs))) b
  | _, _, _ => none

open Lean Meta in
elab "pick% " n:ident vs:ident* : term => do
  let vars ← vs.toList.mapM fun v => return (v.getId, (← getLocalDeclFromUserName v.getId).toExpr)
  return (pickLet n.getId vars 100000 #[] (← getConstInfo ``Numerics.box).value!).get!

open Lean Meta Elab Tactic in
/-- `exact`, leaving the unfolding to the kernel. -/
elab "kernel_exact " t:term : tactic => withMainContext do (← getMainGoal).assign (← elabTerm t none)

lemma box_eq' : ∃ dth braw late : (ℕ → ℕ) → (ℕ → ℕ) → ℕ → ℕ, ∃ cut : (ℕ → ℕ) → (ℕ → ℕ) → ℕ → ℕ → ℕ, ∃ tot sp : (ℕ → ℕ) → (ℕ → ℕ) → ℕ → ℕ → ℕ → ℕ,
    ∃ plus minus frm which extra hint : (ℕ → ℕ) → (ℕ → ℕ) → ℕ → ℕ → ℕ → ℕ → ℕ,
    (∀ w r j b q, ∑ k ∈ range (ncv j), plus w r j b q k ≤ sp w r j b q) ∧ ∀ md j d fl c U x,
    Numerics.box md j d fl c U x = let w := fun k => wd d fl c k; let r := fun pr => run pr d fl c 0
      skel (fun m => randint d 256 (max m 1)) (fun t s => audit 999 d c t s) md j (w 0) U x (dth w r) (braw w r)
        (late w r) (cut w r) (tot w r) (sp w r) (plus w r) (minus w r) (frm w r) (which w r) (extra w r) (hint w r) :=
  ⟨fun word rn => pick% dth word rn, fun word rn => pick% braw word rn, fun word rn => pick% late word rn,
    fun word rn => pick% cut word rn, fun word rn j bj qj => pick% tot word rn j bj qj,
    fun word rn j bj qj => pick% sp word rn j bj qj,
    fun word rn j bj qj => pick% plus word rn j bj qj, fun word rn j bj qj => pick% minus word rn j bj qj,
    fun word rn j bj qj => pick% from_ word rn j bj qj, fun word rn j bj qj => pick% which word rn j bj qj,
    fun word rn j bj qj => pick% extra word rn j bj qj, fun word rn j bj qj => pick% hint word rn j bj qj,
    fun word rn j bj qj => by
      kernel_exact sum_plus (pick% direct word rn j bj qj) (pick% frus word rn j bj qj) j 4294967296,
    fun md j d fl c U x => by kernel_exact Eq.refl (Numerics.box md j d fl c U x)⟩

lemma box_eq : ∃ B : (ℕ → ℕ) → Box, ∀ md j d fl c U x, Numerics.box md j d fl c U x =
    (B (wd d fl c)).outer (wd d fl c 0) j (fun m => randint d 256 (max m 1)) (audit 999 d c) md U x := by
  obtain ⟨a, b, c0, l, t, s, p, m, f, h, e, i, L, H⟩ := box_eq'
  --> a b c0 : (ℕ → ℕ) → (ℕ → ℕ) → ℕ → ℕ;  l : (ℕ → ℕ) → (ℕ → ℕ) → ℕ → ℕ → ℕ
  --> t s : (ℕ → ℕ) → (ℕ → ℕ) → ℕ → ℕ → ℕ → ℕ;  p m f h e i : (ℕ → ℕ) → (ℕ → ℕ) → ℕ → ℕ → ℕ → ℕ → ℕ
  --> L : ∀ (w r : ℕ → ℕ) (j b q : ℕ), ∑ k ∈ range (ncv j), p w r j b q k ≤ s w r j b q
  --> H : ∀ (md j : ℕ) (d : Draw) (fl c U x : ℕ), Numerics.box md j d fl c U x = have w := fun k => wd d fl c k; have r := fun pr => run pr d fl c 0; skel (fun m => randint d 256 (max m 1)) (fun t s => audit 999 d c t s) md j (w 0) U x (a w r) (b w r) (c0 w r) (l w r) (t w r) (s w r) (p w r) (m w r) (f w r) (h w r) (e w r) (i w r)
  obtain ⟨R, hR⟩ := (Function.factorsThrough_iff (f := fun x : Draw × ℕ × ℕ => wd x.1 x.2.1 x.2.2)
    fun x pr => run pr x.1 x.2.1 x.2.2 0).1 fun x y h => funext fun pr => run_congr h pr 0
  --> R : (ℕ → ℕ) → ℕ → ℕ;  hR : (fun x pr => run pr x.1 x.2.1 x.2.2 0) = R ∘ fun x => wd x.1 x.2.1 x.2.2
  refine ⟨fun w => let r := R w; ⟨a w r, b w r, c0 w r, l w r, t w r, s w r, p w r, m w r, f w r, h w r,
    e w r, i w r, L w r⟩, fun md j d fl c U x => ?_⟩
  --> md j : ℕ;  d : Draw;  fl c U x : ℕ
  --> ⊢ Numerics.box md j d fl c U x = ((fun w => let r := R w; { dth := a w r, braw := b w r, late := c0 w r, cut := l w r, tot := t w r, sum := s w r, plus := p w r, minus := m w r, frm := f w r, which := h w r, extra := e w r, hint := i w r, le := ⋯ }) (wd d fl c)).outer (wd d fl c 0) j (fun m => randint d 256 (max m 1)) (audit 999 d c) md U x
  rw [H, congrFun hR (d, fl, c)]; /-> ⊢ (have w := fun k => wd d fl c k; have r := (R ∘ fun x => wd x.1 x.2.1 x.2.2) (d, fl, c); skel (fun m => randint d 256 (max m 1)) (fun t s => audit 999 d c t s) md j (w 0) U x (a w r) (b w r) (c0 w r) (l w r) (t w r) (s w r) (p w r) (m w r) (f w r) (h w r) (e w r) (i w r)) = … -/ rfl

lemma staged_eq (n d j c U) : staged n d j c U = bet d j c U := by
  obtain ⟨B, h⟩ := box_eq
  --> B : (ℕ → ℕ) → Box
  --> h : ∀ (md j : ℕ) (d : Draw) (fl c U x : ℕ), Numerics.box md j d fl c U x = (B (wd d fl c)).outer (wd d fl c 0) j (fun m => randint d 256 (max m 1)) (audit 999 d c) md U x
  induction n with
  --> ⊢ staged 0 d j c U = bet d j c U
  | zero => rw [staged, if_pos rfl]
  | succ n ih =>
    --> ih : staged n d j c U = bet d j c U  ⊢ staged (n + 1) d j c U = bet d j c U
    rw [staged, if_neg n.succ_ne_zero, Nat.add_sub_cancel, ih, ite_eq_left_iff, h, Box.outer_eq, if_pos rfl]
    --> ⊢ ¬U < limN (B (wd d 16384 c)).cut (wd d 16384 c 0) j (j + 1 - (n + 1)) → 1099511627776 = bet d j c U
    intro k; delta bet
    --> k : ¬U < limN (B (wd d 16384 c)).cut (wd d 16384 c 0) j (j + 1 - (n + 1))
    --> ⊢ 1099511627776 = have r := Numerics.box 0 j d 16384 c U 0; if r < 9223372036854775808 then r else Numerics.box 1 j d 16384 c U (Numerics.box 2 j d (cvbit j (r - 9223372036854775808)) c 0 (r - 9223372036854775808))
    simp only [h, Box.outer_eq, mt (lt_of_lt_of_le · (Box.q_le_lim ..)) k, Nat.reduceEqDiff, Nat.reduceLT, if_true, if_false]

end EA

end

section -- EA.Limit


/-! From the window to the thermodynamic limit. -/
open Finset
namespace EA
noncomputable section

def lcosh : ℝ := Real.log (Real.cosh (3 / 4))

section
variable {V : Type} [Fintype V] [DecidableEq V]

def wb (F J : Finset (V × V)) (A : Finset V) : ℝ := ∏ e ∈ F, (1 + th * sg J e * (sg A e.1 * sg A e.2))
def Phi (B F : Finset (V × V)) : ℝ := av B (fun J => Real.log (av univ (wb F J))) + F.card * lcosh

lemma exp_edge (J : Finset (V × V)) (A : Finset V) (e : V × V) :
    1 + th * sg J e * (sg A e.1 * sg A e.2) = Real.exp (3 / 4 * (sg J e * sg A e.1 * sg A e.2) - lcosh) := by
  have := Real.cosh_pos (3 / 4)
  --> this : 0 < Real.cosh (3 / 4)
  have h := Real.cosh_add_sinh (3 / 4)
  --> h : Real.cosh (3 / 4) + Real.sinh (3 / 4) = Real.exp (3 / 4)
  have k := Real.cosh_sub_sinh (3 / 4)
  --> k : Real.cosh (3 / 4) - Real.sinh (3 / 4) = Real.exp (-(3 / 4))
  rw [Real.exp_sub, lcosh, Real.exp_log this, th_def, Real.tanh_eq_sinh_div_cosh]
  --> ⊢ 1 + Real.sinh (3 / 4) / Real.cosh (3 / 4) * sg J e * (sg A e.1 * sg A e.2) = Real.exp (3 / 4 * (sg J e * sg A e.1 * sg A e.2)) / Real.cosh (3 / 4)
  generalize Real.cosh (3 / 4) = c at *
  --> c : ℝ;  this : 0 < c;  h : c + Real.sinh (3 / 4) = Real.exp (3 / 4)
  --> k : c - Real.sinh (3 / 4) = Real.exp (-(3 / 4))
  --> ⊢ 1 + Real.sinh (3 / 4) / c * sg J e * (sg A e.1 * sg A e.2) = … / c
  unfold sg; /-> ⊢ 1 + (Real.sinh (3 / 4) / c * if e ∈ J then -1 else 1) * ((if e.1 ∈ A then -1 else 1) * if e.2 ∈ A then -1 else 1) = Real.exp (3 / 4 * (((if e ∈ J then -1 else 1) * if e.1 ∈ A then -1 else 1) * if e.2 ∈ A then -1 else 1)) / c -/ split_ifs <;> simp [← h, ← k] <;> field

lemma wb_pos (F J : Finset (V × V)) (A) : 0 < wb F J A :=
  prod_pos fun e _ => by rw [exp_edge]; /-> ⊢ 0 < Real.exp (3 / 4 * (sg J e * sg A e.1 * sg A e.2) - lcosh) -/ positivity

lemma Phi_insert (B : Finset (V × V)) {F e} (h : e ∉ F) : |Phi B (insert e F) - Phi B F| ≤ 1 := by
  have k (J) : Real.log (av univ (wb (insert e F) J)) - Real.log (av univ (wb F J)) ∈
      Set.Icc (-1 - lcosh) (1 - lcosh) := by
    have p (F) := av_pos (S := univ) (wb_pos F J)
    --> p : ∀ (F : Finset (V × V)), 0 < av univ (wb F J)
    have q := div_pos (p (insert e F)) (p F)
    --> q : 0 < av univ (wb (insert e F) J) / av univ (wb F J)
    rw [← Real.log_div (p _).ne' (p _).ne', Set.mem_Icc, Real.le_log_iff_exp_le q,
      Real.log_le_iff_le_exp q, le_div_iff₀ (p _), div_le_iff₀ (p _), ← av_mul, ← av_mul]
    --> ⊢ (av univ fun A => Real.exp (-1 - lcosh) * wb F J A) ≤ av univ (wb (insert e F) J) ∧ av univ (wb (insert e F) J) ≤ av univ fun A => Real.exp (1 - lcosh) * wb F J A
    constructor <;> refine av_mono fun A _ => ?_ <;> rw [wb.eq_1 (insert e F), prod_insert h, exp_edge] <;>
      refine mul_le_mul_of_nonneg_right ?_ (wb_pos F J A).le <;> gcongr <;>
      unfold sg <;> split_ifs <;> norm_num
  have a := le_av (S := B) fun J _ => (k J).1
  --> a : -1 - lcosh ≤ av B fun J => Real.log (av univ (wb (insert e F) J)) - Real.log (av univ (wb F J))
  have b := av_le (S := B) fun J _ => (k J).2
  --> b : (av B fun J => Real.log (av univ (wb (insert e F) J)) - Real.log (av univ (wb F J))) ≤ 1 - lcosh
  rw [av_sub] at a b
  --> a : -1 - lcosh ≤ (av B fun J => …) - av B fun J => Real.log (av univ (wb F J))
  --> b : ((av B fun J => …) - av B fun J => Real.log (av univ (wb F J))) ≤ 1 - lcosh
  rw [Phi, Phi, card_insert_of_notMem h, abs_le]; push_cast
  --> ⊢ -1 ≤ (av B fun J => Real.log (av univ (wb (insert e F) J))) + (↑(#F) + 1) * lcosh - ((av B fun J => Real.log (av univ (wb F J))) + ↑(#F) * lcosh) ∧ (av B fun J => Real.log (av univ (wb (insert e F) J))) + (↑(#F) + 1) * lcosh - ((av B fun J => Real.log (av univ (wb F J))) + ↑(#F) * lcosh) ≤ 1
  constructor <;> linarith

lemma Phi_le (B : Finset (V × V)) {F G} (h : F ⊆ G) : |Phi B G - Phi B F| ≤ (G \ F).card := by
  suffices ∀ D, Disjoint D F → |Phi B (D ∪ F) - Phi B F| ≤ D.card by
    --> this : ∀ (D : Finset (V × V)), Disjoint D F → |Phi B (D ∪ F) - Phi B F| ≤ ↑(#D)
    simpa only [sdiff_union_of_subset h] using this (G \ F) sdiff_disjoint
  intro D
  --> D : Finset (V × V)
  induction D using Finset.induction with
  --> ⊢ Disjoint ∅ F → |Phi B (∅ ∪ F) - Phi B F| ≤ ↑(#∅)
  | empty => simp
  | insert x S hx ih =>
    --> x : V × V;  S : Finset (V × V);  hx : x ∉ S;  ih : Disjoint S F → |Phi B (S ∪ F) - Phi B F| ≤ ↑(#S)
    --> ⊢ Disjoint (insert x S) F → |Phi B (insert x S ∪ F) - Phi B F| ≤ ↑(#(insert x S))
    rw [disjoint_insert_left, insert_union, card_insert_of_notMem hx]
    --> ⊢ x ∉ F ∧ Disjoint S F → |Phi B (insert x (S ∪ F)) - Phi B F| ≤ ↑(#S + 1)
    intro h
    --> h : x ∉ F ∧ Disjoint S F
    grw [abs_sub_le _ (Phi B (S ∪ F)), ih h.2, Phi_insert B (by simp [hx, h.1])]
    --> ⊢ 1 + ↑(#S) ≤ ↑(#S + 1)
    simp [add_comm]

def kap (ι : ℕ → V) (e : ℕ) : V × V := (ι (e / 2 + 128 * (e % 2)), ι (e / 2 + 1 - e % 2))

lemma mem_E5 {e} : e ∈ E0 ∪ X5 ↔ e < 16128 ∧ e % 256 ≠ 254 ∧ (e < 130 ∨ e = 131 ∨ 256 ≤ e) := by
  simp only [mem_union, mem_E0, X5, mem_insert, mem_singleton]; /-> ⊢ e < 16128 ∧ e % 256 ≠ 254 ∧ (e < 128 ∨ 256 ≤ e) ∧ e ≠ 126 ∧ e ≠ 384 ∨ e = 128 ∨ e = 131 ∨ e = 126 ∨ e = 129 ∨ e = 384 ↔ … -/ omega
lemma mem_E3 {e} : e ∈ E0 ∪ X3 ↔ e < 16128 ∧ e % 256 ≠ 254 ∧ (e < 128 ∨ e = 129 ∨ 256 ≤ e) := by
  simp only [mem_union, mem_E0, X3, mem_insert, mem_singleton]; omega

lemma bulk {s c : ℝ} (H : WinBound s c) {ι : ℕ → V} (hi : Set.InjOn ι Win) {B G G' : Finset (V × V)}
    (hB : G' ⊆ B) (h1 : ∀ e ∈ E0 ∪ X5, kap ι e ∈ G') (h2 : ∀ f, f ∈ G ↔ f ∈ G' ∧ f.2 ≠ ι 65)
    (h3 : ∀ f ∈ G', ∀ u, Inner u → ι u = f.1 ∨ ι u = f.2 → f ∈ (E0 ∪ X5).image (kap ι)) :
    c ≤ s * (Phi B G' - Phi B G - 2 * lcosh) := by
  have inj {u v} (h : ι u = ι v) (a : u < 8192) (b : v < 8192) := hi (mem_Win.2 a) (mem_Win.2 b) h
  --> inj : ∀ {u v : ℕ}, ι u = ι v → u < 8192 → v < 8192 → u = v
  have hk : Set.InjOn (kap ι) ↑(E0 ∪ X5) := fun a ha b hb h => by
    --> a : ℕ;  ha : a ∈ ↑(E0 ∪ X5);  b : ℕ;  hb : b ∈ ↑(E0 ∪ X5);  h : kap ι a = kap ι b  ⊢ a = b
    rw [mem_coe, mem_E5] at ha hb
    --> ha : a < 16128 ∧ a % 256 ≠ 254 ∧ (a < 130 ∨ a = 131 ∨ 256 ≤ a)
    --> hb : b < 16128 ∧ b % 256 ≠ 254 ∧ (b < 130 ∨ b = 131 ∨ 256 ≤ b)
    have := inj (congrArg Prod.fst h) (by omega) (by omega)
    --> this : a / 2 + 128 * (a % 2) = b / 2 + 128 * (b % 2)
    have := inj (congrArg Prod.snd h) (by omega) (by omega)
    --> this : a / 2 + 1 - a % 2 = b / 2 + 1 - b % 2
    omega
  have s35 : E0 ∪ X3 ⊆ E0 ∪ X5 := fun e => by rw [mem_E3, mem_E5]; /-> e : ℕ  ⊢ e < 16128 ∧ e % 256 ≠ 254 ∧ (e < 128 ∨ e = 129 ∨ 256 ≤ e) → e < 16128 ∧ e % 256 ≠ 254 ∧ (e < 130 ∨ e = 131 ∨ 256 ≤ e) -/ omega
  obtain ⟨F, hF⟩ : ∃ F, F = G' \ (E0 ∪ X5).image (kap ι) := ⟨_, rfl⟩
  have dj {E} (h : E ⊆ E0 ∪ X5) : Disjoint F (E.image (kap ι)) :=
    hF ▸ sdiff_disjoint.mono_right (image_subset_image h)
  have e5 : G' = F ∪ (E0 ∪ X5).image (kap ι) := by rw [hF, sdiff_union_of_subset (image_subset_iff.2 h1)]
  have k3 (e) (he : e ∈ E0 ∪ X5) : (kap ι e).2 ≠ ι 65 ↔ e ∈ E0 ∪ X3 := by
    rw [mem_E5] at he
    --> he : e < 16128 ∧ e % 256 ≠ 254 ∧ (e < 130 ∨ e = 131 ∨ 256 ≤ e)
    rw [kap, hi.ne_iff (mem_Win.2 (by omega)) (mem_Win.2 (by omega)), mem_E3]; /-> ⊢ e / 2 + 1 - e % 2 ≠ 65 ↔ e < 16128 ∧ e % 256 ≠ 254 ∧ (e < 128 ∨ e = 129 ∨ 256 ≤ e) -/ omega
  have e3 : G = F ∪ (E0 ∪ X3).image (kap ι) := by
    ext f
    --> f : V × V  ⊢ f ∈ G ↔ f ∈ F ∪ image (kap ι) (E0 ∪ X3)
    have := fun h => h3 f h 65 (by unfold Inner; /-> h : f ∈ G'  ⊢ 65 < 8064 ∧ 0 < 65 % 128 ∧ 65 % 128 < 127 -/ omega)
    --> this : f ∈ G' → ι 65 = f.1 ∨ ι 65 = f.2 → f ∈ image (kap ι) (E0 ∪ X5)
    rw [h2, hF]
    --> ⊢ f ∈ G' ∧ f.2 ≠ ι 65 ↔ f ∈ G' \ image (kap ι) (E0 ∪ X5) ∪ image (kap ι) (E0 ∪ X3)
    generalize E0 ∪ X3 = E3, E0 ∪ X5 = E5 at *
    --> E3 E5 : Finset ℕ;  h1 : ∀ e ∈ E5, kap ι e ∈ G'
    --> h3 : ∀ f ∈ G', ∀ (u : ℕ), Inner u → ι u = f.1 ∨ ι u = f.2 → f ∈ image (kap ι) E5
    --> hk : Set.InjOn (kap ι) ↑E5;  s35 : E3 ⊆ E5;  hF : F = G' \ image (kap ι) E5
    --> dj : ∀ {E : Finset ℕ}, E ⊆ E5 → Disjoint F (image (kap ι) E);  e5 : G' = F ∪ image (kap ι) E5
    --> k3 : ∀ e ∈ E5, (kap ι e).2 ≠ ι 65 ↔ e ∈ E3
    --> this : f ∈ G' → ι 65 = f.1 ∨ ι 65 = f.2 → f ∈ image (kap ι) E5
    --> ⊢ f ∈ G' ∧ f.2 ≠ ι 65 ↔ f ∈ G' \ image (kap ι) E5 ∪ image (kap ι) E3
    clear * - this k3 s35 h1
    grind
  have cd : (G'.card : ℝ) = G.card + 2 := by
    rw [e5, e3, card_union_of_disjoint (dj s35), card_union_of_disjoint (dj subset_rfl),
      card_image_of_injOn hk, card_image_of_injOn (hk.mono (coe_subset.2 s35)), card_union_of_disjoint disj3,
      card_union_of_disjoint disj5, show X5.card = X3.card + 2 from rfl]
    --> ⊢ ↑(#F + (#E0 + (#X3 + 2))) = ↑(#F + (#E0 + #X3)) + 2
    push_cast; /-> ⊢ ↑(#F) + (↑(#E0) + (↑(#X3) + 2)) = ↑(#F) + (↑(#E0) + ↑(#X3)) + 2 -/ ring
  suffices c ≤ s * av B fun J => Real.log (av univ (wb G' J)) - Real.log (av univ (wb G J)) by
    --> this : c ≤ s * av B fun J => Real.log (av univ (wb G' J)) - Real.log (av univ (wb G J))
    rw [av_sub] at this; rw [Phi, Phi, cd]; /-> this : c ≤ s * ((av B fun J => Real.log (av univ (wb G' J))) - av B fun J => Real.log (av univ (wb G J)))  ⊢ c ≤ s * ((av B fun J => Real.log (av univ (wb G' J))) + (↑(#G) + 2) * lcosh - ((av B fun J => Real.log (av univ (wb G J))) + ↑(#G) * lcosh) - 2 * lcosh) -/ linarith
  rw [av_embed hk ((image_subset_iff.2 h1).trans hB), ← av_mul]
  --> ⊢ c ≤ av (B \ image (kap ι) (E0 ∪ X5)) fun A => s * av (E0 ∪ X5) fun A_1 => Real.log (av univ (wb G' (A ∪ image (kap ι) A_1))) - Real.log (av univ (wb G (A ∪ image (kap ι) A_1)))
  refine le_av fun K hK => ?_
  --> K : Finset (V × V);  hK : K ⊆ B \ image (kap ι) (E0 ∪ X5)
  --> ⊢ c ≤ s * av (E0 ∪ X5) fun A => Real.log (av univ (wb G' (K ∪ image (kap ι) A))) - Real.log (av univ (wb G (K ∪ image (kap ι) A)))
  let Ω (A : Finset ℕ) := av (univ \ Win.image ι) fun C => wb F K (C ∪ A.image ι)
  have hΩ : Outside Ω := by
    refine ⟨fun _ => av_pos fun _ => wb_pos .., fun A A' h => av_congr fun C _ => prod_congr rfl fun f hf => ?_⟩
    --> A A' : Finset ℕ;  h : ∀ (u : ℕ), ¬Inner u → (u ∈ A ↔ u ∈ A');  C : Finset V
    --> x✝ : C ⊆ univ \ image ι Win;  f : V × V;  hf : f ∈ F
    --> ⊢ 1 + th * sg K f * (sg (C ∪ image ι A) f.1 * sg (C ∪ image ι A) f.2) = 1 + th * sg K f * (sg (C ∪ image ι A') f.1 * sg (C ∪ image ι A') f.2)
    rw [hF, mem_sdiff] at hf
    --> hf : f ∈ G' ∧ f ∉ image (kap ι) (E0 ∪ X5)
    have k (x) (hx : x = f.1 ∨ x = f.2) : sg (C ∪ A.image ι) x = sg (C ∪ A'.image ι) x := by
      apply sg_congr
      --> ⊢ x ∈ C ∪ image ι A ↔ x ∈ C ∪ image ι A'
      simp only [mem_union, mem_image]
      --> ⊢ (x ∈ C ∨ ∃ a ∈ A, ι a = x) ↔ x ∈ C ∨ ∃ a ∈ A', ι a = x
      exact or_congr_right (exists_congr fun u => and_congr_left fun e =>
        h u fun i => hf.2 (h3 f hf.1 u i (e ▸ hx)))
    rw [k _ (.inl rfl), k _ (.inr rfl)]
  have z {E J} (hE : E ⊆ E0 ∪ X5) (hJ : J ⊆ E0 ∪ X5) :
      av univ (wb (F ∪ E.image (kap ι)) (K ∪ J.image (kap ι))) = Zw Ω E J := by
    rw [av_embed hi (subset_univ _), av_comm]
    --> ⊢ (av Win fun B => av (univ \ image ι Win) fun x => wb (F ∪ image (kap ι) E) (K ∪ image (kap ι) J) (x ∪ image ι B)) = Zw Ω E J
    refine av_congr fun A hA => ?_
    --> A : Finset ℕ;  hA : A ⊆ Win
    --> ⊢ (av (univ \ image ι Win) fun x => wb (F ∪ image (kap ι) E) (K ∪ image (kap ι) J) (x ∪ image ι A)) = Ω A * wt E (cp J) A
    rw [mul_comm, ← av_mul]
    --> ⊢ … = av (univ \ image ι Win) fun A_1 => wt E (cp J) A * wb F K (A_1 ∪ image ι A)
    refine av_congr fun C hC => ?_
    --> C : Finset V;  hC : C ⊆ univ \ image ι Win
    --> ⊢ wb (F ∪ image (kap ι) E) (K ∪ image (kap ι) J) (C ∪ image ι A) = wt E (cp J) A * wb F K (C ∪ image ι A)
    rw [wb, prod_union (dj hE), prod_image (hk.mono (coe_subset.2 hE)), mul_comm]
    --> ⊢ (∏ x ∈ E, (1 + th * sg (K ∪ image (kap ι) J) (kap ι x) * (sg (C ∪ image ι A) (kap ι x).1 * sg (C ∪ image ι A) (kap ι x).2))) * ∏ x ∈ F, (1 + th * sg (K ∪ image (kap ι) J) x * (sg (C ∪ image ι A) x.1 * sg (C ∪ image ι A) x.2)) = …
    congr 1 <;> refine prod_congr rfl fun e he => ?_
    --> e : ℕ;  he : e ∈ E
    --> ⊢ 1 + th * sg (K ∪ image (kap ι) J) (kap ι e) * (sg (C ∪ image ι A) (kap ι e).1 * sg (C ∪ image ι A) (kap ι e).2) = 1 + cp J e * (sg A (e / 2) * sg A (e2 e))
    · have := mem_E5.1 (hE he)
      --> this : e < 16128 ∧ e % 256 ≠ 254 ∧ (e < 130 ∨ e = 131 ∨ 256 ≤ e)
      rw [sg_embed hk hK hJ (hE he), kap, sg_embed hi hC hA (mem_Win.2 (by omega)),
        sg_embed hi hC hA (mem_Win.2 (by omega))]
      --> ⊢ 1 + th * sg J e * (sg A (e / 2 + 128 * (e % 2)) * sg A (e / 2 + 1 - e % 2)) = …
      rcases Nat.mod_two_eq_zero_or_one e with p | p <;> simp [e2, p, cp, mul_comm]
    --> e : V × V;  he : e ∈ F
    --> ⊢ 1 + th * sg (K ∪ image (kap ι) J) e * (sg (C ∪ image ι A) e.1 * sg (C ∪ image ι A) e.2) = 1 + th * sg K e * (sg (C ∪ image ι A) e.1 * sg (C ∪ image ι A) e.2)
    · rw [sg_left (disjoint_left.1 (dj hJ) he)]
  rw [e5, e3, av_congr fun J hJ => by rw [z s35 hJ, z subset_rfl hJ], av_incr hΩ]
  --> ⊢ c ≤ s * av E0 (hv Ω)
  exact H Ω hΩ

lemma sum_bool {α β : Type} [DecidableEq α] [DecidableEq β] [Fintype β] {e : β → α}
    (he : e.Injective) (f : (β → ℝ) → ℝ) : ∑ σ : β → Bool, f (fun x => Problem.sign (σ x)) =
      2 ^ Fintype.card β * av (univ.image e) fun A => f fun x => sg A (e x) := by
  rw [av_image he.injOn, av, card_univ, mul_div_cancel₀ _ (by positivity)]
  --> ⊢ (∑ σ, f fun x => Problem.sign (σ x)) = ∑ A ∈ univ.powerset, f fun x => sg (image e A) (e x)
  refine sum_nbij' (fun σ => univ.filter (σ · = false)) (fun A x => x ∉ A) (by simp) (by simp)
    (by simp) (by simp) fun σ _ => ?_
  --> σ : β → Bool;  x✝ : σ ∈ univ
  --> ⊢ (f fun x => Problem.sign (σ x)) = f fun x => sg (image e {x | σ x = false}) (e x)
  congr 1; ext x
  --> x : β  ⊢ Problem.sign (σ x) = sg (image e {x | σ x = false}) (e x)
  cases h : σ x <;> simp [sg, he.eq_iff, Problem.sign, h]
end

open Problem

lemma meanLog_eq (L : ℕ) : meanLog L = L ^ 2 * Real.log 2 + Phi (bonds L) (bonds L) := by
  have a := sum_bool (β := bonds L) Subtype.val_injective fun j => Real.log (∑ σ : Site L → Bool,
    Real.exp (3 / 4 * ∑ e : bonds L, j e * sign (σ e.val.1) * sign (σ e.val.2)))
  --> a : ∑ σ, Real.log (∑ σ_1, Real.exp (3 / 4 * ∑ e, (fun x => sign (σ x)) e * sign (σ_1 (↑e).1) * sign (σ_1 (↑e).2))) = 2 ^ Fintype.card ↥(bonds L) * av (image Subtype.val univ) fun A => Real.log (∑ σ, Real.exp (3 / 4 * ∑ e, (fun x => sg A ↑x) e * sign (σ (↑e).1) * sign (σ (↑e).2)))
  simp only [meanLog, partition]
  --> ⊢ (∑ J, Real.log (∑ σ, Real.exp (3 / 4 * ∑ e, sign (J e) * sign (σ (↑e).1) * sign (σ (↑e).2)))) / 2 ^ #(bonds L) = …
  rw [a, Fintype.card_coe, mul_div_cancel_left₀ _ (by positivity),
    show univ.image (Subtype.val : bonds L → _) = bonds L by simp]
  --> ⊢ (av (bonds L) fun A => Real.log (∑ σ, Real.exp (3 / 4 * ∑ e, (fun x => sg A ↑x) e * sign (σ (↑e).1) * sign (σ (↑e).2)))) = …
  rw [av_congr (g := fun J => L ^ 2 * Real.log 2 + (Real.log (av univ (wb (bonds L) J)) + (bonds L).card * lcosh))]
  --> ⊢ (av (bonds L) fun J => ↑L ^ 2 * Real.log 2 + (Real.log (av univ (wb (bonds L) J)) + ↑(#(bonds L)) * lcosh)) = …
  · simp [av_add, Phi]
  --> ⊢ ∀ A ⊆ bonds L, … = ↑L ^ 2 * Real.log 2 + (Real.log (av univ (wb (bonds L) A)) + ↑(#(bonds L)) * lcosh)
  intro J _
  --> J : Finset (Site L × Site L);  a✝ : J ⊆ bonds L
  --> ⊢ Real.log (∑ σ, Real.exp (3 / 4 * ∑ e, (fun x => sg J ↑x) e * sign (σ (↑e).1) * sign (σ (↑e).2))) = ↑L ^ 2 * Real.log 2 + (Real.log (av univ (wb (bonds L) J)) + ↑(#(bonds L)) * lcosh)
  have b := sum_bool (β := Site L) Function.injective_id fun σ =>
    Real.exp (3 / 4 * ∑ e : bonds L, sg J e.val * σ e.val.1 * σ e.val.2)
  --> b : ∑ σ, Real.exp (3 / 4 * ∑ e, sg J ↑e * (fun x => sign (σ x)) (↑e).1 * (fun x => sign (σ x)) (↑e).2) = 2 ^ Fintype.card (Site L) * av (image id univ) fun A => Real.exp (3 / 4 * ∑ e, sg J ↑e * (fun x => sg A (id x)) (↑e).1 * (fun x => sg A (id x)) (↑e).2)
  have p := av_pos (S := univ) (wb_pos (bonds L) J)
  --> p : 0 < av univ (wb (bonds L) J)
  rw [b, image_id, av_congr (g := fun A => Real.exp ((bonds L).card * lcosh) * wb (bonds L) J A), av_mul,
    Real.log_mul (by positivity) (by positivity), Real.log_mul (by positivity) p.ne']
  --> ⊢ Real.log (2 ^ Fintype.card (Site L)) + (Real.log (Real.exp (↑(#(bonds L)) * lcosh)) + Real.log (av univ (wb (bonds L) J))) = …
  · simp; /-> ⊢ ↑L * ↑L * Real.log 2 + (↑(#(bonds L)) * lcosh + Real.log (av univ (wb (bonds L) J))) = … -/ ring
  --> ⊢ ∀ A ⊆ univ, Real.exp (3 / 4 * ∑ e, sg J ↑e * (fun x => sg A (id x)) (↑e).1 * (fun x => sg A (id x)) (↑e).2) = Real.exp (↑(#(bonds L)) * lcosh) * wb (bonds L) J A
  intro A _
  --> A : Finset (Site L);  a✝ : A ⊆ univ
  simp only [wb, exp_edge, ← Real.exp_sum, ← Real.exp_add]
  --> ⊢ Real.exp (3 / 4 * ∑ x, sg J ↑x * sg A (id (↑x).1) * sg A (id (↑x).2)) = Real.exp (↑(#(bonds L)) * lcosh + ∑ x ∈ bonds L, (3 / 4 * (sg J x * sg A x.1 * sg A x.2) - lcosh))
  rw [← sum_coe_sort (bonds L)]
  --> ⊢ … = Real.exp (↑(#(bonds L)) * lcosh + ∑ i, (3 / 4 * (sg J ↑i * sg A (↑i).1 * sg A (↑i).2) - lcosh))
  simp [mul_sum]

def upto (L y x : ℕ) := (bonds L).filter fun e => e.2.2.val < y ∨ e.2.2.val = y ∧ e.2.1.val < x

lemma mem_upto {L y x f} : f ∈ upto L y x ↔
    (f.1.1.val + 1 = f.2.1 ∧ f.1.2.val = f.2.2 ∨ f.1.1.val = f.2.1 ∧ f.1.2.val + 1 = f.2.2) ∧
    (f.2.2.val < y ∨ f.2.2.val = y ∧ f.2.1.val < x) := by simp [upto, bonds, Fin.ext_iff]

def incr (L y x : ℕ) : ℝ := Phi (bonds L) (upto L y (x + 1)) - Phi (bonds L) (upto L y x)

lemma meanLog_sum (L : ℕ) : meanLog L = L ^ 2 * Real.log 2 + ∑ y ∈ range L, ∑ x ∈ range L, incr L y x := by
  have a (y) : upto L y L = upto L (y + 1) 0 := by ext f; simp only [mem_upto]; /-> f : Site L × Site L  ⊢ (↑f.1.1 + 1 = ↑f.2.1 ∧ ↑f.1.2 = ↑f.2.2 ∨ ↑f.1.1 = ↑f.2.1 ∧ ↑f.1.2 + 1 = ↑f.2.2) ∧ (↑f.2.2 < y ∨ ↑f.2.2 = y ∧ ↑f.2.1 < L) ↔ (↑f.1.1 + 1 = ↑f.2.1 ∧ ↑f.1.2 = ↑f.2.2 ∨ ↑f.1.1 = ↑f.2.1 ∧ ↑f.1.2 + 1 = ↑f.2.2) ∧ (↑f.2.2 < y + 1 ∨ ↑f.2.2 = y + 1 ∧ ↑f.2.1 < 0) -/ omega
  have b (y) := sum_range_sub (fun x => Phi (bonds L) (upto L y x)) L
  --> b : ∀ (y : ℕ), ∑ i ∈ range L, (Phi (bonds L) (upto L y (i + 1)) - Phi (bonds L) (upto L y i)) = Phi (bonds L) (upto L y L) - Phi (bonds L) (upto L y 0)
  simp only [incr, b, a]
  --> ⊢ meanLog L = ↑L ^ 2 * Real.log 2 + ∑ y ∈ range L, (Phi (bonds L) (upto L (y + 1) 0) - Phi (bonds L) (upto L y 0))
  rw [sum_range_sub (fun y => Phi (bonds L) (upto L y 0)), meanLog_eq]
  --> ⊢ ↑L ^ 2 * Real.log 2 + Phi (bonds L) (bonds L) = ↑L ^ 2 * Real.log 2 + (Phi (bonds L) (upto L L 0) - Phi (bonds L) (upto L 0 0))
  have : Phi (bonds L) ∅ = 0 := by unfold Phi wb; /-> ⊢ (av (bonds L) fun J => Real.log (av univ fun A => ∏ e ∈ ∅, (1 + th * sg J e * (sg A e.1 * sg A e.2)))) + ↑(#∅) * lcosh = 0 -/ simp
  simp [upto, this]

lemma abs_incr (L y x) : |incr L y x| ≤ 2 := by
  refine (Phi_le _ fun f => by simp only [mem_upto]; omega).trans ?_
  --> ⊢ ↑(#(upto L y (x + 1) \ upto L y x)) ≤ 2
  have := card_le_card_of_injOn (s := upto L y (x + 1) \ upto L y x) (t := range 2) (fun f => x - f.1.1)
    (fun f => by simp only [mem_coe, mem_sdiff, mem_upto, mem_range]; /-> f : Site L × Site L  ⊢ ((↑f.1.1 + 1 = ↑f.2.1 ∧ ↑f.1.2 = ↑f.2.2 ∨ ↑f.1.1 = ↑f.2.1 ∧ ↑f.1.2 + 1 = ↑f.2.2) ∧ (↑f.2.2 < y ∨ ↑f.2.2 = y ∧ ↑f.2.1 < x + 1)) ∧ ¬((↑f.1.1 + 1 = ↑f.2.1 ∧ ↑f.1.2 = ↑f.2.2 ∨ ↑f.1.1 = ↑f.2.1 ∧ ↑f.1.2 + 1 = ↑f.2.2) ∧ (↑f.2.2 < y ∨ ↑f.2.2 = y ∧ ↑f.2.1 < x)) → x - ↑f.1.1 < 2 -/ omega)
    (fun f hf g => by simp only [mem_coe, mem_sdiff, mem_upto, Prod.ext_iff, Fin.ext_iff] at *; omega)
  --> this : #(upto L y (x + 1) \ upto L y x) ≤ #(range 2)
  exact_mod_cast this

lemma le_incr {s c : ℝ} (H : WinBound s c) {L y x} (hx : x ∈ Ico 65 (L - 65)) (hy : y ∈ Ico 65 (L - 65)) :
    c ≤ s * (incr L y x - 2 * lcosh) := by
  rw [mem_Ico] at hx hy
  --> hx : 65 ≤ x ∧ x < L - 65;  hy : 65 ≤ y ∧ y < L - 65
  refine bulk H (ι := fun u => (⟨x + u % 128 - 65, by omega⟩, ⟨y - u / 128, by omega⟩)) (fun u hu v => ?_)
    (filter_subset _ _) (fun e => ?_) (fun f => ?_) fun f hf u hu h => ?_
  --> u : ℕ;  hu : u ∈ ↑Win;  v : ℕ
  --> ⊢ v ∈ ↑Win → (fun u => (⟨x + u % 128 - 65, ⋯⟩, ⟨y - u / 128, ⋯⟩)) u = (fun u => (⟨x + u % 128 - 65, ⋯⟩, ⟨y - u / 128, ⋯⟩)) v → u = v
  · simp only [mem_coe, mem_Win, Prod.ext_iff, Fin.ext_iff] at *; /-> hu : u < 8192  ⊢ v < 8192 → x + u % 128 - 65 = x + v % 128 - 65 ∧ y - u / 128 = y - v / 128 → u = v -/ omega
  --> e : ℕ  ⊢ e ∈ E0 ∪ X5 → kap (fun u => (⟨x + u % 128 - 65, ⋯⟩, ⟨y - u / 128, ⋯⟩)) e ∈ upto L y (x + 1)
  · simp only [mem_E5, mem_upto, kap]
    rcases Nat.mod_two_eq_zero_or_one e with p | p <;> simp only [p] <;> intro h
    --> p : e % 2 = 0;  h : e < 16128 ∧ e % 256 ≠ 254 ∧ (e < 130 ∨ e = 131 ∨ 256 ≤ e)
    --> ⊢ (x + (e / 2 + 128 * 0) % 128 - 65 + 1 = x + (e / 2 + 1 - 0) % 128 - 65 ∧ y - (e / 2 + 128 * 0) / 128 = y - (e / 2 + 1 - 0) / 128 ∨ x + (e / 2 + 128 * 0) % 128 - 65 = x + (e / 2 + 1 - 0) % 128 - 65 ∧ y - (e / 2 + 128 * 0) / 128 + 1 = y - (e / 2 + 1 - 0) / 128) ∧ (y - (e / 2 + 1 - 0) / 128 < y ∨ y - (e / 2 + 1 - 0) / 128 = y ∧ x + (e / 2 + 1 - 0) % 128 - 65 < x + 1)
    · exact ⟨.inl (by omega), by omega⟩
    --> p : e % 2 = 1;  h : e < 16128 ∧ e % 256 ≠ 254 ∧ (e < 130 ∨ e = 131 ∨ 256 ≤ e)
    --> ⊢ (x + (e / 2 + 128 * 1) % 128 - 65 + 1 = x + (e / 2 + 1 - 1) % 128 - 65 ∧ y - (e / 2 + 128 * 1) / 128 = y - (e / 2 + 1 - 1) / 128 ∨ x + (e / 2 + 128 * 1) % 128 - 65 = x + (e / 2 + 1 - 1) % 128 - 65 ∧ y - (e / 2 + 128 * 1) / 128 + 1 = y - (e / 2 + 1 - 1) / 128) ∧ (y - (e / 2 + 1 - 1) / 128 < y ∨ y - (e / 2 + 1 - 1) / 128 = y ∧ x + (e / 2 + 1 - 1) % 128 - 65 < x + 1)
    · exact ⟨.inr (by omega), by omega⟩
  --> f : (Fin L × Fin L) × Fin L × Fin L
  --> ⊢ f ∈ upto L y x ↔ f ∈ upto L y (x + 1) ∧ f.2 ≠ (⟨x + 65 % 128 - 65, ⋯⟩, ⟨y - 65 / 128, ⋯⟩)
  · simp only [mem_upto, Ne, Prod.ext_iff, Fin.ext_iff]; /-> ⊢ (↑f.1.1 + 1 = ↑f.2.1 ∧ ↑f.1.2 = ↑f.2.2 ∨ ↑f.1.1 = ↑f.2.1 ∧ ↑f.1.2 + 1 = ↑f.2.2) ∧ (↑f.2.2 < y ∨ ↑f.2.2 = y ∧ ↑f.2.1 < x) ↔ ((↑f.1.1 + 1 = ↑f.2.1 ∧ ↑f.1.2 = ↑f.2.2 ∨ ↑f.1.1 = ↑f.2.1 ∧ ↑f.1.2 + 1 = ↑f.2.2) ∧ (↑f.2.2 < y ∨ ↑f.2.2 = y ∧ ↑f.2.1 < x + 1)) ∧ ¬(↑f.2.1 = x + 65 % 128 - 65 ∧ ↑f.2.2 = y - 65 / 128) -/ omega
  --> f : (Fin L × Fin L) × Fin L × Fin L;  hf : f ∈ upto L y (x + 1);  u : ℕ;  hu : Inner u
  --> h : (⟨x + u % 128 - 65, ⋯⟩, ⟨y - u / 128, ⋯⟩) = f.1 ∨ (⟨x + u % 128 - 65, ⋯⟩, ⟨y - u / 128, ⋯⟩) = f.2
  --> ⊢ f ∈ image (kap fun u => (⟨x + u % 128 - 65, ⋯⟩, ⟨y - u / 128, ⋯⟩)) (E0 ∪ X5)
  · simp only [mem_upto, Inner, mem_image, mem_E5, kap, Prod.ext_iff, Fin.ext_iff] at *
    --> hu : u < 8064 ∧ 0 < u % 128 ∧ u % 128 < 127
    --> hf : (↑f.1.1 + 1 = ↑f.2.1 ∧ ↑f.1.2 = ↑f.2.2 ∨ ↑f.1.1 = ↑f.2.1 ∧ ↑f.1.2 + 1 = ↑f.2.2) ∧ (↑f.2.2 < y ∨ ↑f.2.2 = y ∧ ↑f.2.1 < x + 1)
    --> h : x + u % 128 - 65 = ↑f.1.1 ∧ y - u / 128 = ↑f.1.2 ∨ x + u % 128 - 65 = ↑f.2.1 ∧ y - u / 128 = ↑f.2.2
    --> ⊢ ∃ a, (a < 16128 ∧ a % 256 ≠ 254 ∧ (a < 130 ∨ a = 131 ∨ 256 ≤ a)) ∧ (x + (a / 2 + 128 * (a % 2)) % 128 - 65 = ↑f.1.1 ∧ y - (a / 2 + 128 * (a % 2)) / 128 = ↑f.1.2) ∧ x + (a / 2 + 1 - a % 2) % 128 - 65 = ↑f.2.1 ∧ y - (a / 2 + 1 - a % 2) / 128 = ↑f.2.2
    rcases h with h | h <;> rcases hf with ⟨k | k, l⟩
    --> h : x + u % 128 - 65 = ↑f.1.1 ∧ y - u / 128 = ↑f.1.2;  l : ↑f.2.2 < y ∨ ↑f.2.2 = y ∧ ↑f.2.1 < x + 1
    --> k : ↑f.1.1 + 1 = ↑f.2.1 ∧ ↑f.1.2 = ↑f.2.2
    · use 2 * u; rw [show 2 * u % 2 = 0 by omega, show 2 * u / 2 = u by omega]; /-> ⊢ (2 * u < 16128 ∧ 2 * u % 256 ≠ 254 ∧ (2 * u < 130 ∨ 2 * u = 131 ∨ 256 ≤ 2 * u)) ∧ (x + (u + 128 * 0) % 128 - 65 = ↑f.1.1 ∧ y - (u + 128 * 0) / 128 = ↑f.1.2) ∧ x + (u + 1 - 0) % 128 - 65 = ↑f.2.1 ∧ y - (u + 1 - 0) / 128 = ↑f.2.2 -/ omega
    --> h : x + u % 128 - 65 = ↑f.1.1 ∧ y - u / 128 = ↑f.1.2;  l : ↑f.2.2 < y ∨ ↑f.2.2 = y ∧ ↑f.2.1 < x + 1
    --> k : ↑f.1.1 = ↑f.2.1 ∧ ↑f.1.2 + 1 = ↑f.2.2
    · use 2 * u - 255
      --> ⊢ (2 * u - 255 < 16128 ∧ (2 * u - 255) % 256 ≠ 254 ∧ (2 * u - 255 < 130 ∨ 2 * u - 255 = 131 ∨ 256 ≤ 2 * u - 255)) ∧ (x + ((2 * u - 255) / 2 + 128 * ((2 * u - 255) % 2)) % 128 - 65 = ↑f.1.1 ∧ y - ((2 * u - 255) / 2 + 128 * ((2 * u - 255) % 2)) / 128 = ↑f.1.2) ∧ x + ((2 * u - 255) / 2 + 1 - (2 * u - 255) % 2) % 128 - 65 = ↑f.2.1 ∧ y - ((2 * u - 255) / 2 + 1 - (2 * u - 255) % 2) / 128 = ↑f.2.2
      rw [show (2 * u - 255) % 2 = 1 by omega, show (2 * u - 255) / 2 = u - 128 by omega]; /-> ⊢ … ∧ (x + (u - 128 + 128 * 1) % 128 - 65 = ↑f.1.1 ∧ y - (u - 128 + 128 * 1) / 128 = ↑f.1.2) ∧ x + (u - 128 + 1 - 1) % 128 - 65 = ↑f.2.1 ∧ y - (u - 128 + 1 - 1) / 128 = ↑f.2.2 -/ omega
    --> h : x + u % 128 - 65 = ↑f.2.1 ∧ y - u / 128 = ↑f.2.2;  l : ↑f.2.2 < y ∨ ↑f.2.2 = y ∧ ↑f.2.1 < x + 1
    --> k : ↑f.1.1 + 1 = ↑f.2.1 ∧ ↑f.1.2 = ↑f.2.2
    · use 2 * u - 2
      --> ⊢ (2 * u - 2 < 16128 ∧ (2 * u - 2) % 256 ≠ 254 ∧ (2 * u - 2 < 130 ∨ 2 * u - 2 = 131 ∨ 256 ≤ 2 * u - 2)) ∧ (x + ((2 * u - 2) / 2 + 128 * ((2 * u - 2) % 2)) % 128 - 65 = ↑f.1.1 ∧ y - ((2 * u - 2) / 2 + 128 * ((2 * u - 2) % 2)) / 128 = ↑f.1.2) ∧ x + ((2 * u - 2) / 2 + 1 - (2 * u - 2) % 2) % 128 - 65 = ↑f.2.1 ∧ y - ((2 * u - 2) / 2 + 1 - (2 * u - 2) % 2) / 128 = ↑f.2.2
      rw [show (2 * u - 2) % 2 = 0 by omega, show (2 * u - 2) / 2 = u - 1 by omega]; /-> ⊢ … ∧ (x + (u - 1 + 128 * 0) % 128 - 65 = ↑f.1.1 ∧ y - (u - 1 + 128 * 0) / 128 = ↑f.1.2) ∧ x + (u - 1 + 1 - 0) % 128 - 65 = ↑f.2.1 ∧ y - (u - 1 + 1 - 0) / 128 = ↑f.2.2 -/ omega
    --> h : x + u % 128 - 65 = ↑f.2.1 ∧ y - u / 128 = ↑f.2.2;  l : ↑f.2.2 < y ∨ ↑f.2.2 = y ∧ ↑f.2.1 < x + 1
    --> k : ↑f.1.1 = ↑f.2.1 ∧ ↑f.1.2 + 1 = ↑f.2.2
    · use 2 * u + 1; rw [show (2 * u + 1) % 2 = 1 by omega, show (2 * u + 1) / 2 = u by omega]; /-> ⊢ (2 * u + 1 < 16128 ∧ (2 * u + 1) % 256 ≠ 254 ∧ (2 * u + 1 < 130 ∨ 2 * u + 1 = 131 ∨ 256 ≤ 2 * u + 1)) ∧ (x + (u + 128 * 1) % 128 - 65 = ↑f.1.1 ∧ y - (u + 128 * 1) / 128 = ↑f.1.2) ∧ x + (u + 1 - 1) % 128 - 65 = ↑f.2.1 ∧ y - (u + 1 - 1) / 128 = ↑f.2.2 -/ omega

def c0 : ℝ := Real.log 2 + 2 * lcosh

lemma sum_bulk {f : ℕ → ℝ} {L : ℕ} {a b : ℝ} (hb : 0 ≤ b) (h : ∀ x, a - b ≤ f x)
    (k : ∀ x ∈ Ico 65 (L - 65), a ≤ f x) : L * a - 130 * b ≤ ∑ x ∈ range L, f x := by
  have s : Ico 65 (L - 65) ⊆ range L := fun x => by simp; /-> x : ℕ  ⊢ 65 ≤ x → x < L - 65 → x < L -/ omega
  have e := congrArg (Nat.cast (R := ℝ)) (card_sdiff_add_card_eq_card s)
  --> e : ↑(#(range L \ Ico 65 (L - 65)) + #(Ico 65 (L - 65))) = ↑(#(range L))
  have l : ((range L \ Ico 65 (L - 65)).card : ℝ) ≤ 130 := by
    norm_cast; rw [card_sdiff_of_subset s]; simp; /-> ⊢ L ≤ 130 + (L - 65 - 65) -/ omega
  grw [← sum_sdiff s, ← card_nsmul_le_sum _ _ _ k, ← card_nsmul_le_sum _ _ _ fun x _ => h x]
  --> ⊢ ↑L * a - 130 * b ≤ #(range L \ Ico 65 (L - 65)) • (a - b) + #(Ico 65 (L - 65)) • a
  rw [card_range, Nat.cast_add] at e
  --> e : ↑(#(range L \ Ico 65 (L - 65))) + ↑(#(Ico 65 (L - 65))) = ↑L
  rw [nsmul_eq_mul, nsmul_eq_mul, ← e]; /-> ⊢ (↑(#(range L \ Ico 65 (L - 65))) + ↑(#(Ico 65 (L - 65)))) * a - 130 * b ≤ ↑(#(range L \ Ico 65 (L - 65))) * (a - b) + ↑(#(Ico 65 (L - 65))) * a -/ nlinarith

lemma eventually_le {s c : ℝ} (hs : |s| = 1) (H : WinBound s c) {ε : ℝ} (he : 0 < ε) :
    ∀ᶠ L : ℕ in Filter.atTop, c - ε ≤ s * (meanLog L / L ^ 2 - c0) := by
  set b := |c| + 2 + |2 * lcosh| with hb
  have b0 : 0 ≤ b := by positivity
  filter_upwards [(tendsto_natCast_atTop_atTop (R := ℝ)).eventually_gt_atTop (260 * b / ε)] with L hL
  --> L : ℕ;  hL : 260 * b / ε < ↑L
  have L0 : (0 : ℝ) < L := lt_of_le_of_lt (by positivity) hL
  have l (y x) : c - b ≤ s * (incr L y x - 2 * lcosh) := by
    grw [← neg_abs_le (s * _), abs_mul, hs, abs_sub, abs_incr]; /-> ⊢ c - b ≤ -(1 * (2 + |2 * lcosh|)) -/ linarith [le_abs_self c]
  have := sum_bulk (L := L) (f := fun y => ∑ x ∈ range L, s * (incr L y x - 2 * lcosh)) (b := L * b)
    (a := L * c - 130 * b) (by positivity)
    (fun y => by grw [← card_nsmul_le_sum _ _ _ fun x _ => l y x]; simp; /-> y : ℕ  ⊢ ↑L * c ≤ ↑L * (c - b) + ↑L * b + 130 * b -/ linarith)
    fun y hy => sum_bulk b0 (l y) fun x hx => le_incr H hx hy
  --> this : ↑L * (↑L * c - 130 * b) - 130 * (↑L * b) ≤ ∑ x ∈ range L, ∑ x_1 ∈ range L, s * (incr L x x_1 - 2 * lcosh)
  simp only [← mul_sum, sum_sub_distrib, sum_const, card_range, nsmul_eq_mul] at this
  --> this : … ≤ s * (∑ x ∈ range L, ∑ x_1 ∈ range L, incr L x x_1 - 2 * (↑L * (↑L * lcosh)))
  rw [div_lt_iff₀ he] at hL
  --> hL : 260 * b < ↑L * ε
  rw [div_sub' (by positivity), ← mul_div_assoc, le_div_iff₀ (by positivity), meanLog_sum, c0]
  --> ⊢ (c - ε) * ↑L ^ 2 ≤ s * (↑L ^ 2 * Real.log 2 + ∑ y ∈ range L, ∑ x ∈ range L, incr L y x - ↑L ^ 2 * (Real.log 2 + 2 * lcosh))
  nlinarith

lemma meanLog_bound (L : ℕ) : |meanLog L / L ^ 2| ≤ |Real.log 2| + 2 := by
  rw [abs_div]
  --> ⊢ |meanLog L| / |↑L ^ 2| ≤ |Real.log 2| + 2
  refine div_le_of_le_mul₀ (by positivity) (by positivity) ?_
  --> ⊢ |meanLog L| ≤ (|Real.log 2| + 2) * |↑L ^ 2|
  grw [meanLog_sum, abs_add_le, abs_sum_le_sum_abs,
    sum_le_sum fun y _ => (abs_sum_le_sum_abs _ _).trans (sum_le_sum fun x _ => abs_incr L y x)]
  --> ⊢ |↑L ^ 2 * Real.log 2| + ∑ i ∈ range L, ∑ i ∈ range L, 2 ≤ (|Real.log 2| + 2) * |↑L ^ 2|
  simp; /-> ⊢ ↑L ^ 2 * |Real.log 2| + ↑L * (↑L * 2) ≤ (|Real.log 2| + 2) * ↑L ^ 2 -/ linarith

theorem le_value {s c : ℝ} (hs : |s| = 1) (H : WinBound s c) : c ≤ s * (value - c0) := by
  refine le_of_forall_pos_le_add fun ε he => ?_
  --> ε : ℝ;  he : 0 < ε  ⊢ c ≤ s * (value - c0) + ε
  have h := eventually_le hs H he
  --> h : ∀ᶠ (L : ℕ) in Filter.atTop, c - ε ≤ s * (meanLog L / ↑L ^ 2 - c0)
  rcases eq_or_eq_neg_of_abs_eq hs with rfl | rfl
  --> hs : |1| = 1;  H : WinBound 1 c
  --> h : ∀ᶠ (L : ℕ) in Filter.atTop, c - ε ≤ 1 * (meanLog L / ↑L ^ 2 - c0)  ⊢ c ≤ 1 * (value - c0) + ε
  · have : c - ε + c0 ≤ value := Filter.le_limsup_of_frequently_le
      (h.mono fun L h => by linarith).frequently
      (Filter.isBoundedUnder_of ⟨_, fun L => (abs_le.1 (meanLog_bound L)).2⟩)
    linarith
  --> hs : |(-1)| = 1;  H : WinBound (-1) c
  --> h : ∀ᶠ (L : ℕ) in Filter.atTop, c - ε ≤ -1 * (meanLog L / ↑L ^ 2 - c0)  ⊢ c ≤ -1 * (value - c0) + ε
  · have : value ≤ c0 + ε - c := Filter.limsup_le_of_le
      (Filter.isCoboundedUnder_le_of_le _ fun L => (abs_le.1 (meanLog_bound L)).1)
      (h.mono fun L h => by linarith)
    linarith

end
end EA

end

section -- EA.Bet


/-! If the bound were false, the product of the payouts would be small. -/
open Finset Numerics Chance
open scoped symmDiff
namespace EA
noncomputable section
seal Nat.sub Nat.mul
set_option maxHeartbeats 200000

irreducible_def Pos : Finset ℕ := range KC ∪ Far
lemma mem_Pos {p} : p ∈ Pos ↔ p < 16384 ∧ p % 64 < wlen (p / 64) := by
  have : KC ≤ 60 := wlen_le 0
  rw [Pos_def, mem_union, mem_range, mem_Far, wlen]; /-> ⊢ p < KC ∨ 64 ≤ p ∧ p < 16384 ∧ p % 64 < 60 ↔ p < 16384 ∧ p % 64 < if p / 64 = 0 then KC else 60 -/ split_ifs <;> omega
lemma NJ_pos : 0 < NJ := by delta NJ; /-> ⊢ 0 < max (size 6) 1 -/ simp
lemma K_pos : 0 < K := by delta K; /-> ⊢ 0 < max (size 5) 1 -/ simp
lemma NX_eq : NX = 2 ^ KC * NJ := rfl
lemma NB_eq : NB = cum NX / K / 256 + 1 := by delta NB; /-> ⊢ cum NX / K / 256 + 1 = cum NX / K / 256 + 1 -/ rfl
seal KC NJ NX NB K

def wordA (A : Finset ℕ) (k : ℕ) : ℕ := num A (64 * (k % 256)) (wlen (k % 256))
def wdA (A : Finset ℕ) (fl c k : ℕ) : ℕ :=
  let x := if k % 256 = 0 then c else num A (64 * (k % 256)) 60
  flips 64 (k % 256) fl x % pw (wlen (k % 256))

lemma Shows.wd {d A} (h : Shows d A) : wd d = wdA A := by
  ext fl c k
  --> fl c k : ℕ  ⊢ Numerics.wd d fl c k = wdA A fl c k
  simp only [Numerics.wd, wdA]
  --> ⊢ flips 64 (k % 256) fl (if k % 256 = 0 then c else randint d (k % 256) 1152921504606846976) % pw (wlen (k % 256)) = flips 64 (k % 256) fl (if k % 256 = 0 then c else num A (64 * (k % 256)) 60) % pw (wlen (k % 256))
  rw [ite_congr (y := randint _ _ _) rfl (fun _ => rfl) fun z => h.2 _ (Nat.pos_of_ne_zero z) (by omega)]

lemma testBit_flipb (x b j) : (flipb x b).testBit j = (x.testBit j ^^ decide (j = b)) := by
  rw [flipb, pw, Nat.testBit_two_pow_mul_add _ (Nat.mod_lt _ (Nat.two_pow_pos _))]; split_ifs with h
  --> h : j < b  ⊢ (x % 2 ^ b).testBit j = (x.testBit j ^^ decide (j = b))
  · simp [h, h.ne]
  --> h : ¬j < b
  --> ⊢ (2 * (x / 2 ^ b / 2) + (1 - x / 2 ^ b % 2)).testBit (j - b) = (x.testBit j ^^ decide (j = b))
  obtain ⟨i, rfl⟩ := Nat.exists_eq_add_of_le' (not_lt.1 h)
  --> i : ℕ;  h : ¬i + b < b
  --> ⊢ (2 * (x / 2 ^ b / 2) + (1 - x / 2 ^ b % 2)).testBit (i + b - b) = (x.testBit (i + b) ^^ decide (i + b = b))
  rw [Nat.add_sub_cancel, ← Nat.testBit_div_two_pow]; generalize x / 2 ^ b = y
  --> y : ℕ  ⊢ (2 * (y / 2) + (1 - y % 2)).testBit i = (y.testBit i ^^ decide (i + b = b))
  rcases i with _ | i
  --> h : ¬0 + b < b  ⊢ (2 * (y / 2) + (1 - y % 2)).testBit 0 = (y.testBit 0 ^^ decide (0 + b = b))
  · rcases Nat.mod_two_eq_zero_or_one y with p | p <;> simp [p]
  --> h : ¬i + 1 + b < b
  --> ⊢ (2 * (y / 2) + (1 - y % 2)).testBit (i + 1) = (y.testBit (i + 1) ^^ decide (i + 1 + b = b))
  · simp [Nat.testBit_succ, show (2 * (y / 2) + (1 - y % 2)) / 2 = y / 2 by omega]

irreducible_def flipped (n fl : ℕ) : Finset ℕ :=
  Nat.rec (fun _ => ∅) (fun _ S fl => if fl = 16384 then ∅ else {fl} ∆ S (below fl)) n fl

lemma testBit_flips (n k fl x) {j} (h : j < 64) :
    (flips n k fl x).testBit j = (x.testBit j ^^ decide (64 * k + j ∈ flipped n fl)) := by
  induction n generalizing fl x with
  --> ⊢ (flips 0 k fl x).testBit j = (x.testBit j ^^ decide (64 * k + j ∈ flipped 0 fl))
  | zero => rw [flips]; /-> ⊢ (if 0 = 0 ∨ fl = 16384 then x else flips (0 - 1) k (below fl) (if fl / 64 = k then flipb x (fl % 64) else x)).testBit j = … -/ simp [flipped_def]
  | succ n ih =>
    --> ih : ∀ (fl x : ℕ), (flips n k fl x).testBit j = (x.testBit j ^^ decide (64 * k + j ∈ flipped n fl))
    --> ⊢ (flips (n + 1) k fl x).testBit j = (x.testBit j ^^ decide (64 * k + j ∈ flipped (n + 1) fl))
    rw [flips, show flipped (n + 1) fl = if fl = 16384 then ∅ else {fl} ∆ flipped n (below fl) by simp only [flipped_def]]
    --> ⊢ (if n + 1 = 0 ∨ fl = 16384 then x else flips (n + 1 - 1) k (below fl) (if fl / 64 = k then flipb x (fl % 64) else x)).testBit j = (x.testBit j ^^ decide (64 * k + j ∈ if fl = 16384 then ∅ else {fl} ∆ flipped n (below fl)))
    by_cases c : fl = 16384
    --> c : fl = 16384
    · simp [c]
    --> c : ¬fl = 16384
    simp [c, ih, mem_symmDiff, apply_ite (Nat.testBit · j), testBit_flipb]; clear ih; /-> ⊢ ((if fl / 64 = k then x.testBit j ^^ decide (j = fl % 64) else x.testBit j) ^^ decide (64 * k + j ∈ flipped n (below fl))) = (x.testBit j ^^ (decide (64 * k + j = fl) && !decide (64 * k + j ∈ flipped n (below fl)) || decide (64 * k + j ∈ flipped n (below fl)) && !decide (64 * k + j = fl))) -/ grind

lemma wdA_eq {A C} (hC : C ⊆ range KC) (hA : A ⊆ Far) (fl) : wdA A fl (num C 0 KC) = wordA ((C ∪ A) ∆ flipped 64 fl) := by
  ext k; refine Nat.eq_of_testBit_eq fun b => ?_
  --> k b : ℕ  ⊢ (wdA A fl (num C 0 KC) k).testBit b = (wordA ((C ∪ A) ∆ flipped 64 fl) k).testBit b
  simp only [wdA, wordA, pw]; generalize k % 256 = i
  --> i : ℕ
  --> ⊢ (flips 64 i fl (if i = 0 then num C 0 KC else num A (64 * i) 60) % 2 ^ wlen i).testBit b = (num ((C ∪ A) ∆ flipped 64 fl) (64 * i) (wlen i)).testBit b
  have a := fun h => mem_Far.1 (@hA (64 * i + b) h)
  --> a : 64 * i + b ∈ A → 64 ≤ 64 * i + b ∧ 64 * i + b < 16384 ∧ (64 * i + b) % 64 < 60
  have c := fun h => mem_range.1 (@hC (64 * i + b) h)
  --> c : 64 * i + b ∈ C → 64 * i + b < KC
  have : KC ≤ 60 := wlen_le 0
  rcases le_or_gt 64 b with h | h
  --> h : 64 ≤ b
  · simp [testBit_num, show ¬ b < wlen i by have := wlen_le i; /-> this : wlen i ≤ 60 -/ omega]
  --> h : b < 64
  simp only [Nat.testBit_mod_two_pow, apply_ite (Nat.testBit · b), testBit_flips _ _ _ _ h, testBit_num, mem_symmDiff,
    mem_union, wlen]
  --> ⊢ (decide (b < if i = 0 then KC else 60) && ((if i = 0 then decide (b < KC ∧ 0 + b ∈ C) else decide (b < 60 ∧ 64 * i + b ∈ A)) ^^ decide (64 * i + b ∈ flipped 64 fl))) = decide ((b < if i = 0 then KC else 60) ∧ ((64 * i + b ∈ C ∨ 64 * i + b ∈ A) ∧ 64 * i + b ∉ flipped 64 fl ∨ 64 * i + b ∈ flipped 64 fl ∧ ¬(64 * i + b ∈ C ∨ 64 * i + b ∈ A)))
  clear hA hC; grind

lemma wordA_flip (A S) : wordA (A ∆ S) = wordA (A ∆ (S ∩ Pos)) := by
  ext k; refine num_eq (num_lt ..) fun b hb => ?_
  --> k b : ℕ;  hb : b < wlen (k % 256)
  --> ⊢ 64 * (k % 256) + b ∈ A ∆ S ↔ (wordA (A ∆ (S ∩ Pos)) k).testBit b = true
  have := wlen_le (k % 256)
  --> this : wlen (k % 256) ≤ 60
  have : 64 * (k % 256) + b ∈ Pos := by rw [mem_Pos, show (64 * (k % 256) + b) / 64 = k % 256 by omega]; /-> ⊢ 64 * (k % 256) + b < 16384 ∧ (64 * (k % 256) + b) % 64 < wlen (k % 256) -/ omega
  simp [wordA, testBit_num, mem_symmDiff, this, hb]

lemma av_wdA (fl) (f : (ℕ → ℕ) → ℝ) :
    ∑ c ∈ range (2 ^ KC), av Far (fun A => f (wdA A fl c)) = 2 ^ KC * av Pos fun A => f (wordA A) := by
  rw [sum_num]; congr 1
  --> ⊢ (av (range KC) fun A => av Far fun A_1 => f (wdA A_1 fl (num A 0 KC))) = av Pos fun A => f (wordA A)
  trans av Pos fun A => f (wordA (A ∆ (flipped 64 fl ∩ Pos)))
  --> ⊢ … = av Pos fun A => f (wordA (A ∆ (flipped 64 fl ∩ Pos)))
  · have : KC ≤ 60 := wlen_le 0
    rw [Pos_def, av_union (disjoint_left.2 fun p => by rw [mem_range, mem_Far]; /-> p : ℕ  ⊢ p < KC → ¬(64 ≤ p ∧ p < 16384 ∧ p % 64 < 60) -/ omega)]
    --> ⊢ … = av (range KC) fun A => av Far fun B => f (wordA ((A ∪ B) ∆ (flipped 64 fl ∩ (range KC ∪ Far))))
    exact av_congr fun C hC => av_congr fun A hA => by rw [wdA_eq hC hA, wordA_flip, Pos_def]
  --> ⊢ (av Pos fun A => f (wordA (A ∆ (flipped 64 fl ∩ Pos)))) = av Pos fun A => f (wordA A)
  exact av_symmDiff inter_subset_right fun A => f (wordA A)

lemma av_Jof (F : Facts) (f : Finset ℕ → ℝ) : av Pos (fun A => f (Jof (wordA A))) = av Free f := by
  have k {e} (h : e ∈ Free) : bpos (e / 2) ∈ Pos ∧ 2 * unpos (bpos (e / 2)) = e := by
    have a := mem_Free.1 h; rw [mem_E0] at a
    --> a : (e < 16128 ∧ e % 256 ≠ 254 ∧ (e < 128 ∨ 256 ≤ e) ∧ e ≠ 126 ∧ e ≠ 384) ∧ e % 2 = 0 ∧ 256 ≤ e ∧ (e < 382 ∨ 512 ≤ e) ∧ e ≠ 640
    have b := (F.2.2.2.2.2.1 (e / 2) (by omega)).neg_resolve_left (isfree_eq.2 (by rwa [show 2 * (e / 2) = e by omega]))
    --> b : bpos (e / 2) < 16384 ∧ bpos (e / 2) % 64 < wlen (bpos (e / 2) / 64) ∧ unpos (bpos (e / 2)) = e / 2
    rw [mem_Pos]; /-> ⊢ (bpos (e / 2) < 16384 ∧ bpos (e / 2) % 64 < wlen (bpos (e / 2) / 64)) ∧ 2 * unpos (bpos (e / 2)) = e -/ omega
  have i : Set.InjOn (fun e => bpos (e / 2)) Free := fun a ha b hb h => by
    --> a : ℕ;  ha : a ∈ ↑Free;  b : ℕ;  hb : b ∈ ↑Free
    --> h : (fun e => bpos (e / 2)) a = (fun e => bpos (e / 2)) b  ⊢ a = b
    rw [← (k ha).2, ← (k hb).2]; /-> ⊢ 2 * unpos (bpos (a / 2)) = 2 * unpos (bpos (b / 2)) -/ exact congrArg (2 * unpos ·) h
  rw [av_embed i (image_subset_iff.2 fun e h => (k h).1)]
  --> ⊢ (av (Pos \ image (fun e => bpos (e / 2)) Free) fun B => av Free fun A => f (Jof (wordA (B ∪ image (fun e => bpos (e / 2)) A)))) = av Free f
  refine (av_congr fun B hB => av_congr (g := f) fun A hA => congrArg f ?_).trans (av_const _)
  --> B : Finset ℕ;  hB : B ⊆ Pos \ image (fun e => bpos (e / 2)) Free;  A : Finset ℕ;  hA : A ⊆ Free
  --> ⊢ Jof (wordA (B ∪ image (fun e => bpos (e / 2)) A)) = A
  ext e; rw [Jof_def, mem_filter, ← and_iff_right_of_imp (@hA e)]
  --> e : ℕ
  --> ⊢ e ∈ Free ∧ bitw (wordA (B ∪ image (fun e => bpos (e / 2)) A)) (bpos (e / 2)) = true ↔ e ∈ Free ∧ e ∈ A
  refine and_congr_right fun he => ?_
  --> he : e ∈ Free  ⊢ bitw (wordA (B ∪ image (fun e => bpos (e / 2)) A)) (bpos (e / 2)) = true ↔ e ∈ A
  have s := sg_embed i hB hA he
  --> s : sg (B ∪ image (fun e => bpos (e / 2)) A) (bpos (e / 2)) = sg A e
  have p := mem_Pos.1 (k he).1
  --> p : bpos (e / 2) < 16384 ∧ bpos (e / 2) % 64 < wlen (bpos (e / 2) / 64)
  generalize B ∪ _ = C, bpos (e / 2) = x at s p ⊢
  --> C : Finset ℕ;  x : ℕ;  s : sg C x = sg A e;  p : x < 16384 ∧ x % 64 < wlen (x / 64)
  --> ⊢ bitw (wordA C) x = true ↔ e ∈ A
  rw [bitw, wordA, testBit_num, Nat.mod_eq_of_lt (show x / 64 < 256 by omega), Nat.div_add_mod, decide_eq_true_eq, and_iff_right p.2]
  --> ⊢ x ∈ C ↔ e ∈ A
  clear * - s; unfold sg at s; /-> s : (if x ∈ C then -1 else 1) = if e ∈ A then -1 else 1 -/ grind

lemma search_spec {z a n} (h : cum a ≤ z ∧ z < cum (a + n)) : cum (search z a n) ≤ z ∧ z < cum (search z a n + 1) := by
  induction n using Nat.strong_induction_on generalizing a with | _ n ih
  --> ih : ∀ m < n, ∀ {a : ℕ}, cum a ≤ z ∧ z < cum (a + m) → cum (search z a m) ≤ z ∧ z < cum (search z a m + 1)
  rw [search]; split_ifs with c d
  --> c : n ≤ 1  ⊢ cum a ≤ z ∧ z < cum (a + 1)
  · interval_cases n; /-> ih : ∀ m < 0, ∀ {a : ℕ}, cum a ≤ z ∧ z < cum (a + m) → cum (search z a m) ≤ z ∧ z < cum (search z a m + 1);  h : cum a ≤ z ∧ z < cum (a + 0);  c : 0 ≤ 1 -/ exacts [(h.1.not_gt h.2).elim, h]
  --> c : ¬n ≤ 1;  d : cum (a + n / 2) ≤ z
  --> ⊢ cum (search z (a + n / 2) (n - n / 2)) ≤ z ∧ z < cum (search z (a + n / 2) (n - n / 2) + 1)
  · exact ih _ (by omega) ⟨d, by convert h.2 using 2; /-> ⊢ a + n / 2 + (n - n / 2) = a + n -/ omega⟩
  --> c : ¬n ≤ 1;  d : ¬cum (a + n / 2) ≤ z
  --> ⊢ cum (search z a (n / 2)) ≤ z ∧ z < cum (search z a (n / 2) + 1)
  · exact ih _ (by omega) ⟨h.1, not_le.1 d⟩

lemma cum_succ (x) : cum (x + 1) = cum x + quo x := by rw [cum]; /-> ⊢ (if x + 1 = 0 then 0 else cum (x + 1 - 1) + quo (x + 1 - 1)) = cum x + quo x -/ simp
lemma cum_zero : cum 0 = 0 := by rw [cum]; /-> ⊢ (if 0 = 0 then 0 else cum (0 - 1) + quo (0 - 1)) = 0 -/ simp

lemma sum_find (f : ℕ → ℕ → ℝ) {n} (h : n ≤ NX) :
    ∑ z ∈ range (cum n), f (find z) (z - cum (find z)) = ∑ x ∈ range n, ∑ U ∈ range (quo x), f x U := by
  have m : Monotone cum := monotone_nat_of_le_succ (by simp [cum_succ])
  induction n with
  --> h : 0 ≤ NX
  --> ⊢ ∑ z ∈ range (cum 0), f (find z) (z - cum (find z)) = ∑ x ∈ range 0, ∑ U ∈ range (quo x), f x U
  | zero => simp [cum_zero]
  | succ n ih =>
    --> ih : n ≤ NX → ∑ z ∈ range (cum n), f (find z) (z - cum (find z)) = ∑ x ∈ range n, ∑ U ∈ range (quo x), f x U
    --> h : n + 1 ≤ NX
    --> ⊢ ∑ z ∈ range (cum (n + 1)), f (find z) (z - cum (find z)) = ∑ x ∈ range (n + 1), ∑ U ∈ range (quo x), f x U
    rw [cum_succ, sum_range_add, sum_range_succ, ih (by omega)]; congr 1
    --> ⊢ ∑ x ∈ range (quo n), f (find (cum n + x)) (cum n + x - cum (find (cum n + x))) = ∑ U ∈ range (quo n), f n U
    refine sum_eq fun U hU => ?_
    --> U : ℕ;  hU : U < quo n  ⊢ f (find (cum n + U)) (cum n + U - cum (find (cum n + U))) = f n U
    have l : cum n + U < cum (n + 1) := by simpa [cum_succ]
    have : cum (find (cum n + U)) ≤ cum n + U ∧ cum n + U < cum (find (cum n + U) + 1) := by
      simp only [find]; split_ifs with c
      --> c : cum (guide ((cum n + U) / K / 4)) ≤ cum n + U ∧ cum n + U < cum (guide ((cum n + U) / K / 4) + (guide ((cum n + U) / K / 4 + 1) + 1 - guide ((cum n + U) / K / 4)))
      --> ⊢ cum (search (cum n + U) (guide ((cum n + U) / K / 4)) (guide ((cum n + U) / K / 4 + 1) + 1 - guide ((cum n + U) / K / 4))) ≤ cum n + U ∧ cum n + U < cum (search (cum n + U) (guide ((cum n + U) / K / 4)) (guide ((cum n + U) / K / 4 + 1) + 1 - guide ((cum n + U) / K / 4)) + 1)
      exacts [search_spec c, search_spec (by simpa [cum_zero] using l.trans_le (m h))]
    have a := m.reflect_lt (this.1.trans_lt l)
    --> a : find (cum n + U) < n + 1
    have b := m.reflect_lt ((Nat.le_add_right ..).trans_lt this.2)
    --> b : n < find (cum n + U) + 1
    rw [show find _ = n by omega, Nat.add_sub_cancel_left]

lemma exists_best (F : Facts) (J) : ∃ Φ, Valid J Φ ∧ ∀ θ, Valid J θ → θ ≤ Φ :=
  BddAbove.exists_isGreatest_of_nonempty (S := {θ | Valid J θ})
    ⟨_, fun _ h => Nat.le_floor (h (fun _ => 1) ⟨by simp, by simp⟩)⟩ ⟨0, valid0 F J⟩

lemma play_spec {n d r} (h : play n d r (∏ i ∈ range r, wealth (part d i) * Numerics.edge) = 1) :
    ∃ r, 1000000000 ≤ ∏ i ∈ range r, wealth (part d i) * Numerics.edge := by
  induction n using Nat.strong_induction_on generalizing r with | _ n ih
  --> ih : ∀ m < n, ∀ {r : ℕ}, play m d r (∏ i ∈ range r, wealth (part d i) * edge) = 1 → ∃ r, 1000000000 ≤ ∏ i ∈ range r, wealth (part d i) * edge
  rw [play.eq_def] at h; split_ifs at h with a b
  --> a : 1000000000 < ∏ i ∈ range r, wealth (part d i) * edge;  h : 1 = 1
  · exact ⟨r, a.le⟩
  --> a : ¬1000000000 < ∏ i ∈ range r, wealth (part d i) * edge;  b : ¬n = 0
  --> h : play (n - 1) d (r + 1) ((∏ i ∈ range r, wealth (part d i) * edge) * (wealth (part d r) * edge)) = 1
  · exact ih _ (Nat.sub_one_lt b) (r := r + 1) (by rwa [prod_range_succ])

theorem conclusion (F : Facts) (h0 : ∀ A, Valid (Jof (wordA A)) (theta0 (wordA A 0)))
    (hP : 1 / 10 ^ 9 < law.real {d | Passes d}) : pm side * bound ≤ pm side * value := by
  obtain ⟨B, hB⟩ := box_eq
  --> B : (ℕ → ℕ) → Box
  --> hB : ∀ (md j : ℕ) (d : Draw) (fl c U x : ℕ), Numerics.box md j d fl c U x = (B (wd d fl c)).outer (wd d fl c 0) j (fun m => randint d 256 (max m 1)) (audit 999 d c) md U x
  choose Φ Φ1 Φ2 using exists_best F
  --> Φ : Finset ℕ → ℕ;  Φ1 : ∀ (J : Finset ℕ), Valid J (Φ J)
  --> Φ2 : ∀ (J : Finset ℕ) (θ : ℕ), Valid J θ → θ ≤ Φ J
  let P (w : ℕ → ℕ) := (B w).P (w 0)
  let ap {α : Type} (f : Box → ℕ → ℕ → ℕ → (ℕ → ℕ) → α) (A x) := let w := wdA A 16384 (x / NJ)
    f (B w) (w 0) (x % NJ) (Φ (Jof w)) fun k => P (wdA A (cvbit (x % NJ) k) (x / NJ)) (x % NJ) k
  let g (z) := if z ∈ range (cum NX) then av Far fun A => ap Box.gain A (find z) (z - cum (find z)) else 0
  have pay (d i) : payout d i = trial d (i * K + randint d 0 K) / 2 ^ 40 := by
    simp only [payout]; /-> ⊢ (if trial d (i * K + randint d 0 K) = 1099511627776 then 1 else ↑(trial d (i * K + randint d 0 K)) / 1099511627776) = … -/ split_ifs with h <;> norm_num [h]
  have M (i) : Mean (payout · i) (1 + (∑ r ∈ range K, g (i * K + r)) / K) := by
    refine (Mean.draw K_pos (m := fun r A => max (ap (fun B c j _ _ => B.m c j) A (find (i * K + r))) 1)
      (G := fun r A V => if i * K + r < cum NX then ap Box.G A (find (i * K + r)) (i * K + r - cum (find (i * K + r))) V else 1)
      (fun _ _ => lt_max_of_lt_right one_pos) (fun r A V => ite_nonneg (Box.G_nonneg ..) zero_le_one)
      fun d A h => ?_).mono (fun d => (pay d i).le) ?_
    --> d : Draw;  A : Finset ℕ;  h : Shows d A
    --> ⊢ ↑(trial d (i * K + randint d 0 K)) / 2 ^ 40 ≤ if i * K + randint d 0 K < cum NX then ap Box.G A (find (i * K + randint d 0 K)) (i * K + randint d 0 K - cum (find (i * K + randint d 0 K))) (randint d 256 (max (ap (fun B c j x x_1 => B.m c j) A (find (i * K + randint d 0 K))) 1)) else 1
    · simp only [trial, staged_eq]; generalize i * K + _ = z; split_ifs
      swap; /-> z : ℕ;  h✝ : ¬z < cum NX  ⊢ ↑1099511627776 / 2 ^ 40 ≤ 1 -/ norm_num
      --> z : ℕ;  h✝ : z < cum NX
      --> ⊢ ↑(bet d (find z % NJ) (find z / NJ) (z - cum (find z))) / 2 ^ 40 ≤ ap Box.G A (find z) (z - cum (find z)) (randint d 256 (max (ap (fun B c j x x_1 => B.m c j) A (find z)) 1))
      simp only [ap, P, ← h.wd]; delta bet; simp only [hB]
      exact Box.bet_le _ _ _ (rand := fun m => randint d 256 (max m 1))
        (y := fun k => let w := wd d (cvbit (find z % NJ) k) (find z / NJ)
          (B w).outer (w 0) (find z % NJ) (fun m => randint d 256 (max m 1)) (audit 999 d (find z / NJ)) 2 0 k) (randint_lt _ _ (by simp))
        (fun _ _ h => Φ2 _ _ (audit_spec F h)) fun k => Box.outer_two ..
    --> ⊢ (∑ r ∈ range K, av Far fun A => (∑ V ∈ range (max (ap (fun B c j x x_1 => B.m c j) A (find (i * K + r))) 1), if i * K + r < cum NX then ap Box.G A (find (i * K + r)) (i * K + r - cum (find (i * K + r))) V else 1) / ↑(max (ap (fun B c j x x_1 => B.m c j) A (find (i * K + r))) 1)) / ↑K ≤ 1 + (∑ r ∈ range K, g (i * K + r)) / ↑K
    have := K_pos
    --> this : 0 < K
    grw [sum_le (g := fun r => 1 + g (i * K + r)) fun r _ => ?_]
    --> ⊢ (∑ i_1 ∈ range K, (1 + g (i * K + i_1))) / ↑K ≤ 1 + (∑ r ∈ range K, g (i * K + r)) / ↑K
    · simp [sum_add_distrib, add_div, this.ne']
    --> r : ℕ;  x✝ : r < K  ⊢ (av Far …) ≤ 1 + g (i * K + r)
    simp only [g, mem_range]; split_ifs
    --> h✝ : i * K + r < cum NX
    --> ⊢ (av Far fun A => (∑ x ∈ …, ap Box.G A (find (i * K + r)) … x) / …) ≤ 1 + av Far fun A => ap Box.gain A (find (i * K + r)) (i * K + r - cum (find (i * K + r)))
    · exact (av_mono fun A _ => Box.mean_G ..).trans_eq (by rw [av_add, av_const])
    --> h✝ : ¬i * K + r < cum NX  ⊢ (av Far fun A => (∑ x ∈ …, 1) / …) ≤ 1 + 0
    · exact av_le fun A _ => by simp [div_self_le_one]
  have w (d) : wealth d = _ := prod_blocks (fun i => payout (part d i) i) NB 256
  --> w : ∀ (d : Draw), wealth d = ∏ z ∈ range (NB * 256), payout (part d z) z
  have p0 (i d) : 0 ≤ payout d i := by rw [pay]; /-> ⊢ 0 ≤ ↑(trial d (i * K + randint d 0 K)) / 2 ^ 40 -/ positivity
  have W := Mean.prod (NB * 256) p0 M
  --> W : ∀ (c : ℝ), Mean (fun d => (∏ i ∈ range (NB * 256), payout (part d i) i) * Real.exp c) (Real.exp (∑ i ∈ range (NB * 256), (∑ r ∈ range K, g (i * K + r)) / ↑K + c))
  simp only [← w, ← sum_div, sum_blocks] at W
  --> W : ∀ (c : ℝ), Mean (fun d => wealth d * Real.exp c) (Real.exp ((∑ z ∈ range (NB * 256 * K), g z) / ↑K + c))
  have S : ∑ z ∈ range (NB * 256 * K), g z ≤ 2 ^ KC * (av Free (Φ ·) - mean0) := by
    rw [sum_ite_mem, inter_eq_right.2 (range_subset_range.2 ((Nat.div_lt_iff_lt_mul K_pos).1 (by rw [NB_eq]; omega)).le),
      sum_find (fun x U => av Far fun A => ap Box.gain A x U) le_rfl, NX_eq, ← sum_blocks]
    --> ⊢ (∑ i ∈ range (2 ^ KC), ∑ r ∈ range NJ, ∑ U ∈ range (quo (i * NJ + r)), av Far fun A => ap Box.gain A (i * NJ + r) U) ≤ …
    have m : 2 ^ KC * mean0 = ∑ c ∈ range (2 ^ KC), ((theta0 c + slack0 c : ℕ) : ℝ) := by
      rw [mean0, Nat.cast_pow, Nat.cast_ofNat, mul_div_cancel₀]; /-> ⊢ 2 ^ KC ≠ 0 -/ positivity
    have z : ∑ c ∈ range (2 ^ KC), av Far (fun A => ∑ j ∈ range NJ, ∑ k ∈ range (ncv j),
        (P (wdA A (cvbit j k) c) j k - P (wdA A 16384 c) j k : ℝ)) = 0 := by
      simp only [av_sum, sum_comm (s := range (2 ^ KC))]
      --> ⊢ (∑ x ∈ range NJ, ∑ y ∈ range (ncv x), ∑ x_1 ∈ range (2 ^ KC), av Far fun A => ↑(P (wdA A (cvbit x y) x_1) x y) - ↑(P (wdA A 16384 x_1) x y)) = 0
      refine sum_eq_zero fun j _ => sum_eq_zero fun k _ => ?_
      --> j : ℕ;  x✝¹ : j ∈ range NJ;  k : ℕ;  x✝ : k ∈ range (ncv j)
      --> ⊢ (∑ x ∈ range (2 ^ KC), av Far fun A => ↑(P (wdA A (cvbit j k) x) j k) - ↑(P (wdA A 16384 x) j k)) = 0
      simp only [av_sub, sum_sub_distrib, av_wdA _ (P · j k), sub_self]
    refine le_of_le_of_eq ?_ (add_eq_left.2 z)
    --> ⊢ … ≤ … + ∑ c ∈ range (2 ^ KC), av Far fun A => ∑ j ∈ range NJ, ∑ k ∈ range (ncv j), (↑(P (wdA A (cvbit j k) c) j k) - ↑(P (wdA A 16384 c) j k))
    rw [mul_sub, m, ← av_Jof F, ← av_wdA 16384 fun w => Φ (Jof w), ← sum_sub_distrib, ← sum_add_distrib,
      sum_num, sum_num]
    refine mul_le_mul_of_nonneg_left (av_mono fun C hC => ?_) (by positivity)
    --> C : Finset ℕ;  hC : C ⊆ range KC
    --> ⊢ (∑ r ∈ range NJ, ∑ U ∈ range (quo (num C 0 KC * NJ + r)), av Far fun A => ap Box.gain A (num C 0 KC * NJ + r) U) ≤ (av Far fun A => ↑(Φ (Jof (wdA A 16384 (num C 0 KC))))) - ↑(theta0 (num C 0 KC) + slack0 (num C 0 KC)) + av Far fun A => ∑ j ∈ range NJ, ∑ k ∈ range (ncv j), (↑(P (wdA A (cvbit j k) (num C 0 KC)) j k) - ↑(P (wdA A 16384 (num C 0 KC)) j k))
    simp only [← av_sum]
    --> ⊢ (av Far fun A => ∑ i ∈ range NJ, ∑ i_1 ∈ range (quo (num C 0 KC * NJ + i)), ap Box.gain A (num C 0 KC * NJ + i) i_1) ≤ …
    rw [← av_const (S := Far) ((_ + _ : ℕ) : ℝ), ← av_sub, ← av_add]
    --> ⊢ … ≤ av Far fun A => … - … + …
    refine av_mono fun A hA => ?_
    --> A : Finset ℕ;  hA : A ⊆ Far
    --> ⊢ ∑ i ∈ range NJ, ∑ i_1 ∈ range (quo (num C 0 KC * NJ + i)), ap Box.gain A (num C 0 KC * NJ + i) i_1 ≤ ↑(Φ (Jof (wdA A 16384 (num C 0 KC)))) - ↑(theta0 (num C 0 KC) + slack0 (num C 0 KC)) + ∑ j ∈ range NJ, ∑ k ∈ range (ncv j), (↑(P (wdA A (cvbit j k) (num C 0 KC)) j k) - ↑(P (wdA A 16384 (num C 0 KC)) j k))
    have v := Φ2 _ _ (h0 ((C ∪ A) ∆ flipped 64 16384))
    --> v : theta0 (wordA ((C ∪ A) ∆ flipped 64 16384) 0) ≤ Φ (Jof (wordA ((C ∪ A) ∆ flipped 64 16384)))
    have c : wdA A 16384 (num C 0 KC) 0 = num C 0 KC := by rw [wdA, flips]; /-> ⊢ (if 64 = 0 ∨ 16384 = 16384 then if 0 % 256 = 0 then num C 0 KC else num A (64 * (0 % 256)) 60 else flips (64 - 1) (0 % 256) (below 16384) (if 16384 / 64 = 0 % 256 then flipb (if 0 % 256 = 0 then num C 0 KC else num A (64 * (0 % 256)) 60) (16384 % 64) else if 0 % 256 = 0 then num C 0 KC else num A (64 * (0 % 256)) 60)) % pw (wlen (0 % 256)) = num C 0 KC -/ simp [wlen, pw, Nat.mod_eq_of_lt (num_lt ..)]
    rw [← wdA_eq hC hA, c] at v
    --> v : theta0 (num C 0 KC) ≤ Φ (Jof (wdA A 16384 (num C 0 KC)))
    generalize num C 0 KC = x at *
    --> x : ℕ;  v : theta0 x ≤ Φ (Jof (wdA A 16384 x));  c : wdA A 16384 x 0 = x
    --> ⊢ ∑ i ∈ range NJ, ∑ i_1 ∈ range (quo (x * NJ + i)), ap Box.gain A (x * NJ + i) i_1 ≤ ↑(Φ (Jof (wdA A 16384 x))) - ↑(theta0 x + slack0 x) + ∑ j ∈ range NJ, ∑ k ∈ range (ncv j), (↑(P (wdA A (cvbit j k) x) j k) - ↑(P (wdA A 16384 x) j k))
    grw [sum_le fun j hj => le_trans (le_of_eq ?_) (Box.sum_gain (B (wdA A 16384 x)) x j (Φ (Jof (wdA A 16384 x)))
      fun k => P (wdA A (cvbit j k) x) j k), sum_add_distrib,
      sum_range_sub fun j => ((min (Box.θ _ x j) _ + Box.b _ x j : ℕ) : ℝ)]
    --> ⊢ ↑(min ((B (wdA A 16384 x)).θ x NJ) (Φ (Jof (wdA A 16384 x))) + (B (wdA A 16384 x)).b x NJ) - ↑(min ((B (wdA A 16384 x)).θ x 0) (Φ (Jof (wdA A 16384 x))) + (B (wdA A 16384 x)).b x 0) + ∑ x_1 ∈ range NJ, ∑ k ∈ range (ncv x_1), (↑(P (wdA A (cvbit x_1 k) x) x_1 k) - ↑((B (wdA A 16384 x)).P x x_1 k)) ≤ …
    · simp [P, c, Box.θ.eq_1 _ _ 0, Box.b, slackN, NJ_pos.ne, v]
    --> j : ℕ;  hj : j < NJ
    --> ⊢ ∑ i ∈ range (quo (x * NJ + j)), ap Box.gain A (x * NJ + j) i = ∑ U ∈ range (quo (x * NJ + j)), (B (wdA A 16384 x)).gain x j (Φ (Jof (wdA A 16384 x))) (fun k => P (wdA A (cvbit j k) x) j k) U
    simp only [ap, Nat.mul_add_mod_of_lt hj, show (x * NJ + j) / NJ = x from Nat.div_eq_of_lt_le (by simp) (by linarith), c]
  have L := le_value (abs_pm side) (winBound (φ := fun J => 1 / 2 ^ 44 * (Φ J - 2 ^ 40)) fun J _ Ω h => by
    --> J : Finset ℕ;  x✝ : J ⊆ Free;  Ω : Finset ℕ → ℝ;  h : Outside Ω
    --> ⊢ 1 / 2 ^ 44 * (↑(Φ J) - 2 ^ 40) ≤ pm side * hv Ω J
    linarith only [show Φ J ≤ 2 ^ 40 + 2 ^ 44 * (pm side * hv Ω J) from Φ1 J Ω h])
  --> L : (av Free fun J => 1 / 2 ^ 44 * (↑(Φ J) - 2 ^ 40)) ≤ pm side * (value - c0)
  have := K_pos
  --> this : 0 < K
  rw [av_mul, av_sub, av_const, c0, lcosh, Real.cosh_eq] at L
  --> L : 1 / 2 ^ 44 * ((av Free fun J => ↑(Φ J)) - 2 ^ 40) ≤ pm side * (value - (Real.log 2 + 2 * Real.log ((Real.exp (3 / 4) + Real.exp (-(3 / 4))) / 2)))
  by_contra! k
  --> k : pm side * value < pm side * bound  ⊢ False
  have V := Mean.ville (f := (wealth · * Numerics.edge)) (T := 1000000000) (S := {d | Passes d}) ((W _).mono (fun _ => le_rfl) ?_)
    (fun d => mul_nonneg (w d ▸ prod_nonneg fun _ _ => p0 ..) (Real.exp_nonneg _)) (by simp) fun d h => play_spec (r := 0) h.1
  --> V : 1000000000 * law.real {d | Passes d} ≤ 1
  · linarith only [V, hP]
  --> ⊢ Real.exp ((∑ z ∈ range (NB * 256 * K), g z) / ↑K + (mean0 - 1099511627776 - 17592186044416 * npm side * (bound - (Real.log 2 + 2 * Real.log ((Real.exp (3 / 4) + Real.exp (-(3 / 4))) / 2)))) * ↑(2 ^ KC) / ↑K) ≤ 1
  grw [Real.exp_le_one_iff, S, ← add_div, Nat.cast_pow, Nat.cast_ofNat, mul_comm, ← add_mul, npm_eq]
  --> ⊢ ((av Free fun x => ↑(Φ x)) - mean0 + (mean0 - 1099511627776 - 17592186044416 * pm side * …)) * 2 ^ KC / ↑K ≤ 0
  exact div_nonpos_of_nonpos_of_nonneg (mul_nonpos_of_nonpos_of_nonneg (by linarith only [L, k]) (by positivity)) (by positivity)

end
end EA

end

section -- EA.Theta


/-! The table `theta0` is a lower bound. -/
open Finset Numerics
open scoped symmDiff
namespace EA
noncomputable section
set_option maxHeartbeats 1000000
set_option synthInstance.maxSize 20000

def col (p : ℕ × ℕ) : Finset ℕ := (range p.2).image (p.1 + 128 * ·)
def code (A : Finset ℕ) (p : ℕ × ℕ) : ℕ := num ((range p.2).filter (p.1 + 128 * · ∈ A)) 0 p.2
def sites (L : List (ℕ × ℕ)) : Finset ℕ := L.foldr (col · ∪ ·) ∅
def nest (F : List ℕ → ℝ) : List (ℕ × ℕ) → ℝ
  | [] => F []
  | p :: L => ∑ x ∈ range (2 ^ p.2), nest (fun v => F (x :: v)) L

lemma av_nest {L} (h : L.Pairwise fun p q => Disjoint (col p) (col q)) : ∃ K > 0, ∀ F, nest F L = K * av (sites L) fun A => F (L.map (code A)) := by
  induction h with
  --> ⊢ ∃ K > 0, ∀ (F : List ℕ → ℝ), nest F [] = K * av (sites []) fun A => F (List.map (code A) [])
  | nil => exact ⟨1, by simp [nest, sites]⟩
  | @cons p L h _ ih =>
    --> p : ℕ × ℕ;  h : ∀ a' ∈ L, Disjoint (col p) (col a')
    --> ih : ∃ K > 0, ∀ (F : List ℕ → ℝ), nest F L = K * av (sites L) fun A => F (List.map (code A) L)
    --> ⊢ ∃ K > 0, ∀ (F : List ℕ → ℝ), nest F (p :: L) = K * av (sites (p :: L)) fun A => F (List.map (code A) (p :: L))
    obtain ⟨K, K0, ih⟩ := ih
    --> K : ℝ;  K0 : K > 0
    --> ih : ∀ (F : List ℕ → ℝ), nest F L = K * av (sites L) fun A => F (List.map (code A) L)
    have d : Disjoint (col p) (sites L) := by clear * - h; induction L <;> simp_all [sites, -Prod.forall]
    refine ⟨2 ^ p.2 * K, by positivity, fun F => ?_⟩
    --> F : List ℕ → ℝ
    --> ⊢ nest F (p :: L) = 2 ^ p.2 * K * av (sites (p :: L)) fun A => F (List.map (code A) (p :: L))
    rw [sites, List.foldr_cons, ← sites, av_union d, nest, sum_num, mul_assoc, ← av_mul K, col, av_image fun _ _ _ _ => by simp]
    --> ⊢ (2 ^ p.2 * av (range p.2) fun A => nest (fun v => F (num A 0 p.2 :: v)) L) = 2 ^ p.2 * av (range p.2) fun A => K * av (sites L) fun B => F (List.map (code (image (fun x => p.1 + 128 * x) A ∪ B)) (p :: L))
    refine congrArg _ (av_congr fun A hA => (ih _).trans (congrArg _ (av_congr fun B hB => congrArg F (congrArg₂ _ ?_ (List.map_congr_left fun q hq => ?_)))))
    --> A : Finset ℕ;  hA : A ⊆ range p.2;  B : Finset ℕ;  hB : B ⊆ sites L
    --> ⊢ num A 0 p.2 = code (image (fun x => p.1 + 128 * x) A ∪ B) p
    · refine num_eq (num_lt ..) fun b hb => ?_
      --> b : ℕ;  hb : b < p.2  ⊢ 0 + b ∈ A ↔ (code (image (fun x => p.1 + 128 * x) A ∪ B) p).testBit b = true
      simp [code, testBit_num, hb, mt (@hB _) (disjoint_left.1 d (mem_image_of_mem _ (mem_range.2 hb)))]
    --> A : Finset ℕ;  hA : A ⊆ range p.2;  B : Finset ℕ;  hB : B ⊆ sites L;  q : ℕ × ℕ;  hq : q ∈ L
    --> ⊢ code B q = code (image (fun x => p.1 + 128 * x) A ∪ B) q
    · exact congrArg (num · _ _) (filter_congr fun b hb => .symm <| mem_union.trans (or_iff_right fun k =>
        disjoint_left.1 (h q hq) (image_subset_image hA k) (mem_image_of_mem _ hb)))

def cols : List (ℕ × ℕ) := [(193, 3), (63, 6), (62, 5), (61, 4), (60, 3), (59, 2), (58, 1), (192, 5), (577, 1), (194, 3), (195, 2), (196, 1)]
def Pr (c t k : ℕ) : List ℕ → ℝ
  | [s, x5, x4, x3, x2, x1, x0, w, e, x, y, z] =>
    vw 5 (t % 32 / 16) x5 * (hw 4 (c % 1024 / 64 * 2) x4 x5 * (vw 4 (t % 32 % 16 / 8) x4 * (hw 3 (c % 1024 % 64 / 8 * 2) x3 x4 * (vw 3 (t % 32 % 16 % 8 / 4) x3 * (hw 2 (c % 1024 % 64 % 8 / 2 * 2) x2 x3 * (vw 2 (t % 32 % 16 % 8 % 4 / 2) x2 * (hw 1 (c % 1024 % 64 % 8 % 2 / 1 * 2) x1 x2 * (vw 1 (t % 32 % 16 % 8 % 4 % 2 / 1) x1 * (hw 0 (c % 1024 % 64 % 8 % 2 % 1 / 1 * 2) x0 x1 * (vw 0 0 x0)))))))))) *
    (if (x5 + w) % 2 + (w + s) % 2 * 2 = k then hw 5 (c / 1024 % 64 % 16 * 4) x5 (2 * w) * vw 6 (t / 32 % 4 % 2) (2 * w) *
      hw 6 (c / 1024 % 64 / 16 * 8) (2 * w) (2 * (s + 8 * e)) * vw 7 (t / 32 % 4 / 2) (2 * (s + 8 * e)) else 0) *
    (hw 7 (c / 65536 % 4 * 4) (2 * s) (2 * x) * vw 8 (t / 128 % 2) (2 * x) * hw 8 (c / 65536 / 4 * 4) (2 * x) (2 * y) *
      vw 9 (t / 128 / 2 % 2) (2 * y) * hw 9 0 (2 * y) (2 * z) * vw 10 (t / 128 / 4) (2 * z))
  | _ => 0

lemma S11 : Shape 57 11 := by decide
lemma set11 {S T : Finset ℕ} (n) (h : ∀ e ∈ S, InV 57 11 (e / n))
    (k : (∀ e ∈ T, InV 57 11 (e / n)) ∧ ∀ i < 11, ∀ d < 6, ∀ t < n, n * (58 + i + 128 * d) + t ∈ S ↔ n * (58 + i + 128 * d) + t ∈ T) (n0 : 0 < n) : S = T := by
  ext e; by_cases c : InV 57 11 (e / n)
  --> e : ℕ;  c : InV 57 11 (e / n)  ⊢ e ∈ S ↔ e ∈ T
  · obtain ⟨i, hi, d, hd, x⟩ : ∃ i < 11, ∃ d < 6, 58 + i + 128 * d = e / n := by
      clear * - c; generalize e / n = u at *; /-> u : ℕ;  c : InV 57 11 u  ⊢ ∃ i < 11, ∃ d < 6, 58 + i + 128 * d = u -/ exact ⟨u % 128 - 58, by omega, u / 128, by omega⟩
    simpa only [x, Nat.div_add_mod] using k.2 i hi d hd _ (Nat.mod_lt e n0)
  --> e : ℕ;  c : ¬InV 57 11 (e / n)  ⊢ e ∈ S ↔ e ∈ T
  · exact iff_of_false (mt (h e) c) (mt (k.1 e) c)

lemma cw11 (J τ A) : cw (CV 57 11) (BV 57 11) J τ A = wt {640, 896, 1152, 386, 642, 898, 388, 644, 892, 390, 638, 637, 383, 893, 389, 639, 1148, 894, 385, 895, 1150, 641, 387, 1151, 1406, 897, 643, 1153, 899, 645, 391, 890, 119, 380, 120, 121, 122, 635, 377, 632, 124, 381, 379, 116, 374, 118, 376, 634, 378, 123, 636, 125, 382, 127} (cp J) A *
    ∏ u ∈ {704, 577, 450, 323, 196, 58, 187, 316, 445, 574, 703}, (1 + tb * sg τ u * sg A u) := by
  refine congrArg₂ (fun S T => wt S _ _ * ∏ u ∈ T, (1 + tb * sg τ u * sg A u)) (set11 2 (fun e h => (mem_CV S11).1 (mem_filter.1 h).2.1) ?_ two_pos)
    (set11 1 (fun e h => e.div_one.symm ▸ ((mem_BV S11).1 h).1) ?_ one_pos) <;> simp only [mem_filter, mem_E0, mem_CV S11, mem_BV S11] <;> decide +kernel
lemma sites11 : CV 57 11 = sites cols :=
  set11 1 (fun e h => e.div_one.symm ▸ (mem_CV S11).1 h) (by simp only [mem_CV S11]; decide +kernel) one_pos
lemma cols11 : cols.Pairwise fun p q => Disjoint (col p) (col q) := by decide +kernel

seal Nat.sub Nat.mul

lemma pm_bit (x d) : pm (bit x d) = if x.testBit d then -1 else 1 := by
  simp only [pm, bit, pw, Nat.testBit_eq_decide_div_mod_eq, decide_eq_true_eq, ← Nat.mod_two_ne_one, ite_not]
lemma bit_code (A b h d) : pm (bit (code A (b, h)) d) = if d < h then sg A (b + 128 * d) else 1 := by
  split_ifs with c <;> simp [pm_bit, code, testBit_num, sg, c]
lemma bit_two (x d) : pm (bit (2 * x) d) = if d = 0 then 1 else pm (bit x (d - 1)) := by
  cases d <;> simp [pm_bit, Nat.testBit_succ]
lemma code4 (A) : code A (193, 3) + 8 * code A (577, 1) = code A (193, 4) := by
  refine Nat.eq_of_testBit_eq fun b => ?_
  --> b : ℕ  ⊢ (code A (193, 3) + 8 * code A (577, 1)).testBit b = (code A (193, 4)).testBit b
  rw [add_comm]; refine (Nat.testBit_two_pow_mul_add (i := 3) _ (num_lt ..) _).trans ?_
  --> ⊢ (if b < 3 then (num ({x ∈ range (193, 3).2 | (193, 3).1 + 128 * x ∈ A}) 0 3).testBit b else (code A (577, 1)).testBit (b - 3)) = (code A (193, 4)).testBit b
  rcases b with _ | _ | _ | _ | b <;> simp +arith [code, testBit_num, -Nat.testBit_zero]
lemma pm_code (A a b m n) : pm ((code A (a, m + 1) + code A (b, n + 1)) % 2) = sg A a * sg A b := by
  have k (a m) : sg A a = pm (code A (a, m + 1) % 2) := by simpa [bit, pw] using (bit_code A a (m + 1) 0).symm
  rw [k a m, k b n]; unfold pm; /-> ⊢ (if … % 2 = 0 then 1 else -1) = (if code A (a, m + 1) % 2 = 0 then 1 else -1) * if code A (b, n + 1) % 2 = 0 then 1 else -1 -/ split_ifs <;> first | omega | simp

def cls (A : Finset ℕ) : ℕ := (code A (63, 6) + code A (192, 5)) % 2 + (code A (192, 5) + code A (193, 3)) % 2 * 2
def tet (k : ℕ) : ℕ → ℝ := vec (pm (k % 2)) (pm (k % 2) * pm (k / 2)) (pm (k / 2))

lemma exists_pin (F : Facts) {w : ℕ → ℕ} (h : w 0 < 2 ^ 19) {τ} (h0 : 58 ∉ τ) : ∃ t < 1024, ∀ k A,
    Pr (perm (w 0)) t k (cols.map (code A)) = if cls A = k then cw (CV 57 11) (BV 57 11) (Jof w) τ A else 0 := by
  obtain ⟨f1, f2, f3, -⟩ := F.2.2.2.2.2.2
  --> f2 : ∀ t < 1024, t % 32 % 16 % 8 % 4 % 2 / 1 = bit t 0 ∧ t % 32 % 16 % 8 % 4 / 2 = bit t 1 ∧ t % 32 % 16 % 8 / 4 = bit t 2 ∧ t % 32 % 16 / 8 = bit t 3 ∧ t % 32 / 16 = bit t 4 ∧ t / 32 % 4 % 2 = bit t 5 ∧ t / 32 % 4 / 2 = bit t 6 ∧ t / 128 % 2 = bit t 7 ∧ t / 128 / 2 % 2 = bit t 8 ∧ t / 128 / 4 = bit t 9
  --> f3 : ∀ u < 8192, hasb 57 11 u ≠ 1 ∨ isfree u ≠ 1 ∨ bpos u < 19
  obtain ⟨t, ht, b⟩ : ∃ t < 1024, ∀ i < 10, pm (bit t i) = sg τ (59 + i + 128 * if i < 5 then i + 1 else 10 - i) :=
    ⟨num ((range 10).filter fun i => 59 + i + 128 * (if i < 5 then i + 1 else 10 - i) ∈ τ) 0 10, num_lt .., fun i hi => by simp [pm_bit, testBit_num, sg, hi]⟩
  have j (u) (hu : hasb 57 11 u = 1) : pm (jbit (w 0) u) = sg (Jof w) (2 * u) := by
    have := (f3 u (by have := (hasb_eq.1 hu).1; omega)).neg_resolve_left hu
    --> this : isfree u ≠ 1 ∨ bpos u < 19
    simp only [jbit, sg, Jof_def, mem_filter, ← isfree_eq]; clear * - this
    --> ⊢ pm (if isfree u ≠ 1 then 0 else bit (w 0) (bpos u)) = if isfree u = 1 ∧ bitw w (bpos (2 * u / 2)) = true then -1 else 1
    by_cases c : isfree u = 1
    --> c : isfree u = 1
    · simp [c, pm_bit, bitw, show bpos u / 64 = 0 by omega, show bpos u % 64 = bpos u by omega]
    --> c : ¬isfree u = 1
    · simp [c, pm]
  have v (e) (h : e % 2 = 1) : sg (Jof w) e = 1 := sg_not fun k => by have := mem_Free.1 (Jof_sub _ k); /-> e : ℕ;  h : e % 2 = 1;  k : e ∈ Jof w;  this : e ∈ E0 ∧ e % 2 = 0 ∧ 256 ≤ e ∧ (e < 382 ∨ 512 ≤ e) ∧ e ≠ 640  ⊢ False -/ omega
  refine ⟨t, ht, fun k A => ?_⟩
  --> k : ℕ;  A : Finset ℕ
  simp only [cols, List.map, Pr, ← cls.eq_1, code4, f2 t ht]; split_ifs
  swap; /-> h✝ : ¬cls A = k  ⊢ (long) -/ simp only [mul_zero, zero_mul]
  --> h✝ : cls A = k  ⊢ (long)
  simp only [hw, vw, bw, prod_range_succ, prod_range_zero, f1 _ h, npm_eq, nth_eq, bit_two, bit_code, ← tb_def, cw11, wt, cp]
  clear * - j b v h0
  simp [j, hasb, incell, b, v, e2, sg_not h0, pm.eq_1 0]
  ac_rfl

def Lo (a : ℕ) (A : ℝ) : Prop := a ≤ A * 2 ^ 28
def Hi (a : ℕ) (A : ℝ) : Prop := |A| * 2 ^ 28 ≤ a
lemma Lo.mul {a b A B} (h : Lo a A) (k : Lo b B) : Lo (Z% dn a b) (A * B) := by
  delta dn Lo; grw [Nat.mod_le a, Nat.mod_le b, Nat.cast_div_le, Nat.cast_mul, mul_le_mul h k b.cast_nonneg (a.cast_nonneg.trans h)]; push_cast; /-> ⊢ A * 2 ^ 28 * (B * 2 ^ 28) / 268435456 ≤ A * B * 2 ^ 28 -/ linarith
lemma Hi.mul {a b A B} (h : Hi a A) (k : Hi b B) : Hi (Z% up a b) (A * B) := by
  delta up; unfold Hi at *; grw [Nat.cast_add_one, ← cast_div_gt, Nat.cast_mul, ← h, ← k, abs_mul]; push_cast; /-> h : |A| * 2 ^ 28 ≤ ↑a;  k : |B| * 2 ^ 28 ≤ ↑b  ⊢ |A| * |B| * 2 ^ 28 ≤ |A| * 2 ^ 28 * (|B| * 2 ^ 28) / 268435456 -/ linarith
lemma dist_spec (a c e m : ℕ) (x : ℝ) (h : 0 ≤ x * 2 ^ 28 + c - 2 * a ∧ x * 2 ^ 28 + c - 2 * a ≤ 2 * e) :
    (x * 2 ^ 28) ^ 2 / m < (Z% dist a c e / m : ℕ) + 1 := by
  refine lt_of_le_of_lt ?_ (cast_div_gt ..); gcongr
  --> ⊢ (x * 2 ^ 28) ^ 2 ≤ ↑(Numerics.dist Z Z Z Z Z Z Z Z Z Z Z Z Z Z Z Z Z Z Z Z Z Z Z Z Z Z Z Z Z Z Z Z Z Z Z Z Z Z Z Z Z Z Z Z Z Z Z Z Z Z Z Z Z Z Z Z Z Z Z Z Z Z Z Z Z Z Z Z Z Z Z Z Z Z Z Z Z Z Z Z Z Z a c e)
  delta Numerics.dist Numerics.sq; rw [← pow_two]; push_cast [min_le_max]; /-> ⊢ (x * 2 ^ 28) ^ 2 ≤ (max (2 * ↑a) ↑c - min (2 * ↑a) ↑c + 2 * ↑e) ^ 2 -/ apply sq_le_sq' <;> grind

def cen (a b c : ℕ) : ℕ → ℝ := vec (a / 2 ^ 28 - 1) (b / 2 ^ 28 - 1) (c / 2 ^ 28 - 1)

lemma pin_spec (F : Facts) {V : ℕ → ℝ} {v : ℕ → ℕ} {R : ℕ} {c0 c1 c2 T M θ a l} (hv : ∀ k < 4, v k ≤ V k ∧ V k ≤ v k + 68)
    (hT : Hi T (Real.exp (8 * θ))) (h : pin (v 0) (v 1) (v 2) (v 3) c0 c1 c2 T (Z% sq (R * 2097152)) M = 0)
    (k : ∀ m, Dom 1.05 m → |m 2| ≤ R / 128 → θ ≤ hh m - Hw (1 / M) (m - cen c0 c1 c2) → 0 ≤ a + dot3 l m) : 0 ≤ ∑ k ∈ range 4, (a + dot3 l (tet k)) * V k := by
  have V0 (k) (hk : k ∈ range 4) := (v k).cast_nonneg.trans (hv k (mem_range.1 hk)).1
  --> V0 : ∀ k ∈ range 4, 0 ≤ V k
  obtain z | z := (sum_nonneg V0).eq_or_lt'
  --> z : ∑ i ∈ range 4, V i = 0
  · exact sum_nonneg fun k hk => by simp [(sum_eq_zero_iff_of_nonneg V0).1 z k hk]
  --> z : 0 < ∑ i ∈ range 4, V i
  generalize hS : ∑ k ∈ range 4, V k = S at z
  --> S : ℝ;  hS : ∑ k ∈ range 4, V k = S;  z : 0 < S
  obtain ⟨p, rfl⟩ : ∃ p : ℕ → ℝ, V = (S * p ·) := ⟨(V · / S), by ext; /-> ⊢ V x✝ = S * (fun x => V x / S) x✝ -/ field⟩
  --> ⊢ 0 ≤ ∑ k ∈ range 4, (a + dot3 l (tet k)) * (fun x => S * p x) k
  have S1 := hS ▸ sum_le fun k hk => (hv k hk).2
  --> S1 : S ≤ ∑ i ∈ range 4, (↑(v i) + 68)
  simp [← mul_sum, sum_range_succ, z, z.ne', Nat.forall_lt_succ_right, -Order.lt_two_iff] at hS V0 S1
  --> hS : p 0 + p 1 + p 2 + p 3 = 1;  V0 : ((0 ≤ p 0 ∧ 0 ≤ p 1) ∧ 0 ≤ p 2) ∧ 0 ≤ p 3
  --> S1 : S ≤ ↑(v 0) + 68 + (↑(v 1) + 68) + (↑(v 2) + 68) + (↑(v 3) + 68)
  delta pin at h; extract_lets -merge at h; unhide
  --> un83 f n0 n1 n2 n3 e a0 b0 d0 a1 b1 d1 a2 b2 d2 a3 b3 d3 H D : ℕ
  have hn (k) (hk : k < 4) : (v k * f / 4294967296 % 268435456 : ℕ) ≤ p k * 2 ^ 28 := by
    unfold f; grw [Nat.mod_le, Nat.cast_div_le, Nat.cast_mul, Nat.cast_div_le, (hv k hk).1]
    --> ⊢ (fun x => S * p x) k * (↑1152921504606846976 / ↑(v 0 + v 1 + v 2 + v 3 + 272)) / ↑4294967296 ≤ p k * 2 ^ 28
    have : 0 ≤ p k := by clear * - V0 hk; interval_cases k <;> tauto
    grw [← show S ≤ (v 0 + v 1 + v 2 + v 3 + 272 : ℕ) by push_cast; linarith only [S1]]; /-> ⊢ (fun x => S * p x) k * (↑1152921504606846976 / S) / ↑4294967296 ≤ p k * 2 ^ 28 -/ exact le_of_eq (by field)
  obtain ⟨h0, h1, h2, h3⟩ : n0 ≤ p 0 * 2 ^ 28 ∧ n1 ≤ p 1 * 2 ^ 28 ∧ n2 ≤ p 2 * 2 ^ 28 ∧ n3 ≤ p 3 * 2 ^ 28 := by and_intros <;> exact hn _ (by simp)
  have he : (2 ^ 28 - (n0 + n1 + n2 + n3) : ℝ) ≤ e := by unfold e; grw [cast_tsub, ← le_max_left]; /-> ⊢ 2 ^ 28 - (↑n0 + ↑n1 + ↑n2 + ↑n3) ≤ ↑268435456 - ↑(n0 + n1 + n2 + n3) -/ norm_num
  clear_value e n0 n1 n2 n3 f; clear hn hv
  obtain ⟨m, hm⟩ : ∃ m, m = vec (2 * (p 0 + p 2) - 1) (2 * (p 0 + p 3) - 1) (2 * (p 0 + p 1) - 1) := ⟨_, rfl⟩
  have d : Dom 1.05 m := by simp only [hm, Dom, vec0, vec1, vec2]; /-> ⊢ 2 * (p 0 + p 3) - 1 + (2 * (p 0 + p 1) - 1) - (2 * (p 0 + p 2) - 1) ≤ 1.05 ∧ 2 * (p 0 + p 2) - 1 + (2 * (p 0 + p 1) - 1) - (2 * (p 0 + p 3) - 1) ≤ 1.05 ∧ 2 * (p 0 + p 2) - 1 + (2 * (p 0 + p 3) - 1) - (2 * (p 0 + p 1) - 1) ≤ 1.05 ∧ -(2 * (p 0 + p 2) - 1 + (2 * (p 0 + p 3) - 1) + (2 * (p 0 + p 1) - 1)) ≤ 1.05 -/ and_intros <;> linarith only [hS, V0]
  have p3 := eq_sub_of_add_eq' hS
  --> p3 : p 3 = 1 - (p 0 + p 1 + p 2)
  rw [Nat.add_eq_zero_iff, Nat.sub_eq_zero_iff_le] at h
  obtain ⟨r, h⟩ := h
  --> r : Numerics.dist Z Z Z Z Z Z Z Z Z Z Z Z Z Z Z Z Z Z Z Z Z Z Z Z Z Z Z Z Z Z Z Z Z Z Z Z Z Z Z Z Z Z Z Z Z Z Z Z Z Z Z Z Z Z Z Z Z Z Z Z Z Z Z Z Z Z Z Z Z Z Z Z Z Z Z Z Z Z Z Z Z Z (n0 + n1) 268435456 e / 1 + 1 ≤ Numerics.sq Z Z Z Z Z Z Z Z Z Z Z Z Z Z Z Z Z Z Z Z Z Z Z Z Z Z (R * 2097152)
  replace r : |m 2| ≤ R / 128 := by
    have := dist_spec (n0 + n1) 268435456 e 1 (m 2) (by simp [hm]; /-> ⊢ 2 * (↑n0 + ↑n1) ≤ (2 * (p 0 + p 1) - 1) * 2 ^ 28 + 268435456 ∧ (2 * (p 0 + p 1) - 1) * 2 ^ 28 + 268435456 ≤ 2 * ↑e + 2 * (↑n0 + ↑n1) -/ constructor <;> linarith only [h0, h1, h2, h3, he, hS])
    --> this : (m 2 * 2 ^ 28) ^ 2 / ↑1 < ↑(Numerics.dist Z Z Z Z Z Z Z Z Z Z Z Z Z Z Z Z Z Z Z Z Z Z Z Z Z Z Z Z Z Z Z Z Z Z Z Z Z Z Z Z Z Z Z Z Z Z Z Z Z Z Z Z Z Z Z Z Z Z Z Z Z Z Z Z Z Z Z Z Z Z Z Z Z Z Z Z Z Z Z Z Z Z (n0 + n1) 268435456 e / 1) + 1
    grw [← Nat.cast_add_one, r] at this; delta Numerics.sq at this; push_cast at this
    --> this : (m 2 * 2 ^ 28) ^ 2 / 1 < ↑R * 2097152 * (↑R * 2097152)
    exact abs_le_of_sq_le_sq (by linarith only [this]) (by positivity)
  refine (mul_nonneg z.le (k m d r ?_)).trans_eq (by simp [hm, sum_range_succ, dot3, tet, pm, p3]; /-> ⊢ S * (a + (l 0 * (2 * (p 0 + p 2) - 1) + l 1 * (2 * (p 0 + (1 - (p 0 + p 1 + p 2))) - 1) + l 2 * (2 * (p 0 + p 1) - 1))) = (a + (l 0 + l 1 + l 2)) * (S * p 0) + (a + (-l 0 + -l 1 + l 2)) * (S * p 1) + (a + (l 0 + -l 1 + -l 2)) * (S * p 2) + (a + (-l 0 + l 1 + -l 2)) * (S * (1 - (p 0 + p 1 + p 2))) -/ ring)
  --> ⊢ θ ≤ hh m - Hw (1 / ↑M) (m - cen c0 c1 c2)
  have G := (good F m d).pos
  --> G : ∀ i < 12, 0 < Af i m
  let A (i) := Z% dot4 ((pco (4 * i + 0) % 4294967296 : ℕ)) ((pco (4 * i + 1) % 4294967296 : ℕ)) ((pco (4 * i + 2) % 4294967296 : ℕ)) ((pco (4 * i + 3) % 4294967296 : ℕ)) n0 n1 n2 n3
  have hA (i) (hi : i < 12) : A i ≤ Af i m * 2 ^ 28 ∧ Af i m * 2 ^ 28 ≤ A i + (if 2 ≤ i ∧ i < 10 then 4 else 2 : ℕ) * e + 2 := by
    have b {k} {n : ℕ} (h : n ≤ p k * 2 ^ 28) (hk : k < 4) : (pco (4 * i + k) % 4294967296 : ℕ) * n ≤ vco i k * p k * 2 ^ 56 ∧
        vco i k * p k * 2 ^ 56 ≤ ((pco (4 * i + k) % 4294967296 : ℕ) + 1) * n + (if 2 ≤ i ∧ i < 10 then 4 else 2 : ℕ) * 2 ^ 28 * (p k * 2 ^ 28 - n) := by
      have c := (F.2.2.2.2.2.2.2.2.2.2.2.2.1 i hi k hk).imp_left ite01.1
      --> c : (↑(pco (4 * i + k) % 4294967296) ≤ 268435456 * vco i k ∧ 268435456 * vco i k ≤ ↑(pco (4 * i + k) % 4294967296) + 1) ∧ vco i k ≤ ↑(if 2 ≤ i ∧ i < 10 then 4 else 2)
      constructor <;> nlinarith only [c, h, n.cast_nonneg (α := ℝ), ((pco (4 * i + k) % 4294967296 : ℕ)).cast_nonneg (α := ℝ)]
    have c : (A i : ℝ) ≤ _ ∧ _ < (A i + 1 : ℝ) := cdiv ..
    --> c : ↑(A i) ≤ ↑(pco (4 * i + 0) % 4294967296 * n0 + pco (4 * i + 1) % 4294967296 * n1 + pco (4 * i + 2) % 4294967296 * n2 + pco (4 * i + 3) % 4294967296 * n3) / ↑268435456 ∧ ↑(pco (4 * i + 0) % 4294967296 * n0 + pco (4 * i + 1) % 4294967296 * n1 + pco (4 * i + 2) % 4294967296 * n2 + pco (4 * i + 3) % 4294967296 * n3) / ↑268435456 < ↑(A i) + 1
    rw [show Af i m = vco i 0 * p 0 + vco i 1 * p 1 + vco i 2 * p 2 + vco i 3 * p 3 by simp [vco, nco, ycoef, hi, hrow, dot3, hco, Af, hm, p3, pm.eq_1 0, pm.eq_1 1]; ring]
    --> ⊢ ↑(A i) ≤ (vco i 0 * p 0 + vco i 1 * p 1 + vco i 2 * p 2 + vco i 3 * p 3) * 2 ^ 28 ∧ (vco i 0 * p 0 + vco i 1 * p 1 + vco i 2 * p 2 + vco i 3 * p 3) * 2 ^ 28 ≤ …
    simp only [Nat.cast_add, Nat.cast_mul, Nat.cast_ofNat] at c; clear_value A
    --> c : ↑(A i) ≤ (↑(pco (4 * i + 0) % 4294967296) * ↑n0 + ↑(pco (4 * i + 1) % 4294967296) * ↑n1 + ↑(pco (4 * i + 2) % 4294967296) * ↑n2 + ↑(pco (4 * i + 3) % 4294967296) * ↑n3) / 268435456 ∧ (↑(pco (4 * i + 0) % 4294967296) * ↑n0 + ↑(pco (4 * i + 1) % 4294967296) * ↑n1 + ↑(pco (4 * i + 2) % 4294967296) * ↑n2 + ↑(pco (4 * i + 3) % 4294967296) * ↑n3) / 268435456 < ↑(A i) + 1
    split_ifs at b ⊢ <;> simp only [Nat.cast_ofNat] at b ⊢ <;> constructor <;> linarith only [c, he, hS, h0, b h0 (by simp), h1, b h1 (by simp), h2, b h2 (by simp), h3, b h3 (by simp)]
  have lo (i) (hi : i < 12 := by simp) : Lo _ _ := (hA i hi).1
  --> lo : ∀ (i : ℕ), autoParam (i < 12) pin_spec._auto_1_20 → Lo (A i) (Af i m)
  have hi (i) (hi : i < 4 := by simp) : Hi ((A i + A (i + 8)) / 2 + 3 * e + 3) (Af (i + 4) m) := by
    have : 2 * Af (i + 4) m = Af i m + Af (i + 8) m := by clear * - hi; interval_cases i <;> simp [Af, hco, dot3] <;> ring
    clear_value A; have c := cdiv (A i + A (i + 8)) 2
    --> c : ↑((A i + A (i + 8)) / 2) ≤ ↑(A i + A (i + 8)) / ↑2 ∧ ↑(A i + A (i + 8)) / ↑2 < ↑((A i + A (i + 8)) / 2) + 1
    have s := congrArg (fun x : ℕ => (x * e : ℝ)) (show (if 2 ≤ i ∧ i < 10 then 4 else 2 : ℕ) + (if 2 ≤ i + 8 ∧ i + 8 < 10 then 4 else 2 : ℕ) = 6 by clear * - hi; grind)
    --> s : ↑((if 2 ≤ i ∧ i < 10 then 4 else 2) + if 2 ≤ i + 8 ∧ i + 8 < 10 then 4 else 2) * ↑e = ↑6 * ↑e
    simp only [Nat.cast_add, Nat.cast_ofNat] at s
    --> s : (↑(if 2 ≤ i ∧ i < 10 then 4 else 2) + ↑(if 2 ≤ i + 8 ∧ i + 8 < 10 then 4 else 2)) * ↑e = 6 * ↑e
    rw [Hi, abs_of_pos (G _ (by omega))]; simp only [Nat.cast_add, Nat.cast_mul, Nat.cast_ofNat] at c ⊢; /-> c : ↑((A i + A (i + 8)) / 2) ≤ (↑(A i) + ↑(A (i + 8))) / 2 ∧ (↑(A i) + ↑(A (i + 8))) / 2 < ↑((A i + A (i + 8)) / 2) + 1  ⊢ Af (i + 4) m * 2 ^ 28 ≤ ↑((A i + A (i + 8)) / 2) + 3 * ↑e + 3 -/ linarith only [this, c, s, hA i (by omega), hA (i + 8) (by omega)]
  have hH : Lo (268435456 - H) (Real.exp (-8 * Hw (1 / M) (m - cen c0 c1 c2))) := by
    grw [Lo, cast_tsub, max_le_iff, and_iff_left (by positivity), ← Real.add_one_le_exp]
    --> ⊢ ↑268435456 - ↑H ≤ (-8 * Hw (1 / ↑M) (m - cen c0 c1 c2) + 1) * 2 ^ 28
    unfold H; grw [Nat.cast_add, ← sub_lt_iff_lt_add.2 (cast_div_gt ..), Hw, one_div_mul_eq_div]; push_cast
    have := dist_spec (n0 + n2) c0 e M ((m - cen c0 c1 c2) 0) (by simp [hm, cen]; constructor <;> linarith only [h0, h1, h2, h3, he, hS]); revert this
    have := dist_spec (n0 + n3) c1 e 20000 ((m - cen c0 c1 c2) 1) (by simp [hm, cen]; constructor <;> linarith only [h0, h1, h2, h3, he, hS]); revert this
    have := dist_spec (n0 + n1) c2 e 250 ((m - cen c0 c1 c2) 2) (by simp [hm, cen]; constructor <;> linarith only [h0, h1, h2, h3, he, hS]); revert this
    clear * -; push_cast [div_eq_mul_inv _ (M : ℝ)]; intros; linarith
  have hD := ((hi 0).mul (hi 1)).mul ((hi 2).mul (hi 3))
  have := le_of_mul_le_mul_right (le_trans (hT.mul (hD.mul hD)) (le_trans (Nat.cast_le.2 (Nat.le_of_sub_eq_zero (by
    simpa +zetaDelta only [zero_ne_one, false_and, if_false, Nat.reduceAdd, Nat.reduceMul] using h)))
    (hH.mul ((((lo 0).mul (lo 8)).mul ((lo 1).mul (lo 9))).mul (((lo 2).mul (lo 10)).mul ((lo 3).mul (lo 11))))))) (by simp)
  --> this : |Real.exp (8 * θ) * (Af (0 + 4) m * Af (1 + 4) m * (Af (2 + 4) m * Af (3 + 4) m) * (Af (0 + 4) m * Af (1 + 4) m * (Af (2 + 4) m * Af (3 + 4) m)))| ≤ Real.exp (-8 * Hw (1 / ↑M) (m - cen c0 c1 c2)) * (Af 0 m * Af 8 m * (Af 1 m * Af 9 m) * (Af 2 m * Af 10 m * (Af 3 m * Af 11 m)))
  clear * - this G
  have e := hh_eq m
  --> e : 8 * hh m = ∑ i ∈ range 12, hk i * Real.log (Af i m)
  choose! L hL using fun i hi => (⟨_, (Real.exp_log (G i hi)).symm⟩ : ∃ x, Af i m = Real.exp x)
  --> L : ℕ → ℝ;  hL : ∀ i < 12, Af i m = Real.exp (L i)
  simp [hL, ← Real.exp_add, sum_range_succ, hk] at this e
  --> this : 8 * Hw (↑M)⁻¹ (m - cen c0 c1 c2) + (8 * θ + (L 4 + L 5 + (L 6 + L 7) + (L 4 + L 5 + (L 6 + L 7)))) ≤ L 0 + L 8 + (L 1 + L 9) + (L 2 + L 10 + (L 3 + L 11))
  --> e : 8 * hh m = L 0 + L 1 + L 2 + L 3 + -(2 * L 4) + -(2 * L 5) + -(2 * L 6) + -(2 * L 7) + L 8 + L 9 + L 10 + L 11
  rw [one_div]; /-> ⊢ θ ≤ hh m - Hw (↑M)⁻¹ (m - cen c0 c1 c2) -/ linarith

lemma triple {L R : ℕ → ℝ} {M : ℕ → ℕ → ℝ} {l r : ℕ → ℕ} {m : ℕ → ℕ → ℕ} {p q}
    (a : ∑ x ∈ range p, L x ≤ 1073741824 ∧ ∀ x < p, isflo (l x) (L x) = 0)
    (b : ∑ s ∈ range q, ∑ x ∈ range p, m s x ≤ 34359738368 ∧ ∀ s < q, ∀ x < p, isflo (m s x) (M s x) = 0)
    (c : ∑ x ∈ range q, R x ≤ 1073741824 ∧ ∀ x < q, isflo (r x) (R x) = 0) (hm : ∀ s x, m s x < 4294967296) :
    let v := (∑ s ∈ range q, (∑ x ∈ range p, l x * m s x) / 1073741824 % 4294967296 * r s) / 1073741824
    let V := (∑ s ∈ range q, (∑ x ∈ range p, L x * M s x) / 1073741824 * R s) / 1073741824
    v ≤ V ∧ V ≤ v + 68 := by
  simp only [isflo, ite01] at a b c
  --> a : ∑ x ∈ range p, L x ≤ 1073741824 ∧ ∀ x < p, ↑(l x) ≤ L x ∧ L x ≤ ↑(l x) + 1
  --> b : ∑ s ∈ range q, ∑ x ∈ range p, m s x ≤ 34359738368 ∧ ∀ s < q, ∀ x < p, ↑(m s x) ≤ M s x ∧ M s x ≤ ↑(m s x) + 1
  --> c : ∑ x ∈ range q, R x ≤ 1073741824 ∧ ∀ x < q, ↑(r x) ≤ R x ∧ R x ≤ ↑(r x) + 1
  have w (s) : (∑ x ∈ range p, l x * m s x) / 1073741824 < 4294967296 := by
    have := (sum_le fun x hx => (a.2 x hx).1).trans a.1; norm_cast at this
    --> this : ∑ x ∈ range p, l x ≤ 1073741824
    grw [sum_le_sum fun x _ => Nat.mul_le_mul_left (l x) (Nat.le_of_lt_succ (hm s x)), ← sum_mul, this]; /-> ⊢ 1073741824 * 4294967295 / 1073741824 < 4294967296 -/ decide
  simp only [Nat.mod_eq_of_lt (w _)]; clear w hm
  --> ⊢ ↑((∑ x ∈ range q, (∑ x_1 ∈ range p, l x_1 * m x x_1) / 1073741824 * r x) / 1073741824) ≤ … ∧ (∑ s ∈ range q, (∑ x ∈ range p, L x * M s x) / 1073741824 * R s) / 1073741824 ≤ ↑((∑ x ∈ range q, (∑ x_1 ∈ range p, l x_1 * m x x_1) / 1073741824 * r x) / 1073741824) + 68
  have k {n} {a b : ℕ → ℕ} {A B : ℕ → ℝ} {e : ℝ} (h : ∑ x ∈ range n, A x ≤ 1073741824 ∧ ∀ x < n, a x ≤ A x ∧ A x ≤ a x + 1)
      (k : ∀ x < n, b x ≤ B x ∧ B x ≤ b x + e) (s : ∑ x ∈ range n, b x ≤ 34359738368) (e0 : 0 ≤ e) :
      let v := (∑ x ∈ range n, a x * b x) / 1073741824; let V := (∑ x ∈ range n, A x * B x) / 1073741824
      (v ≤ V ∧ V ≤ v + (e + 33)) ∧ v ≤ ∑ x ∈ range n, b x := by
    have A0 (x hx) := (a x).cast_nonneg.trans (h.2 x hx).1
    --> A0 : ∀ x < n, 0 ≤ A x
    have d := cdiv (∑ x ∈ range n, a x * b x) 1073741824
    --> d : ↑((∑ x ∈ range n, a x * b x) / 1073741824) ≤ ↑(∑ x ∈ range n, a x * b x) / ↑1073741824 ∧ ↑(∑ x ∈ range n, a x * b x) / ↑1073741824 < ↑((∑ x ∈ range n, a x * b x) / 1073741824) + 1
    have l := sum_le fun x hx => mul_le_mul (h.2 x hx).1 (k x hx).1 (by simp) (A0 x hx)
    --> a✝ : ∑ x ∈ range p, L x ≤ 1073741824 ∧ ∀ x < p, ↑(l✝ x) ≤ L x ∧ L x ≤ ↑(l✝ x) + 1
    --> l : ∑ i ∈ range n, ↑(a i) * ↑(b i) ≤ ∑ i ∈ range n, A i * B i
    have u : ∑ x ∈ range n, A x * B x ≤ ∑ x ∈ range n, (a x * b x + e * A x + b x) := sum_le fun x hx => by
      --> x : ℕ;  hx : x < n  ⊢ A x * B x ≤ ↑(a x) * ↑(b x) + e * A x + ↑(b x)
      nlinarith only [h.2 x hx, k x hx, A0 x hx, (b x).cast_nonneg (α := ℝ)]
    grw [sum_add_distrib, sum_add_distrib, ← mul_sum, h.1, ← Nat.cast_sum, s] at u; push_cast at d u
    --> u : ∑ x ∈ range n, A x * B x ≤ ∑ x ∈ range n, ↑(a x) * ↑(b x) + e * 1073741824 + 34359738368
    --> d : … ≤ (∑ x ∈ range n, ↑(a x) * ↑(b x)) / 1073741824 ∧ (∑ x ∈ range n, ↑(a x) * ↑(b x)) / 1073741824 < …
    refine ⟨⟨by linarith only [d, l], by linarith only [d, u]⟩, Nat.div_le_of_le_mul ?_⟩
    --> ⊢ ∑ x ∈ range n, a x * b x ≤ 1073741824 * ∑ x ∈ range n, b x
    rw [mul_sum]; gcongr with x hx
    --> x : ℕ;  hx : x ∈ range n  ⊢ a x ≤ 1073741824
    exact_mod_cast (h.2 x (mem_range.1 hx)).1.trans ((single_le_sum (fun x hx => A0 x (mem_range.1 hx)) hx).trans h.1)
  have u (s hs) := k a (b.2 s hs) (b.1.trans' (single_le_sum (f := fun s => ∑ x ∈ range p, m s x) (by simp) (mem_range.2 hs))) zero_le_one
  --> u : ∀ s < q, let v := (∑ x ∈ range p, l x * m s x) / 1073741824; let V := (∑ x ∈ range p, L x * M s x) / 1073741824; (↑v ≤ V ∧ V ≤ ↑v + (1 + 33)) ∧ v ≤ ∑ x ∈ range p, m s x
  have := (k c (fun s hs => (u s hs).1) ((sum_le_sum fun s hs => (u s (mem_range.1 hs)).2).trans b.1) (by norm_num)).1
  --> this : ↑((∑ x ∈ range q, r x * ((∑ x_1 ∈ range p, l x_1 * m x x_1) / 1073741824)) / 1073741824) ≤ (∑ x ∈ range q, R x * ((∑ x_1 ∈ range p, L x_1 * M x x_1) / 1073741824)) / 1073741824 ∧ (∑ x ∈ range q, R x * ((∑ x_1 ∈ range p, L x_1 * M x x_1) / 1073741824)) / 1073741824 ≤ ↑((∑ x ∈ range q, r x * ((∑ x_1 ∈ range p, l x_1 * m x x_1) / 1073741824)) / 1073741824) + (1 + 33 + 33)
  simp only [mul_comm (r _), mul_comm (R _)] at this
  --> this : ↑((∑ x ∈ range q, (∑ x_1 ∈ range p, l x_1 * m x x_1) / 1073741824 * r x) / 1073741824) ≤ (∑ x ∈ range q, (∑ x_1 ∈ range p, L x_1 * M x x_1) / 1073741824 * R x) / 1073741824 ∧ (∑ x ∈ range q, (∑ x_1 ∈ range p, L x_1 * M x x_1) / 1073741824 * R x) / 1073741824 ≤ ↑((∑ x ∈ range q, (∑ x_1 ∈ range p, l x_1 * m x x_1) / 1073741824 * r x) / 1073741824) + (1 + 33 + 33)
  exact ⟨this.1, this.2.trans (by norm_num)⟩

lemma pins_spec (F : Facts) {c t a l} (hc : c < 2 ^ 19) (ht : t < 1024)
    (k : ∀ m, Dom 1.05 m → |m 2| ≤ (reach c % 256 : ℕ) / 128 → (thetap c - 2 ^ 40) / 2 ^ 44 ≤ hh m - Hw (1 / divisor (reach c % 256)) (m - cen (centre c 0) (centre c 1) (centre c 2)) → 0 ≤ a + dot3 l m) :
    0 ≤ ∑ k ∈ range 4, (a + dot3 l (tet k)) * nest (Pr c t k) cols := by
  obtain ⟨f1, f2, f3, -, f4, f5, -⟩ := F.2.2.2.2.2.2.2.2.2
  --> f1 : ∀ c < 1024, ∀ t < 32, 0 < lnorm c t ∧ ∑ x ∈ range 64, lnorm c t * lw5 c t x ≤ 1073741824 ∧ ∀ x < 64, isflo (ln (lat Z Z Z Z Z Z Z Z Z Z Z Z Z Z Z Z Z Z Z Z Z Z Z Z Z Z Z Z Z Z Z Z Z Z Z Z Z Z Z Z Z Z Z Z c t - x) % 4294967296) (lnorm c t * lw5 c t x) = 0
  --> f3 : ∀ c < 8, ∀ t < 8, 0 < rnorm c t ∧ ∑ s ∈ range 8, rnorm c t * rw c t s ≤ 1073741824 ∧ ∀ s < 8, isflo (rt (rat Z Z Z Z Z Z Z Z Z Z Z Z Z Z Z Z Z Z Z Z Z Z Z Z Z Z Z Z Z Z Z Z Z Z Z Z Z Z Z Z Z Z Z Z c t - s) % 4294967296) (rnorm c t * rw c t s) = 0
  --> f4 : ∀ c < 524288, 268435456 * Real.exp ((↑(thetap c) - 1099511627776) / 2199023255552) ≤ ↑(etheta c)
  --> f5 : ∀ x < 1024, ∀ y < 64, pins x y = 0
  have h := f5 (c % 1024) (by omega) (c / 1024 % 64) (by omega)
  --> h : pins (c % 1024) (c / 1024 % 64) = 0
  revert h; delta pins; intro h; simp only [zero_ne_one, false_and, if_false, sum_eq_zero_iff, mem_range] at h
  specialize h (c / 65536) (by omega) t ht
  rw [show (c / 65536 * 64 + c / 1024 % 64) * 1024 + c % 1024 = c by clear * -; omega] at h
  specialize f1 (c % 1024) (by omega) (t % 32) (by omega); specialize f2 (c / 1024 % 64) (by omega) (t / 32 % 4) (by omega)
  --> f1 : 0 < lnorm (c % 1024) (t % 32) ∧ ∑ x ∈ range 64, lnorm (c % 1024) (t % 32) * lw5 (c % 1024) (t % 32) x ≤ 1073741824 ∧ ∀ x < 64, isflo (ln (lat Z Z Z Z Z Z Z Z Z Z Z Z Z Z Z Z Z Z Z Z Z Z Z Z Z Z Z Z Z Z Z Z Z Z Z Z Z Z Z Z Z Z Z Z (c % 1024) (t % 32) - x) % 4294967296) (lnorm (c % 1024) (t % 32) * lw5 (c % 1024) (t % 32) x) = 0
  specialize f3 (c / 65536) (by omega) (t / 128) (by omega)
  --> f3 : 0 < rnorm (c / 65536) (t / 128) ∧ ∑ s ∈ range 8, rnorm (c / 65536) (t / 128) * rw (c / 65536) (t / 128) s ≤ 1073741824 ∧ ∀ s < 8, isflo (rt (rat Z Z Z Z Z Z Z Z Z Z Z Z Z Z Z Z Z Z Z Z Z Z Z Z Z Z Z Z Z Z Z Z Z Z Z Z Z Z Z Z Z Z Z Z (c / 65536) (t / 128) - s) % 4294967296) (rnorm (c / 65536) (t / 128) * rw (c / 65536) (t / 128) s) = 0
  refine nonneg_of_mul_nonneg_right ((pin_spec F (T := etheta c) (fun k hk => triple f1.2 (f2 k hk).2 f3.2 fun _ _ => Nat.mod_lt _ (by simp)) (le_trans (le_of_eq ?_) (f4 c hc)) ?_ k).trans_eq ?_)
    (div_pos (mul_pos (mul_pos f1.1 (f2 0 (by simp)).1) f3.1) (pow_pos two_pos 60))
  --> ⊢ |Real.exp (8 * ((↑(thetap c) - 2 ^ 40) / 2 ^ 44))| * 2 ^ 28 = 268435456 * Real.exp ((↑(thetap c) - 1099511627776) / 2199023255552)
  · rw [Real.abs_exp]; /-> ⊢ … * 2 ^ 28 = … -/ ring_nf
  · have m (a b) : (∑ x ∈ range 64, ln (a - x) % 4294967296 * (mn (b - x) % 4294967296)) / 1073741824 = mid a b := by
      delta mid; simp only [zero_ne_one, false_and, if_false, sum_range_succ, sum_range_zero, zero_add, add_assoc]
    have e (i) (hi : i < 32) : let j := t % 128 * 32 + 31 - i
        j / 32 % 32 = t % 32 ∧ j / 1024 = t / 32 % 4 ∧ 3 - j / 8 % 4 = i / 8 ∧ 7 - j % 8 = i % 8 := by clear * - hi; omega
    simp only [m] at e ⊢
    --> e : ∀ i < 32, (t % 128 * 32 + 31 - i) / 32 % 32 = t % 32 ∧ (t % 128 * 32 + 31 - i) / 1024 = t / 32 % 4 ∧ 3 - (t % 128 * 32 + 31 - i) / 8 % 4 = i / 8 ∧ 7 - (t % 128 * 32 + 31 - i) % 8 = i % 8
    --> ⊢ (long)
    simpa only [sum_range_succ, sum_range_zero, zero_add, e, Nat.reduceLT, ← add_assoc, Nat.reduceDiv, Nat.reduceMod] using h
  --> ⊢ ∑ k ∈ range 4, (a + dot3 l (tet k)) * ((∑ s ∈ range 8, (∑ x ∈ range 64, lnorm (c % 1024) (t % 32) * lw5 (c % 1024) (t % 32) x * (mnorm (c / 1024 % 64) (t / 32 % 4) * mw (c / 1024 % 64) (t / 32 % 4) k s x)) / 1073741824 * (rnorm (c / 65536) (t / 128) * rw (c / 65536) (t / 128) s)) / 1073741824) = lnorm (c % 1024) (t % 32) * mnorm (c / 1024 % 64) (t / 32 % 4) * rnorm (c / 65536) (t / 128) / 2 ^ 60 * …
  rw [mul_sum]; refine sum_eq fun k _ => ?_
  --> k : ℕ;  x✝ : k < 4  ⊢ … = … * ((a + dot3 l (tet k)) * nest (Pr c t k) cols)
  have r (n a b) (f g : ℕ → ℝ) : (∑ x ∈ range n, a * f x * (b * g x)) / 1073741824 = a * b / 1073741824 * ∑ x ∈ range n, f x * g x := by
    rw [mul_sum, sum_div]; /-> ⊢ ∑ i ∈ range n, a * f i * (b * g i) / 1073741824 = ∑ i ∈ range n, a * b / 1073741824 * (f i * g i) -/ exact sum_eq fun _ _ => by ring
  simp only [r]
  --> ⊢ (a + dot3 l (tet k)) * (… / 1073741824 * rnorm (c / 65536) (t / 128) / 1073741824 * ∑ x ∈ range 8, (∑ x_1 ∈ range 64, lw5 (c % 1024) (t % 32) x_1 * mw (c / 1024 % 64) (t / 32 % 4) k x x_1) * rw (c / 65536) (t / 128) x) = lnorm (c % 1024) (t % 32) * mnorm (c / 1024 % 64) (t / 32 % 4) * rnorm (c / 65536) (t / 128) / 2 ^ 60 * …
  generalize e : ∑ s ∈ range 8, (_ : ℝ) * _ = W
  --> W : ℝ
  --> e : ∑ s ∈ range 8, (∑ x ∈ range 64, lw5 (c % 1024) (t % 32) x * mw (c / 1024 % 64) (t / 32 % 4) k s x) * rw (c / 65536) (t / 128) s = W
  --> ⊢ (a + dot3 l (tet k)) * (… * W) = …
  rw [show nest _ _ = W by rw [← e]; dsimp only [cols, nest, Pr, Nat.reducePow]; simp only [← mul_sum, ← sum_mul]; simp only [lw0, lw1, lw2, lw3, lw4, lw5, mw, rw]]; /-> ⊢ … = … * ((a + dot3 l (tet k)) * W) -/ ring

theorem theta0_spec (F : Facts) (w : ℕ → ℕ) (hc : w 0 < 2 ^ 19) : Valid (Jof w) (theta0 (w 0)) := fun Ω hΩ => by
  --> ⊢ ↑(theta0 (w 0)) ≤ goal (mvec Ω (Jof w))
  have P {t} (ht a l) := @pins_spec F (perm (w 0)) t a l (Nat.mod_lt _ (by simp)) ht
  --> P : ∀ {t : ℕ}, t < 1024 → ∀ (a : ℝ) (l : ℕ → ℝ), (∀ (m : ℕ → ℝ), Dom 1.05 m → |m 2| ≤ ↑(reach (perm (w 0)) % 256) / 128 → (↑(thetap (perm (w 0))) - 2 ^ 40) / 2 ^ 44 ≤ hh m - Hw (1 / ↑(divisor (reach (perm (w 0)) % 256))) (m - cen (centre (perm (w 0)) 0) (centre (perm (w 0)) 1) (centre (perm (w 0)) 2)) → 0 ≤ a + dot3 l m) → 0 ≤ ∑ k ∈ range 4, (a + dot3 l (tet k)) * nest (Pr (perm (w 0)) t k) cols
  have W := divisor_spec (reach (perm (w 0)) % 256) (.inl le_rfl)
  --> W : wr (↑(reach (perm (w 0)) % 256) / 128) ≤ 1 / ↑(divisor (reach (perm (w 0)) % 256))
  rw [← theta0] at P
  --> P : ∀ {t : ℕ}, t < 1024 → ∀ (a : ℝ) (l : ℕ → ℝ), (∀ (m : ℕ → ℝ), Dom 1.05 m → … → (↑(theta0 (w 0)) - 2 ^ 40) / 2 ^ 44 ≤ … → 0 ≤ a + dot3 l m) → …
  generalize cen _ _ _ = c, (1 / divisor _ : ℝ) = ω, ((reach _ % 256 : ℕ) / 128 : ℝ) = R at P W
  --> c : ℕ → ℝ;  ω R : ℝ
  --> P : ∀ {t : ℕ}, t < 1024 → ∀ (a : ℝ) (l : ℕ → ℝ), (∀ (m : ℕ → ℝ), Dom 1.05 m → |m 2| ≤ R → (↑(theta0 (w 0)) - 2 ^ 40) / 2 ^ 44 ≤ hh m - Hw ω (m - c) → 0 ≤ a + dot3 l m) → …
  --> W : wr R ≤ ω
  suffices K : ∀ b l, (∀ m, Dom 1.05 m → |m 2| ≤ R → (theta0 (w 0) - 2 ^ 40) / 2 ^ 44 ≤ hh m - Hw ω (m - c) → 0 ≤ b + dot3 l m) →
      0 ≤ b + dot3 l (mvec Ω (Jof w)) by
    --> K : ∀ (b : ℝ) (l : ℕ → ℝ), (∀ (m : ℕ → ℝ), Dom 1.05 m → |m 2| ≤ R → (↑(theta0 (w 0)) - 2 ^ 40) / 2 ^ 44 ≤ hh m - Hw ω (m - c) → 0 ≤ b + dot3 l m) → 0 ≤ b + dot3 l (mvec Ω (Jof w))
    have d := dom_mvec hΩ (Jof w); clear P; generalize mvec _ _ = p at *
    --> p : ℕ → ℝ;  K : ∀ (b : ℝ) (l : ℕ → ℝ), … → 0 ≤ b + dot3 l p;  d : Dom 1 p  ⊢ ↑(theta0 (w 0)) ≤ goal p
    have k (s) (h : |s| = 1) := K R (vec 0 0 s) fun m _ r _ => by
      --> s : ℝ;  h : |s| = 1;  m : ℕ → ℝ;  x✝¹ : Dom 1.05 m;  r : |m 2| ≤ R
      --> x✝ : (↑(theta0 (w 0)) - 2 ^ 40) / 2 ^ 44 ≤ hh m - Hw ω (m - c)  ⊢ 0 ≤ R + dot3 (vec 0 0 s) m
      simp [dot3]; grw [← neg_abs_le (s * _), abs_mul, h, r]; /-> ⊢ 0 ≤ R + -(1 * R) -/ simp
    --> k : ∀ (s : ℝ), |s| = 1 → 0 ≤ R + dot3 (vec 0 0 s) p
    have a := k 1; have b := k (-1); simp [dot3] at a b
    --> a : 0 ≤ R + p 2;  b : p 2 ≤ R
    obtain ⟨l, hl⟩ := tangentR (good F) (d.mono (by norm_num))
    --> l : ℕ → ℝ
    --> hl : ∀ (R w : ℝ), |p 2| ≤ R → wr R ≤ w → ∀ (v : ℕ → ℝ), Dom 1.05 v → |v 2| ≤ R → hh v ≤ hh p + dot3 l (v - p) + Hw w (v - p)
    replace hl := hl _ _ (abs_le.2 ⟨by linarith, b⟩) W
    --> hl : ∀ (v : ℕ → ℝ), Dom 1.05 v → |v 2| ≤ R → hh v ≤ hh p + dot3 l (v - p) + Hw ω (v - p)
    have R0 : 0 ≤ R := by linarith
    have : 0 ≤ ω := W.trans' (by unfold wr; /-> ⊢ 0 ≤ min (1 / 38) (7e-3 + 42e-3 * R ^ 3) -/ positivity)
    have H : 0 ≤ Hw ω (p - c) := by unfold Hw; /-> ⊢ 0 ≤ ω * (p - c) 0 ^ 2 + (p - c) 1 ^ 2 / 20000 + (p - c) 2 ^ 2 / 250 -/ positivity
    have := K (hh p - dot3 l p + Hw ω p - Hw ω c - (theta0 (w 0) - 2 ^ 40) / 2 ^ 44)
      (fun j => l j + (c j - p j) * vec (2 * ω) (1 / 10000) (1 / 125) j) fun v hv r h => by
        --> v : ℕ → ℝ;  hv : Dom 1.05 v;  r : |v 2| ≤ R
        --> h : (↑(theta0 (w 0)) - 2 ^ 40) / 2 ^ 44 ≤ hh v - Hw ω (v - c)
        --> ⊢ 0 ≤ hh p - dot3 l p + Hw ω p - Hw ω c - (↑(theta0 (w 0)) - 2 ^ 40) / 2 ^ 44 + dot3 (fun j => l j + (c j - p j) * vec (2 * ω) (1 / 10000) (1 / 125) j) v
        have := hl v hv r; simp only [dot3, Hw, Pi.sub_apply, vec0, vec1, vec2] at this h ⊢; linarith only [this, h]
    --> this : 0 ≤ hh p - dot3 l p + Hw ω p - Hw ω c - (↑(theta0 (w 0)) - 2 ^ 40) / 2 ^ 44 + dot3 (fun j => l j + (c j - p j) * vec (2 * ω) (1 / 10000) (1 / 125) j) p
    rw [goal, side, pm, if_pos rfl]; simp only [dot3, Hw, Pi.sub_apply, vec0, vec1, vec2] at this H; linarith only [this, H]
  intro b l h1
  --> b : ℝ;  l : ℕ → ℝ
  --> h1 : ∀ (m : ℕ → ℝ), Dom 1.05 m → |m 2| ≤ R → (↑(theta0 (w 0)) - 2 ^ 40) / 2 ^ 44 ≤ hh m - Hw ω (m - c) → 0 ≤ b + dot3 l m
  refine ((cellV S11).nonneg hΩ (J := Jof w) (a := b) (b := l 0) (c := l 1) (d := l 2) ?_).trans_eq (by
    --> ⊢ b + l 0 * mom Ω (Jof w) 63 192 + l 1 * mom Ω (Jof w) 63 193 + l 2 * mom Ω (Jof w) 192 193 = b + dot3 l (mvec Ω (Jof w))
    simp only [dot3, mvec, vec0, vec1, vec2]; /-> ⊢ … = b + (l 0 * mom Ω (Jof w) 63 192 + l 1 * mom Ω (Jof w) 63 193 + l 2 * mom Ω (Jof w) 192 193) -/ ring)
  --> ⊢ ∀ τ ⊆ BV 57 11, 0 ≤ av (CV 57 11) fun A => aff b (l 0) (l 1) (l 2) A * cw (CV 57 11) (BV 57 11) (Jof w) τ A
  rintro τ -
  --> τ : Finset ℕ
  wlog h : 58 ∉ τ generalizing τ
  --> this : ∀ (τ : Finset ℕ), 58 ∉ τ → 0 ≤ av (CV 57 11) fun A => aff b (l 0) (l 1) (l 2) A * cw (CV 57 11) (BV 57 11) (Jof w) τ A
  --> h : ¬58 ∉ τ
  · have s {u} (h : u ∈ CV 57 11) (A) : sg (A ∆ CV 57 11) u = -sg A u := by rw [sg_symmDiff, sg.eq_1 (CV ..), if_pos h, mul_neg_one]
    refine (this (τ ∆ CV 57 11) (by simpa [mem_symmDiff, mem_CV S11, InV] using h)).trans_eq ?_
    --> ⊢ (av (CV 57 11) fun A => aff b (l 0) (l 1) (l 2) A * cw (CV 57 11) (BV 57 11) (Jof w) (τ ∆ CV 57 11) A) = …
    rw [← av_symmDiff subset_rfl]
    --> ⊢ (av (CV 57 11) fun A => aff b (l 0) (l 1) (l 2) (A ∆ CV 57 11) * cw (CV 57 11) (BV 57 11) (Jof w) (τ ∆ CV 57 11) (A ∆ CV 57 11)) = …
    refine av_congr fun A _ => congrArg₂ _ (by simp [aff, s, mem_CV S11, InV]) (congrArg₂ (· * ·) (prod_congr rfl fun e he => ?_) (prod_congr rfl fun u hu => ?_))
    --> A : Finset ℕ;  x✝ : A ⊆ CV 57 11;  e : ℕ;  he : e ∈ {e ∈ E0 | e / 2 ∈ CV 57 11 ∧ e2 e ∈ CV 57 11}
    --> ⊢ 1 + cp (Jof w) e * (sg (A ∆ CV 57 11) (e / 2) * sg (A ∆ CV 57 11) (e2 e)) = 1 + cp (Jof w) e * (sg A (e / 2) * sg A (e2 e))
    · simp [s, mem_filter.1 he]
    --> A : Finset ℕ;  x✝ : A ⊆ CV 57 11;  u : ℕ;  hu : u ∈ BV 57 11
    --> ⊢ 1 + tb * sg (τ ∆ CV 57 11) u * sg (A ∆ CV 57 11) u = 1 + tb * sg τ u * sg A u
    · simp [s (mem_filter.1 hu).1]
  --> h : 58 ∉ τ
  obtain ⟨t, ht, e⟩ := exists_pin F hc h
  --> t : ℕ;  ht : t < 1024
  --> e : ∀ (k : ℕ) (A : Finset ℕ), Pr (perm (w 0)) t k (List.map (code A) cols) = if cls A = k then cw (CV 57 11) (BV 57 11) (Jof w) τ A else 0
  obtain ⟨K, K0, hK⟩ := av_nest cols11
  --> K : ℝ;  K0 : K > 0
  --> hK : ∀ (F : List ℕ → ℝ), nest F cols = K * av (sites cols) fun A => F (List.map (code A) cols)
  refine nonneg_of_mul_nonneg_right ((P ht b l h1).trans_eq ?_) K0
  --> ⊢ ∑ k ∈ range 4, (b + dot3 l (tet k)) * nest (Pr (perm (w 0)) t k) cols = K * …
  simp only [hK, e, ← sites11, ← av_mul, ← av_sum]
  --> ⊢ (av (CV 57 11) fun A => ∑ i ∈ range 4, (b + dot3 l (tet i)) * (K * if cls A = i then … else 0)) = av (CV 57 11) fun A => K * (aff b (l 0) (l 1) (l 2) A * cw (CV 57 11) (BV 57 11) (Jof w) τ A)
  refine av_congr fun A _ => ?_
  --> A : Finset ℕ;  x✝ : A ⊆ CV 57 11
  --> ⊢ ∑ i ∈ range 4, (b + dot3 l (tet i)) * (K * if cls A = i then cw (CV 57 11) (BV 57 11) (Jof w) τ A else 0) = K * (aff b (l 0) (l 1) (l 2) A * cw (CV 57 11) (BV 57 11) (Jof w) τ A)
  have k (x y : ℕ) : x % 2 + y % 2 * 2 < 4 ∧ (x % 2 + y % 2 * 2) % 2 = x % 2 ∧ (x % 2 + y % 2 * 2) / 2 = y % 2 := by omega
  simp only [mul_ite, mul_zero, sum_ite_eq]; simp only [mem_range, cls, tet, k, if_true, pm_code, dot3, vec0, vec1, vec2, aff]
  --> ⊢ (b + (l 0 * (sg A 63 * sg A 192) + l 1 * (sg A 63 * sg A 192 * (sg A 192 * sg A 193)) + l 2 * (sg A 192 * sg A 193))) * (K * …) = K * ((b + l 0 * (sg A 63 * sg A 192) + l 1 * (sg A 63 * sg A 193) + l 2 * (sg A 192 * sg A 193)) * …)
  linear_combination l 1 * sg A 63 * sg A 193 * K * cw (CV 57 11) (BV 57 11) (Jof w) τ A * sg_mul_self A 192

end
end EA

end

section -- EA.Main


open Numerics EA

theorem main : Facts → Lower (1.19652817566) := fun F => by
  --> ⊢ Lower 1.19652817566
  have h := conclusion F (fun _ => theta0_spec F _ (num_lt ..)) (by repeat first | exact F.1 | replace F := F.2)
  --> h : pm side * bound ≤ pm side * value
  norm_num [pm, side, bound, Lower, Upper] at h ⊢
  --> h : 59826408783 / 50000000000 ≤ value  ⊢ 59826408783 / 50000000000 ≤ value
  exact h

end
```

## Numerical facts for the upper bound

The proof assumes some finite numerical facts, as the proposition `Facts`, with their definitions in the namespace `Numerics`. They were checked in ball arithmetic by a generated program, which isn't shown.

Some assertions are random. `Passes d` says that those hold for a draw `d` of independent uniform numbers, whose law is `Chance.law`. Of them, `Facts` says only that they hold with probability above 10⁻⁹.

## Proof for the upper bound

What is the same as in the lower bound's proof, or nearly so, is left out.

```lean
-- Left out here: 509 repetitive declarations (anti, anti_swap, anti_lt, …, conclusion).
section
open Numerics EA

theorem main : Facts → Upper (1.19652818354) := fun F => by
  --> ⊢ Upper 1.19652818354
  have h := conclusion F (fun A Ω h => by
    --> A : Finset ℕ;  Ω : Finset ℕ → ℝ;  h : Outside Ω
    --> ⊢ ↑(theta0 (wordA A 0)) ≤ goal (mvec Ω (Jof (wordA A)))
    have := (good F _ ((dom_mvec h (Jof (wordA A))).mono (by norm_num))).hi
    --> this : hh (mvec Ω (Jof (wordA A))) ≤ -12785e-6
    norm_num [theta0, goal, pm, side]; linarith) (by repeat first | exact F.1 | replace F := F.2)
  --> h : pm side * bound ≤ pm side * value
  norm_num [pm, side, bound, Lower, Upper] at h ⊢
  --> h : value ≤ 59826409177 / 50000000000  ⊢ value ≤ 59826409177 / 50000000000
  exact h

end
```
